# Be₁₀ in a neutron star's magnetic field: bounds proved in Lean

## Problem

I want rigorous lower and upper bounds on the lowest energy of Be₁₀ in a neutron star's magnetic field, in hartree. The field is uniform, along z, and of strength 1500 in atomic units (one unit is 235,052 tesla). All 40 electrons have spin against it, and the energy includes that of their spins, with g = 2, so a free electron's lowest energy is 0. The nuclei lie along the field, 0.28 bohr apart. Otherwise the Hamiltonian is the nonrelativistic Coulomb one, with fixed point nuclei, and the energy includes their repulsion. The Lean file below gives their positions in bohr.

## Result

The exact value is between -1210.87968 and -1181.17961. The bounds differ by 2.5% of the size of the lower one.

## The claim in Lean 4

```lean
import Mathlib

open MeasureTheory

abbrev Space := EuclideanSpace ℝ (Fin 3)

/-- `N` quantum particles: their masses, their potential energy, and a condition on their wave function. -/
structure Particles (N : ℕ) where
  mass : Fin N → ℝ
  potential : (Fin N → Space) → ℝ
  Allowed : ((Fin N → Space) → ℝ) → Prop

def Particles.IsState {N : ℕ} (S : Particles N) (ψ : (Fin N → Space) → ℝ) : Prop :=
  ContDiff ℝ (⊤ : ℕ∞) ψ ∧ HasCompactSupport ψ ∧ S.Allowed ψ ∧ ∫ x, ψ x ^ 2 = 1

noncomputable def kinetic {N : ℕ} (mass : Fin N → ℝ) (ψ : (Fin N → Space) → ℝ)
    (x : Fin N → Space) : ℝ :=
  ∑ i, ∑ k, fderiv ℝ ψ x (Pi.single i (EuclideanSpace.single k 1)) ^ 2 / (2 * mass i)

noncomputable def Particles.energy {N : ℕ} (S : Particles N) (ψ : (Fin N → Space) → ℝ) : ℝ :=
  ∫ x, (kinetic S.mass ψ x + S.potential x * ψ x ^ 2)

noncomputable def Particles.groundEnergy {N : ℕ} (S : Particles N) : ℝ :=
  sInf (S.energy '' {ψ | S.IsState ψ})

/-- The Pauli principle for electrons, of which the first `up` have spin up and the rest spin down. -/
def Pauli {N : ℕ} (up : ℕ) (ψ : (Fin N → Space) → ℝ) : Prop :=
  ∀ i j : Fin N, i ≠ j → (i.val < up ↔ j.val < up) → ∀ x, ψ (x ∘ Equiv.swap i j) = -ψ x

/-- The Coulomb energy of electrons at `x`, among nuclei given as (charge, position). -/
noncomputable def coulomb {N : ℕ} (nuclei : List (ℝ × Space)) (x : Fin N → Space) : ℝ :=
  ∑ i, ((∑ j ∈ Finset.Iio i, 1 / ‖x i - x j‖) - (nuclei.map fun n => n.1 / ‖x i - n.2‖).sum)

/-- The Coulomb repulsion of the nuclei, with each pair counted once. -/
noncomputable def nuclearRepulsion : List (ℝ × Space) → ℝ
  | [] => 0
  | n :: rest => (rest.map fun m => n.1 * m.1 / ‖n.2 - m.2‖).sum + nuclearRepulsion rest

/-- `N` electrons, `up` of them with spin up, among fixed nuclei. -/
noncomputable def molecule (N up : ℕ) (nuclei : List (ℝ × Space)) : Particles N where
  mass _ := 1
  potential x := coulomb nuclei x + nuclearRepulsion nuclei
  Allowed := Pauli up

/-- The same particles, with a further condition on their wave function. -/
def Particles.restrict {N : ℕ} (S : Particles N) (P : ((Fin N → Space) → ℝ) → Prop) : Particles N :=
  { S with Allowed := fun ψ => S.Allowed ψ ∧ P ψ }

/-- The same particles, with `V` added to their potential energy. -/
def Particles.perturb {N : ℕ} (S : Particles N) (V : (Fin N → Space) → ℝ) : Particles N :=
  { S with potential := fun x => S.potential x + V x }

/-- The energy levels, by the min-max principle. They are counted from 0, with multiplicity. -/
noncomputable def Particles.level {N : ℕ} (S : Particles N) (k : ℕ) : ℝ :=
  sInf {E | ∃ ψ : Fin (k + 1) → (Fin N → Space) → ℝ, ∀ c : Fin (k + 1) → ℝ, ∑ a, c a ^ 2 = 1 →
    S.IsState (∑ a, c a • ψ a) ∧ S.energy (∑ a, c a • ψ a) ≤ E}

noncomputable def mean {N : ℕ} (f ψ : (Fin N → Space) → ℝ) : ℝ :=
  ∫ x, f x * ψ x ^ 2

/-- The value of `A` in the ground state, or its least value if there are several: the lower limit of
`A ψ` as the energy of `ψ` tends to the lowest. -/
noncomputable def Particles.groundValue {N : ℕ} (S : Particles N) (A : ((Fin N → Space) → ℝ) → ℝ) : ℝ :=
  sSup {a | ∃ ε > 0, ∀ ψ, S.IsState ψ → S.energy ψ ≤ S.groundEnergy + ε → a ≤ A ψ}

/-- The lowest energy of particles of charge -1 in a magnetic field with vector potential `A`, without
their spins' energy. The wave function is complex. -/
noncomputable def Particles.magneticEnergy {N : ℕ} (S : Particles N) (A : Space → Space) : ℝ :=
  sInf {E | ∃ ψ : (Fin N → Space) → ℂ, ContDiff ℝ (⊤ : ℕ∞) ψ ∧ HasCompactSupport ψ ∧
    S.Allowed (fun x => (ψ x).re) ∧ S.Allowed (fun x => (ψ x).im) ∧ (∫ x, ‖ψ x‖ ^ 2) = 1 ∧
    E = ∫ x, ((∑ i, ∑ k, ‖fderiv ℝ ψ x (Pi.single i (EuclideanSpace.single k 1)) +
      Complex.I * (A (x i) k : ℝ) * ψ x‖ ^ 2 / (2 * S.mass i)) + S.potential x * ‖ψ x‖ ^ 2)}

/-- The lowest energy in a uniform field `B` along z, if `up` of the `N` electrons have spin along it. -/
noncomputable def energyInField (B : ℝ) (N up : ℕ) (nuclei : List (ℝ × Space)) : ℝ :=
  (molecule N up nuclei).magneticEnergy (fun r => !₂[-B * r 1 / 2, B * r 0 / 2, 0]) +
    B * ((up : ℝ) - (N : ℝ) / 2)

noncomputable def nuclei : List (ℝ × Space) :=
  [(4, !₂[0, 0, -1.26]), (4, !₂[0, 0, -0.98]), (4, !₂[0, 0, -0.7]),
   (4, !₂[0, 0, -0.42]), (4, !₂[0, 0, -0.14]), (4, !₂[0, 0, 0.14]),
   (4, !₂[0, 0, 0.42]), (4, !₂[0, 0, 0.7]), (4, !₂[0, 0, 0.98]),
   (4, !₂[0, 0, 1.26])]

noncomputable def quantity : ℝ :=
  energyInField 1500 40 0 nuclei

def Claim (bound : ℝ) : Prop :=
  bound ≤ quantity
```

## Numerical facts

These assertions were checked in ball arithmetic. The proof assumes them, as the proposition `Facts` about exact real numbers, with their definitions in the namespace `Numerics`. A body of `...` stands for an array in the certificate.

```python
# Coefficient k of a polynomial of degree n that lies below a function on the cell from r to R.
# d is the function's kth derivative in x^2 at x = r, and low bounds that derivative for all x >= r.
def qm_cell(n: Nat, r: Real, R: Real, k: Nat, d: Real, low: Real) -> Real:
    return (d if k < n else low) * (R**2 - r**2)**k / factorial(k) if r < R else (low if k == 0 else 0)

def qm_below_gaussian(c: Real, a: Real, n: Nat, r: Real, R: Real, k: Nat) -> Real:
    d = c * (-a)**k * exp(-a * r**2)
    return qm_cell(n, r, R, k, d, min(0, d))

def qm_below_shell(c: Real, a: Real, n: Nat, r: Real, R: Real, k: Nat) -> Real:
    d = c / a * (-a)**k * exp(-a * r**2)
    return qm_cell(n, r, R, k, d * (a * r**2 - k), -abs(d) * (a * r**2 + k + 1))

def qm_below_soft(c: Real, mu: Real, n: Nat, r: Real, R: Real, k: Nat) -> Real:
    d = c * (2 * mu / sqrt(pi)) * (-mu**2)**k * boys(k, mu**2 * r**2)
    return qm_cell(n, r, R, k, d, min(0, d))

def qm_below_power(c: Real, p: Nat, n: Nat, r: Real, R: Real, k: Nat) -> Real:
    d = c * prod(-(p / 2) - i for i in range(k)) / r**(p + 2 * k)
    return qm_cell(n, r, R, k, d, min(0, d))

def qm_below_poles(y: Real, z: Real, n: Nat, r: Real, R: Real, k: Nat) -> Real:
    return (qm_below_power(y, 2, n, r, R, k) + qm_below_power(z, 1, n, r, R, k) if 0 < r
        else 0 if k != 0 else y / R**2 + z / R if 0 < R and 0 <= 2 * y + z * R else -z**2 / (4 * y))

bits = 64
def b_wt(k: Nat) -> Real:
    return 1 / 2 if k == 0 else 1
def b_lam(be: Real, k: Nat) -> Real:
    return exp(-(real(k) ** 2 / (4 * be))) / sqrt(pi * be)
def b_err(be: Real, J: Nat) -> Real:
    return b_lam(be, J) / (1 - exp(-(J / (2 * be))))
def b_img(be: Real) -> Real:
    return 2 * exp(-(be * pi ** 2)) / (1 - exp(-(be * pi ** 2)))
b_r2 = sqrt(2)
def b_nq(q: Nat) -> Real:
    return 1 if q == 0 else b_r2
def b_dist(k: Nat, l: Nat) -> Nat:
    return (k - l) + (l - k)
def b_sc(k: Nat, l: Nat) -> Real:
    return 0 if (k + l) % 2 == 0 else 2 * real(k) / (real(k) ** 2 - real(l) ** 2) / pi
def b_sq(ph: Nat, k: Nat) -> Real:
    return (real(1) if ph == 0 else 0) if k == 0 else 1 / 2
def b_lc(al: Nat, d: Nat, k: Nat) -> Real:
    return sqrt(factorial(al + d) / factorial(d)) * ((-1) ** k * choose(d, k) / factorial(al + k))
def b_mom(ga: Real, U: Real, n: Nat) -> Real:
    return factorial(n) / ga ** (n + 1) * (1 - exp(-(ga * U)) * sum((ga * U) ** i / factorial(i) for i in range(n + 1)))
def b_half(ga: Real, n: Nat) -> Real:
    return sqrt(pi / ga) * prod((i + 1 / 2) / ga for i in range(n))
def b_fc(b: Real, L: Nat, k: Nat) -> Real:
    return sqrt(b ** (k + L) / factorial(k + L) * (b ** k / factorial(k)))
def b_th(n: Nat, i: Nat) -> Real:
    return pi * (i + 1 / 2) / n
def b_z(a: Nat) -> Real:
    return 0.28 * a - 1.26

def iv(k: Nat) -> Nat: ...
def rv(k: Nat) -> Real: ...
cZ = iv(0)
MC = iv(1)
LM = iv(2)
LL = iv(3)
JL = iv(4)
nF = iv(5)
nrf = iv(6)
nrl = iv(7)
NFam = iv(8) + 1
NK = iv(9)
KF = iv(10)
nS = iv(11)
JB = iv(12)
nlo = iv(13)
NG = 2 * NFam + 1
NB = NG + 4
epsF = rv(0)
thF = rv(6)
def tsc(g: Nat, h: Nat) -> Real:
    return 1 + thF if (g == 0 and 2 <= h) or (h == 0 and 2 <= g) else 1
def NL(c: Nat) -> Nat: ...
def qd(f: Nat, c: Nat) -> Nat: ...
def nl(c: Nat) -> Nat:
    return 0 if c < cZ else nlo
assert JL < 64 and nlo <= 160 and 160 <= JB and 0 < cZ and cZ < MC and 0 < LM and 0 < epsF
assert all(3 <= NL(c) and NL(c) <= 9 and 0 <= c for c in range(MC))
kap = pi / 4.4
def kt(t: Nat) -> Real: ...
def kc(t: Nat) -> Real: ...
def kcl(t: Nat) -> Nat: ...
def kn(z: Nat) -> Nat: ...
def kS(z: Nat, i: Nat) -> Real: ...
assert all(0 < kt(t) and 0 < kc(t) and all(0 <= kS(kcl(t), i) and all(kS(kcl(t), i) <= kS(kcl(t), k) for k in range(i)) for i in range(kn(kcl(t)))) for t in range(NK))
def kw(z: Nat, p: Nat, i: Nat) -> Real:
    return (real(i + 1) / kn(z)) ** p - (i / kn(z)) ** p
@table(NK, JB)
def ka(t: Nat, j: Nat) -> Real:
    return kc(t) * (2 * b_lam(kt(t) ** 2 / kap ** 2, j + 1))
@table(LM, NK, KF)
def kfc(L: Nat, t: Nat, k: Nat) -> Real:
    return b_fc(kt(t) ** 2 / 750, L, k)
@table(NK, MC + 20 + KF)
def kmom(t: Nat, n: Nat) -> Real:
    return sum(kw(kcl(t), 1, i) * b_mom(1 + kt(t) ** 2 / 750, kS(kcl(t), i), n) for i in range(kn(kcl(t))))
def Sx(L: Nat, b: Nat, t: Nat, k: Nat) -> Real: ...
def Tx(L: Nat, j: Nat, r: Nat, b: Nat) -> Real: ...
@table(LM, NK, nS, nS)
def SG(L: Nat, t: Nat, b: Nat, e: Nat) -> Real:
    return sum(Sx(L, b, t, k) * Sx(L, e, t, k) for k in range(KF))
@table(LM, 160, nS, nS)
def SJ(L: Nat, j: Nat, b: Nat, e: Nat) -> Real:
    return sum(ka(t, j) * SG(L, t, b, e) for t in range(NK))
assert all(psd(nF, lambda r, s: (real(1) if r == s else 0) - sum(Tx(L, j, r, b) * SJ(L, j, b, e) * Tx(L, j, s, e) for b in range(nS) for e in range(nS))) for j in range(160) for L in range(LM))
@table(LM, nS, NK, MC + 20)
def smom(L: Nat, b: Nat, t: Nat, n: Nat) -> Real:
    return sum(Sx(L, b, t, k) * kfc(L, t, k) * kmom(t, n + k) for k in range(KF))
@table(MC, 9, 9)
def lcT(al: Nat, d: Nat, k: Nat) -> Real:
    return b_lc(al, d, k)
def lok(c: Nat, l: Nat) -> Nat:
    return 1 if (l % 2 == 0 and c + l // 2 < MC) or (l % 2 == 1 and l // 2 <= c) else 0
def tg(c: Nat, l: Nat) -> Nat:
    return c + l // 2 if l % 2 == 0 else c - l // 2
def cls(c: Nat, s: Nat) -> Nat:
    return c if s == 0 else 0
def fl(g: Nat) -> Nat:
    return g + 1 if g % 2 == 1 else g - 1
def nr(g: Nat) -> Nat:
    return nF if g == 0 else nrf if g < 3 else nrl
def jm(g: Nat) -> Nat:
    return 160 if g < 3 else JL
def ng(g: Nat) -> Nat:
    return 320 if g < 3 else 64
def LLf(m: Nat) -> Nat: ...
def cnt(j: Nat, L: Nat, g: Nat) -> Nat:
    return nr(g) if g < 3 or (j < JL and L < LLf((g - 1) // 2)) else 0
def nO(g: Nat) -> Nat:
    return 2 if g == 0 else 4 if g == 1 else 1
def nI(g: Nat) -> Nat:
    return 4 if g == 2 else 1
def nC(g: Nat) -> Nat:
    return 0 if g == 1 else nI(g)
def ob(g: Nat, v: Nat) -> Nat:
    return 3 * v if g == 0 else 3 + v if g == 1 else 2 if g == 2 else g + 4
def ia(g: Nat, w: Nat) -> Nat:
    return 1 if g == 0 else ob(fl(g), w)
def nb(f: Nat) -> Nat:
    return 320 if f < 7 else 64
def ns(f: Nat, c: Nat) -> Nat:
    return NL(c) if f == 1 or f == 3 else 1
def qlo(f: Nat, c: Nat) -> Nat:
    return nl(c) if f == 3 else 0
def qhi(f: Nat, c: Nat) -> Nat:
    return 160 if f == 1 or f == 3 else nl(c) if f == 0 else min(qd(f, c), nl(c))
@table(320, 320)
def snF(k: Nat, i: Nat) -> Real:
    return sin(k * b_th(320, i))
@table(320, 160)
def scT(k: Nat, q: Nat) -> Real:
    return b_sc(k, q)
@table(160, 320)
def XT(q: Nat, i: Nat) -> Real:
    return 2 / real(nb(0)) * b_nq(q) * sum(scT(k, q) * snF(k, i) for k in range(320))
assert psd(160, lambda p, q: (0.5001 if p == q else 0) - 160 * sum(XT(p, i) * XT(q, i) for i in range(320)))
def Dd(c: Nat, s: Nat, q: Nat, p: Nat) -> Real: ...
def Dm(c: Nat, s: Nat, q: Nat, p: Nat) -> Real:
    return Dd(c, s, q, p) if s < 3 and p < qhi(s + 4, c) and q % 2 == p % 2 else 0
def Vd(f: Nat, c: Nat, q: Nat, p: Nat) -> Real: ...
@table(2, 320, 160)
def zfT(x: Nat, i: Nat, q: Nat) -> Real:
    return b_nq(q) * cos(q * b_th(nb(7 * x), i))
def Vraw(f: Nat, c: Nat, i: Nat, q: Nat) -> Real:
    return sum(Vd(f - 6, c - cZ, q, p) * zfT(min(f // 7, 1), i, 2 * p + q % 2) for p in range(nlo // 2)) if i < nb(f) else 0
@table(NB, MC, 320, 160)
def VV(f: Nat, c: Nat, i: Nat, q: Nat) -> Real:
    return (XT(q, i) if f == 0 or f == 3 else zfT(0, i, q) if f == 1 else -sum(Dm(c, f - 4, k, q) * XT(k, i) for k in range(160)) if 4 <= f and f < 7 else Vraw(f, c, i, q)) if qlo(f, c) <= q and q < qhi(f, c) else 0
def tile(c: Nat, f: Nat, h: Nat, x: Nat, y: Nat) -> Nat: ...
def tdec(t: Nat, k: Nat) -> Nat: ...
assert all(min(qhi(f, c), qhi(h, c)) <= max(qlo(f, c), qlo(h, c)) or (tdec(tile(c, f, h, x, y), 1) == f and tdec(tile(c, f, h, x, y), 2) == h and tdec(tile(c, f, h, x, y), 3) == x and tdec(tile(c, f, h, x, y), 4) == y and (tdec(tile(c, f, h, x, y), 0) == c or ((f == 1 or f == 3) and (h == 1 or h == 3) and nl(tdec(tile(c, f, h, x, y), 0)) == nl(c)))) or h == 0 for c in range(MC) for f in range(NB) for h in range(f + 1) for x in range(nb(f) // 64) for y in range(nb(h) // 64))
def gram0(c: Nat, f: Nat, h: Nat, i: Nat, k: Nat) -> Real:
    return sum(VV(f, c, i, q) * VV(h, c, k, q) for q in range(min(qhi(f, c), qhi(h, c))))
@table(iv(14), 64, 64)
def GTT(t: Nat, i: Nat, k: Nat) -> Real:
    return gram0(tdec(t, 0), tdec(t, 1), tdec(t, 2), 64 * tdec(t, 3) + i, 64 * tdec(t, 4) + k)
def gd(g: Nat, r: Nat, c: Nat, s: Nat) -> Real: ...
def gv(g: Nat, r: Nat, c: Nat, v: Nat, s: Nat) -> Real:
    return gd(g, r, c, s if v == 0 else v - 1)
def ix(g: Nat, r: Nat) -> Nat: ...
def idec(a: Nat, k: Nat) -> Nat: ...
def NO(j: Nat, L: Nat) -> Nat: ...
def Mo(j: Nat, L: Nat) -> Nat: ...
def Mb(k: Nat, x: Nat) -> Nat: ...
def Ms(j: Nat, L: Nat, a: Nat) -> Real: ...
def Mraw(j: Nat, L: Nat, a: Nat, b: Nat) -> Real:
    x = Mo(j, L) + a * (a + 1) // 2 + b
    y = Mb(0, x) + 256 * (Mb(1, x) + 256 * (Mb(2, x) + 256 * (Mb(3, x) + 256 * Mb(4, x))))
    return (real(y // 2) if y % 2 == 0 else -real(y // 2)) * Ms(j, L, a) * Ms(j, L, b)
def Mx(j: Nat, L: Nat, a: Nat, b: Nat) -> Real:
    return Mraw(j, L, max(a, b), min(a, b))
def zE(g: Nat) -> Real:
    return real(1) if g == 0 or g % 2 == 1 else 0
assert all(ix(g, r) < NO(j, L) and idec(ix(g, r), 0) == g and idec(ix(g, r), 1) == r for j in range(160) for L in range(LM) for g in range(NG) for r in range(cnt(j, L, g)))
assert all(psd(NO(j, L), lambda a, b: (zE(idec(a, 0)) if a == b else 0) - Mx(j, L, a, b)) and psd(NO(j, L), lambda a, b: (1 - zE(idec(a, 0)) if a == b else 0) + Mx(j, L, a, b)) for j in range(160) for L in range(LM))
def betad(m: Nat, r: Nat) -> Real: ...
def isQd(m: Nat) -> Nat: ...
def betE(m: Nat, r: Nat) -> Real:
    return 0 if m == 0 else betad(m - 1, r)
def isQ(m: Nat) -> Real:
    return 0 if m == 0 or isQd(m - 1) == 0 else real(1)
def MB(j: Nat, L: Nat, g: Nat, r: Nat, h: Nat, s: Nat) -> Real:
    return Mx(j, L, ix(g, r), ix(h, s)) + betE((h - 1) // 2, s) * Mx(j, L, ix(g, r), ix(fl(h), s)) + betE((g - 1) // 2, r) * (Mx(j, L, ix(fl(g), r), ix(h, s)) + betE((h - 1) // 2, s) * Mx(j, L, ix(fl(g), r), ix(fl(h), s)))
def M0(j: Nat, L: Nat, g: Nat, r: Nat, h: Nat, s: Nat) -> Real:
    return 0 if g == 0 and h == 0 else MB(j, L, g, r, h, s)
def Md(l: Nat, j: Nat, g: Nat, r: Nat, h: Nat, s: Nat) -> Real:
    return M0(j, l // 2, g, r, h, s) if l % 2 == 0 else -M0(j, l // 2, fl(g), r, fl(h), s)
@table(2 * LM, 160, iv(15), nF)
def MF(l: Nat, j: Nat, a: Nat, k: Nat) -> Real:
    return Md(l, j, 0, k, idec(a, 0), idec(a, 1)) if a < NO(j, l // 2) else 0
@table(2 * LM, 160, iv(15), iv(15))
def MT(l: Nat, j: Nat, a: Nat, b: Nat) -> Real:
    return b_wt(l // 2) * (Md(l, j, idec(a, 0), idec(a, 1), idec(b, 0), idec(b, 1)) * tsc(idec(a, 0), idec(b, 0)) - (sum(MF(l, j, a, k) * MF(l, j, b, k) for k in range(nF)) / epsF if 2 <= idec(a, 0) else 0)) if a < NO(j, l // 2) and b < NO(j, l // 2) else 0
def rowx(g: Nat, v: Nat, s: Nat, w: Nat) -> Nat: ...
def rdec(x: Nat, k: Nat) -> Nat: ...
def colx(g: Nat, w: Nat, z: Nat) -> Nat: ...
def cdec(x: Nat, k: Nat) -> Nat: ...
assert all(rdec(rowx(g, v, s, w), 0) == g and rdec(rowx(g, v, s, w), 1) == v and rdec(rowx(g, v, s, w), 2) == s and rdec(rowx(g, v, s, w), 3) == w for c in range(MC) for g in range(NG) for v in range(nO(g)) for s in range(ns(ob(g, v), c)) for w in range(nI(g)))
assert all(cdec(colx(g, w, z), 0) == g and cdec(colx(g, w, z), 1) == w and cdec(colx(g, w, z), 2) == z for c in range(MC) for g in range(NG) for w in range(nC(g)) for z in range(ns(ia(g, w), c)))
@table(2, 321, 160)
def CT(x: Nat, d: Nat, j: Nat) -> Real:
    return cos(real(j + 1) * (pi * d / nb(7 * x))) / 2
def meand(m: Nat, r: Nat, j: Nat) -> Real: ...
def meanE(m: Nat, r: Nat, j: Nat) -> Real:
    return 0 if m == 0 else meand(m - 1, r, j)
@table(NFam, MC, 320)
def nrm(m: Nat, c: Nat, i: Nat) -> Real:
    return sum(VV(ob(2 * m + 2, 0), c, i, q) ** 2 for q in range(160))
@table(NFam, nrf, 320)
def rhoE(m: Nat, r: Nat, i: Nat) -> Real:
    return sum(gd(2 * m + 2, r, c, 0) ** 2 * nrm(m, c, i) for c in range(MC))
@table(NFam, 2, MC, 320)
def nrmU(m: Nat, x: Nat, c: Nat, i: Nat) -> Real:
    return sum(VV(ob(2 * m + 1, 0), c, i, q) * VV(ob(2 * m + 1 + x, 0), c, i, q) for q in range(160))
@table(NFam, 2, nrf, 320)
def ovE(m: Nat, x: Nat, r: Nat, i: Nat) -> Real:
    return sum(gd(2 * m + 1, r, c, 0) * gd(2 * m + 1 + x, r, c, 0) * nrmU(m, x, c, i) for c in range(MC))
@table(iv(8), nrl, 64)
def potE(m: Nat, r: Nat, i: Nat) -> Real:
    return sum(meanE(m + 1, r, j) * sin(real(j + 1) * b_th(64, i)) for j in range(JL))
def rbar(r: Nat) -> Real: ...
def Del(c: Nat, s: Nat) -> Real: ...
assert all(rhoE(0, r, i) <= rbar(r) for r in range(nrf) for i in range(320))
assert all(psd(NL(c), lambda s, z: (Del(c, s) if s == z else 0) - sum(0.5001 * rbar(r) * (gd(1, r, c, s) * gd(1, r, c, z)) for r in range(nrf))) for c in range(MC))
def Rowd(c: Nat, s: Nat, q: Nat, p: Nat) -> Real: ...
def RowD(c: Nat, s: Nat, q: Nat, p: Nat) -> Real:
    return Rowd(c - cZ, s, q, p // 2) * rv(1) if (p + q) % 2 == 0 else 0
def rFS(c: Nat, l: Nat, s: Nat, z: Nat, b: Nat, t: Nat) -> Real:
    return sum(lcT(b_dist(c, cZ), s, k) * sum(lcT(b_dist(tg(c, l), cZ), z, e) * smom(l // 2, b, t, (b_dist(c, cZ) + b_dist(tg(c, l), cZ) + l // 2) // 2 + k + e) for e in range(z + 1)) for k in range(s + 1)) if lok(c, l) == 1 and s < NL(c) and z < NL(tg(c, l)) else 0
def rFJ(c: Nat, l: Nat, j: Nat, s: Nat, z: Nat, b: Nat) -> Real:
    return sum(ka(t, j) * rFS(c, l, s, z, b, t) for t in range(NK)) if lok(c, l) == 1 and s < NL(c) and z < NL(tg(c, l)) else 0
def rTF(c: Nat, l: Nat, j: Nat, s: Nat, z: Nat, r: Nat) -> Real:
    return sum(Tx(l // 2, j, r, b) * rFJ(c, l, j, s, z, b) for b in range(nS)) if lok(c, l) == 1 and s < NL(c) and z < NL(tg(c, l)) else 0
def rtc(c: Nat, l: Nat, j: Nat, g: Nat, v: Nat, s: Nat, w: Nat, z: Nat, r: Nat) -> Real:
    return rTF(c, l, j, s, z, r) if g == 0 else gv(g, r, c, v, s) * gv(fl(g), r, tg(c, l), w, z)
def rTC(c: Nat, l: Nat, j: Nat, y: Nat, r: Nat) -> Real:
    return rtc(c, l, j, cdec(y, 0), 0, 0, cdec(y, 1), cdec(y, 2), r) if lok(c, l) == 1 and r < cnt(j, l // 2, cdec(y, 0)) else 0
def rU(c: Nat, l: Nat, j: Nat, y: Nat, a: Nat) -> Real:
    return sum(MT(l, j, a, ix(cdec(y, 0), r)) * rTC(c, l, j, y, r) for r in range(cnt(j, l // 2, cdec(y, 0)))) if lok(c, l) == 1 and a < NO(j, l // 2) and cdec(y, 2) < ns(ia(idec(a, 0), 0), tg(c, l)) and 0 < qhi(ia(cdec(y, 0), cdec(y, 1)), cls(tg(c, l), cdec(y, 2))) and 0 < idec(a, 0) + cdec(y, 0) else 0
def rok(c: Nat, l: Nat, z: Nat, g: Nat, w: Nat, h: Nat, u: Nat) -> Nat:
    return 1 if lok(c, l) == 1 and (0 < g + h and (0 < cnt(0, l // 2, g) and 0 < cnt(0, l // 2, h))) and z < ns(ia(g, w), tg(c, l)) and z < ns(ia(h, u), tg(c, l)) and max(qlo(ia(g, w), cls(tg(c, l), z)), qlo(ia(h, u), cls(tg(c, l), z))) < min(qhi(ia(g, w), cls(tg(c, l), z)), qhi(ia(h, u), cls(tg(c, l), z))) else 0
def rWr(c: Nat, l: Nat, z: Nat, j: Nat, g: Nat, v: Nat, s: Nat, w: Nat, h: Nat, u: Nat) -> Real:
    return sum(rtc(c, l, j, g, v, s, w, z, r) * rU(c, l, j, colx(h, u, z), ix(g, r)) for r in range(cnt(j, l // 2, g))) if rok(c, l, z, g, w, h, u) == 1 else 0
def ract(c: Nat, x: Nat, y: Nat, l: Nat) -> Nat:
    return (rok(c, l, 0, rdec(x, 0), rdec(x, 3), cdec(y, 0), cdec(y, 1)) if l < 2 * LM else sum(rok(c, k, z + 1, rdec(x, 0), rdec(x, 3), cdec(y, 0), cdec(y, 1)) for k in range(2 * LM) for z in range(8))) if rdec(x, 2) < ns(ob(rdec(x, 0), rdec(x, 1)), c) else 0
def rW(c: Nat, x: Nat, y: Nat, l: Nat, j: Nat) -> Real:
    return (rWr(c, l, 0, j, rdec(x, 0), rdec(x, 1), rdec(x, 2), rdec(x, 3), cdec(y, 0), cdec(y, 1)) if l < 2 * LM else sum(rWr(c, k, z + 1, j, rdec(x, 0), rdec(x, 1), rdec(x, 2), rdec(x, 3), cdec(y, 0), cdec(y, 1)) for k in range(2 * LM) for z in range(8))) if ract(c, x, y, l) != 0 and j < jm(max(rdec(x, 0), cdec(y, 0))) else 0
def rTq(c: Nat, x: Nat, y: Nat, l: Nat, d: Nat, o: Nat) -> Real:
    e = 0 if min(rdec(x, 0), cdec(y, 0)) < 3 else 1
    return sum(rW(c, x, y, l, 2 * j + o) * CT(e, d, 2 * j + o) for j in range((jm(max(rdec(x, 0), cdec(y, 0))) + 1 - o) // 2)) if ract(c, x, y, l) != 0 and 2 * d <= nb(7 * e) else 0
def rTp(c: Nat, x: Nat, y: Nat, d: Nat, l: Nat) -> Real:
    n = nb(7 * (0 if min(rdec(x, 0), cdec(y, 0)) < 3 else 1))
    return (rTq(c, x, y, l, d, 0) + rTq(c, x, y, l, d, 1) if 2 * d <= n else rTq(c, x, y, l, n - d, 1) - rTq(c, x, y, l, n - d, 0)) if ract(c, x, y, l) != 0 and d <= n else 0
def rtop(c: Nat, x: Nat, y: Nat) -> Nat:
    n = 2 * min(LLf((rdec(x, 0) - 1) // 2), LLf((cdec(y, 0) - 1) // 2))
    return min(n, 2 * LM + 1) if sum(ract(c, x, y, l) if n <= l else 0 for l in range(2 * LM + 1)) == 0 else 2 * LM + 1
def rHad(c: Nat, x: Nat, y: Nat, d: Nat, e: Nat, f: Nat, h: Nat, i: Nat, k: Nat) -> Real:
    return sum((rTp(c, x, y, d, l) - rTp(c, x, y, e, l)) * GTT(tile(tg(c, l) if l < 2 * LM else 0, f, h, i // 64, k // 64), i % 64, k % 64) if ract(c, x, y, l) != 0 else 0 for l in range(rtop(c, x, y)))
def rany(c: Nat, x: Nat, y: Nat) -> Nat:
    return sum(ract(c, x, y, l) for l in range(2 * LM + 1))
def rKK(c: Nat, g: Nat, v: Nat, s: Nat, w: Nat, h: Nat, u: Nat, i: Nat, k: Nat) -> Real:
    a = 5 * i + 2 if 3 <= g and h < 3 else i
    b = 5 * k + 2 if 3 <= h and g < 3 else k
    e = min(a + b + 1, 2 * ng(min(g, h)) - (a + b + 1))
    return 0 if rany(c, rowx(g, v, s, w), colx(h, u, 0)) == 0 else rHad(c, rowx(g, v, s, w), colx(h, u, 0), b_dist(a, b), e, ia(g, w), ia(h, u), i, k) if ia(h, u) <= ia(g, w) else rHad(c, rowx(g, v, s, w), colx(h, u, 0), b_dist(a, b), e, ia(h, u), ia(g, w), k, i)
def rKer0(c: Nat, b: Nat, s: Nat, i: Nat, h: Nat, k: Nat) -> Real:
    return sum(sum(rKK(c, g, v, s, w, h, u, i, k) for w in range(nI(g)) for u in range(nC(h))) if ob(g, v) == b else 0 for g in range(3 if b < 7 else NG) for v in range(nO(g))) if 2 * i < nb(b) and s < ns(b, c) and 0 < qhi(b, c) else 0
def rKer(c: Nat, x: Nat, i: Nat, y: Nat) -> Real:
    return rKer0(c, x if x < NB else 3, x + 1 - NB, i, 2 * (y // 320) if y < 640 else y // 64 - 7, y % 320 if y < 640 else y % 64)
def rKf(c: Nat, x: Nat, i: Nat, y: Nat) -> Real:
    z = y + 319 - 2 * (y % 320) if y < 640 else y + 63 - 2 * (y % 64)
    return rKer(c, x, i, y) + rKer(c, x, i, z) if y < z else rKer(c, x, i, y) - rKer(c, x, i, z)
def rVo(c: Nat, h: Nat, p: Nat, k: Nat) -> Real:
    return VV(ob(h, 0), c, k, p)
def rDot(c: Nat, x: Nat, i: Nat, h: Nat, p: Nat, y: Nat, o: Nat) -> Real:
    return sum(rKf(c, x, i, y + (o + k)) * rVo(c, h, p, o + k) for k in range(ng(h) // 2))
def rTH(c: Nat, b: Nat, s: Nat, i: Nat, p: Nat) -> Real:
    return sum(0 if h == 1 else rDot(c, b if s == 0 else NB - 1 + s, i, h, p, 160 * h if h < 3 else 64 * (h + 7), p % 2 * (ng(h) // 2)) for h in range(NG)) if 2 * i < nb(b) and s < ns(b, c) and 0 < qhi(b, c) and b != 1 else 0
def rTR(c: Nat, b: Nat, s: Nat, p: Nat, i: Nat) -> Real:
    return rTH(c, b, s, i, p) if 2 * i < nb(b) else rTH(c, b, s, nb(b) - 1 - i, p) * (-1) ** p
def rEx(c: Nat, m: Nat, i: Nat, p: Nat) -> Real:
    return sum(gd(2 * m + 3, r, c, 0) * ((2 * potE(m, r, i) * (1 + betE(m + 1, r)) - 64 * (betE(m + 1, r) + isQ(m + 1)) * ovE(m + 1, 1, r, i)) * gd(2 * m + 4, r, c, 0) * VV(2 * m + 8, c, i, p) - 32 * (1 - isQ(m + 1)) * rhoE(m + 1, r, i) * gd(2 * m + 3, r, c, 0) * VV(2 * m + 7, c, i, p)) for r in range(nrl))
def rEy(c: Nat, m: Nat, i: Nat) -> Real:
    return sum(32 * (isQ(m + 1) - betE(m + 1, r) ** 2) * ovE(m + 1, 0, r, i) * gd(2 * m + 4, r, c, 0) ** 2 for r in range(nrl))
def rFin(c: Nat, b: Nat, d: Nat, s: Nat, q: Nat, p: Nat) -> Real:
    return 2 * sum(VV(b, d, i, q) * rTR(c, b, s, p, i) for i in range(nb(b) // 2)) if (q + p) % 2 == 0 else 0
def rRow1(c: Nat, s: Nat, q: Nat, p: Nat) -> Real:
    return sum((real(2) if 3 <= b and b < 7 else 1) * rFin(c, b, cls(c, s), s, q, p) if s < ns(b, c) and q < qhi(b, c) else 0 for b in range(NB))
def rRow2(c: Nat, s: Nat, q: Nat, p: Nat) -> Real:
    return (sum(VV(2 * m + 7, c, i, q) * rEx(c, m, i, p) + VV(2 * m + 8, c, i, q) * (rEy(c, m, i) * VV(2 * m + 8, c, i, p)) for m in range(iv(8)) for i in range(64)) - (sum(Del(c, z) * sum(Dm(c, z, k, q) * Dm(c, z, k, p) for k in range(160)) for z in range(NL(c))) if q < nl(c) else 0) if s == 0 else 0) + (2 * Del(c, s) * Dm(c, s, q, p) if nl(cls(c, s)) <= q else 0)
def rowErr(c: Nat) -> Real:
    @table(2 * LM, 9, 9, nS, NK)
    def t_rFS(l: Nat, s: Nat, z: Nat, b: Nat, t: Nat) -> Real:
        return sum(lcT(b_dist(c, cZ), s, k) * sum(lcT(b_dist(tg(c, l), cZ), z, e) * smom(l // 2, b, t, (b_dist(c, cZ) + b_dist(tg(c, l), cZ) + l // 2) // 2 + k + e) for e in range(z + 1)) for k in range(s + 1)) if lok(c, l) == 1 and s < NL(c) and z < NL(tg(c, l)) else 0
    @table(2 * LM, 160, NL(c), 9, nS)
    def t_rFJ(l: Nat, j: Nat, s: Nat, z: Nat, b: Nat) -> Real:
        return sum(ka(t, j) * t_rFS(l, s, z, b, t) for t in range(NK)) if lok(c, l) == 1 and s < NL(c) and z < NL(tg(c, l)) else 0
    @table(2 * LM, 160, NL(c), 9, nF)
    def t_rTF(l: Nat, j: Nat, s: Nat, z: Nat, r: Nat) -> Real:
        return sum(Tx(l // 2, j, r, b) * t_rFJ(l, j, s, z, b) for b in range(nS)) if lok(c, l) == 1 and s < NL(c) and z < NL(tg(c, l)) else 0
    def t_rtc(l: Nat, j: Nat, g: Nat, v: Nat, s: Nat, w: Nat, z: Nat, r: Nat) -> Real:
        return t_rTF(l, j, s, z, r) if g == 0 else gv(g, r, c, v, s) * gv(fl(g), r, tg(c, l), w, z)
    @table(2 * LM, 160, iv(17), nrf)
    def t_rTC(l: Nat, j: Nat, y: Nat, r: Nat) -> Real:
        return t_rtc(l, j, cdec(y, 0), 0, 0, cdec(y, 1), cdec(y, 2), r) if lok(c, l) == 1 and r < cnt(j, l // 2, cdec(y, 0)) else 0
    @table(2 * LM, 160, iv(17), iv(15))
    def t_rU(l: Nat, j: Nat, y: Nat, a: Nat) -> Real:
        return sum(MT(l, j, a, ix(cdec(y, 0), r)) * t_rTC(l, j, y, r) for r in range(cnt(j, l // 2, cdec(y, 0)))) if lok(c, l) == 1 and a < NO(j, l // 2) and cdec(y, 2) < ns(ia(idec(a, 0), 0), tg(c, l)) and 0 < qhi(ia(cdec(y, 0), cdec(y, 1)), cls(tg(c, l), cdec(y, 2))) and 0 < idec(a, 0) + cdec(y, 0) else 0
    def t_rok(l: Nat, z: Nat, g: Nat, w: Nat, h: Nat, u: Nat) -> Nat:
        return 1 if lok(c, l) == 1 and (0 < g + h and (0 < cnt(0, l // 2, g) and 0 < cnt(0, l // 2, h))) and z < ns(ia(g, w), tg(c, l)) and z < ns(ia(h, u), tg(c, l)) and max(qlo(ia(g, w), cls(tg(c, l), z)), qlo(ia(h, u), cls(tg(c, l), z))) < min(qhi(ia(g, w), cls(tg(c, l), z)), qhi(ia(h, u), cls(tg(c, l), z))) else 0
    def t_rWr(l: Nat, z: Nat, j: Nat, g: Nat, v: Nat, s: Nat, w: Nat, h: Nat, u: Nat) -> Real:
        return sum(t_rtc(l, j, g, v, s, w, z, r) * t_rU(l, j, colx(h, u, z), ix(g, r)) for r in range(cnt(j, l // 2, g))) if t_rok(l, z, g, w, h, u) == 1 else 0
    @table(iv(16), iv(18), 2 * LM + 1)
    def t_ract(x: Nat, y: Nat, l: Nat) -> Nat:
        return (t_rok(l, 0, rdec(x, 0), rdec(x, 3), cdec(y, 0), cdec(y, 1)) if l < 2 * LM else sum(t_rok(k, z + 1, rdec(x, 0), rdec(x, 3), cdec(y, 0), cdec(y, 1)) for k in range(2 * LM) for z in range(8))) if rdec(x, 2) < ns(ob(rdec(x, 0), rdec(x, 1)), c) else 0
    @table(iv(16), iv(18), 2 * LM + 1, 160)
    def t_rW(x: Nat, y: Nat, l: Nat, j: Nat) -> Real:
        return (t_rWr(l, 0, j, rdec(x, 0), rdec(x, 1), rdec(x, 2), rdec(x, 3), cdec(y, 0), cdec(y, 1)) if l < 2 * LM else sum(t_rWr(k, z + 1, j, rdec(x, 0), rdec(x, 1), rdec(x, 2), rdec(x, 3), cdec(y, 0), cdec(y, 1)) for k in range(2 * LM) for z in range(8))) if t_ract(x, y, l) != 0 and j < jm(max(rdec(x, 0), cdec(y, 0))) else 0
    @table(iv(16), iv(18), 2 * LM + 1, 161, 2)
    def t_rTq(x: Nat, y: Nat, l: Nat, d: Nat, o: Nat) -> Real:
        e = 0 if min(rdec(x, 0), cdec(y, 0)) < 3 else 1
        return sum(t_rW(x, y, l, 2 * j + o) * CT(e, d, 2 * j + o) for j in range((jm(max(rdec(x, 0), cdec(y, 0))) + 1 - o) // 2)) if t_ract(x, y, l) != 0 and 2 * d <= nb(7 * e) else 0
    @table(iv(16), iv(18), 321, 2 * LM + 1)
    def t_rTp(x: Nat, y: Nat, d: Nat, l: Nat) -> Real:
        n = nb(7 * (0 if min(rdec(x, 0), cdec(y, 0)) < 3 else 1))
        return (t_rTq(x, y, l, d, 0) + t_rTq(x, y, l, d, 1) if 2 * d <= n else t_rTq(x, y, l, n - d, 1) - t_rTq(x, y, l, n - d, 0)) if t_ract(x, y, l) != 0 and d <= n else 0
    @table(iv(16), iv(18))
    def t_rtop(x: Nat, y: Nat) -> Nat:
        n = 2 * min(LLf((rdec(x, 0) - 1) // 2), LLf((cdec(y, 0) - 1) // 2))
        return min(n, 2 * LM + 1) if sum(t_ract(x, y, l) if n <= l else 0 for l in range(2 * LM + 1)) == 0 else 2 * LM + 1
    def t_rHad(x: Nat, y: Nat, d: Nat, e: Nat, f: Nat, h: Nat, i: Nat, k: Nat) -> Real:
        return sum((t_rTp(x, y, d, l) - t_rTp(x, y, e, l)) * GTT(tile(tg(c, l) if l < 2 * LM else 0, f, h, i // 64, k // 64), i % 64, k % 64) if t_ract(x, y, l) != 0 else 0 for l in range(t_rtop(x, y)))
    @table(iv(16), iv(18))
    def t_rany(x: Nat, y: Nat) -> Nat:
        return sum(t_ract(x, y, l) for l in range(2 * LM + 1))
    def t_rKK(g: Nat, v: Nat, s: Nat, w: Nat, h: Nat, u: Nat, i: Nat, k: Nat) -> Real:
        a = 5 * i + 2 if 3 <= g and h < 3 else i
        b = 5 * k + 2 if 3 <= h and g < 3 else k
        e = min(a + b + 1, 2 * ng(min(g, h)) - (a + b + 1))
        return 0 if t_rany(rowx(g, v, s, w), colx(h, u, 0)) == 0 else t_rHad(rowx(g, v, s, w), colx(h, u, 0), b_dist(a, b), e, ia(g, w), ia(h, u), i, k) if ia(h, u) <= ia(g, w) else t_rHad(rowx(g, v, s, w), colx(h, u, 0), b_dist(a, b), e, ia(h, u), ia(g, w), k, i)
    def t_rKer0(b: Nat, s: Nat, i: Nat, h: Nat, k: Nat) -> Real:
        return sum(sum(t_rKK(g, v, s, w, h, u, i, k) for w in range(nI(g)) for u in range(nC(h))) if ob(g, v) == b else 0 for g in range(3 if b < 7 else NG) for v in range(nO(g))) if 2 * i < nb(b) and s < ns(b, c) and 0 < qhi(b, c) else 0
    @table(NB + 8, 160, 64 * (NG + 7))
    def t_rKer(x: Nat, i: Nat, y: Nat) -> Real:
        return t_rKer0(x if x < NB else 3, x + 1 - NB, i, 2 * (y // 320) if y < 640 else y // 64 - 7, y % 320 if y < 640 else y % 64)
    @table(NB + 8, 160, 64 * (NG + 7))
    def t_rKf(x: Nat, i: Nat, y: Nat) -> Real:
        z = y + 319 - 2 * (y % 320) if y < 640 else y + 63 - 2 * (y % 64)
        return t_rKer(x, i, y) + t_rKer(x, i, z) if y < z else t_rKer(x, i, y) - t_rKer(x, i, z)
    @table(NG, nl(c), 320)
    def t_rVo(h: Nat, p: Nat, k: Nat) -> Real:
        return VV(ob(h, 0), c, k, p)
    def t_rDot(x: Nat, i: Nat, h: Nat, p: Nat, y: Nat, o: Nat) -> Real:
        return sum(t_rKf(x, i, y + (o + k)) * t_rVo(h, p, o + k) for k in range(ng(h) // 2))
    @table(NB, NL(c), 160, nl(c))
    def t_rTH(b: Nat, s: Nat, i: Nat, p: Nat) -> Real:
        return sum(0 if h == 1 else t_rDot(b if s == 0 else NB - 1 + s, i, h, p, 160 * h if h < 3 else 64 * (h + 7), p % 2 * (ng(h) // 2)) for h in range(NG)) if 2 * i < nb(b) and s < ns(b, c) and 0 < qhi(b, c) and b != 1 else 0
    @table(NB, NL(c), nl(c), 320)
    def t_rTR(b: Nat, s: Nat, p: Nat, i: Nat) -> Real:
        return t_rTH(b, s, i, p) if 2 * i < nb(b) else t_rTH(b, s, nb(b) - 1 - i, p) * (-1) ** p
    @table(iv(8), 64, nl(c))
    def t_rEx(m: Nat, i: Nat, p: Nat) -> Real:
        return sum(gd(2 * m + 3, r, c, 0) * ((2 * potE(m, r, i) * (1 + betE(m + 1, r)) - 64 * (betE(m + 1, r) + isQ(m + 1)) * ovE(m + 1, 1, r, i)) * gd(2 * m + 4, r, c, 0) * VV(2 * m + 8, c, i, p) - 32 * (1 - isQ(m + 1)) * rhoE(m + 1, r, i) * gd(2 * m + 3, r, c, 0) * VV(2 * m + 7, c, i, p)) for r in range(nrl))
    @table(iv(8), 64)
    def t_rEy(m: Nat, i: Nat) -> Real:
        return sum(32 * (isQ(m + 1) - betE(m + 1, r) ** 2) * ovE(m + 1, 0, r, i) * gd(2 * m + 4, r, c, 0) ** 2 for r in range(nrl))
    def t_rFin(b: Nat, d: Nat, s: Nat, q: Nat, p: Nat) -> Real:
        return 2 * sum(VV(b, d, i, q) * t_rTR(b, s, p, i) for i in range(nb(b) // 2)) if (q + p) % 2 == 0 else 0
    def t_rRow1(s: Nat, q: Nat, p: Nat) -> Real:
        return sum((real(2) if 3 <= b and b < 7 else 1) * t_rFin(b, cls(c, s), s, q, p) if s < ns(b, c) and q < qhi(b, c) else 0 for b in range(NB))
    def t_rRow2(s: Nat, q: Nat, p: Nat) -> Real:
        return (sum(VV(2 * m + 7, c, i, q) * t_rEx(m, i, p) + VV(2 * m + 8, c, i, q) * (t_rEy(m, i) * VV(2 * m + 8, c, i, p)) for m in range(iv(8)) for i in range(64)) - (sum(Del(c, z) * sum(Dm(c, z, k, q) * Dm(c, z, k, p) for k in range(160)) for z in range(NL(c))) if q < nl(c) else 0) if s == 0 else 0) + (2 * Del(c, s) * Dm(c, s, q, p) if nl(cls(c, s)) <= q else 0)
    return sum((t_rRow1(s, q, p) + t_rRow2(s, q, p) - RowD(c, s, q, p)) ** 2 for s in range(NL(c)) for q in range(160) for p in range(nl(c)))
assert 0 <= rv(2) and all(c < cZ or show(rowErr(c)) <= rv(2) ** 2 for c in range(MC))

NN = iv(19)
NH = iv(20)
NU = iv(21)
NT = NN + NH + NU
Mt = iv(22)
muE = rv(3)
K0 = sum(kc(t) for t in range(NK)) + sum(kc(t) * abs(2 * b_err(kt(t) ** 2 / kap ** 2, JB + 1) + b_img(kt(t) ** 2 / kap ** 2)) for t in range(NK))
def nut(n: Nat) -> Real: ...
def nuc(n: Nat) -> Real: ...
def nuJ(n: Nat) -> Nat: ...
def hT(h: Nat) -> Nat: ...
def hA(h: Nat, k: Nat) -> Real: ...
def hB(h: Nat, j: Nat) -> Real: ...
assert all(0 < nut(n) and 0 < nuc(n) and 0 < nuJ(n) for n in range(NN + 1)) and all(hT(h) < NK for h in range(NH)) and all(kcl(t) < NU for t in range(NK))
def nva(n: Nat, k: Nat) -> Real:
    return 0 if k % 2 == 1 else 4 * nuc(n) * (2 * (b_wt(k) * b_lam(nut(n) ** 2 / kap ** 2, k) + (b_err(nut(n) ** 2 / kap ** 2, nuJ(n)) if k == 0 else 0)) * sum(cos(k * (kap * b_z(a) + pi / 2)) for a in range(10)))
def sva(t: Nat, k: Nat) -> Real:
    return -sum(ka(t, j) for j in range(JB)) / 4 if k == 0 else ka(t, k // 2 - 1) / 4 if k % 2 == 0 else 0
def vph(t: Nat) -> Nat:
    return 1 if NN <= t and t < NN + NH else 0
def vJ(t: Nat) -> Nat:
    return nuJ(t) if t < NN else 161 if t < NN + NH else 2 * JB + 1 if t < NT else nuJ(NN)
def va0(t: Nat, k: Nat) -> Real:
    return -nva(t, k) if t < NN else (0 if k == 0 else ka(hT(t - NN), k - 1) * hB(t - NN, k - 1)) if t < NN + NH else sum(sva(s, k) if kcl(s) == t - (NN + NH) else 0 for s in range(NK)) if t < NT else nva(NN, k)
@table(NT + 1, iv(25))
def va(t: Nat, k: Nat) -> Real:
    return va0(t, k) if k < vJ(t) else 0
def nsup(n: Nat) -> Real:
    return 4 * nuc(n) * (1 + 20 * (exp(-(nut(n) ** 2 / kap ** 2 * (7 * pi / 220) ** 2)) + 2 * b_err(nut(n) ** 2 / kap ** 2, nuJ(n)) + b_img(nut(n) ** 2 / kap ** 2)))
def vl0(t: Nat) -> Real:
    return sum(abs(va(t, k)) for k in range(vJ(t)))
@table(NT + 1)
def vl1(t: Nat) -> Real:
    return min(vl0(t), nsup(min(t, NN))) if (t < NN or t == NT) and 0 < nut(min(t, NN)) and 0 < nuc(min(t, NN)) and 0 < nuJ(min(t, NN)) else vl0(t)
@table(NT + 1, iv(25) + 2 * iv(24))
def vex(t: Nat, l: Nat) -> Real:
    return va(t, l) * b_sq(vph(t), l) if l < vJ(t) else 0
@table(NT + 1, 2 * iv(24))
def vc1(t: Nat, l: Nat) -> Real:
    return vex(t, l) if vph(t) == 0 else sum(va(t, k) * b_sc(k, l) for k in range(vJ(t)))
@table(2 * iv(24), NT)
def vc2(l: Nat, t: Nat) -> Real:
    return sum(va(t, k) * (vex(t, k + l) + vex(t, b_dist(k, l)) if vph(t) == 0 or l <= k else vex(t, k + l) - vex(t, b_dist(k, l))) for k in range(vJ(t))) / 2
def gb(t: Nat) -> Real:
    return nut(t) ** 2 / 750 if t < NN else kt(hT(t - NN)) ** 2 / 750 if t < NN + NH else 0
def gZ(t: Nat) -> Nat:
    return kcl(hT(t - NN)) if t < NN + NH else t - (NN + NH)
def gP(t: Nat) -> Nat:
    return 1 if t < NN + NH else 2
def gU(t: Nat) -> Real:
    return kS(gZ(t), 0)
def gK(t: Nat) -> Nat:
    return KF if t < NN + NH else 1
@table(NT, KF)
def gA(t: Nat, k: Nat) -> Real:
    return hA(t - NN, k) * kfc(0, hT(t - NN), k) if t < NN + NH else 1
@table(2, NT, 8, Mt + 2 * KF)
def gpw(x: Nat, t: Nat, i: Nat, k: Nat) -> Real:
    return ((1 + (gb(t) if x == 0 else 2 * gb(t))) * kS(gZ(t), i)) ** k / factorial(k)
@table(NT, Mt + KF)
def gc1(t: Nat, n: Nat) -> Real:
    return factorial(n) / (1 + gb(t)) ** (n + 1) if t < NN else sum(kw(gZ(t), gP(t), i) * (factorial(n) / (1 + gb(t)) ** (n + 1) * (1 - exp(-((1 + gb(t)) * kS(gZ(t), i))) * sum(gpw(0, t, i, k) for k in range(n + 1)))) for i in range(kn(gZ(t))))
@table(NT, Mt + 2 * KF)
def gc2(t: Nat, n: Nat) -> Real:
    return factorial(n) / (1 + 2 * gb(t)) ** (n + 1) if t < NN else sum(kw(gZ(t), 2 * gP(t), i) * (factorial(n) / (1 + 2 * gb(t)) ** (n + 1) * (1 - exp(-((1 + 2 * gb(t)) * kS(gZ(t), i))) * sum(gpw(1, t, i, k) for k in range(n + 1)))) for i in range(kn(gZ(t))))
@table(NT, Mt)
def gm1(t: Nat, n: Nat) -> Real:
    return gc1(t, n) if t < NN else sum(gA(t, k) * gc1(t, n + k) for k in range(gK(t)))
@table(NT, Mt)
def gm2(t: Nat, n: Nat) -> Real:
    return gc2(t, n) if t < NN else sum(gA(t, k) * sum(gA(t, l) * gc2(t, n + k + l) for l in range(gK(t))) for k in range(gK(t)))
@table(Mt)
def gm3(n: Nat) -> Real:
    return b_half(1 + nut(NN) ** 2 / 750, n)
def gsup(t: Nat) -> Real:
    return sum(abs(gA(t, k)) * (1 if k == 0 else min(gU(t) ** k, (k / gb(t) * exp(-1)) ** k)) for k in range(gK(t)))
def mesh(x: Nat, i: Nat) -> Real: ...
def cellC(r: Real, R: Real, k: Nat) -> Real:
    return qm_below_poles(0, rv(8), 3, r, R, k) + sum(qm_below_gaussian(-vl1(t), gb(t), 3, r, R, k) for t in range(NN))
Ccr = rv(7) + sum(gsup(NN + t) * vl1(NN + t) for t in range(NH + NU))
Zcr = rv(8) + 1.25 * vl1(NT)
assert all(0 <= gU(t) and gU(t) <= rv(9) and all(0 <= kS(gZ(t), i) and all(kS(gZ(t), i) <= kS(gZ(t), k) for k in range(i)) for i in range(kn(gZ(t)))) for t in range(NT))
assert 0 <= rv(7) and 0 <= rv(8) and mesh(0, 0) == 0 and mesh(0, 12000) == 0 and all(-rv(7) <= cellC(mesh(0, i), mesh(0, i + 1), 0) + sum(min(0, cellC(mesh(0, i), mesh(0, i + 1), k + 1)) for k in range(3)) for i in range(12000))
def N1(c: Nat) -> Nat: ...
def ccl(c: Nat) -> Nat: ...
def nh1(x: Nat) -> Nat: ...
def wT(c: Nat, t: Nat) -> Real: ...
def keep(c: Nat, t: Nat) -> Nat: ...
def eta(c: Nat) -> Real: ...
def ro(c: Nat) -> Nat: ...
def xdec(x: Nat, k: Nat) -> Nat: ...
assert all(all(xdec(ro(c) + s, 0) == c and xdec(ro(c) + s, 1) == s for s in range(N1(c))) and all(0 < wT(c, t) for t in range(NT)) and 0 < eta(c) for c in range(Mt))
@table(iv(26), iv(23))
def lcX(x: Nat, k: Nat) -> Real:
    return b_lc(b_dist(xdec(x, 0), cZ), xdec(x, 1), k)
@table(iv(26), iv(23), NT)
def G1(x: Nat, z: Nat, t: Nat) -> Real:
    return sum(lcX(x, k) * sum(lcX(ro(xdec(x, 0)) + z, l) * gm1(t, b_dist(xdec(x, 0), cZ) + k + l) for l in range(z + 1)) for k in range(xdec(x, 1) + 1)) if z < N1(xdec(x, 0)) else 0
@table(iv(26), iv(23), NT)
def G2(x: Nat, z: Nat, t: Nat) -> Real:
    return wT(xdec(x, 0), t) * sum(lcX(x, k) * sum(lcX(ro(xdec(x, 0)) + z, l) * gm2(t, b_dist(xdec(x, 0), cZ) + k + l) for l in range(z + 1)) for k in range(xdec(x, 1) + 1)) if z < N1(xdec(x, 0)) else 0
@table(iv(26), iv(23))
def G3(x: Nat, z: Nat) -> Real:
    return sum(lcX(x, k) * sum(lcX(ro(xdec(x, 0)) + z, l) * gm3(b_dist(xdec(x, 0), cZ) + k + l) for l in range(z + 1)) for k in range(xdec(x, 1) + 1)) if z < N1(xdec(x, 0)) else 0
@table(iv(26), iv(23), NT)
def GG(x: Nat, z: Nat, t: Nat) -> Real:
    return wT(xdec(x, 0), t) * sum(G1(x, k, t) * G1(ro(xdec(x, 0)) + z, k, t) for k in range(N1(xdec(x, 0)))) if z < N1(xdec(x, 0)) else 0
@table(iv(26), iv(23), 2 * iv(24))
def TH(x: Nat, z: Nat, l: Nat) -> Real:
    return sum(G1(x, z, t) * vc1(t, l) - G2(x, z, t) * vc2(l, t) for t in range(NT)) - 5 * (G3(x, z) * vc1(NT, l)) if z < N1(xdec(x, 0)) else 0
@table(iv(24), iv(24))
def nqq(q: Nat, p: Nat) -> Real:
    return b_nq(q) * b_nq(p) / 2
@table(NT, iv(24), iv(24))
def Z1(t: Nat, q: Nat, p: Nat) -> Real:
    return nqq(q, p) * (vc1(t, q + p) + vc1(t, b_dist(q, p)))
assert all(vc1(t, 2 * l + 1) == 0 and (t == NT or vc2(2 * l + 1, t) == 0) for t in range(NT + 1) for l in range(iv(24))) and all(2 * nh1(ccl(c)) <= iv(24) for c in range(Mt))
@table(3, iv(24), iv(24), NT)
def ZZ(x: Nat, q: Nat, p: Nat, t: Nat) -> Real:
    return sum(Z1(t, q, 2 * k + q % 2) * Z1(t, p, 2 * k + q % 2) for k in range(nh1(x))) if q < 2 * nh1(x) and p < 2 * nh1(x) and q % 2 == p % 2 else 0
def gn(c: Nat, e: Nat) -> Nat: ...
def go(c: Nat, e: Nat) -> Nat: ...
def gvd(k: Nat, s: Nat, q: Nat) -> Real: ...
def pen(c: Nat, s: Nat, q: Nat) -> Real:
    return (rv(2) + epsF * thF ** 2 * K0 + (Del(c, s) + K0 if nl(cls(c, s)) <= q else 0) if s < NL(c) and q < 160 else (1 + epsF) * K0) if c < MC else 0
def HV(c: Nat, s: Nat, q: Nat, z: Nat, p: Nat) -> Real:
    x = ro(c) + s
    y = ccl(c)
    return nqq(q, p) * (TH(x, z, q + p) + TH(x, z, b_dist(q, p))) + sum(GG(x, z, t) * ZZ(y, q, p, t) if keep(c, t) == 1 else 0 for t in range(NT))
def HR(c: Nat, s: Nat, q: Nat, z: Nat, p: Nat) -> Real:
    return RowD(c, s, q, p) if c < MC and s < NL(c) and q < 160 and z == 0 and p < nl(c) else 0
def HH(c: Nat, e: Nat, s: Nat, q: Nat, z: Nat, p: Nat) -> Real:
    return (1500 * real(s + (cZ - c)) + kap ** 2 / 2 * real(2 * q + e) ** 2 - muE - pen(c, s, 2 * q + e) if s == z and q == p else 0) + (HV(c, s, 2 * q + e, z, 2 * p + e) + HR(c, s, 2 * q + e, z, 2 * p + e)) + sum(gvd(go(c, e) + k, s, q) * gvd(go(c, e) + k, z, p) for k in range(gn(c, e)))
def hcost(Z: Real, h: Real, al: Nat, d: Nat) -> Real:
    return Z * (1 + (h * (d + 1 / 2) + 1 / h) / (al + 1 / 2))
def gap(c: Nat, d: Nat, q: Nat) -> Real:
    return 1500 * real(d + (cZ - c)) + kap ** 2 / 2 * real(q) ** 2 - muE - sum(1 / wT(c, t) for t in range(NT)) - Ccr - hcost(Zcr, eta(c), b_dist(c, cZ), d) - ((1 + epsF) * K0 if c < MC else 0)
assert MC <= Mt and all(NL(c) <= N1(c) and 80 <= nh1(ccl(c)) for c in range(MC)) and all(Zcr * eta(c) / (b_dist(c, cZ) + 1 / 2) <= 1500 and 0 <= gap(c, N1(c), 0) and 0 <= gap(c, 0, 2 * nh1(ccl(c))) for c in range(Mt))
assert 1 <= rv(9) and 0 <= rv(10) and 0 <= rv(11) and rv(10) + sum(vl1(t) * exp(-(gb(t) * rv(9))) for t in range(NN)) + vl1(NT) * exp(-(nut(NN) ** 2 / 750 * rv(9))) <= -muE and 0 <= show(Ccr) and 1.25 * show(Zcr) <= 750 and Ccr + hcost(Zcr, 1, 0, 0) <= 1500 * real(cZ + 1) and 1.25 * Ccr + hcost(1.25 * Zcr, 1, Mt - cZ, 1) <= 1500 and 5 * ((Ccr * sqrt(rv(9)) + Zcr) * exp(rv(11) * rv(9))) * (b_half(1 + rv(11), Mt - cZ) / factorial(Mt - cZ)) <= rv(10)
assert all(psd(N1(cZ) * nh1(ccl(cZ)), lambda i, j: HH(cZ, e, i // nh1(ccl(cZ)), i % nh1(ccl(cZ)), j // nh1(ccl(cZ)), j % nh1(ccl(cZ)))) for e in range(2))
assert all(c == cZ or all(psd(N1(c) * nh1(ccl(c)), lambda i, j: HH(c, e, i // nh1(ccl(c)), i % nh1(ccl(c)), j // nh1(ccl(c)), j % nh1(ccl(c)))) for e in range(2)) for c in range(Mt))
def cellK(r: Real, R: Real, k: Nat) -> Real:
    return qm_below_poles(0, 1, 5, r, R, k) + qm_below_soft(-1, 1, 5, r, R, k) + sum(qm_below_gaussian(-kc(t), kt(t) ** 2, 5, r, R, k) for t in range(NK))
assert 0 <= rv(4) and mesh(1, 0) == 0 and mesh(1, 12000) == 0 and all(-rv(4) <= cellK(mesh(1, i), mesh(1, i + 1), 0) + sum(min(0, cellK(mesh(1, i), mesh(1, i + 1), k + 1)) for k in range(5)) for i in range(12000))
def cellN(r: Real, R: Real, k: Nat) -> Real:
    return qm_below_power(-1, 1, 5, r, R, k) + qm_below_soft(1, 1, 5, r, R, k) + sum(qm_below_gaussian(nuc(t), nut(t) ** 2, 5, r, R, k) for t in range(NN))
assert 0 <= rv(5) and 0 < mesh(2, 0) and mesh(2, 0) < 0.9 and sqrt(750) * exp(nut(NN) ** 2 * mesh(2, 0) ** 2) <= nuc(NN) and mesh(2, 12000) == 0 and all(-rv(5) <= cellN(mesh(2, i), mesh(2, i + 1), 0) + sum(min(0, cellN(mesh(2, i), mesh(2, i + 1), k + 1)) for k in range(5)) for i in range(12000))
assert all(sum(4 * sum(nuc(t) * exp(-nut(t) ** 2 * (2.2 + (-1) ** e * b_z(a)) ** 2) for t in range(NN)) for a in range(10)) <= -muE for e in range(2))
def hD(j: Nat, t: Nat, k: Nat) -> Real:
    return sum(hA(h, k) * hB(h, j) if hT(h) == t else 0 for h in range(NH))
eSoft = sum(4 * (2 * real(1) / sqrt(pi) * boys(0, (b_z(a) - b_z(b)) ** 2)) * 4 for a in range(10) for b in range(10)) / 2 + 40 / sqrt(pi)
eHart = sum(ka(t, j) * hD(j, t, k) ** 2 for j in range(160) for t in range(NK) for k in range(KF)) / 2
eMean = sum(sum(meanE(m, r, j) ** 2 for j in range(jm(2 * m + 1))) + sum(ng(2 * m + 1) / 2 * (isQ(m) * (ovE(m, 0, r, i) * rhoE(m, r, i) - ovE(m, 1, r, i) ** 2)) for i in range(ng(2 * m + 1))) for m in range(NFam) for r in range(nr(2 * m + 1)))
eFill = sum(gvd(go(c, e) + k, s, q) ** 2 for c in range(Mt) for e in range(2) for k in range(gn(c, e)) for s in range(N1(c)) for q in range(nh1(ccl(c))))
eLow = 40 * muE - eSoft - eHart - eMean - eFill - 1600 * rv(5) - 780 * (rv(4) + K0 - sum(kc(t) for t in range(NK)))

def uv(k: Nat) -> Nat: ...
def ur(k: Nat) -> Real: ...
uNV = uv(0)
uM = 40 + uNV
kapU = pi / 8.4
def sec(p: Nat) -> Nat: ...
def unum(p: Nat) -> Nat: ...
def sL(x: Nat) -> Nat: ...
def sK(x: Nat) -> Nat: ...
def sN(x: Nat) -> Nat: ...
def pL(p: Nat) -> Nat: ...
def pK(p: Nat) -> Nat: ...
def uC(x: Nat, n: Nat, s: Nat, k: Nat) -> Real: ...
@table(32, uv(6), uv(6))
def uG(x: Nat, n: Nat, m: Nat) -> Real:
    return sum(uC(x, n, s, k) * uC(x, m, s, k) for s in range(sL(x)) for k in range(sK(x)))
@table(32, uv(6), uv(6))
def uCh(x: Nat, n: Nat, m: Nat) -> Real:
    return 0 if sN(x) <= n else (uG(x, n, m) - sum(uCh(x, m, k) * uCh(x, n, k) for k in range(m))) / uCh(x, m, m) if m < n else sqrt(uG(x, n, n) - sum(uCh(x, n, k) ** 2 for k in range(m))) if m == n else 0
@table(32, uv(6), uv(4), uv(5))
def uU(x: Nat, n: Nat, s: Nat, k: Nat) -> Real:
    return (uC(x, n, s, k) - sum(uCh(x, n, m) * uU(x, m, s, k) for m in range(n))) / uCh(x, n, n) if n < sN(x) and s < sL(x) and k < sK(x) else 0
assert all(0 < uCh(x, n, n) for x in range(32) for n in range(sN(x)))
assert all(sec(p) < 32 and unum(p) < sN(sec(p)) and pL(p) <= sL(sec(p)) and pK(p) <= sK(sec(p)) and pK(p) <= uv(5) and all(p == q or sec(p) != sec(q) or unum(p) != unum(q) for q in range(uM)) and all((s < pL(p) and k < pK(p)) or uU(sec(p), unum(p), s, k) == 0 for s in range(sL(sec(p))) for k in range(sK(sec(p)))) for p in range(uM))
@table(uM, uv(4), 6 * uv(5) + 4)
def uX(p: Nat, d: Nat, l: Nat) -> Real:
    return sum(b_lc(sec(p) // 2, s, d) * uU(sec(p), unum(p), s, (l - 1) // 2) for s in range(pL(p))) if 0 < l and (l - 1) % 2 == sec(p) % 2 and (l - 1) // 2 < pK(p) else 0
def uConv(p: Nat, q: Nat, d: Nat, e: Nat, k: Nat) -> Real:
    o = 1 + sec(q) % 2
    return sum(uX(q, e, 2 * n + o) * (uX(p, d, 2 * n + o + k) + uX(p, d, 2 * n + o - k) if k <= 2 * n + o else uX(p, d, 2 * n + o + k) - uX(p, d, k - (2 * n + o))) for n in range(pK(q))) / 2
def uRho0(p: Nat, q: Nat, D: Nat, k: Nat) -> Real:
    return sum(uConv(p, q, d, e, 2 * k + (sec(p) + sec(q)) % 2) if d + e == D else 0 for d in range(pL(p)) for e in range(pL(q))) if p <= q and k < pK(p) + pK(q) + 1 else 0
@table(40, 40, 2 * uv(4) - 1, 2 * uv(5) + 1)
def uROO(p: Nat, q: Nat, D: Nat, k: Nat) -> Real:
    return uRho0(p, q, D, k)
@table(40, uNV, uv(4), uv(5) + uv(7) + 1)
def uROV(p: Nat, q: Nat, D: Nat, k: Nat) -> Real:
    return uRho0(p, 40 + q, D, k)
@table(uNV, uNV, 1, 2 * uv(7) + 1)
def uRVV(p: Nat, q: Nat, D: Nat, k: Nat) -> Real:
    return uRho0(40 + p, 40 + q, D, k)
def ut2(t: Nat) -> Real: ...
def uc2(t: Nat) -> Real: ...
def uJ2(t: Nat) -> Nat: ...
def ut1(t: Nat) -> Real: ...
def uc1(t: Nat) -> Real: ...
def uJ1(t: Nat) -> Nat: ...
def us1(t: Nat) -> Real: ...
assert all(0 < ut2(t) and 0 <= uc2(t) and 4 * uv(5) + 2 <= uJ2(t) for t in range(uv(2))) and all(0 < ut1(t) and 0 <= uc1(t) and 0 < uJ1(t) and 0.65 <= us1(t) for t in range(uv(3)))
@table(4 * uv(5) + 2, uv(2))
def uLam(k: Nat, t: Nat) -> Real:
    return 2 * (b_wt(k) * b_lam(ut2(t) ** 2 / kapU ** 2, k) + (b_err(ut2(t) ** 2 / kapU ** 2, uJ2(t)) if k == 0 else 0))
def uT2(b: Real, a: Nat, c: Nat, e: Nat) -> Real:
    return sum(choose(c, i) * choose(e, i) * (factorial(i) / (1 + b) ** (i + 1)) * (b / (1 + b)) ** ((c - i) + (e - i)) * (factorial(a + (c - i)) / (1 + b / (1 + b)) ** (a + (c - i) + 1)) for i in range(c + 1))
def uvk(a: Nat, c: Nat, e: Nat) -> Nat: ...
@table(uv(1), uv(1), uv(1), uv(2))
def uTT(a: Nat, c: Nat, e: Nat, t: Nat) -> Real:
    return uc2(t) * uT2(ut2(t) ** 2 / 750, a, c, e)
def uV0(a: Nat, c: Nat, e: Nat, k: Nat) -> Real:
    return sum(uTT(a, c, e, t) * uLam(k, t) for t in range(uv(2)))
@table(uv(1), uv(1), uv(1), 4 * uv(5) + 2)
def uV1(a: Nat, c: Nat, e: Nat, k: Nat) -> Real:
    return uV0(a, c, e, k) if k < uvk(a, c, e) else 0
def uV(a: Nat, c: Nat, e: Nat, k: Nat) -> Real:
    return uV1(a, c, e, k) if k < uvk(a, c, e) else uV0(a, c, e, k)
def ube(t: Nat) -> Real:
    return (ut1(t) * us1(t) / kapU) ** 2
@table(uv(3), uv(8), 3)
def uNk(t: Nat, k: Nat, x: Nat) -> Real:
    return (k / us1(t) if x == 0 else sum(b_wt(k) * b_lam(ube(t), k) * (cos(k / us1(t) * (kapU * b_z(a) + pi / 2)) if x == 1 else (sin(k / us1(t) * pi - k / us1(t) * (kapU * b_z(a) + pi / 2)) + sin(k / us1(t) * (kapU * b_z(a) + pi / 2))) / pi) for a in range(10))) if k < uJ1(t) else 0
def uAv(x: Real, A: Real, S: Real) -> Real:
    return A if x == 0 else S / x
@table(2 * uv(5) + 1, uv(3))
def uNc(l: Nat, t: Nat) -> Real:
    return sum(uAv(uNk(t, k, 0) + real(2 * l), uNk(t, k, 1), uNk(t, k, 2)) + uAv(uNk(t, k, 0) - real(2 * l), uNk(t, k, 1), uNk(t, k, 2)) for k in range(uJ1(t))) / 2 - (10 * (b_err(ube(t), uJ1(t)) + b_img(ube(t))) if l == 0 else 0)
@table(uv(1), 2 * uv(5) + 1)
def uVN(n: Nat, l: Nat) -> Real:
    return sum(-4 * uc1(t) * (factorial(n) / (1 + ut1(t) ** 2 / 750) ** (n + 1)) * uNc(l, t) for t in range(uv(3))) + (240000 * ur(0) * factorial(n + 1) if l == 0 else 0)
def uKin(p: Nat, q: Nat) -> Real:
    return sum((1500 * real(s) + 750 + kapU ** 2 / 2 * real(2 * k + (1 + sec(p) % 2)) ** 2) * (uU(sec(p), unum(p), s, k) * uU(sec(p), unum(q), s, k)) for s in range(sL(sec(p))) for k in range(sK(sec(p))))
def uPot(p: Nat, q: Nat) -> Real:
    o = 1 + sec(p) % 2
    m = sec(p) // 2
    return sum(uX(p, d, 2 * n + o) * sum(uX(q, e, 2 * k + o) * (uVN(m + (d + e), b_dist(n, k)) - uVN(m + (d + e), n + k + o)) for k in range(pK(q))) for d in range(pL(p)) for e in range(pL(q)) for n in range(pK(p)))
def uso(x: Nat, s: Nat) -> Nat: ...
def usn(x: Nat, s: Nat) -> Nat: ...
assert all(uso(x, s) + usn(x, s) <= (40 if x == 0 else uNV) and all(sec(40 * x + p) != s or (uso(x, s) <= p and p < uso(x, s) + usn(x, s)) for p in range(40 if x == 0 else uNV)) for x in range(2) for s in range(64))
def uSel(p: Nat, r: Nat, q: Nat, s: Nat) -> Nat:
    return 1 if sec(p) // 2 + sec(r) // 2 == sec(q) // 2 + sec(s) // 2 and (sec(p) + sec(r) + sec(q) + sec(s)) % 2 == 0 else 0
def tsec(p: Nat, r: Nat, q: Nat) -> Nat:
    return 2 * (sec(p) // 2 + sec(r) // 2 - sec(q) // 2) + (sec(p) + sec(r) + sec(q)) % 2
def uA(i: Nat, j: Nat, x: Nat, n: Nat) -> Real: ...
def uAr(i: Nat, j: Nat, x: Nat, y: Nat) -> Real:
    return uA(i, j, x, y - uso(1, sec(40 + y))) * ur(3) if i < j and x < y else 0
def uAmp(i: Nat, j: Nat, x: Nat, y: Nat) -> Real:
    return uAr(i, j, x, y) - uAr(j, i, x, y) - uAr(i, j, y, x) + uAr(j, i, y, x) if uSel(i, j, 40 + x, 40 + y) == 1 else 0
@table(40, uNV, 40, uv(9))
def uAV(i: Nat, x: Nat, j: Nat, n: Nat) -> Real:
    return uAmp(i, j, x, uso(1, tsec(i, j, 40 + x)) + n) if n < usn(1, tsec(i, j, 40 + x)) else 0
@table(uNV, uNV, 40, 5)
def uAO(x: Nat, y: Nat, i: Nat, n: Nat) -> Real:
    return uAmp(i, uso(0, tsec(40 + x, 40 + y, i)) + n, x, y) if n < usn(0, tsec(40 + x, 40 + y, i)) else 0
def uPP(x: Nat, y: Nat, z: Nat, w: Nat) -> Real:
    return sum(uAO(x, y, i, n) * uAO(z, w, i, n) for i in range(40) for n in range(usn(0, tsec(40 + x, 40 + y, i)))) / 2
def uDot(i: Nat, j: Nat, x: Nat, k: Nat, l: Nat, z: Nat) -> Real:
    return sum(uAV(i, x, j, n) * uAV(k, z, l, n) for n in range(usn(1, tsec(i, j, 40 + x))))
@table(uNV, uNV)
def uGam(x: Nat, z: Nat) -> Real:
    return sum(uDot(i, j, x, i, j, z) for i in range(40) for j in range(40)) / 2 if sec(40 + x) == sec(40 + z) else 0
@table(40, 40)
def uEta(i: Nat, k: Nat) -> Real:
    return sum(uDot(i, j, x, k, j, x) for j in range(40) for x in range(uNV)) / 2 if sec(i) == sec(k) else 0
uNrm = 1 + sum(uEta(i, i) for i in range(40)) / 2
def udl(i: Nat, j: Nat) -> Real:
    return real(1) if i == j else 0
def uMix(x: Nat, i: Nat, z: Nat, k: Nat) -> Real:
    return udl(i, k) * uGam(x, z) - sum(uDot(k, j, x, i, j, z) for j in range(40))
def uOO(i: Nat, j: Nat, k: Nat, l: Nat) -> Real:
    return (udl(i, k) * udl(j, l) - udl(i, l) * udl(j, k)) * uNrm - udl(j, l) * uEta(k, i) - udl(i, k) * uEta(l, j) + udl(i, l) * uEta(k, j) + udl(j, k) * uEta(l, i) + sum(uDot(k, l, x, i, j, x) for x in range(uNV)) / 2
def uD2(p: Nat, r: Nat, q: Nat, s: Nat) -> Real:
    return ((uOO(p, r, q, s) if q < 40 else uAmp(p, r, q - 40, s - 40)) if r < 40 else (uMix(r - 40, p, s - 40, q) if q < 40 else -uMix(r - 40, p, q - 40, s))) if p < 40 else ((-uMix(p - 40, r, s - 40, q) if q < 40 else uMix(p - 40, r, q - 40, s)) if r < 40 else (uAmp(q, s, p - 40, r - 40) if q < 40 else uPP(p - 40, r - 40, q - 40, s - 40)))
def uD1(p: Nat, q: Nat) -> Real:
    return udl(p, q) * uNrm - uEta(q, p) if p < 40 else uGam(p - 40, q - 40)
def uVir(p: Nat) -> Nat:
    return 0 if p < 40 else 1
def uKey(p: Nat, q: Nat) -> Nat:
    return 1000000 * (uVir(p) + uVir(q)) + 1000 * min(p, q) + max(p, q)
def uWt(p: Nat, q: Nat) -> Real:
    return real(1) if p == q else 2
def uS(p: Nat, q: Nat, c: Nat, k: Nat) -> Real:
    return sum((uROO(p, q, D, k) if q < 40 else uROV(p, q - 40, D, k) if p < 40 else uRVV(p - 40, q - 40, D, k)) * uV(sec(p) // 2 + D, c, c + sec(p) // 2 - sec(q) // 2, 2 * k + (sec(p) + sec(q)) % 2) for D in range(pL(p) + pL(q) - 1)) if sec(q) // 2 <= c + sec(p) // 2 and c + sec(p) // 2 - sec(q) // 2 < uv(1) else 0
def uEri(p: Nat, q: Nat, m: Nat, r: Nat, s: Nat) -> Real:
    return sum(uS(p, q, m + D, k) * uROO(r, s, D, k) if s < 40 else uS(p, q, m + D, k) * uROV(r, s - 40, D, k) if r < 40 else uS(p, q, m + D, k) * uRVV(r - 40, s - 40, D, k) for D in range(pL(r) + pL(s) - 1) for k in range(min(pK(p) + pK(q), pK(r) + pK(s)) + 1))
def uSum(p: Nat, q: Nat) -> Real:
    @table(uv(1), pK(p) + pK(q) + 1)
    def t_uS(c: Nat, k: Nat) -> Real:
        return sum((uROO(p, q, D, k) if q < 40 else uROV(p, q - 40, D, k) if p < 40 else uRVV(p - 40, q - 40, D, k)) * uV(sec(p) // 2 + D, c, c + sec(p) // 2 - sec(q) // 2, 2 * k + (sec(p) + sec(q)) % 2) for D in range(pL(p) + pL(q) - 1)) if sec(q) // 2 <= c + sec(p) // 2 and c + sec(p) // 2 - sec(q) // 2 < uv(1) else 0
    def t_uEri(m: Nat, r: Nat, s: Nat) -> Real:
        return sum(t_uS(m + D, k) * uROO(r, s, D, k) if s < 40 else t_uS(m + D, k) * uROV(r, s - 40, D, k) if r < 40 else t_uS(m + D, k) * uRVV(r - 40, s - 40, D, k) for D in range(pL(r) + pL(s) - 1) for k in range(min(pK(p) + pK(q), pK(r) + pK(s)) + 1))
    return sum(uWt(uKey(p, q), uKey(r, s)) * (t_uEri(sec(r) // 2, min(r, s), max(r, s)) * uD2(p, r, q, s)) if uSel(p, r, q, s) == 1 and (uVir(p) + uVir(r) + uVir(q) + uVir(s)) % 2 == 0 and uKey(p, q) <= uKey(r, s) else 0 for r in range(uM) for s in range(uM))
assert all(sec(s) // 2 + pL(r) + pL(s) <= uv(1) + 1 for r in range(uM) for s in range(uM))
@table(uM, uM)
def uE1(p: Nat, q: Nat) -> Real:
    return uWt(p, q) * (((1 + 640 * ur(0)) * uKin(p, q) + uPot(p, q)) * uD1(p, q)) if p <= q and sec(p) == sec(q) and uVir(p) == uVir(q) else 0
@table(uM, uM)
def uE2(p: Nat, q: Nat) -> Real:
    return uWt(p, q) * uSum(p, q) if p <= q else 0
def umesh(x: Nat, i: Nat) -> Real: ...
def ucell1(r: Real, R: Real, k: Nat) -> Real:
    return qm_below_poles(0, 1, 5, r, R, k) + sum(qm_below_gaussian(-uc1(t), ut1(t) ** 2, 5, r, R, k) for t in range(uv(3)))
def ucell2(r: Real, R: Real, k: Nat) -> Real:
    return qm_below_power(-1, 1, 5, r, R, k) + sum(qm_below_gaussian(uc2(t), ut2(t) ** 2, 5, r, R, k) for t in range(uv(2)))
assert umesh(0, 0) == 0 and umesh(0, 3000) == 0 and all(-ur(1) <= ucell1(umesh(0, i), umesh(0, i + 1), 0) + sum(min(0, ucell1(umesh(0, i), umesh(0, i + 1), k + 1)) for k in range(5)) for i in range(3000))
assert 0 < umesh(1, 0) and umesh(1, 0) == ur(0) and 0 <= ur(2) and umesh(1, 3000) == 0 and all(-ur(2) <= ucell2(umesh(1, i), umesh(1, i + 1), 0) + sum(min(0, ucell2(umesh(1, i), umesh(1, i + 1), k + 1)) for k in range(5)) for i in range(3000))
assert 0 < show(uNrm)
eUp = (sum(uE1(p, q) for p in range(uM) for q in range(uM)) + sum(uE2(p, q) for p in range(uM) for q in range(uM)) / 2) / uNrm + 1600 * ur(1) + 780 * ur(2)

assert -1210.87968 <= show(eLow + 486100 / 441)
assert show(eUp + 486100 / 441) < -1181.17961 + 30000
```

## Proof

Comments that start with `-->` or `/->` are Lean's own output: what is new in the first goal and its hypotheses before the next tactic, apart from very long entries. In them, … is a subterm that hasn't changed since that goal or hypothesis was last shown.

```lean
-- Left out here: 1130 repetitive declarations (Config, unit, unitOf, …, overlap_wave).
section
namespace Be
open Finset Numerics Real
noncomputable section

lemma lam_nonneg (β : ℝ) (k : ℕ) : 0 ≤ b_lam β k := by unfold b_lam; /-> ⊢ 0 ≤ rexp (-(↑k ^ 2 / (4 * β))) / √(π * β) -/ positivity

lemma lam_le {β : ℝ} (hβ : 0 < β) (J k : ℕ) : b_lam β (k + J) ≤ b_lam β J * exp (-(J / (2 * β))) ^ k := by
  unfold b_lam
  --> ⊢ rexp (-(↑(k + J) ^ 2 / (4 * β))) / √(π * β) ≤ rexp (-(↑J ^ 2 / (4 * β))) / √(π * β) * rexp (-(↑J / (2 * β))) ^ k
  rw [div_mul_eq_mul_div, ← exp_nat_mul, ← exp_add]
  --> ⊢ rexp (-(↑(k + J) ^ 2 / (4 * β))) / √(π * β) ≤ rexp (-(↑J ^ 2 / (4 * β)) + ↑k * -(↑J / (2 * β))) / √(π * β)
  gcongr
  --> ⊢ -(↑(k + J) ^ 2 / (4 * β)) ≤ -(↑J ^ 2 / (4 * β)) + ↑k * -(↑J / (2 * β))
  push_cast
  --> ⊢ -((↑k + ↑J) ^ 2 / (4 * β)) ≤ -(↑J ^ 2 / (4 * β)) + ↑k * -(↑J / (2 * β))
  have : -(((k:ℝ) + J) ^ 2 / (4 * β)) = -((J:ℝ) ^ 2 / (4 * β)) + k * -(J / (2 * β)) - (k:ℝ)^2 / (4*β) := by ring
  rw [this]; /-> ⊢ -(↑J ^ 2 / (4 * β)) + ↑k * -(↑J / (2 * β)) - ↑k ^ 2 / (4 * β) ≤ -(↑J ^ 2 / (4 * β)) + ↑k * -(↑J / (2 * β)) -/ exact sub_le_self _ (by positivity)

lemma img_le {β x : ℝ} (hβ : 0 < β) (hx : |x| ≤ π) (n : ℕ) :
    exp (-(β * (x + 2 * π * (n + 1)) ^ 2)) ≤ exp (-(β * π ^ 2)) * exp (-(β * π ^ 2)) ^ n := by
  rw [← exp_nat_mul, ← exp_add]; gcongr
  --> ⊢ -(β * (x + 2 * π * (↑n + 1)) ^ 2) ≤ -(β * π ^ 2) + ↑n * -(β * π ^ 2)
  have h := (abs_le.1 hx).1
  --> h : -π ≤ x
  have hn : (0:ℝ) ≤ n := n.cast_nonneg
  have h1 : (π * (n + 1)) ^ 2 ≤ (x + 2 * π * (n + 1)) ^ 2 := by gcongr; /-> ⊢ π * (↑n + 1) ≤ x + 2 * π * (↑n + 1) -/ nlinarith [pi_pos]
  have h2 : 0 ≤ π ^ 2 * (n * (n + 1)) := by positivity
  nlinarith

lemma poisson {β : ℝ} (hβ : 0 < β) (x : ℝ) :
    HasSum (fun k : ℕ => b_wt k * b_lam β k * cos (k * x)) (∑' n : ℤ, exp (-(β * (x + 2 * π * n) ^ 2))) := by
  have hπ := pi_pos
  --> hπ : 0 < π
  have hb : (β:ℂ) ≠ 0 := by exact_mod_cast hβ.ne'
  have hp : (π:ℂ) ≠ 0 := by exact_mod_cast hπ.ne'
  have h := Complex.tsum_exp_neg_quadratic (a := ((1 / (4 * π * β) : ℝ) : ℂ))
    (by rw [Complex.ofReal_re]; positivity) (-Complex.I * x / (2 * π))
  --> h : ∑' (n : ℤ), Complex.exp (-↑π * ↑(1 / (4 * π * β)) * ↑n ^ 2 + 2 * ↑π * (-Complex.I * ↑x / (2 * ↑π)) * ↑n) = 1 / ↑(1 / (4 * π * β)) ^ (1 / 2) * ∑' (n : ℤ), Complex.exp (-↑π / ↑(1 / (4 * π * β)) * (↑n + Complex.I * (-Complex.I * ↑x / (2 * ↑π))) ^ 2)
  have e1 : ∀ n : ℤ, Complex.exp (-π * ((1 / (4 * π * β) : ℝ) : ℂ) * n ^ 2 + 2 * π * (-Complex.I * x / (2 * π)) * n)
      = (exp (-((n:ℝ) ^ 2 / (4 * β))) : ℝ) * Complex.exp ((-(n * x) : ℝ) * Complex.I) := fun n => by
    --> n : ℤ
    --> ⊢ Complex.exp (-↑π * ↑(1 / (4 * π * β)) * ↑n ^ 2 + 2 * ↑π * (-Complex.I * ↑x / (2 * ↑π)) * ↑n) = ↑(rexp (-(↑n ^ 2 / (4 * β)))) * Complex.exp (↑(-(↑n * x)) * Complex.I)
    push_cast; rw [← Complex.exp_add]; congr 1; /-> ⊢ -↑π * (1 / (4 * ↑π * ↑β)) * ↑n ^ 2 + … = -(↑n ^ 2 / (4 * ↑β)) + -(↑n * ↑x) * Complex.I -/ field_simp
  have e2 : ∀ n : ℤ, Complex.exp (-π / ((1 / (4 * π * β) : ℝ) : ℂ) * (n + Complex.I * (-Complex.I * x / (2 * π))) ^ 2)
      = (exp (-(β * (x + 2 * π * n) ^ 2)) : ℝ) := fun n => by
    --> n : ℤ
    --> ⊢ Complex.exp (-↑π / ↑(1 / (4 * π * β)) * (↑n + Complex.I * (-Complex.I * ↑x / (2 * ↑π))) ^ 2) = ↑(rexp (-(β * (x + 2 * π * ↑n) ^ 2)))
    have : Complex.I * (-Complex.I * x / (2 * π)) = x / (2 * π) := by
      linear_combination (-x / (2 * π) : ℂ) * Complex.I_sq
    rw [this]; push_cast; congr 1; field_simp; /-> ⊢ -(4 * (↑π * ↑n * 2 + ↑x) ^ 2) = -(2 ^ 2 * (↑x + ↑π * ↑n * 2) ^ 2) -/ ring
  have e3 : 1 / ((1 / (4 * π * β) : ℝ) : ℂ) ^ (1 / 2 : ℂ) = (2 * √(π * β) : ℝ) := by
    rw [show (1 / 2 : ℂ) = (1 / 2 : ℝ) by simp, ← Complex.ofReal_cpow (by positivity), ← sqrt_eq_rpow,
      one_div (4 * π * β), sqrt_inv, show 4 * π * β = 2 ^ 2 * (π * β) by ring, sqrt_mul (by positivity), sqrt_sq (by positivity)]
    --> ⊢ 1 / ↑(2 * √(π * β))⁻¹ = ↑(2 * √(π * β))
    simp
  simp only [e1, e2, e3] at h
  --> h : ∑' (n : ℤ), ↑(rexp (-(↑n ^ 2 / (4 * β)))) * Complex.exp (↑(-(↑n * x)) * Complex.I) = ↑(2 * √(π * β)) * ∑' (n : ℤ), ↑(rexp (-(β * (x + 2 * π * ↑n) ^ 2)))
  rw [← Complex.ofReal_tsum, ← Complex.ofReal_mul] at h
  --> h : … = ↑(2 * √(π * β) * ∑' (a : ℤ), rexp (-(β * (x + 2 * π * ↑a) ^ 2)))
  have s0 : Summable fun n : ℕ => exp (-((n:ℝ) ^ 2 / (4 * β))) := by
    refine (summable_exp_nat_mul_of_ge (c := -(1 / (4 * β))) (f := fun n => (n:ℝ) ^ 2) (neg_neg_of_pos (by positivity)) fun i => ?_).congr fun n => by congr 1; /-> n : ℕ  ⊢ -(1 / (4 * β)) * ↑n ^ 2 = -(↑n ^ 2 / (4 * β)) -/ ring
    --> i : ℕ  ⊢ ↑i ≤ ↑i ^ 2
    exact_mod_cast Nat.le_self_pow (by norm_num) i
  have s1 : Summable fun n : ℤ => (exp (-((n:ℝ) ^ 2 / (4 * β))) : ℝ) * Complex.exp ((-(n * x) : ℝ) * Complex.I) := by
    refine .of_norm ?_
    --> ⊢ Summable fun a => ‖↑(rexp (-(↑a ^ 2 / (4 * β)))) * Complex.exp (↑(-(↑a * x)) * Complex.I)‖
    simp only [norm_mul, Complex.norm_exp_ofReal_mul_I, mul_one, Complex.norm_real, norm_eq_abs, abs_exp]
    --> ⊢ Summable fun a => rexp (-(↑a ^ 2 / (4 * β)))
    exact .of_nat_of_neg (by simpa using s0) (by simpa using s0)
  have h2 := (Complex.hasSum_re s1.hasSum).nat_add_neg
  --> h2 : HasSum (fun n => (↑(rexp (-(↑↑n ^ 2 / (4 * β)))) * Complex.exp (↑(-(↑↑n * x)) * Complex.I)).re + (↑(rexp (-(↑(-↑n) ^ 2 / (4 * β)))) * Complex.exp (↑(-(↑(-↑n) * x)) * Complex.I)).re) ((∑' (b : ℤ), ↑(rexp (-(↑b ^ 2 / (4 * β)))) * Complex.exp (↑(-(↑b * x)) * Complex.I)).re + (↑(rexp (-(↑0 ^ 2 / (4 * β)))) * Complex.exp (↑(-(↑0 * x)) * Complex.I)).re)
  rw [h] at h2
  --> h2 : HasSum … ((↑(2 * √(π * β) * ∑' (a : ℤ), rexp (-(β * (x + 2 * π * ↑a) ^ 2)))).re + …)
  simp only [Complex.re_ofReal_mul, Complex.exp_ofReal_mul_I_re, Complex.ofReal_re] at h2
  --> h2 : HasSum (fun n => rexp (-(↑↑n ^ 2 / (4 * β))) * cos (-(↑↑n * x)) + rexp (-(↑(-↑n) ^ 2 / (4 * β))) * cos (-(↑(-↑n) * x))) (2 * √(π * β) * … + rexp (-(↑0 ^ 2 / (4 * β))) * cos (-(↑0 * x)))
  have h3 := (h2.sub (hasSum_ite_eq 0 (1:ℝ))).div_const (2 * √(π * β))
  --> h3 : HasSum (fun i => (rexp (-(↑↑i ^ 2 / (4 * β))) * cos (-(↑↑i * x)) + rexp (-(↑(-↑i) ^ 2 / (4 * β))) * cos (-(↑(-↑i) * x)) - if i = 0 then 1 else 0) / (2 * √(π * β))) ((2 * √(π * β) * ∑' (a : ℤ), rexp (-(β * (x + 2 * π * ↑a) ^ 2)) + rexp (-(↑0 ^ 2 / (4 * β))) * cos (-(↑0 * x)) - 1) / (2 * √(π * β)))
  have : √(π * β) ≠ 0 := by positivity
  convert! h3 using 1
  --> ⊢ … = fun i => (rexp (-(↑↑i ^ 2 / (4 * β))) * cos (-(↑↑i * x)) + rexp (-(↑(-↑i) ^ 2 / (4 * β))) * cos (-(↑(-↑i) * x)) - if i = 0 then 1 else 0) / (2 * √(π * β))
  · ext k; unfold b_wt b_lam
    --> k : ℕ
    --> ⊢ (if k = 0 then 1 / 2 else 1) * (rexp (-(↑k ^ 2 / (4 * β))) / √(π * β)) * cos (↑k * x) = (rexp (-(↑↑k ^ 2 / (4 * β))) * cos (-(↑↑k * x)) + rexp (-(↑(-↑k) ^ 2 / (4 * β))) * cos (-(↑(-↑k) * x)) - if k = 0 then 1 else 0) / (2 * √(π * β))
    split_ifs with hk
    --> hk : k = 0  ⊢ 1 / 2 * … * cos (↑k * x) = (… - 1) / (2 * √(π * β))
    · simp [hk]; /-> ⊢ 2⁻¹ * (√(π * β))⁻¹ = (√(π * β))⁻¹ * 2⁻¹ -/ ring
    --> hk : ¬k = 0  ⊢ 1 * … * cos (↑k * x) = (… - 0) / (2 * √(π * β))
    · simp; /-> ⊢ rexp (-(↑k ^ 2 / (4 * β))) / √(π * β) * cos (↑k * x) = (rexp (-(↑k ^ 2 / (4 * β))) * cos (↑k * x) + rexp (-(↑k ^ 2 / (4 * β))) * cos (↑k * x)) / (2 * √(π * β)) -/ ring
  --> ⊢ ∑' (n : ℤ), rexp (-(β * (x + 2 * π * ↑n) ^ 2)) = (2 * √(π * β) * ∑' (a : ℤ), rexp (-(β * (x + 2 * π * ↑a) ^ 2)) + rexp (-(↑0 ^ 2 / (4 * β))) * cos (-(↑0 * x)) - 1) / (2 * √(π * β))
  · simp; /-> ⊢ … = (2 * √(π * β) * ∑' (n : ℤ), rexp (-(β * (x + 2 * π * ↑n) ^ 2))) / (2 * √(π * β)) -/ field_simp

def tau (β : ℝ) (J : ℕ) (x : ℝ) : ℝ := ∑ k ∈ range J, b_wt k * b_lam β k * cos (k * x)

lemma tau_bounds {β x : ℝ} (hβ : 0 < β) {J : ℕ} (hJ : 0 < J) (hx : |x| ≤ π) :
    exp (-(β * x ^ 2)) ≤ tau β J x + b_err β J ∧ tau β J x ≤ exp (-(β * x ^ 2)) + b_err β J + b_img β := by
  have h1 := (hasSum_nat_add_iff' J).2 (poisson hβ x)
  --> h1 : HasSum (fun n => b_wt (n + J) * b_lam β (n + J) * cos (↑(n + J) * x)) (∑' (n : ℤ), rexp (-(β * (x + 2 * π * ↑n) ^ 2)) - ∑ i ∈ range J, b_wt i * b_lam β i * cos (↑i * x))
  have g1 := (hasSum_geometric_of_lt_one (exp_pos (-(J / (2 * β)))).le (exp_lt_one_iff.2 (neg_neg_of_pos (by positivity)))).mul_left (b_lam β J)
  --> g1 : HasSum (fun i => b_lam β J * rexp (-(↑J / (2 * β))) ^ i) (b_lam β J * (1 - rexp (-(↑J / (2 * β))))⁻¹)
  have h2 := abs_le.1 (h1.norm_le_of_bounded g1 fun k => by
    --> k : ℕ
    --> ⊢ ‖b_wt (k + J) * b_lam β (k + J) * cos (↑(k + J) * x)‖ ≤ b_lam β J * rexp (-(↑J / (2 * β))) ^ k
    refine le_trans ?_ (lam_le hβ J k)
    --> ⊢ ‖b_wt (k + J) * b_lam β (k + J) * cos (↑(k + J) * x)‖ ≤ b_lam β (k + J)
    rw [b_wt, if_neg (by omega), one_mul, norm_mul, norm_of_nonneg (lam_nonneg _ _)]
    --> ⊢ b_lam β (k + J) * ‖cos (↑(k + J) * x)‖ ≤ b_lam β (k + J)
    exact mul_le_of_le_one_right (lam_nonneg _ _) (abs_cos_le_one _))
  --> h2 : -(b_lam β J * (1 - rexp (-(↑J / (2 * β))))⁻¹) ≤ ∑' (n : ℤ), rexp (-(β * (x + 2 * π * ↑n) ^ 2)) - ∑ i ∈ range J, b_wt i * b_lam β i * cos (↑i * x) ∧ ∑' (n : ℤ), rexp (-(β * (x + 2 * π * ↑n) ^ 2)) - ∑ i ∈ range J, b_wt i * b_lam β i * cos (↑i * x) ≤ b_lam β J * (1 - rexp (-(↑J / (2 * β))))⁻¹
  have g2 := (hasSum_geometric_of_lt_one (exp_pos (-(β * π ^ 2))).le (exp_lt_one_iff.2 (neg_neg_of_pos (by positivity)))).mul_left (exp (-(β * π ^ 2)))
  --> g2 : HasSum (fun i => rexp (-(β * π ^ 2)) * rexp (-(β * π ^ 2)) ^ i) (rexp (-(β * π ^ 2)) * (1 - rexp (-(β * π ^ 2)))⁻¹)
  have key : ∀ y, |y| ≤ π → ∃ s, HasSum (fun n : ℕ => exp (-(β * (y + 2 * π * (n + 1)) ^ 2))) s ∧ 0 ≤ s ∧ s ≤ b_img β / 2 := fun y hy => by
    --> y : ℝ;  hy : |y| ≤ π
    --> ⊢ ∃ s, HasSum (fun n => rexp (-(β * (y + 2 * π * (↑n + 1)) ^ 2))) s ∧ 0 ≤ s ∧ s ≤ b_img β / 2
    have s := (g2.summable.of_nonneg_of_le (fun _ => (exp_pos _).le) (img_le hβ hy)).hasSum
    --> s : HasSum (fun x => rexp (-(β * (y + 2 * π * (↑x + 1)) ^ 2))) (∑' (b : ℕ), rexp (-(β * (y + 2 * π * (↑b + 1)) ^ 2)))
    exact ⟨_, s, s.nonneg fun _ => (exp_pos _).le, (hasSum_le (img_le hβ hy) s g2).trans_eq (by unfold b_img; /-> ⊢ rexp (-(β * π ^ 2)) * (1 - rexp (-(β * π ^ 2)))⁻¹ = 2 * rexp (-(β * π ^ 2)) / (1 - rexp (-(β * π ^ 2))) / 2 -/ ring)⟩
  obtain ⟨s, hs, s0, s1⟩ := key x hx
  --> s : ℝ;  hs : HasSum (fun n => rexp (-(β * (x + 2 * π * (↑n + 1)) ^ 2))) s;  s0 : 0 ≤ s
  --> s1 : s ≤ b_img β / 2
  obtain ⟨t, ht, t0, t1⟩ := key (-x) (by simpa using hx)
  --> t : ℝ;  ht : HasSum (fun n => rexp (-(β * (-x + 2 * π * (↑n + 1)) ^ 2))) t;  t0 : 0 ≤ t
  --> t1 : t ≤ b_img β / 2
  have := HasSum.of_add_one_of_neg_add_one (f := fun n : ℤ => exp (-(β * (x + 2 * π * n) ^ 2))) (m := s) (m' := t)
    (by simpa using hs) (ht.congr_fun fun n => by push_cast; congr 1; /-> n : ℕ  ⊢ -(β * (x + 2 * π * -(↑n + 1)) ^ 2) = -(β * (-x + 2 * π * (↑n + 1)) ^ 2) -/ ring)
  --> this : HasSum (fun n => rexp (-(β * (x + 2 * π * ↑n) ^ 2))) (s + rexp (-(β * (x + 2 * π * ↑0) ^ 2)) + t)
  rw [this.tsum_eq] at h2
  --> h2 : … ≤ s + rexp (-(β * (x + 2 * π * ↑0) ^ 2)) + t - … ∧ s + rexp (-(β * (x + 2 * π * ↑0) ^ 2)) + t - … ≤ …
  simp only [Int.cast_zero, mul_zero, add_zero] at h2
  --> h2 : … ≤ s + rexp (-(β * x ^ 2)) + t - … ∧ s + rexp (-(β * x ^ 2)) + t - … ≤ …
  unfold tau b_err; rw [div_eq_mul_inv (b_lam β J)]
  --> ⊢ rexp (-(β * x ^ 2)) ≤ ∑ k ∈ range J, b_wt k * b_lam β k * cos (↑k * x) + b_lam β J * (1 - rexp (-(↑J / (2 * β))))⁻¹ ∧ ∑ k ∈ range J, b_wt k * b_lam β k * cos (↑k * x) ≤ rexp (-(β * x ^ 2)) + b_lam β J * (1 - rexp (-(↑J / (2 * β))))⁻¹ + b_img β
  constructor <;> linarith [h2.1, h2.2]

lemma tau_reflect (β : ℝ) (J : ℕ) (x : ℝ) : tau β J (2 * π - x) = tau β J x := by
  unfold tau; /-> ⊢ ∑ k ∈ range J, b_wt k * b_lam β k * cos (↑k * (2 * π - x)) = ∑ k ∈ range J, b_wt k * b_lam β k * cos (↑k * x) -/ simp only [mul_sub, cos_nat_mul_two_pi_sub]

lemma tau_nonneg {β x : ℝ} (hβ : 0 < β) {J : ℕ} (hJ : 0 < J) (h0 : 0 ≤ x) (h1 : x ≤ 2 * π) : 0 ≤ tau β J x + b_err β J := by
  rcases le_total x π with h | h
  --> h : x ≤ π
  · exact (exp_pos _).le.trans (tau_bounds hβ hJ (abs_le.2 ⟨by linarith, h⟩)).1
  --> h : π ≤ x
  · rw [← tau_reflect]; /-> ⊢ 0 ≤ tau β J (2 * π - x) + b_err β J -/ exact (exp_pos _).le.trans (tau_bounds hβ hJ (abs_le.2 ⟨by linarith, by linarith⟩)).1

lemma neumann {β x y : ℝ} (hβ : 0 < β) {J : ℕ} (hJ : 0 < J) (hx : x ∈ Set.Ioc 0 π) (hy : y ∈ Set.Ioc 0 π) :
    exp (-(β * (x - y) ^ 2)) ≤ ∑ k ∈ range J, 2 * (b_wt k * b_lam β k + if k = 0 then b_err β J else 0) * cos (k * y) * cos (k * x) := by
  have h1 := (tau_bounds (x := x - y) hβ hJ (abs_le.2 ⟨by linarith [hx.1, hy.2], by linarith [hx.2, hy.1]⟩)).1
  --> h1 : rexp (-(β * (x - y) ^ 2)) ≤ tau β J (x - y) + b_err β J
  have h2 := tau_nonneg (x := x + y) hβ hJ (by linarith [hx.1, hy.1]) (by linarith [hx.2, hy.2])
  --> h2 : 0 ≤ tau β J (x + y) + b_err β J
  calc _ ≤ tau β J (x - y) + tau β J (x + y) + ∑ k ∈ range J, if k = 0 then 2 * b_err β J else 0 := by simp [hJ]; /-> ⊢ rexp (-(β * (x - y) ^ 2)) ≤ tau β J (x - y) + tau β J (x + y) + 2 * b_err β J -/ linarith
    _ = _ := by
      simp only [tau, ← sum_add_distrib]; refine sum_congr rfl fun k _ => ?_
      --> k : ℕ;  x✝ : k ∈ range J
      --> ⊢ (b_wt k * b_lam β k * cos (↑k * (x - y)) + b_wt k * b_lam β k * cos (↑k * (x + y)) + if k = 0 then 2 * b_err β J else 0) = …
      split_ifs with h
      --> h : k = 0  ⊢ … + 2 * b_err β J = 2 * (b_wt k * b_lam β k + b_err β J) * cos (↑k * y) * cos (↑k * x)
      · simp [h]; /-> ⊢ b_wt 0 * b_lam β 0 + b_wt 0 * b_lam β 0 + 2 * b_err β J = 2 * (b_wt 0 * b_lam β 0 + b_err β J) -/ ring
      --> h : ¬k = 0  ⊢ … + 0 = 2 * (b_wt k * b_lam β k + 0) * cos (↑k * y) * cos (↑k * x)
      · rw [mul_sub, mul_add, cos_sub, cos_add]; /-> ⊢ b_wt k * b_lam β k * (cos (↑k * x) * cos (↑k * y) + sin (↑k * x) * sin (↑k * y)) + b_wt k * b_lam β k * (cos (↑k * x) * cos (↑k * y) - sin (↑k * x) * sin (↑k * y)) + 0 = … -/ ring

lemma dirichlet {β x y : ℝ} (hβ : 0 < β) (J : ℕ) (hx : x ∈ Set.Ioc 0 π) (hy : y ∈ Set.Ioc 0 π) :
    ∑ j ∈ range J, 2 * b_lam β (j + 1) * (sin ((j + 1 : ℕ) * x) * sin ((j + 1 : ℕ) * y)) ≤
      exp (-(β * (x - y) ^ 2)) + (2 * b_err β (J + 1) + b_img β) := by
  have h1 := (tau_bounds (x := x - y) hβ J.succ_pos (abs_le.2 ⟨by linarith [hx.1, hy.2], by linarith [hx.2, hy.1]⟩)).2
  --> h1 : tau β J.succ (x - y) ≤ rexp (-(β * (x - y) ^ 2)) + b_err β J.succ + b_img β
  have h2 := tau_nonneg (x := x + y) hβ J.succ_pos (by linarith [hx.1, hy.1]) (by linarith [hx.2, hy.2])
  --> h2 : 0 ≤ tau β J.succ (x + y) + b_err β J.succ
  calc _ = tau β (J + 1) (x - y) - tau β (J + 1) (x + y) := by
        simp only [tau, ← sum_sub_distrib]; rw [sum_range_succ']
        --> ⊢ … = ∑ k ∈ range J, (b_wt (k + 1) * b_lam β (k + 1) * cos (↑(k + 1) * (x - y)) - b_wt (k + 1) * b_lam β (k + 1) * cos (↑(k + 1) * (x + y))) + (b_wt 0 * b_lam β 0 * cos (↑0 * (x - y)) - b_wt 0 * b_lam β 0 * cos (↑0 * (x + y)))
        simp only [Nat.cast_zero, zero_mul, sub_self, add_zero]
        --> ⊢ ∑ j ∈ range J, 2 * b_lam β (j + 1) * (sin (↑(j + 1) * x) * sin (↑(j + 1) * y)) = ∑ k ∈ range J, (b_wt (k + 1) * b_lam β (k + 1) * cos (↑(k + 1) * (x - y)) - b_wt (k + 1) * b_lam β (k + 1) * cos (↑(k + 1) * (x + y)))
        refine sum_congr rfl fun k _ => ?_
        --> k : ℕ;  x✝ : k ∈ range J  ⊢ 2 * b_lam β (k + 1) * (sin (↑(k + 1) * x) * sin (↑(k + 1) * y)) = … - …
        rw [mul_sub, mul_add, cos_sub, cos_add, b_wt, if_neg (by omega)]; /-> ⊢ … = 1 * b_lam β (k + 1) * (cos (↑(k + 1) * x) * cos (↑(k + 1) * y) + sin (↑(k + 1) * x) * sin (↑(k + 1) * y)) - 1 * b_lam β (k + 1) * (cos (↑(k + 1) * x) * cos (↑(k + 1) * y) - sin (↑(k + 1) * x) * sin (↑(k + 1) * y)) -/ ring
    _ ≤ _ := by linarith

/-- The mean over the box. -/
def μθ : Measure ℝ := ENNReal.ofReal π⁻¹ • volume.restrict (Set.Ioc 0 π)

instance : IsFiniteMeasure μθ := ⟨by simp [μθ, ENNReal.mul_lt_top]⟩

lemma ae_θ : ∀ᵐ θ ∂μθ, θ ∈ Set.Ioc 0 π := Measure.ae_smul_measure (ae_restrict_mem measurableSet_Ioc) _

lemma int_θ {F : Type*} [NormedAddCommGroup F] [NormedSpace ℝ F] (f : ℝ → F) : ∫ θ, f θ ∂μθ = π⁻¹ • ∫ θ in (0:ℝ)..π, f θ := by
  rw [μθ, integral_smul_measure, ENNReal.toReal_ofReal (by positivity), intervalIntegral.integral_of_le pi_pos.le]

lemma integ_θ {f : ℝ → ℝ} (hf : Continuous f) : Integrable f μθ :=
  (hf.integrableOn_Ioc).integrable.smul_measure ENNReal.ofReal_ne_top

lemma sum_θ {ι : Type*} (s : Finset ι) (a : ι → ℝ) (f : ι → ℝ → ℝ) (hf : ∀ i, Continuous (f i)) :
    ∫ θ, ∑ i ∈ s, a i * f i θ ∂μθ = ∑ i ∈ s, a i * ∫ θ, f i θ ∂μθ := by
  rw [integral_finsetSum _ fun i _ => (integ_θ (hf i)).const_mul _]; /-> ⊢ ∑ i ∈ s, ∫ (a_1 : ℝ), a i * f i a_1 ∂μθ = ∑ i ∈ s, a i * ∫ (θ : ℝ), f i θ ∂μθ -/ simp only [integral_const_mul]

lemma av_cos (k : ℤ) : ∫ θ, cos (k * θ) ∂μθ = if k = 0 then 1 else 0 := by
  rw [int_θ]; split_ifs with h
  --> h : k = 0  ⊢ π⁻¹ • ∫ (θ : ℝ) in 0..π, cos (↑k * θ) = 1
  · simp [h]
  --> h : ¬k = 0  ⊢ π⁻¹ • ∫ (θ : ℝ) in 0..π, cos (↑k * θ) = 0
  · rw [intervalIntegral.integral_comp_mul_left cos (by exact_mod_cast h)]; /-> ⊢ π⁻¹ • (↑k)⁻¹ • ∫ (x : ℝ) in ↑k * 0..↑k * π, cos x = 0 -/ simp

lemma av_sin (k : ℤ) : ∫ θ, sin (k * θ) ∂μθ = if k % 2 = 0 then 0 else 2 / k / π := by
  rw [int_θ]; by_cases h : k = 0
  --> h : k = 0  ⊢ π⁻¹ • ∫ (θ : ℝ) in 0..π, sin (↑k * θ) = if k % 2 = 0 then 0 else 2 / ↑k / π
  · simp [h]
  --> h : ¬k = 0  ⊢ π⁻¹ • ∫ (θ : ℝ) in 0..π, sin (↑k * θ) = if k % 2 = 0 then 0 else 2 / ↑k / π
  rw [intervalIntegral.integral_comp_mul_left sin (by exact_mod_cast h), integral_sin, cos_int_mul_pi]
  --> ⊢ π⁻¹ • (↑k)⁻¹ • (cos (↑k * 0) - (-1) ^ k) = if k % 2 = 0 then 0 else 2 / ↑k / π
  split_ifs with h2
  --> h2 : k % 2 = 0  ⊢ π⁻¹ • (↑k)⁻¹ • (cos (↑k * 0) - (-1) ^ k) = 0
  · simp [(Int.even_iff.2 h2).neg_one_zpow]
  --> h2 : ¬k % 2 = 0  ⊢ π⁻¹ • (↑k)⁻¹ • (cos (↑k * 0) - (-1) ^ k) = 2 / ↑k / π
  · simp [(Int.odd_iff.2 (by omega : k % 2 = 1)).neg_one_zpow]; /-> ⊢ π⁻¹ * ((↑k)⁻¹ * (1 + 1)) = 2 / ↑k / π -/ ring

lemma av_sc (k l : ℕ) : ∫ θ, sin (k * θ) * cos (l * θ) ∂μθ = b_sc k l := by
  have : ∀ θ : ℝ, sin (k * θ) * cos (l * θ) = (sin ((k + l : ℤ) * θ) + sin ((k - l : ℤ) * θ)) / 2 := fun θ => by
    --> θ : ℝ  ⊢ sin (↑k * θ) * cos (↑l * θ) = (sin (↑(↑k + ↑l) * θ) + sin (↑(↑k - ↑l) * θ)) / 2
    push_cast; rw [add_mul, sub_mul, sin_add, sin_sub]; /-> ⊢ sin (↑k * θ) * cos (↑l * θ) = (sin (↑k * θ) * cos (↑l * θ) + cos (↑k * θ) * sin (↑l * θ) + (sin (↑k * θ) * cos (↑l * θ) - cos (↑k * θ) * sin (↑l * θ))) / 2 -/ ring
  simp only [this]
  --> ⊢ ∫ (θ : ℝ), (sin (↑(↑k + ↑l) * θ) + sin (↑(↑k - ↑l) * θ)) / 2 ∂μθ = b_sc k l
  rw [integral_div, integral_add (integ_θ (by fun_prop)) (integ_θ (by fun_prop)), av_sin, av_sin, b_sc]
  --> ⊢ ((if (↑k + ↑l) % 2 = 0 then 0 else 2 / ↑(↑k + ↑l) / π) + if (↑k - ↑l) % 2 = 0 then 0 else 2 / ↑(↑k - ↑l) / π) / 2 = if (k + l) % 2 = 0 then 0 else 2 * ↑k / (↑k ^ 2 - ↑l ^ 2) / π
  by_cases h : (k + l) % 2 = 0
  --> h : (k + l) % 2 = 0
  · rw [if_pos h, if_pos (by omega), if_pos (by omega)]; /-> ⊢ (0 + 0) / 2 = 0 -/ simp
  --> h : ¬(k + l) % 2 = 0
  · rw [if_neg h, if_neg (by omega), if_neg (by omega)]
    --> ⊢ (2 / ↑(↑k + ↑l) / π + 2 / ↑(↑k - ↑l) / π) / 2 = 2 * ↑k / (↑k ^ 2 - ↑l ^ 2) / π
    have h1 : (k:ℝ) + l ≠ 0 := by exact_mod_cast (by omega : k + l ≠ 0)
    have h2 : (k:ℝ) - l ≠ 0 := sub_ne_zero.2 (by exact_mod_cast (by omega : k ≠ l))
    push_cast; rw [sq_sub_sq]; field_simp; /-> ⊢ ↑k - ↑l + (↑k + ↑l) = 2 * ↑k -/ ring

def tr (ph : ℕ) (x : ℝ) : ℝ := if ph = 0 then cos x else sin x
@[fun_prop] lemma cont_tr (ph : ℕ) : Continuous (tr ph) := by unfold tr; /-> ⊢ Continuous fun x => if ph = 0 then cos x else sin x -/ split_ifs <;> fun_prop
lemma abs_tr (ph : ℕ) (x : ℝ) : |tr ph x| ≤ 1 := by unfold tr; split_ifs; exacts [abs_cos_le_one _, abs_sin_le_one _]

lemma av_tr (ph k l : ℕ) : ∫ θ, tr ph (k * θ) * tr ph (l * θ) ∂μθ = if k = l then b_sq ph l else 0 := by
  have : ∀ θ : ℝ, tr ph (k * θ) * tr ph (l * θ) = (cos ((k - l : ℤ) * θ) + (if ph = 0 then 1 else -1) * cos ((k + l : ℤ) * θ)) / 2 := fun θ => by
    --> θ : ℝ
    --> ⊢ tr ph (↑k * θ) * tr ph (↑l * θ) = (cos (↑(↑k - ↑l) * θ) + (if ph = 0 then 1 else -1) * cos (↑(↑k + ↑l) * θ)) / 2
    push_cast; rw [add_mul, sub_mul, cos_add, cos_sub]; unfold tr; /-> ⊢ ((if ph = 0 then cos (↑k * θ) else sin (↑k * θ)) * if ph = 0 then cos (↑l * θ) else sin (↑l * θ)) = (cos (↑k * θ) * cos (↑l * θ) + sin (↑k * θ) * sin (↑l * θ) + (if ph = 0 then 1 else -1) * (cos (↑k * θ) * cos (↑l * θ) - sin (↑k * θ) * sin (↑l * θ))) / 2 -/ split_ifs <;> ring
  simp only [this]
  --> ⊢ ∫ (θ : ℝ), (cos (↑(↑k - ↑l) * θ) + (if ph = 0 then 1 else -1) * cos (↑(↑k + ↑l) * θ)) / 2 ∂μθ = if k = l then b_sq ph l else 0
  rw [integral_div, integral_add (integ_θ (by fun_prop)) ((integ_θ (by fun_prop)).const_mul _), integral_const_mul, av_cos, av_cos, b_sq]
  --> ⊢ ((if ↑k - ↑l = 0 then 1 else 0) + (if ph = 0 then 1 else -1) * if ↑k + ↑l = 0 then 1 else 0) / 2 = if k = l then if l = 0 then if ph = 0 then 1 else 0 else 1 / 2 else 0
  split_ifs <;> first | omega | norm_num

def zf (q : ℕ) (θ : ℝ) : ℝ := b_nq q * cos (q * θ)
@[fun_prop] lemma cont_zf (q : ℕ) : Continuous (zf q) := by unfold zf; /-> ⊢ Continuous fun θ => b_nq q * cos (↑q * θ) -/ fun_prop

lemma nq_sq (q : ℕ) : b_nq q * b_nq q * b_sq 0 q = 1 := by
  unfold b_nq b_sq b_r2; /-> ⊢ (((if q = 0 then 1 else √2) * if q = 0 then 1 else √2) * if q = 0 then if 0 = 0 then 1 else 0 else 1 / 2) = 1 -/ split_ifs <;> simp_all

lemma zf_on (k l : ℕ) : ∫ θ, zf k θ * zf l θ ∂μθ = if k = l then 1 else 0 := by
  have := av_tr 0 k l
  --> this : ∫ (θ : ℝ), tr 0 (↑k * θ) * tr 0 (↑l * θ) ∂μθ = if k = l then b_sq 0 l else 0
  simp only [tr, if_true] at this
  --> this : ∫ (θ : ℝ), cos (↑k * θ) * cos (↑l * θ) ∂μθ = if k = l then b_sq 0 l else 0
  simp only [zf, mul_mul_mul_comm (b_nq k) _ (b_nq l), integral_const_mul, this]
  --> ⊢ (b_nq k * b_nq l * if k = l then b_sq 0 l else 0) = if k = l then 1 else 0
  split_ifs with h
  --> h : k = l  ⊢ b_nq k * b_nq l * b_sq 0 l = 1
  · rw [h, nq_sq]
  --> h : ¬k = l  ⊢ b_nq k * b_nq l * 0 = 0
  · simp

lemma cos_dist (k l : ℕ) (θ : ℝ) : cos (b_dist k l * θ) = cos (k * θ - l * θ) := by
  unfold b_dist
  rcases le_total k l with h | h
  · rw [Nat.sub_eq_zero_of_le h, zero_add, Nat.cast_sub h, ← cos_neg]; congr 1; ring
  · rw [Nat.sub_eq_zero_of_le h, add_zero, Nat.cast_sub h, sub_mul]

def toep (c : ℕ → ℝ) (k l : ℕ) : ℝ := b_nq k * b_nq l / 2 * (c (k + l) + c (b_dist k l))

lemma av_toep {v : ℝ → ℝ} (hv : Continuous v) (k l : ℕ) :
    ∫ θ, v θ * (zf k θ * zf l θ) ∂μθ = toep (fun n => ∫ θ, v θ * cos (n * θ) ∂μθ) k l := by
  rw [toep, ← integral_add (integ_θ (by fun_prop)) (integ_θ (by fun_prop)), ← integral_const_mul]
  --> ⊢ … = ∫ (a : ℝ), b_nq k * b_nq l / 2 * (v a * cos (↑(k + l) * a) + v a * cos (↑(b_dist k l) * a)) ∂μθ
  congr 1; ext θ; rw [cos_dist]; push_cast; rw [add_mul, cos_add, cos_sub, zf, zf]; /-> θ : ℝ  ⊢ v θ * (b_nq k * cos (↑k * θ) * (b_nq l * cos (↑l * θ))) = b_nq k * b_nq l / 2 * (v θ * (cos (↑k * θ) * cos (↑l * θ) - sin (↑k * θ) * sin (↑l * θ)) + v θ * (cos (↑k * θ) * cos (↑l * θ) + sin (↑k * θ) * sin (↑l * θ))) -/ ring

def ser (ph J : ℕ) (a : ℕ → ℝ) (θ : ℝ) : ℝ := ∑ k ∈ range J, a k * tr ph (k * θ)
@[fun_prop] lemma cont_ser (ph J : ℕ) (a : ℕ → ℝ) : Continuous (ser ph J a) := by unfold ser; /-> ⊢ Continuous fun θ => ∑ k ∈ range J, a k * tr ph (↑k * θ) -/ fun_prop

lemma abs_ser (ph J : ℕ) (a : ℕ → ℝ) (θ : ℝ) : |ser ph J a θ| ≤ ∑ k ∈ range J, |a k| :=
  (abs_sum_le_sum_abs _ _).trans (sum_le_sum fun k _ => by rw [abs_mul]; /-> ⊢ |a k| * |tr ph (↑k * θ)| ≤ |a k| -/ exact mul_le_of_le_one_right (abs_nonneg _) (abs_tr _ _))

def ext' (ph J : ℕ) (a : ℕ → ℝ) (l : ℕ) : ℝ := if l < J then a l * b_sq ph l else 0
def co1 (ph J : ℕ) (a : ℕ → ℝ) (l : ℕ) : ℝ := if ph = 0 then ext' ph J a l else ∑ k ∈ range J, a k * b_sc k l
def co2 (ph J : ℕ) (a : ℕ → ℝ) (l : ℕ) : ℝ := (∑ k ∈ range J, a k *
  (if ph = 0 ∨ l ≤ k then ext' ph J a (k + l) + ext' ph J a (b_dist k l) else ext' ph J a (k + l) - ext' ph J a (b_dist k l))) / 2

lemma ser_ext (ph J : ℕ) (a : ℕ → ℝ) (l : ℕ) : ∫ θ, ser ph J a θ * tr ph (l * θ) ∂μθ = ext' ph J a l := by
  simp only [ser, sum_mul, mul_assoc]
  --> ⊢ ∫ (θ : ℝ), ∑ x ∈ range J, a x * (tr ph (↑x * θ) * tr ph (↑l * θ)) ∂μθ = ext' ph J a l
  rw [sum_θ _ _ _ fun _ => by fun_prop]; /-> ⊢ ∑ i ∈ range J, a i * ∫ (θ : ℝ), tr ph (↑i * θ) * tr ph (↑l * θ) ∂μθ = ext' ph J a l -/ simp [av_tr, ext']

lemma ser_co1 (ph J : ℕ) (a : ℕ → ℝ) (l : ℕ) : ∫ θ, ser ph J a θ * cos (l * θ) ∂μθ = co1 ph J a l := by
  unfold co1; split_ifs with h
  --> h : ph = 0  ⊢ ∫ (θ : ℝ), ser ph J a θ * cos (↑l * θ) ∂μθ = ext' ph J a l
  · rw [← ser_ext]; /-> ⊢ ∫ (θ : ℝ), ser ph J a θ * cos (↑l * θ) ∂μθ = ∫ (θ : ℝ), ser ph J a θ * tr ph (↑l * θ) ∂μθ -/ simp [tr, h]
  --> h : ¬ph = 0  ⊢ ∫ (θ : ℝ), ser ph J a θ * cos (↑l * θ) ∂μθ = ∑ k ∈ range J, a k * b_sc k l
  · simp only [ser, sum_mul, mul_assoc, tr, if_neg h]
    --> ⊢ ∫ (θ : ℝ), ∑ x ∈ range J, a x * (sin (↑x * θ) * cos (↑l * θ)) ∂μθ = ∑ k ∈ range J, a k * b_sc k l
    rw [sum_θ _ _ _ fun _ => by fun_prop]; /-> ⊢ ∑ i ∈ range J, a i * ∫ (θ : ℝ), sin (↑i * θ) * cos (↑l * θ) ∂μθ = ∑ k ∈ range J, a k * b_sc k l -/ simp [av_sc]

lemma ser_co2 (ph J : ℕ) (a : ℕ → ℝ) (l : ℕ) : ∫ θ, ser ph J a θ ^ 2 * cos (l * θ) ∂μθ = co2 ph J a l := by
  have : ∀ θ, ser ph J a θ ^ 2 * cos (l * θ) = ∑ k ∈ range J, a k * (tr ph (k * θ) * (ser ph J a θ * cos (l * θ))) := fun θ => by
    --> θ : ℝ
    --> ⊢ ser ph J a θ ^ 2 * cos (↑l * θ) = ∑ k ∈ range J, a k * (tr ph (↑k * θ) * (ser ph J a θ * cos (↑l * θ)))
    rw [sq, mul_assoc]; nth_rw 1 [ser]; /-> ⊢ (∑ k ∈ range J, a k * tr ph (↑k * θ)) * (ser ph J a θ * cos (↑l * θ)) = … -/ simp only [sum_mul, mul_assoc]
  simp only [this]
  --> ⊢ ∫ (θ : ℝ), ∑ k ∈ range J, a k * (tr ph (↑k * θ) * (ser ph J a θ * cos (↑l * θ))) ∂μθ = co2 ph J a l
  rw [sum_θ _ _ _ fun _ => by fun_prop, co2, sum_div]
  --> ⊢ ∑ i ∈ range J, a i * ∫ (θ : ℝ), tr ph (↑i * θ) * (ser ph J a θ * cos (↑l * θ)) ∂μθ = ∑ i ∈ range J, (a i * if ph = 0 ∨ l ≤ i then ext' ph J a (i + l) + ext' ph J a (b_dist i l) else ext' ph J a (i + l) - ext' ph J a (b_dist i l)) / 2
  refine sum_congr rfl fun k _ => ?_
  --> k : ℕ;  x✝ : k ∈ range J
  --> ⊢ a k * ∫ (θ : ℝ), tr ph (↑k * θ) * (ser ph J a θ * cos (↑l * θ)) ∂μθ = (a k * if ph = 0 ∨ l ≤ k then ext' ph J a (k + l) + ext' ph J a (b_dist k l) else ext' ph J a (k + l) - ext' ph J a (b_dist k l)) / 2
  rw [mul_div_assoc]; congr 1
  --> ⊢ … = (if ph = 0 ∨ l ≤ k then … else …) / 2
  simp only [← ser_ext]
  --> ⊢ … = (if ph = 0 ∨ l ≤ k then ∫ (θ : ℝ), ser ph J a θ * tr ph (↑(k + l) * θ) ∂μθ + ∫ (θ : ℝ), ser ph J a θ * tr ph (↑(b_dist k l) * θ) ∂μθ else ∫ (θ : ℝ), ser ph J a θ * tr ph (↑(k + l) * θ) ∂μθ - ∫ (θ : ℝ), ser ph J a θ * tr ph (↑(b_dist k l) * θ) ∂μθ) / 2
  split_ifs with h
  --> h : ph = 0 ∨ l ≤ k
  --> ⊢ ∫ (θ : ℝ), tr ph (↑k * θ) * (ser ph J a θ * cos (↑l * θ)) ∂μθ = (∫ (θ : ℝ), ser ph J a θ * tr ph (↑(k + l) * θ) ∂μθ + ∫ (θ : ℝ), ser ph J a θ * tr ph (↑(b_dist k l) * θ) ∂μθ) / 2
  · rw [← integral_add (integ_θ (by fun_prop)) (integ_θ (by fun_prop)), ← integral_div]
    --> ⊢ … = ∫ (a_1 : ℝ), (ser ph J a a_1 * tr ph (↑(k + l) * a_1) + ser ph J a a_1 * tr ph (↑(b_dist k l) * a_1)) / 2 ∂μθ
    congr 1; ext θ; unfold tr; split_ifs with h0
    --> θ : ℝ;  h0 : ph = 0
    --> ⊢ cos (↑k * θ) * (ser ph J a θ * cos (↑l * θ)) = (ser ph J a θ * cos (↑(k + l) * θ) + ser ph J a θ * cos (↑(b_dist k l) * θ)) / 2
    · rw [cos_dist]; push_cast; rw [add_mul, cos_add, cos_sub]; /-> ⊢ … = (ser ph J a θ * (cos (↑k * θ) * cos (↑l * θ) - sin (↑k * θ) * sin (↑l * θ)) + ser ph J a θ * (cos (↑k * θ) * cos (↑l * θ) + sin (↑k * θ) * sin (↑l * θ))) / 2 -/ ring
    --> θ : ℝ;  h0 : ¬ph = 0
    --> ⊢ sin (↑k * θ) * (ser ph J a θ * cos (↑l * θ)) = (ser ph J a θ * sin (↑(k + l) * θ) + ser ph J a θ * sin (↑(b_dist k l) * θ)) / 2
    · have h := h.resolve_left h0
      --> h : l ≤ k
      rw [b_dist, Nat.sub_eq_zero_of_le h, add_zero, Nat.cast_sub h]; push_cast; rw [add_mul, sub_mul, sin_add, sin_sub]; /-> ⊢ … = (ser ph J a θ * (sin (↑k * θ) * cos (↑l * θ) + cos (↑k * θ) * sin (↑l * θ)) + ser ph J a θ * (sin (↑k * θ) * cos (↑l * θ) - cos (↑k * θ) * sin (↑l * θ))) / 2 -/ ring
  --> h : ¬(ph = 0 ∨ l ≤ k)
  --> ⊢ ∫ (θ : ℝ), tr ph (↑k * θ) * (ser ph J a θ * cos (↑l * θ)) ∂μθ = (∫ (θ : ℝ), ser ph J a θ * tr ph (↑(k + l) * θ) ∂μθ - ∫ (θ : ℝ), ser ph J a θ * tr ph (↑(b_dist k l) * θ) ∂μθ) / 2
  · rw [← integral_sub (integ_θ (by fun_prop)) (integ_θ (by fun_prop)), ← integral_div]
    --> ⊢ … = ∫ (a_1 : ℝ), (ser ph J a a_1 * tr ph (↑(k + l) * a_1) - ser ph J a a_1 * tr ph (↑(b_dist k l) * a_1)) / 2 ∂μθ
    have h1 : k ≤ l := by omega
    congr 1; ext θ; simp only [tr, if_neg (by omega : ¬ph = 0)]
    --> θ : ℝ
    --> ⊢ sin (↑k * θ) * (ser ph J a θ * cos (↑l * θ)) = (ser ph J a θ * sin (↑(k + l) * θ) - ser ph J a θ * sin (↑(b_dist k l) * θ)) / 2
    rw [b_dist, Nat.sub_eq_zero_of_le h1, zero_add, Nat.cast_sub h1]; push_cast; rw [add_mul, sub_mul, sin_add, sin_sub]; /-> ⊢ … = (ser ph J a θ * (sin (↑k * θ) * cos (↑l * θ) + cos (↑k * θ) * sin (↑l * θ)) - ser ph J a θ * (sin (↑l * θ) * cos (↑k * θ) - cos (↑l * θ) * sin (↑k * θ))) / 2 -/ ring

lemma grid_cos {n k : ℕ} (h : k < 2 * n) : ∑ i ∈ range n, cos (k * b_th n i) = if k = 0 then (n:ℝ) else 0 := by
  split_ifs with hk
  --> hk : k = 0  ⊢ ∑ i ∈ range n, cos (↑k * b_th n i) = ↑n
  · simp [hk]
  --> hk : ¬k = 0  ⊢ ∑ i ∈ range n, cos (↑k * b_th n i) = 0
  have hn : (0:ℝ) < n := by exact_mod_cast (by omega : 0 < n)
  have hk' : (0:ℝ) < k := by exact_mod_cast (by omega : 0 < k)
  have h' : (k:ℝ) < 2 * n := by exact_mod_cast h
  have hs : 0 < sin (k * π / (2 * n)) := sin_pos_of_pos_of_lt_pi (by positivity) (by rw [div_lt_iff₀ (by positivity)]; /-> ⊢ ↑k * π < π * (2 * ↑n) -/ nlinarith [pi_pos])
  have := sum_range_sub (fun i : ℕ => sin (k * π * i / n)) n
  --> this : ∑ i ∈ range n, (sin (↑k * π * ↑(i + 1) / ↑n) - sin (↑k * π * ↑i / ↑n)) = sin (↑k * π * ↑n / ↑n) - sin (↑k * π * ↑0 / ↑n)
  have e : ∀ i : ℕ, sin (k * π * (i + 1 : ℕ) / n) - sin (k * π * i / n) = 2 * sin (k * π / (2 * n)) * cos (k * b_th n i) := fun i => by
    --> i : ℕ
    --> ⊢ sin (↑k * π * ↑(i + 1) / ↑n) - sin (↑k * π * ↑i / ↑n) = 2 * sin (↑k * π / (2 * ↑n)) * cos (↑k * b_th n i)
    rw [sin_sub_sin, b_th]; push_cast; /-> ⊢ 2 * sin ((↑k * π * (↑i + 1) / ↑n - ↑k * π * ↑i / ↑n) / 2) * cos ((↑k * π * (↑i + 1) / ↑n + ↑k * π * ↑i / ↑n) / 2) = 2 * sin (↑k * π / (2 * ↑n)) * cos (↑k * (π * (↑i + 1 / 2) / ↑n)) -/ ring_nf
  simp only [e, ← mul_sum] at this
  --> this : 2 * sin (↑k * π / (2 * ↑n)) * ∑ i ∈ range n, cos (↑k * b_th n i) = …
  simpa [hn.ne', hs.ne'] using this

lemma grid_sin {n k l : ℕ} (hk : k < n) (hl : l < n) :
    ∑ i ∈ range n, sin (k * b_th n i) * sin (l * b_th n i) = if k = l ∧ k ≠ 0 then (n:ℝ) / 2 else 0 := by
  have : ∀ θ : ℝ, sin (k * θ) * sin (l * θ) = (cos (b_dist k l * θ) - cos ((k + l : ℕ) * θ)) / 2 := fun θ => by
    --> θ : ℝ  ⊢ sin (↑k * θ) * sin (↑l * θ) = (cos (↑(b_dist k l) * θ) - cos (↑(k + l) * θ)) / 2
    rw [cos_dist]; push_cast; rw [add_mul, cos_add, cos_sub]; /-> ⊢ sin (↑k * θ) * sin (↑l * θ) = (cos (↑k * θ) * cos (↑l * θ) + sin (↑k * θ) * sin (↑l * θ) - (cos (↑k * θ) * cos (↑l * θ) - sin (↑k * θ) * sin (↑l * θ))) / 2 -/ ring
  simp only [this, ← sum_div, sum_sub_distrib]
  --> ⊢ (∑ x ∈ range n, cos (↑(b_dist k l) * b_th n x) - ∑ x ∈ range n, cos (↑(k + l) * b_th n x)) / 2 = if k = l ∧ k ≠ 0 then ↑n / 2 else 0
  rw [grid_cos (by unfold b_dist; omega), grid_cos (by omega)]; unfold b_dist
  --> ⊢ ((if k - l + (l - k) = 0 then ↑n else 0) - if k + l = 0 then ↑n else 0) / 2 = if k = l ∧ k ≠ 0 then ↑n / 2 else 0
  split_ifs <;> first | omega | simp

def Xg (n q i : ℕ) : ℝ := 2 / n * b_nq q * ∑ k ∈ range n, b_sc k q * sin (k * b_th n i)

lemma Xg_sin {n k : ℕ} (q : ℕ) (hk : k < n) : ∫ θ, sin (k * θ) * zf q θ ∂μθ = ∑ i ∈ range n, sin (k * b_th n i) * Xg n q i := by
  have hn : (n:ℝ) ≠ 0 := by exact_mod_cast (by omega : n ≠ 0)
  simp only [zf, mul_left_comm _ (b_nq q), integral_const_mul, av_sc]
  --> ⊢ b_nq q * b_sc k q = ∑ i ∈ range n, sin (↑k * b_th n i) * Xg n q i
  calc _ = ∑ l ∈ range n, 2 / n * b_nq q * b_sc l q * ∑ i ∈ range n, sin (k * b_th n i) * sin (l * b_th n i) := by
        rw [sum_eq_single_of_mem k (mem_range.2 hk) fun l hl h => by rw [grid_sin hk (mem_range.1 hl), if_neg (by omega), mul_zero], grid_sin hk hk]
        --> ⊢ b_nq q * b_sc k q = 2 / ↑n * b_nq q * b_sc k q * if k = k ∧ k ≠ 0 then ↑n / 2 else 0
        by_cases h : k = 0
        --> h : k = 0
        · simp [h, b_sc]
        --> h : ¬k = 0
        · simp [h]; /-> ⊢ b_nq q * b_sc k q = 2 / ↑n * b_nq q * b_sc k q * (↑n / 2) -/ field_simp
    _ = _ := by simp only [Xg, mul_sum]; rw [sum_comm]; /-> ⊢ ∑ y ∈ range n, ∑ x ∈ range n, 2 / ↑n * b_nq q * b_sc x q * (sin (↑k * b_th n y) * sin (↑x * b_th n y)) = ∑ x ∈ range n, ∑ i ∈ range n, sin (↑k * b_th n x) * (2 / ↑n * b_nq q * (b_sc i q * sin (↑i * b_th n x))) -/ exact sum_congr rfl fun _ _ => sum_congr rfl fun _ _ => by ring

lemma Xg_exact {n j p : ℕ} (q : ℕ) (h : j + p < n) :
    ∫ θ, sin (j * θ) * (zf p θ * zf q θ) ∂μθ = ∑ i ∈ range n, sin (j * b_th n i) * Xg n q i * zf p (b_th n i) := by
  obtain ⟨s, k, hk, e⟩ : ∃ (s : ℝ) (k : ℕ), k < n ∧ ∀ θ : ℝ, sin (j * θ) * zf p θ = b_nq p / 2 * sin ((j + p : ℕ) * θ) + s * sin (k * θ) := by
    rcases le_total p j with h1 | h1
    --> h1 : p ≤ j
    · exact ⟨b_nq p / 2, j - p, by omega, fun θ => by rw [Nat.cast_sub h1]; push_cast; rw [add_mul, sub_mul, sin_add, sin_sub, zf]; /-> θ : ℝ  ⊢ sin (↑j * θ) * (b_nq p * cos (↑p * θ)) = b_nq p / 2 * (sin (↑j * θ) * cos (↑p * θ) + cos (↑j * θ) * sin (↑p * θ)) + b_nq p / 2 * (sin (↑j * θ) * cos (↑p * θ) - cos (↑j * θ) * sin (↑p * θ)) -/ ring⟩
    --> h1 : j ≤ p
    · exact ⟨-b_nq p / 2, p - j, by omega, fun θ => by rw [Nat.cast_sub h1]; push_cast; rw [add_mul, sub_mul, sin_add, sin_sub, zf]; /-> θ : ℝ  ⊢ sin (↑j * θ) * (b_nq p * cos (↑p * θ)) = b_nq p / 2 * (sin (↑j * θ) * cos (↑p * θ) + cos (↑j * θ) * sin (↑p * θ)) + -b_nq p / 2 * (sin (↑p * θ) * cos (↑j * θ) - cos (↑p * θ) * sin (↑j * θ)) -/ ring⟩
  simp only [← mul_assoc, mul_right_comm _ (Xg n q _), e]
  --> ⊢ ∫ (θ : ℝ), (b_nq p / 2 * sin (↑(j + p) * θ) + s * sin (↑k * θ)) * zf q θ ∂μθ = ∑ x ∈ range n, (b_nq p / 2 * sin (↑(j + p) * b_th n x) + s * sin (↑k * b_th n x)) * Xg n q x
  simp only [add_mul, mul_assoc, sum_add_distrib, ← mul_sum]
  --> ⊢ ∫ (θ : ℝ), b_nq p / 2 * (sin (↑(j + p) * θ) * zf q θ) + s * (sin (↑k * θ) * zf q θ) ∂μθ = b_nq p / 2 * ∑ i ∈ range n, sin (↑(j + p) * b_th n i) * Xg n q i + s * ∑ i ∈ range n, sin (↑k * b_th n i) * Xg n q i
  rw [integral_add (integ_θ (by fun_prop)) (integ_θ (by fun_prop)), integral_const_mul, integral_const_mul, Xg_sin q h, Xg_sin q hk]

end
end Be
end

-- Module Lag
section
namespace Be
open Finset Numerics Real
open Polynomial (derivative)
noncomputable section

def lagP (α d : ℕ) : Polynomial ℝ := ∑ k ∈ range (d + 1), Polynomial.monomial k (b_lc α d k)

lemma lag_eval (α d : ℕ) (u : ℝ) : (lagP α d).eval u = ∑ k ∈ range (d + 1), b_lc α d k * u ^ k := by
  simp [lagP, Polynomial.eval_finsetSum]

lemma lag_coeff (α d k : ℕ) : (lagP α d).coeff k = b_lc α d k := by
  simp only [lagP, Polynomial.finsetSum_coeff, Polynomial.coeff_monomial, sum_ite_eq', mem_range]
  --> ⊢ (if k < d + 1 then b_lc α d k else 0) = b_lc α d k
  split_ifs with h
  --> h : k < d + 1  ⊢ b_lc α d k = b_lc α d k
  · rfl
  --> h : ¬k < d + 1  ⊢ 0 = b_lc α d k
  · simp [b_lc, Nat.choose_eq_zero_of_lt (by omega : d < k)]

lemma lc_rec (α d k : ℕ) : b_lc α d (k + 1) * (k + 1) * (α + k + 1) = (k - d) * b_lc α d k := by
  have h : (d.choose (k + 1) : ℝ) * (k + 1) = d.choose k * (d - k) := by
    rcases le_or_gt k d with h | h
    --> h : k ≤ d
    · rw [← Nat.cast_sub h]; /-> ⊢ ↑(d.choose (k + 1)) * (↑k + 1) = ↑(d.choose k) * ↑(d - k) -/ exact_mod_cast Nat.choose_succ_right_eq d k
    --> h : d < k
    · simp [Nat.choose_eq_zero_of_lt h, Nat.choose_eq_zero_of_lt (by omega : d < k + 1)]
  unfold b_lc; rw [← add_assoc, Nat.factorial_succ]; push_cast
  --> ⊢ √(↑(α + d).factorial / ↑d.factorial) * ((-1) ^ (k + 1) * ↑(d.choose (k + 1)) / ((↑α + ↑k + 1) * ↑(α + k).factorial)) * (↑k + 1) * (↑α + ↑k + 1) = (↑k - ↑d) * (√(↑(α + d).factorial / ↑d.factorial) * ((-1) ^ k * ↑(d.choose k) / ↑(α + k).factorial))
  generalize √_ = s
  --> s : ℝ  ⊢ s * … * (↑k + 1) * (↑α + ↑k + 1) = (↑k - ↑d) * (s * …)
  field_simp; /-> ⊢ s * (-1) ^ (k + 1) * ↑(d.choose (k + 1)) * (↑k + 1) = s * (↑k - ↑d) * (-1) ^ k * ↑(d.choose k) -/ linear_combination (-s * (-1) ^ k) * h

lemma lag_ode (α d : ℕ) (u : ℝ) : u * (derivative (derivative (lagP α d))).eval u + (α + 1 - u) * (derivative (lagP α d)).eval u
    + d * (lagP α d).eval u = 0 := by
  have : Polynomial.X * derivative (derivative (lagP α d)) + ((α:ℝ) + 1) • derivative (lagP α d) - Polynomial.X * derivative (lagP α d) + (d:ℝ) • lagP α d = 0 := by
    ext k; have := lc_rec α d k
    --> k : ℕ;  this : b_lc α d (k + 1) * (↑k + 1) * (↑α + ↑k + 1) = (↑k - ↑d) * b_lc α d k
    --> ⊢ (… + ↑d • lagP α d).coeff k = Polynomial.coeff 0 k
    rcases k with _ | k
    --> this : b_lc α d (0 + 1) * (↑0 + 1) * (↑α + ↑0 + 1) = (↑0 - ↑d) * b_lc α d 0
    --> ⊢ … 0 = Polynomial.coeff 0 0
    · simp [Polynomial.coeff_derivative, lag_coeff] at this ⊢; /-> this : b_lc α d 1 * (↑α + 1) = -(↑d * b_lc α d 0)  ⊢ (↑α + 1) * b_lc α d 1 + ↑d * b_lc α d 0 = 0 -/ linarith
    --> this : b_lc α d (k + 1 + 1) * (↑(k + 1) + 1) * (↑α + ↑(k + 1) + 1) = (↑(k + 1) - ↑d) * b_lc α d (k + 1)
    --> ⊢ … (k + 1) = Polynomial.coeff 0 (k + 1)
    · simp [Polynomial.coeff_derivative, lag_coeff] at this ⊢; /-> this : b_lc α d (k + 1 + 1) * (↑k + 1 + 1) * (↑α + (↑k + 1) + 1) = (↑k + 1 - ↑d) * b_lc α d (k + 1)  ⊢ b_lc α d (k + 1 + 1) * (↑k + 1 + 1) * (↑k + 1) + (↑α + 1) * (b_lc α d (k + 1 + 1) * (↑k + 1 + 1)) - b_lc α d (k + 1) * (↑k + 1) + ↑d * b_lc α d (k + 1) = 0 -/ linarith
  have := congrArg (Polynomial.eval u) this
  --> this : Polynomial.eval u (… + ↑d • lagP α d) = Polynomial.eval u 0
  simp at this; /-> this : u * Polynomial.eval u (derivative (derivative (lagP α d))) + (↑α + 1) * Polynomial.eval u (derivative (lagP α d)) - u * Polynomial.eval u (derivative (lagP α d)) + ↑d * Polynomial.eval u (lagP α d) = 0 -/ linarith

lemma fin_diff (i d α : ℕ) : ∑ k ∈ range (d + 1), (d.choose k : ℝ) * ((-1) ^ k * (α + k + i).factorial / (α + k).factorial) =
    (-1) ^ d * i.descFactorial d * (α + i).factorial / (α + d).factorial := by
  induction d generalizing α with
  --> ⊢ ∑ k ∈ range (0 + 1), ↑(Nat.choose 0 k) * … = (-1) ^ 0 * ↑(i.descFactorial 0) * ↑(α + i).factorial / ↑(α + 0).factorial
  | zero => simp
  | succ d ih =>
    --> ih : ∀ (α : ℕ), ∑ k ∈ range (d + 1), ↑(d.choose k) * ((-1) ^ k * ↑(α + k + i).factorial / ↑(α + k).factorial) = (-1) ^ d * ↑(i.descFactorial d) * ↑(α + i).factorial / ↑(α + d).factorial
    --> ⊢ ∑ k ∈ range (d + 1 + 1), ↑((d + 1).choose k) * … = (-1) ^ (d + 1) * ↑(i.descFactorial (d + 1)) * ↑(α + i).factorial / ↑(α + (d + 1)).factorial
    rw [sum_choose_succ_mul (fun k _ => ((-1:ℝ) ^ k * (α + k + i).factorial / (α + k).factorial)), ih]
    --> ⊢ (-1) ^ d * ↑(i.descFactorial d) * ↑(α + i).factorial / ↑(α + d).factorial + ∑ i_1 ∈ range (d + 1), ↑(d.choose i_1) * ((-1) ^ (i_1 + 1) * ↑(α + (i_1 + 1) + i).factorial / ↑(α + (i_1 + 1)).factorial) = …
    have := ih (α + 1)
    --> this : ∑ k ∈ range (d + 1), ↑(d.choose k) * ((-1) ^ k * ↑(α + 1 + k + i).factorial / ↑(α + 1 + k).factorial) = (-1) ^ d * ↑(i.descFactorial d) * ↑(α + 1 + i).factorial / ↑(α + 1 + d).factorial
    have e : ∀ k : ℕ, (-1:ℝ) ^ (k + 1) = -(-1) ^ k := fun k => by ring
    conv_lhs => enter [2, 2, k]; rw [show α + (k + 1) = α + 1 + k by omega, e, neg_mul, neg_div, mul_neg]
    --> ⊢ … + ∑ k ∈ range (d + 1), -(↑(d.choose k) * ((-1) ^ k * ↑(α + 1 + k + i).factorial / ↑(α + 1 + k).factorial)) = …
    rw [sum_neg_distrib, this]
    --> ⊢ … + -((-1) ^ d * ↑(i.descFactorial d) * ↑(α + 1 + i).factorial / ↑(α + 1 + d).factorial) = …
    have h : (i.descFactorial (d + 1) : ℝ) = (i - d) * i.descFactorial d := by
      rcases le_or_gt d i with h | h
      --> h : d ≤ i
      · simp [Nat.cast_sub h]
      --> h : i < d
      · simp [Nat.descFactorial_eq_zero_iff_lt.2 h]
    rw [h, ← add_assoc α d 1, add_right_comm α 1, add_right_comm α 1, Nat.factorial_succ, Nat.factorial_succ]; push_cast; field_simp; /-> ⊢ (-1) ^ d * ↑(i.descFactorial d) * (↑α + ↑d + 1 + -(↑α + ↑i + 1)) = ↑(i.descFactorial d) * (-1) ^ (d + 1) * (↑i - ↑d) -/ ring

def lmat (μ : ℕ → ℝ) (α d α' d' N : ℕ) : ℝ :=
  ∑ k ∈ range (d + 1), b_lc α d k * ∑ l ∈ range (d' + 1), b_lc α' d' l * μ (N + k + l)

abbrev μu : Measure ℝ := volume.restrict (Set.Ioi 0)
lemma ae_u : ∀ᵐ u ∂μu, 0 < u := ae_restrict_mem measurableSet_Ioi

/-- An integrable function with a known integral. -/
def HasI {X : Type*} [MeasurableSpace X] (m : Measure X) (f : X → ℝ) (a : ℝ) : Prop := Integrable f m ∧ ∫ x, f x ∂m = a

section
variable {X ι : Type*} [MeasurableSpace X] {m : Measure X} {f g : X → ℝ} {a b : ℝ}
lemma HasI.mul (h : HasI m f a) (c : ℝ) : HasI m (fun x => c * f x) (c * a) := ⟨h.1.const_mul c, by rw [integral_const_mul, h.2]⟩
lemma HasI.add (h : HasI m f a) (k : HasI m g b) : HasI m (fun x => f x + g x) (a + b) := ⟨h.1.add k.1, by rw [integral_add h.1 k.1, h.2, k.2]⟩
lemma HasI.sub (h : HasI m f a) (k : HasI m g b) : HasI m (fun x => f x - g x) (a - b) := ⟨h.1.sub k.1, by rw [integral_sub h.1 k.1, h.2, k.2]⟩
lemma HasI.sum (s : Finset ι) {f : ι → X → ℝ} {a : ι → ℝ} (h : ∀ i ∈ s, HasI m (f i) (a i)) :
    HasI m (fun x => ∑ i ∈ s, f i x) (∑ i ∈ s, a i) := …  -- left out, as it's much like another proof
lemma HasI.ae (h : HasI m f a) (e : ∀ᵐ x ∂m, f x = g x) (e' : a = b := by rfl) : HasI m g b :=
  ⟨h.1.congr e, by rw [← integral_congr_ae e, h.2, e']⟩
lemma HasI.congr (h : HasI m f a) (e : ∀ x, f x = g x) (e' : a = b := by rfl) : HasI m g b := h.ae (.of_forall e) e'
lemma HasI.le (h : HasI m f a) (k : HasI m g b) (e : ∀ᵐ x ∂m, f x ≤ g x) : a ≤ b := h.2 ▸ k.2 ▸ integral_mono_ae h.1 k.1 e
lemma HasI.nonneg (h : HasI m f a) (e : ∀ᵐ x ∂m, 0 ≤ f x) : 0 ≤ a := h.2 ▸ integral_nonneg_of_ae e
lemma HasI.of (h : Integrable f m) : HasI m f (∫ x, f x ∂m) := ⟨h, rfl⟩
lemma HasI.prod {Y : Type*} [MeasurableSpace Y] {n : Measure Y} [SFinite m] [SFinite n] {g : Y → ℝ} (h : HasI m f a) (k : HasI n g b) :
    HasI (m.prod n) (fun p => f p.1 * g p.2) (a * b) := ⟨h.1.mul_prod k.1, by rw [integral_prod_mul, h.2, k.2]⟩
lemma HasI.bil {κ : Type*} {W : X → ℝ} {f : ι → X → ℝ} {g : κ → X → ℝ} {M : ι → κ → ℝ} (h : ∀ i j, HasI m (fun x => W x * (f i x * g j x)) (M i j))
    (s : Finset ι) (t : Finset κ) (a : ι → ℝ) (b : κ → ℝ) :
    HasI m (fun x => W x * ((∑ i ∈ s, a i * f i x) * ∑ j ∈ t, b j * g j x)) (∑ i ∈ s, ∑ j ∈ t, a i * M i j * b j) := by
  refine (HasI.sum s fun i _ => HasI.sum t fun j _ => (h i j).mul (a i * b j)).congr (fun x => ?_) ?_
  --> x : X  ⊢ ∑ i ∈ s, ∑ i_1 ∈ t, a i * b i_1 * (W x * (f i x * g i_1 x)) = …
  · rw [sum_mul_sum]; simp only [mul_sum]; /-> ⊢ … = ∑ x_1 ∈ s, ∑ i ∈ t, W x * (a x_1 * f x_1 x * (b i * g i x)) -/ exact sum_congr rfl fun _ _ => sum_congr rfl fun _ _ => by ring
  --> ⊢ ∑ i ∈ s, ∑ i_1 ∈ t, a i * b i_1 * M i i_1 = ∑ i ∈ s, ∑ j ∈ t, a i * M i j * b j
  · exact sum_congr rfl fun _ _ => sum_congr rfl fun _ _ => by ring
end

def Mom (g : ℝ → ℝ) (μ : ℕ → ℝ) : Prop := ∀ n, HasI μu (fun u => g u * (u ^ n * exp (-u))) (μ n)

lemma gamma_I {a r : ℝ} (ha : 0 < a) (hr : 0 < r) : HasI μu (fun t => t ^ (a - 1) * exp (-(r * t))) ((1 / r) ^ a * Gamma a) :=
  ⟨by simpa using! integrableOn_rpow_mul_exp_neg_mul_rpow (s := a - 1) (by linarith) one_pos hr, integral_rpow_mul_exp_neg_mul_Ioi ha hr⟩

lemma mom_exp {β : ℝ} (h : 0 ≤ β) : Mom (fun u => exp (-(β * u))) fun n => n.factorial / (1 + β) ^ (n + 1) := fun n => by
  --> ⊢ HasI μu (fun u => (fun u => rexp (-(β * u))) u * (u ^ n * rexp (-u))) ((fun n => ↑n.factorial / (1 + β) ^ (n + 1)) n)
  refine (gamma_I (a := n + 1) (r := 1 + β) (by positivity) (by positivity)).congr (fun u => ?_) ?_
  --> u : ℝ
  --> ⊢ u ^ (↑n + 1 - 1) * rexp (-((1 + β) * u)) = (fun u => rexp (-(β * u))) u * (u ^ n * rexp (-u))
  · rw [add_sub_cancel_right, rpow_natCast, mul_left_comm, ← exp_add]; /-> ⊢ u ^ n * rexp (-((1 + β) * u)) = u ^ n * rexp (-(β * u) + -u) -/ ring_nf
  --> ⊢ (1 / (1 + β)) ^ (↑n + 1) * Gamma (↑n + 1) = (fun n => ↑n.factorial / (1 + β) ^ (n + 1)) n
  · rw [Gamma_nat_eq_factorial, ← Nat.cast_succ, rpow_natCast]; simp; /-> ⊢ ((1 + β) ^ (n + 1))⁻¹ * ↑n.factorial = ↑n.factorial / (1 + β) ^ (n + 1) -/ ring

lemma mom_one : Mom (fun _ => 1) fun n => n.factorial := by simpa using mom_exp le_rfl

lemma mom_half {β : ℝ} (h : 0 ≤ β) : Mom (fun u => exp (-(β * u)) / √u) (b_half (1 + β)) := fun n => by
  --> ⊢ HasI μu (fun u => (fun u => rexp (-(β * u)) / √u) u * (u ^ n * rexp (-u))) (b_half (1 + β) n)
  refine (gamma_I (a := n + 1 / 2) (r := 1 + β) (by positivity) (by positivity)).ae (ae_u.mono fun u hu => ?_) ?_
  --> u : ℝ;  hu : 0 < u
  --> ⊢ u ^ (↑n + 1 / 2 - 1) * rexp (-((1 + β) * u)) = (fun u => rexp (-(β * u)) / √u) u * (u ^ n * rexp (-u))
  · rw [show (n:ℝ) + 1 / 2 - 1 = n - 1 / 2 by ring, rpow_sub hu, rpow_natCast, ← sqrt_eq_rpow, add_mul, neg_add, exp_add]; /-> ⊢ u ^ n / √u * (rexp (-(1 * u)) * rexp (-(β * u))) = (fun u => rexp (-(β * u)) / √u) u * (u ^ n * rexp (-u)) -/ ring_nf
  --> ⊢ (1 / (1 + β)) ^ (↑n + 1 / 2) * Gamma (↑n + 1 / 2) = b_half (1 + β) n
  · induction n with
    --> ⊢ (1 / (1 + β)) ^ (↑0 + 1 / 2) * Gamma (↑0 + 1 / 2) = b_half (1 + β) 0
    | zero => simp only [Nat.cast_zero, zero_add, Gamma_one_half_eq, ← sqrt_eq_rpow, b_half, sqrt_div pi_pos.le]; simp; /-> ⊢ (√(1 + β))⁻¹ * √π = √π / √(1 + β) -/ ring
    | succ n ih =>
      --> ih : (1 / (1 + β)) ^ (↑n + 1 / 2) * Gamma (↑n + 1 / 2) = b_half (1 + β) n
      --> ⊢ (1 / (1 + β)) ^ (↑(n + 1) + 1 / 2) * Gamma (↑(n + 1) + 1 / 2) = b_half (1 + β) (n + 1)
      rw [b_half, prod_range_succ, ← mul_assoc, ← b_half, ← ih, show ((n + 1 : ℕ):ℝ) + 1 / 2 = n + 1 / 2 + 1 by push_cast; /-> ⊢ ↑n + 1 + 1 / 2 = ↑n + 1 / 2 + 1 -/ ring,
        Gamma_add_one (by positivity), rpow_add_one (by positivity)]; /-> ⊢ (1 / (1 + β)) ^ (↑n + 1 / 2) * (1 / (1 + β)) * ((↑n + 1 / 2) * Gamma (↑n + 1 / 2)) = (1 / (1 + β)) ^ (↑n + 1 / 2) * Gamma (↑n + 1 / 2) * ((↑n + 1 / 2) / (1 + β)) -/ ring

lemma mom_cut {β U : ℝ} (h : 0 ≤ β) (hU : 0 ≤ U) : Mom (fun u => if u ≤ U then exp (-(β * u)) else 0) (b_mom (1 + β) U) := fun n => by
  --> ⊢ HasI μu (fun u => (fun u => if u ≤ U then rexp (-(β * u)) else 0) u * (u ^ n * rexp (-u))) (b_mom (1 + β) U n)
  have hγ : 1 + β ≠ 0 := by positivity
  have d0 : ∀ x : ℝ, HasDerivAt (fun x => exp (-x) * ∑ i ∈ range (n + 1), x ^ i / i.factorial) (-(exp (-x) * x ^ n / n.factorial)) x := fun x => by
    --> x : ℝ
    --> ⊢ HasDerivAt (fun x => rexp (-x) * ∑ i ∈ range (n + 1), x ^ i / ↑i.factorial) (-(rexp (-x) * x ^ n / ↑n.factorial)) x
    induction n with
    --> ⊢ HasDerivAt (fun x => rexp (-x) * ∑ i ∈ range (0 + 1), x ^ i / ↑i.factorial) (-(rexp (-x) * x ^ 0 / ↑(Nat.factorial 0))) x
    | zero => simpa using (hasDerivAt_neg x).exp
    | succ n ih =>
      --> ih : HasDerivAt (fun x => rexp (-x) * ∑ i ∈ range (n + 1), x ^ i / ↑i.factorial) (-(rexp (-x) * x ^ n / ↑n.factorial)) x
      --> ⊢ HasDerivAt (fun x => rexp (-x) * ∑ i ∈ range (n + 1 + 1), x ^ i / ↑i.factorial) (-(rexp (-x) * x ^ (n + 1) / ↑(n + 1).factorial)) x
      simp only [sum_range_succ _ (n + 1), mul_add]
      --> ⊢ HasDerivAt (fun x => rexp (-x) * ∑ i ∈ range (n + 1), x ^ i / ↑i.factorial + rexp (-x) * (x ^ (n + 1) / ↑(n + 1).factorial)) … x
      convert! ih.fun_add ((hasDerivAt_neg x).exp.fun_mul ((hasDerivAt_pow (n + 1) x).div_const ((n + 1).factorial : ℝ))) using 1
      --> ⊢ -… = -(rexp (-x) * x ^ n / ↑n.factorial) + (rexp (-x) * -1 * (x ^ (n + 1) / ↑(n + 1).factorial) + rexp (-x) * (↑(n + 1) * x ^ (n + 1 - 1) / ↑(n + 1).factorial))
      simp [Nat.factorial_succ]; field_simp; /-> ⊢ -x ^ (n + 1) = -((↑n + 1) * x ^ n) + (-x ^ (n + 1) + (↑n + 1) * x ^ n) -/ ring
  have d : ∀ u : ℝ, HasDerivAt (fun U => b_mom (1 + β) U n) (exp (-(β * u)) * (u ^ n * exp (-u))) u := fun u => by
    --> u : ℝ  ⊢ HasDerivAt (fun U => b_mom (1 + β) U n) (rexp (-(β * u)) * (u ^ n * rexp (-u))) u
    convert! (((d0 ((1 + β) * u)).comp u ((hasDerivAt_id u).const_mul (1 + β))).const_sub 1).const_mul (n.factorial / (1 + β) ^ (n + 1)) using 1
    --> ⊢ rexp (-(β * u)) * (u ^ n * rexp (-u)) = ↑n.factorial / (1 + β) ^ (n + 1) * -(-(rexp (-((1 + β) * u)) * ((1 + β) * u) ^ n / ↑n.factorial) * ((1 + β) * 1))
    rw [mul_pow, add_mul 1, neg_add, exp_add]; field_simp; /-> ⊢ u ^ n * (1 + β) ^ (n + 1) = u ^ n * (1 + β) * (1 + β) ^ n -/ ring
  refine HasI.congr (f := (Set.Iic U).indicator fun u => exp (-(β * u)) * (u ^ n * exp (-u))) ⟨(mom_exp h n).1.indicator measurableSet_Iic, ?_⟩ (fun u => by simp [Set.indicator]) rfl
  --> ⊢ ∫ (x : ℝ), (Set.Iic U).indicator (fun u => rexp (-(β * u)) * (u ^ n * rexp (-u))) x ∂μu = b_mom (1 + β) U n
  rw [setIntegral_indicator measurableSet_Iic, Set.Ioi_inter_Iic, ← intervalIntegral.integral_of_le hU,
    intervalIntegral.integral_eq_sub_of_hasDerivAt (fun u _ => d u) (Continuous.intervalIntegrable (by fun_prop) _ _)]
  --> ⊢ b_mom (1 + β) U n - b_mom (1 + β) 0 n = b_mom (1 + β) U n
  simp [b_mom, sum_range_succ']

variable {g : ℝ → ℝ} {μ : ℕ → ℝ}

lemma Mom.poly (h : Mom g μ) (K : ℕ) (a : ℕ → ℝ) : Mom (fun u => (∑ k ∈ range K, a k * u ^ k) * g u) fun n => ∑ k ∈ range K, a k * μ (n + k) :=
  fun n => (HasI.sum _ fun k _ => (h (n + k)).mul (a k)).congr fun u => by simp only [sum_mul]; /-> ⊢ ∑ i ∈ ?m.63 n, a i * (g u * (u ^ (n + i) * rexp (-u))) = ∑ i ∈ range K, a i * u ^ i * g u * (u ^ n * rexp (-u)) -/ exact sum_congr rfl fun _ _ => by ring

def rf (α d : ℕ) (u : ℝ) : ℝ := √u ^ α * exp (-u / 2) * (lagP α d).eval u
@[fun_prop] lemma cont_rf (α d : ℕ) : Continuous (rf α d) := by unfold rf; /-> ⊢ Continuous fun u => √u ^ α * rexp (-u / 2) * Polynomial.eval u (lagP α d) -/ fun_prop

lemma Mom.mat (h : Mom g μ) {α α' L N : ℕ} (e : α + α' + L = 2 * N) (d d' : ℕ) :
    HasI μu (fun u => √u ^ L * g u * (rf α d u * rf α' d' u)) (lmat μ α d α' d' N) := by
  refine (((h.poly (d' + 1) (b_lc α' d')).poly (d + 1) (b_lc α d)) N).ae (ae_u.mono fun u hu => ?_)
  --> u : ℝ;  hu : 0 < u
  --> ⊢ (fun u => (∑ k ∈ range (d + 1), b_lc α d k * u ^ k) * ((∑ k ∈ range (d' + 1), b_lc α' d' k * u ^ k) * g u)) u * (u ^ N * rexp (-u)) = …
  have e1 : u ^ N = √u ^ (α + α' + L) := by rw [e, pow_mul, sq_sqrt hu.le]
  have e2 : exp (-u) = exp (-u / 2) * exp (-u / 2) := by rw [← exp_add]; /-> ⊢ rexp (-u) = rexp (-u / 2 + -u / 2) -/ simp
  simp only [rf, lag_eval]; rw [e1, e2]; /-> ⊢ … * (√u ^ (α + α' + L) * (rexp (-u / 2) * rexp (-u / 2))) = √u ^ L * g u * ((√u ^ α * rexp (-u / 2) * ∑ k ∈ range (d + 1), b_lc α d k * u ^ k) * (√u ^ α' * rexp (-u / 2) * ∑ k ∈ range (d' + 1), b_lc α' d' k * u ^ k)) -/ ring

lemma Mom.mat0 (h : Mom g μ) (α d d' : ℕ) : HasI μu (fun u => g u * (rf α d u * rf α d' u)) (lmat μ α d α d' α) := by
  simpa using h.mat (α := α) (α' := α) (L := 0) (N := α) (by omega) d d'

lemma rf_on (α d d' : ℕ) : HasI μu (fun u => rf α d u * rf α d' u) (if d = d' then 1 else 0) := by
  wlog h : d ≤ d' generalizing d d'
  --> this : ∀ (d d' : ℕ), d ≤ d' → HasI μu (fun u => rf α d u * rf α d' u) (if d = d' then 1 else 0)
  --> h : ¬d ≤ d'
  · exact (this d' d (by omega)).congr (fun _ => mul_comm _ _) (by simp [eq_comm])
  --> h : d ≤ d'
  refine (mom_one.mat0 α d d').congr (by simp) ?_
  --> ⊢ lmat (fun n => ↑n.factorial) α d α d' α = if d = d' then 1 else 0
  have : ∀ k, ∑ l ∈ range (d' + 1), b_lc α d' l * ((α + k + l).factorial : ℝ) = √((α + d').factorial / d'.factorial) *
      ((-1) ^ d' * k.descFactorial d' * (α + k).factorial / (α + d').factorial) := fun k => by
    --> k : ℕ
    --> ⊢ ∑ l ∈ range (d' + 1), b_lc α d' l * ↑(α + k + l).factorial = √(↑(α + d').factorial / ↑d'.factorial) * ((-1) ^ d' * ↑(k.descFactorial d') * ↑(α + k).factorial / ↑(α + d').factorial)
    rw [← fin_diff, mul_sum]; /-> ⊢ … = ∑ i ∈ range (d' + 1), … * (↑(d'.choose i) * ((-1) ^ i * ↑(α + i + k).factorial / ↑(α + i).factorial)) -/ exact sum_congr rfl fun l _ => by rw [b_lc, add_right_comm]; /-> l : ℕ;  x✝ : l ∈ range (d' + 1)  ⊢ … * ((-1) ^ l * ↑(d'.choose l) / ↑(α + l).factorial) * ↑(α + l + k).factorial = √(↑(α + d').factorial / ↑d'.factorial) * (↑(d'.choose l) * ((-1) ^ l * ↑(α + l + k).factorial / ↑(α + l).factorial)) -/ ring
  simp only [lmat, this]
  --> ⊢ ∑ x ∈ range (d + 1), b_lc α d x * (√(↑(α + d').factorial / ↑d'.factorial) * ((-1) ^ d' * ↑(x.descFactorial d') * ↑(α + x).factorial / ↑(α + d').factorial)) = if d = d' then 1 else 0
  rw [sum_range_succ, sum_eq_zero fun k hk => by simp [Nat.descFactorial_eq_zero_iff_lt.2 ((mem_range.1 hk).trans_le h)]]
  --> ⊢ 0 + b_lc α d d * (… * ((-1) ^ d' * ↑(d.descFactorial d') * ↑(α + d).factorial / ↑(α + d').factorial)) = if d = d' then 1 else 0
  split_ifs with e
  --> e : d = d'
  --> ⊢ 0 + b_lc α d d * (√(↑(α + d').factorial / ↑d'.factorial) * ((-1) ^ d' * ↑(d.descFactorial d') * ↑(α + d).factorial / ↑(α + d').factorial)) = 1
  · subst e; rw [b_lc, mul_mul_mul_comm, mul_self_sqrt (by positivity), Nat.descFactorial_self]; simp; field_simp
    --> h : d ≤ d
    --> this : ∀ (k : ℕ), ∑ l ∈ range (d + 1), b_lc α d l * ↑(α + k + l).factorial = √(↑(α + d).factorial / ↑d.factorial) * ((-1) ^ d * ↑(k.descFactorial d) * ↑(α + k).factorial / ↑(α + d).factorial)
    --> ⊢ ((-1) ^ d) ^ 2 = 1
    rw [← pow_mul, mul_comm, pow_mul]; /-> ⊢ ((-1) ^ 2) ^ d = 1 -/ simp
  --> e : ¬d = d'
  --> ⊢ 0 + b_lc α d d * (√(↑(α + d').factorial / ↑d'.factorial) * ((-1) ^ d' * ↑(d.descFactorial d') * ↑(α + d).factorial / ↑(α + d').factorial)) = 0
  · simp [Nat.descFactorial_eq_zero_iff_lt.2 (by omega : d < d')]

lemma Mom.integ (h : Mom g μ) (p : Polynomial ℝ) : Integrable (fun u => p.eval u * g u * exp (-u)) μu := by
  simpa [← Polynomial.eval_eq_sum_range] using (h.poly (p.natDegree + 1) p.coeff 0).1

lemma hardy_rad (α : ℕ) (s : Finset ℕ) (x : ℕ → ℝ) {η A : ℝ} (hη : 0 < η)
    (hA : HasI μu (fun u => 1 / √u * ((∑ d ∈ s, x d * rf α d u) * ∑ d ∈ s, x d * rf α d u)) A) :
    A ≤ ∑ d ∈ s, (1 + (η * (d + 1 / 2) + 1 / η) / (α + 1 / 2)) * x d ^ 2 := by
  obtain ⟨f, hf⟩ : ∃ f, f = ∑ d ∈ s, x d • lagP α d := ⟨_, rfl⟩
  obtain ⟨k, hk⟩ : ∃ k, k = ∑ d ∈ s, (d * x d) • lagP α d := ⟨_, rfl⟩
  have ode : ∀ u, k.eval u = -(u * (derivative (derivative f)).eval u + (α + 1 - u) * (derivative f).eval u) := fun u => by
    --> u : ℝ
    --> ⊢ Polynomial.eval u k = -(u * Polynomial.eval u (derivative (derivative f)) + (↑α + 1 - u) * Polynomial.eval u (derivative f))
    simp only [hf, hk, map_sum, map_smul, Polynomial.eval_finsetSum, Polynomial.eval_smul, smul_eq_mul, mul_sum, ← sum_add_distrib, ← sum_neg_distrib]
    --> ⊢ ∑ x_1 ∈ s, ↑x_1 * x x_1 * Polynomial.eval u (lagP α x_1) = ∑ x_1 ∈ s, -(u * (x x_1 * Polynomial.eval u (derivative (derivative (lagP α x_1)))) + (↑α + 1 - u) * (x x_1 * Polynomial.eval u (derivative (lagP α x_1))))
    exact sum_congr rfl fun d _ => by linear_combination x d * lag_ode α d u
  have ef : ∀ u, ∑ d ∈ s, x d * rf α d u = √u ^ α * exp (-u / 2) * f.eval u := fun u => by
    --> u : ℝ  ⊢ ∑ d ∈ s, x d * rf α d u = √u ^ α * rexp (-u / 2) * Polynomial.eval u f
    simp only [hf, rf, Polynomial.eval_finsetSum, Polynomial.eval_smul, smul_eq_mul, mul_sum]; /-> ⊢ ∑ d ∈ s, x d * (√u ^ α * rexp (-u / 2) * Polynomial.eval u (lagP α d)) = ∑ i ∈ s, √u ^ α * rexp (-u / 2) * (x i * Polynomial.eval u (lagP α i)) -/ exact sum_congr rfl fun _ _ => by ring
  have ek : ∀ u, ∑ d ∈ s, (d * x d) * rf α d u = √u ^ α * exp (-u / 2) * k.eval u := fun u => by
    --> u : ℝ  ⊢ ∑ d ∈ s, ↑d * x d * rf α d u = √u ^ α * rexp (-u / 2) * Polynomial.eval u k
    simp only [hk, rf, Polynomial.eval_finsetSum, Polynomial.eval_smul, smul_eq_mul, mul_sum]; /-> ⊢ ∑ d ∈ s, ↑d * x d * (√u ^ α * rexp (-u / 2) * Polynomial.eval u (lagP α d)) = ∑ i ∈ s, √u ^ α * rexp (-u / 2) * (↑i * x i * Polynomial.eval u (lagP α i)) -/ exact sum_congr rfl fun _ _ => by ring
  let X : Polynomial ℝ := Polynomial.X
  let F (p q : Polynomial ℝ) (u : ℝ) : ℝ := p.eval u * (exp (-(1 * u)) / √u) * exp (-u) + q.eval u * 1 * exp (-u)
  have iF : ∀ p q, Integrable (F p q) μu := fun p q => ((mom_half zero_le_one).integ p).add (mom_one.integ q)
  let G := F (X ^ (α + 1) * f ^ 2) (η • (X ^ (α + 1) * f * derivative f))
  let G' := F (X ^ α * (((α:ℝ) + 1 / 2) • f ^ 2 - 2 * X * f ^ 2 + 2 * X * f * derivative f)) (η • (X ^ α * (X * derivative f ^ 2 - f * k)))
  have hd : ∀ u ∈ Set.Ioi (0:ℝ), HasDerivAt G (G' u) u := fun u (hu : 0 < u) => by
    --> u : ℝ;  hu : 0 < u  ⊢ HasDerivAt G (G' u) u
    have hs : 0 < √u := by positivity
    convert! ((((X ^ (α + 1) * f ^ 2).hasDerivAt u).fun_mul (((hasDerivAt_id' u).const_mul 1).fun_neg.exp.fun_div (hasDerivAt_sqrt hu.ne') hs.ne')).fun_mul (hasDerivAt_neg u).exp).fun_add
      ((((η • (X ^ (α + 1) * f * derivative f)).hasDerivAt u).mul_const 1).fun_mul (hasDerivAt_neg u).exp) using 1
    simp [G', F, X, ode, Polynomial.derivative_pow]
    generalize exp (-u) = E; generalize f.eval u = a; generalize (derivative f).eval u = b; generalize (derivative (derivative f)).eval u = c
    --> E a b c : ℝ  ⊢ (long)
    obtain ⟨r, hr, rfl⟩ : ∃ r, 0 < r ∧ u = r ^ 2 := ⟨√u, hs, (sq_sqrt hu.le).symm⟩
    rw [sqrt_sq hr.le]; field_simp; ring
  have eG : G = fun u => u ^ α * √u * f.eval u ^ 2 * exp (-u) * exp (-u) + η * u ^ (α + 1) * f.eval u * (derivative f).eval u * exp (-u) := by
    ext u; conv_rhs => rw [← div_sqrt (x := u)]
    --> u : ℝ  ⊢ G u = u ^ α * (u / √u) * Polynomial.eval u f ^ 2 * rexp (-u) * rexp (-u) + …
    simp [G, F, X, -div_sqrt]; /-> ⊢ u ^ (α + 1) * Polynomial.eval u f ^ 2 * (rexp (-u) / √u) * rexp (-u) + η * (u ^ (α + 1) * Polynomial.eval u f * Polynomial.eval u (derivative f)) * rexp (-u) = … -/ ring
  have h0 : HasI μu G' 0 := ⟨iF _ _, by
    --> ⊢ ∫ (x : ℝ), G' x ∂μu = 0
    rw [integral_Ioi_of_hasDerivAt_of_tendsto (by rw [eG]; exact Continuous.continuousWithinAt (by fun_prop)) hd (iF _ _) (tendsto_zero_of_hasDerivAt_of_integrableOn_Ioi hd (iF _ _) (iF _ _)), eG]; /-> ⊢ 0 - (fun u => u ^ α * √u * Polynomial.eval u f ^ 2 * rexp (-u) * rexp (-u) + η * u ^ (α + 1) * Polynomial.eval u f * Polynomial.eval u (derivative f) * rexp (-u)) 0 = 0 -/ simp⟩
  have on : ∀ d d', HasI μu (fun u => 1 * (rf α d u * rf α d' u)) (if d = d' then 1 else 0) := by simpa using rf_on α
  have hα : (0:ℝ) < α + 1 / 2 := by positivity
  have := (hA.mul (α + 1 / 2)).le ((h0.add ((HasI.bil on s s x x).mul (α + 1 / 2 + η / 2 + 1 / η))).add ((HasI.bil on s s x fun d => d * x d).mul η))
    (ae_u.mono fun u hu => by
      --> u : ℝ;  hu : 0 < u
      --> ⊢ (↑α + 1 / 2) * (1 / √u * ((∑ d ∈ s, x d * rf α d u) * ∑ d ∈ s, x d * rf α d u)) ≤ G' u + (↑α + 1 / 2 + η / 2 + 1 / η) * (1 * ((∑ i ∈ s, x i * rf α i u) * ∑ j ∈ s, x j * rf α j u)) + η * (1 * ((∑ i ∈ s, x i * rf α i u) * ∑ j ∈ s, ↑j * x j * rf α j u))
      rw [ef, ek]
      --> ⊢ (↑α + 1 / 2) * (1 / √u * (√u ^ α * rexp (-u / 2) * Polynomial.eval u f * (√u ^ α * rexp (-u / 2) * Polynomial.eval u f))) ≤ G' u + (↑α + 1 / 2 + η / 2 + 1 / η) * (1 * (√u ^ α * rexp (-u / 2) * Polynomial.eval u f * (√u ^ α * rexp (-u / 2) * Polynomial.eval u f))) + η * (1 * (√u ^ α * rexp (-u / 2) * Polynomial.eval u f * (√u ^ α * rexp (-u / 2) * Polynomial.eval u k)))
      have e2 : exp (-u / 2) ^ 2 = exp (-u) := by rw [sq, ← exp_add]; /-> ⊢ rexp (-u / 2 + -u / 2) = rexp (-u) -/ simp
      have i1 : (1 + 2 * u) * exp (-u) ^ 2 ≤ 1 := by
        have := mul_le_mul_of_nonneg_right (add_one_le_exp (2 * u)) (sq_nonneg (exp (-u)))
        --> this : (2 * u + 1) * rexp (-u) ^ 2 ≤ rexp (2 * u) * rexp (-u) ^ 2
        rw [show exp (2 * u) * exp (-u) ^ 2 = 1 by rw [← exp_nat_mul, ← exp_add]; simp] at this; /-> this : (2 * u + 1) * rexp (-u) ^ 2 ≤ 1 -/ linarith
      have i2 := add_one_le_exp (-u)
      --> i2 : -u + 1 ≤ rexp (-u)
      simp only [G', F, X, Polynomial.eval_mul, Polynomial.eval_add, Polynomial.eval_sub, Polynomial.eval_pow, Polynomial.eval_smul, Polynomial.eval_X, Polynomial.eval_ofNat, smul_eq_mul, one_mul]
      --> ⊢ … ≤ u ^ α * ((↑α + 1 / 2) * Polynomial.eval u f ^ 2 - 2 * u * Polynomial.eval u f ^ 2 + 2 * u * Polynomial.eval u f * Polynomial.eval u (derivative f)) * (rexp (-u) / √u) * rexp (-u) + η * (u ^ α * (u * Polynomial.eval u (derivative f) ^ 2 - Polynomial.eval u f * Polynomial.eval u k)) * 1 * rexp (-u) + (↑α + 1 / 2 + η / 2 + 1 / η) * … + η * …
      rw [← e2] at i1 i2 ⊢
      --> i1 : (1 + 2 * u) * (rexp (-u / 2) ^ 2) ^ 2 ≤ 1;  i2 : -u + 1 ≤ rexp (-u / 2) ^ 2
      --> ⊢ … ≤ … * (rexp (-u / 2) ^ 2 / √u) * rexp (-u / 2) ^ 2 + … * rexp (-u / 2) ^ 2 + … + …
      generalize exp (-u / 2) = E at *; generalize f.eval u = a; generalize (derivative f).eval u = b; generalize k.eval u = c
      --> E : ℝ;  e2 : E ^ 2 = rexp (-u);  i1 : (1 + 2 * u) * (E ^ 2) ^ 2 ≤ 1;  i2 : -u + 1 ≤ E ^ 2;  a b c : ℝ
      --> ⊢ (↑α + 1 / 2) * (1 / √u * (√u ^ α * E * a * (√u ^ α * E * a))) ≤ u ^ α * ((↑α + 1 / 2) * a ^ 2 - 2 * u * a ^ 2 + 2 * u * a * b) * (E ^ 2 / √u) * E ^ 2 + η * (u ^ α * (u * b ^ 2 - a * c)) * 1 * E ^ 2 + (↑α + 1 / 2 + η / 2 + 1 / η) * (√u ^ α * E * a * (√u ^ α * E * a)) + η * (√u ^ α * E * a * (√u ^ α * E * c))
      obtain ⟨r, hr, rfl⟩ : ∃ r, 0 < r ∧ u = r ^ 2 := ⟨√u, by positivity, (sq_sqrt hu.le).symm⟩
      --> ⊢ (↑α + 1 / 2) * (1 / √(r ^ 2) * (√(r ^ 2) ^ α * E * a * (√(r ^ 2) ^ α * E * a))) ≤ (r ^ 2) ^ α * ((↑α + 1 / 2) * a ^ 2 - 2 * r ^ 2 * a ^ 2 + 2 * r ^ 2 * a * b) * (E ^ 2 / √(r ^ 2)) * E ^ 2 + η * ((r ^ 2) ^ α * (r ^ 2 * b ^ 2 - a * c)) * 1 * E ^ 2 + (↑α + 1 / 2 + η / 2 + 1 / η) * (√(r ^ 2) ^ α * E * a * (√(r ^ 2) ^ α * E * a)) + η * (√(r ^ 2) ^ α * E * a * (√(r ^ 2) ^ α * E * c))
      rw [sqrt_sq hr.le]
      --> ⊢ (↑α + 1 / 2) * (1 / r * (r ^ α * E * a * (r ^ α * E * a))) ≤ … * (E ^ 2 / r) * E ^ 2 + … + (↑α + 1 / 2 + η / 2 + 1 / η) * (r ^ α * E * a * (r ^ α * E * a)) + η * (r ^ α * E * a * (r ^ α * E * c))
      have i3 : 0 ≤ r + E ^ 2 - 1 := by rcases le_total r 1 with h | h <;> nlinarith [sq_nonneg E]
      have i4 := sub_nonneg.2 i1
      --> i4 : 0 ≤ 1 - (1 + 2 * r ^ 2) * (E ^ 2) ^ 2
      rw [← sub_nonneg]
      --> ⊢ 0 ≤ … - (↑α + 1 / 2) * (1 / r * (r ^ α * E * a * (r ^ α * E * a)))
      have : 0 ≤ (r ^ α * E) ^ 2 * ((α + 1 / 2) * (r + E ^ 2 - 1) / r * a ^ 2 + (1 - (1 + 2 * r ^ 2) * (E ^ 2) ^ 2) / η * a ^ 2
        + (η * r * b + E ^ 2 * a) ^ 2 / η + (η - 2 * r * E ^ 2) ^ 2 * a ^ 2 / (2 * η)) := by positivity
      refine this.trans_eq ?_; field_simp; ring)
  --> this : (↑α + 1 / 2) * A ≤ 0 + (↑α + 1 / 2 + η / 2 + 1 / η) * ∑ i ∈ s, ∑ j ∈ s, (x i * if i = j then 1 else 0) * x j + η * ∑ i ∈ s, ∑ j ∈ s, (x i * if i = j then 1 else 0) * (↑j * x j)
  simp only [mul_ite, ite_mul, mul_one, mul_zero, zero_mul, sum_ite_eq, sum_ite_mem, inter_self, zero_add, mul_sum, ← sum_add_distrib] at this
  --> this : (↑α + 1 / 2) * A ≤ ∑ x_1 ∈ s, ((↑α + 1 / 2 + η / 2 + 1 / η) * (x x_1 * x x_1) + η * (x x_1 * (↑x_1 * x x_1)))
  refine le_of_mul_le_mul_left (this.trans_eq ?_) hα
  --> ⊢ ∑ x_1 ∈ s, ((↑α + 1 / 2 + η / 2 + 1 / η) * (x x_1 * x x_1) + η * (x x_1 * (↑x_1 * x x_1))) = (↑α + 1 / 2) * …
  rw [mul_sum]; /-> ⊢ … = ∑ i ∈ s, (↑α + 1 / 2) * ((1 + (η * (↑i + 1 / 2) + 1 / η) / (↑α + 1 / 2)) * x i ^ 2) -/ exact sum_congr rfl fun _ _ => by field_simp; /-> x✝ : x✝¹ ∈ s  ⊢ x x✝¹ ^ 2 * (η * (↑α * 2 + 1 + η) + 2 + 2 * η ^ 2 * ↑x✝¹) = x x✝¹ ^ 2 * ((↑α * 2 + 1) * η + (η ^ 2 * (2 * ↑x✝¹ + 1) + 2)) -/ ring

end
end Be
end

-- Module Plane
section
namespace Be
open Finset Numerics Real
open Polynomial (derivative)
open Complex (normSq)
open scoped ComplexConjugate
noncomputable section

def μζ : Measure ℂ := ENNReal.ofReal π⁻¹ • volume
instance : μζ.IsAddHaarMeasure := Measure.IsAddHaarMeasure.smul _ (by simp [pi_pos]) (by simp)
abbrev ν : Measure (ℂ × ℝ) := μζ.prod μθ
abbrev ρ : Measure (ℝ × ℝ) := μu.prod μθ

lemma mp_normSq : MeasurePreserving (normSq : ℂ → ℝ) μζ μu := by
  have hm : Measurable (normSq : ℂ → ℝ) := by fun_prop
  have h1 : ∀ b, μu (Set.Iic b) = ENNReal.ofReal b := fun b => by simp [Set.Iic_inter_Ioi]
  have h2 : ∀ b, μζ.map normSq (Set.Iic b) = ENNReal.ofReal b := fun b => by
    --> b : ℝ  ⊢ (Measure.map (⇑normSq) μζ) (Set.Iic b) = ENNReal.ofReal b
    rw [Measure.map_apply hm measurableSet_Iic]
    --> ⊢ μζ (⇑normSq ⁻¹' Set.Iic b) = ENNReal.ofReal b
    rcases lt_or_ge b 0 with h | h
    --> h : b < 0
    · rw [show normSq ⁻¹' Set.Iic b = ∅ from Set.eq_empty_of_forall_notMem fun z hz => absurd ((Complex.normSq_nonneg z).trans hz) (not_le.2 h)]
      --> ⊢ μζ ∅ = ENNReal.ofReal b
      simp [h.le]
    --> h : 0 ≤ b
    · rw [show normSq ⁻¹' Set.Iic b = Metric.closedBall 0 √b by ext z; /-> z : ℂ  ⊢ z ∈ ⇑normSq ⁻¹' Set.Iic b ↔ z ∈ Metric.closedBall 0 √b -/ simp [Complex.normSq_eq_norm_sq, le_sqrt (norm_nonneg z) h]]
      --> ⊢ μζ (Metric.closedBall 0 √b) = ENNReal.ofReal b
      rw [μζ, Measure.smul_apply, Complex.volume_closedBall, ← ENNReal.ofReal_pow (sqrt_nonneg _), sq_sqrt h, ← ENNReal.ofReal_coe_nnreal, smul_eq_mul,
        ← ENNReal.ofReal_mul h, ← ENNReal.ofReal_mul (by positivity)]
      --> ⊢ ENNReal.ofReal (π⁻¹ * (b * ↑NNReal.pi)) = ENNReal.ofReal b
      congr 1; simp; /-> ⊢ π⁻¹ * (b * π) = b -/ field_simp
  refine ⟨hm, (Measure.ext_of_Ioc _ _ fun a b h => ?_).symm⟩
  --> a b : ℝ;  h : a < b  ⊢ μu (Set.Ioc a b) = (Measure.map (⇑normSq) μζ) (Set.Ioc a b)
  have e : Set.Ioc a b = Set.Iic b \ Set.Iic a := by ext; /-> ⊢ x✝ ∈ Set.Ioc a b ↔ x✝ ∈ Set.Iic b \ Set.Iic a -/ simp [and_comm]
  rw [e, measure_diff (Set.Iic_subset_Iic.2 h.le) nullMeasurableSet_Iic (by rw [h1]; /-> ⊢ ENNReal.ofReal a ≠ ⊤ -/ simp),
    measure_diff (Set.Iic_subset_Iic.2 h.le) nullMeasurableSet_Iic (by rw [h2]; simp), h1, h1, h2, h2]

lemma mp_int {X Y F : Type*} [MeasurableSpace X] [MeasurableSpace Y] [NormedAddCommGroup F] [NormedSpace ℝ F] {m : Measure X} {n : Measure Y} {e : X → Y}
    (h : MeasurePreserving e m n) {f : Y → F} (hf : AEStronglyMeasurable f n) : ∫ x, f (e x) ∂m = ∫ y, f y ∂n := by
  rw [← h.map_eq] at hf ⊢; exact (integral_map h.aemeasurable hf).symm

def ph (m : ℤ) (z : ℂ) : ℂ := (z / ‖z‖) ^ m

lemma ph_add {z : ℂ} (h : z ≠ 0) (m n : ℤ) : ph (m + n) z = ph m z * ph n z := zpow_add₀ (by simpa) _ _
lemma ph_conj (z : ℂ) (m : ℤ) : conj (ph m z) = ph (-m) z := by
  unfold ph; rw [map_zpow₀, zpow_neg, ← inv_zpow]; congr 1
  --> ⊢ (starRingEnd ℂ) (z / ↑‖z‖) = (z / ↑‖z‖)⁻¹
  by_cases h : z = 0
  --> h : z = 0
  · simp [h]
  --> h : ¬z = 0
  · exact (Complex.inv_eq_conj (by simpa)).symm
lemma pow_ph {z : ℂ} (h : z ≠ 0) (n : ℕ) : z ^ n = ph n z * (√(normSq z) ^ n : ℝ) := by
  have : (‖z‖ : ℂ) ≠ 0 := by simpa
  rw [← Complex.norm_def, ph, zpow_natCast, Complex.ofReal_pow, ← mul_pow]; /-> ⊢ z ^ n = (z / ↑‖z‖ * ↑‖z‖) ^ n -/ field_simp

lemma exists_rot {k : ℤ} (hk : k ≠ 0) : ∃ e : ℂ ≃ᵐ ℂ, MeasurePreserving e μζ μζ ∧ ∀ z, normSq (e z) = normSq z ∧ ph k (e z) = -ph k z := by
  let r := rotation (Circle.exp (π / k))
  refine ⟨r.toMeasurableEquiv, r.measurePreserving.smul_measure _, fun z => ?_⟩
  --> z : ℂ  ⊢ normSq (r.toMeasurableEquiv z) = normSq z ∧ ph k (r.toMeasurableEquiv z) = -ph k z
  change normSq (r z) = _ ∧ ph k (r z) = _
  --> ⊢ normSq (r z) = normSq z ∧ ph k (r z) = -ph k z
  rw [Complex.normSq_eq_norm_sq, Complex.normSq_eq_norm_sq, ph, r.norm_map]
  --> ⊢ ‖z‖ ^ 2 = ‖z‖ ^ 2 ∧ (r z / ↑‖z‖) ^ k = -ph k z
  refine ⟨rfl, ?_⟩
  --> ⊢ (r z / ↑‖z‖) ^ k = -ph k z
  have : (k:ℂ) ≠ 0 := by exact_mod_cast hk
  rw [rotation_apply, mul_div_assoc, mul_zpow, Circle.coe_exp, ← Complex.exp_int_mul, show (k:ℂ) * ((π / k : ℝ) * Complex.I) = π * Complex.I by push_cast; /-> ⊢ ↑k * (↑π / ↑k * Complex.I) = ↑π * Complex.I -/ field_simp]
  --> ⊢ Complex.exp (↑π * Complex.I) * (z / ↑‖z‖) ^ k = -ph k z
  simp [ph]

lemma int_ph (k : ℤ) {H : ℝ → ℝ} (hH : AEStronglyMeasurable H μu) :
    ∫ z, ph k z * H (normSq z) ∂μζ = (if k = 0 then ∫ u, H u ∂μu else 0 : ℝ) := by
  split_ifs with h
  --> h : k = 0  ⊢ ∫ (z : ℂ), ph k z * ↑(H (normSq z)) ∂μζ = ↑(∫ (u : ℝ), H u ∂μu)
  · simp only [h, ph, zpow_zero, one_mul]; /-> ⊢ ∫ (z : ℂ), ↑(H (normSq z)) ∂μζ = ↑(∫ (u : ℝ), H u ∂μu) -/ rw [integral_complex_ofReal, mp_int mp_normSq hH]
  --> h : ¬k = 0  ⊢ ∫ (z : ℂ), ph k z * ↑(H (normSq z)) ∂μζ = ↑0
  · obtain ⟨e, he, h⟩ := exists_rot h
    --> e : ℂ ≃ᵐ ℂ;  he : MeasurePreserving (⇑e) μζ μζ
    --> h : ∀ (z : ℂ), normSq (e z) = normSq z ∧ ph k (e z) = -ph k z
    have := he.integral_comp' fun z => ph k z * H (normSq z)
    --> this : ∫ (x : ℂ), ph k (e x) * ↑(H (normSq (e x))) ∂μζ = ∫ (y : ℂ), ph k y * ↑(H (normSq y)) ∂μζ
    simp only [h, neg_mul, integral_neg] at this
    --> this : -∫ (a : ℂ), ph k a * ↑(H (normSq a)) ∂μζ = ∫ (y : ℂ), ph k y * ↑(H (normSq y)) ∂μζ
    push_cast; /-> ⊢ ∫ (z : ℂ), ph k z * ↑(H (normSq z)) ∂μζ = 0 -/ linear_combination -this / 2

lemma mp_X : MeasurePreserving (Prod.map (normSq : ℂ → ℝ) id) ν ρ := mp_normSq.prod (.id μθ)

lemma int_phX (k : ℤ) {H : ℝ × ℝ → ℝ} (hH : AEStronglyMeasurable H ρ) :
    ∫ p, ph k p.1 * H (normSq p.1, p.2) ∂ν = (if k = 0 then ∫ u, H u ∂ρ else 0 : ℝ) := by
  split_ifs with h
  --> h : k = 0  ⊢ ∫ (p : ℂ × ℝ), ph k p.1 * ↑(H (normSq p.1, p.2)) ∂ν = ↑(∫ (u : ℝ × ℝ), H u ∂ρ)
  · simp only [h, ph, zpow_zero, one_mul]; rw [integral_complex_ofReal, ← mp_int mp_X hH]; /-> ⊢ ↑(∫ (x : ℂ × ℝ), H (normSq x.1, x.2) ∂ν) = ↑(∫ (x : ℂ × ℝ), H (Prod.map (⇑normSq) id x) ∂ν) -/ rfl
  --> h : ¬k = 0  ⊢ ∫ (p : ℂ × ℝ), ph k p.1 * ↑(H (normSq p.1, p.2)) ∂ν = ↑0
  · obtain ⟨e, he, h⟩ := exists_rot h
    --> e : ℂ ≃ᵐ ℂ;  he : MeasurePreserving (⇑e) μζ μζ
    --> h : ∀ (z : ℂ), normSq (e z) = normSq z ∧ ph k (e z) = -ph k z
    have : ∫ p, ph k (e p.1) * H (normSq (e p.1), p.2) ∂ν = _ :=
      MeasurePreserving.integral_comp' (f := e.prodCongr (.refl ℝ)) (he.prod (.id μθ)) fun p => ph k p.1 * H (normSq p.1, p.2)
    --> this : ∫ (p : ℂ × ℝ), ph k (e p.1) * ↑(H (normSq (e p.1), p.2)) ∂ν = ∫ (y : ℂ × ℝ), ph k y.1 * ↑(H (normSq y.1, y.2)) ∂μζ.prod μθ
    simp only [h, neg_mul, integral_neg] at this
    --> this : -∫ (a : ℂ × ℝ), ph k a.1 * ↑(H (normSq a.1, a.2)) ∂ν = …
    push_cast; /-> ⊢ ∫ (p : ℂ × ℝ), ph k p.1 * ↑(H (normSq p.1, p.2)) ∂ν = 0 -/ linear_combination -this / 2

lemma ae_ζ : ∀ᵐ z ∂μζ, z ≠ 0 := μζ.ae_ne 0
lemma ae_X : ∀ᵐ p ∂ν, p.1 ≠ 0 := Measure.quasiMeasurePreserving_fst.ae ae_ζ

def Φ (a b : ℕ) (p : Polynomial ℝ) (z : ℂ) : ℂ := z ^ a * conj z ^ b * (p.eval (normSq z) * exp (-normSq z / 2) : ℝ)
@[fun_prop] lemma cont_Φ (a b : ℕ) (p : Polynomial ℝ) : Continuous (Φ a b p) := by unfold Φ; /-> ⊢ Continuous fun z => z ^ a * (starRingEnd ℂ) z ^ b * ↑(Polynomial.eval (normSq z) p * rexp (-normSq z / 2)) -/ fun_prop

def En (m : ℤ) (d : ℕ) : ℂ → ℂ := Φ m.toNat (-m).toNat (lagP m.natAbs d)

lemma Φ_ph {z : ℂ} (h : z ≠ 0) (a b : ℕ) (p : Polynomial ℝ) :
    Φ a b p z = ph (a - b) z * (√(normSq z) ^ (a + b) * exp (-normSq z / 2) * p.eval (normSq z) : ℝ) := by
  rw [Φ, ← map_pow, pow_ph h, pow_ph h, map_mul, ph_conj, Complex.conj_ofReal, sub_eq_add_neg, ph_add h]; push_cast; /-> ⊢ ph (↑a) z * ↑√(normSq z) ^ a * (ph (-↑b) z * ↑√(normSq z) ^ b) * (↑(Polynomial.eval (normSq z) p) * Complex.exp (-↑(normSq z) / 2)) = ph (↑a) z * ph (-↑b) z * (↑√(normSq z) ^ (a + b) * Complex.exp (-↑(normSq z) / 2) * ↑(Polynomial.eval (normSq z) p)) -/ ring

lemma En_ph {z : ℂ} (h : z ≠ 0) (m : ℤ) (d : ℕ) : En m d z = ph m z * rf m.natAbs d (normSq z) := by
  rw [En, Φ_ph h, show (m.toNat : ℤ) - (-m).toNat = m by omega, show m.toNat + (-m).toNat = m.natAbs by omega]; /-> ⊢ ph m z * ↑(√(normSq z) ^ m.natAbs * rexp (-normSq z / 2) * Polynomial.eval (normSq z) (lagP m.natAbs d)) = … -/ rfl

lemma En_on (m m' : ℤ) (d d' : ℕ) : ∫ z, conj (En m d z) * En m' d' z ∂μζ = if m = m' ∧ d = d' then 1 else 0 := by
  have := int_ph (-m + m') (H := fun u => rf m.natAbs d u * rf m'.natAbs d' u) (by fun_prop)
  --> this : ∫ (z : ℂ), ph (-m + m') z * ↑(rf m.natAbs d (normSq z) * rf m'.natAbs d' (normSq z)) ∂μζ = ↑(if -m + m' = 0 then ∫ (u : ℝ), rf m.natAbs d u * rf m'.natAbs d' u ∂μu else 0)
  refine (integral_congr_ae (ae_ζ.mono fun z h => ?_)).trans (this.trans ?_)
  --> z : ℂ;  h : z ≠ 0  ⊢ … = ph (-m + m') z * ↑(rf m.natAbs d (normSq z) * rf m'.natAbs d' (normSq z))
  · simp only [En_ph h, map_mul, ph_conj, Complex.conj_ofReal, ph_add h]; push_cast; /-> ⊢ ph (-m) z * ↑(rf m.natAbs d (normSq z)) * (ph m' z * ↑(rf m'.natAbs d' (normSq z))) = ph (-m) z * ph m' z * (↑(rf m.natAbs d (normSq z)) * ↑(rf m'.natAbs d' (normSq z))) -/ ring
  --> ⊢ ↑(if -m + m' = 0 then ∫ (u : ℝ), rf m.natAbs d u * rf m'.natAbs d' u ∂μu else 0) = if m = m' ∧ d = d' then 1 else 0
  · by_cases h : m = m'
    --> h : m = m'
    · subst h; rw [(rf_on _ _ _).2]; /-> this : ∫ (z : ℂ), ph (-m + m) z * ↑(rf m.natAbs d (normSq z) * rf m.natAbs d' (normSq z)) ∂μζ = ↑(if -m + m = 0 then ∫ (u : ℝ), rf m.natAbs d u * rf m.natAbs d' u ∂μu else 0)  ⊢ ↑(if -m + m = 0 then if d = d' then 1 else 0 else 0) = if m = m ∧ d = d' then 1 else 0 -/ by_cases h : d = d' <;> simp [h]
    --> h : ¬m = m'
    · rw [if_neg (by omega)]; /-> ⊢ ↑0 = if m = m' ∧ d = d' then 1 else 0 -/ simp [h]

/-- Continuous, and below a Gaussian. -/
structure GC (f : ℂ → ℂ) : Prop where
  cont : Continuous f
  le : ∃ C, ∀ z, ‖f z‖ ≤ C * exp (-(1 / 4) * ‖z‖ ^ 2)

lemma GC.add {f g : ℂ → ℂ} : GC f → GC g → GC fun z => f z + g z
  | ⟨a, C, h⟩, ⟨b, D, k⟩ => ⟨a.add b, C + D, fun z => by grw [norm_add_le, h, k, add_mul]⟩
lemma GC.mul {f : ℂ → ℂ} (c : ℂ) : GC f → GC fun z => c * f z
  | ⟨a, C, h⟩ => ⟨by fun_prop, ‖c‖ * C, fun z => by grw [norm_mul, h, mul_assoc]⟩

lemma gc_Φ (a b : ℕ) (p : Polynomial ℝ) : GC (Φ a b p) := by
  induction p using Polynomial.induction_on' with
  --> q : Polynomial ℝ;  hp : GC (Φ a b p);  hq : GC (Φ a b q)  ⊢ GC (Φ a b (p + q))
  | add p q hp hq => convert hp.add hq using 1; ext z; simp [Φ]; /-> z : ℂ  ⊢ z ^ a * (starRingEnd ℂ) z ^ b * ((↑(Polynomial.eval (normSq z) p) + ↑(Polynomial.eval (normSq z) q)) * Complex.exp (-↑(normSq z) / 2)) = z ^ a * (starRingEnd ℂ) z ^ b * (↑(Polynomial.eval (normSq z) p) * Complex.exp (-↑(normSq z) / 2)) + z ^ a * (starRingEnd ℂ) z ^ b * (↑(Polynomial.eval (normSq z) q) * Complex.exp (-↑(normSq z) / 2)) -/ ring
  | monomial n c =>
    --> n : ℕ;  c : ℝ  ⊢ GC (Φ a b ((Polynomial.monomial n) c))
    refine ⟨by fun_prop, |c| * (a + b + 2 * n).factorial * exp 1, fun z => ?_⟩
    --> z : ℂ
    --> ⊢ ‖Φ a b ((Polynomial.monomial n) c) z‖ ≤ |c| * ↑(a + b + 2 * n).factorial * rexp 1 * rexp (-(1 / 4) * ‖z‖ ^ 2)
    have h := pow_div_factorial_le_exp _ (norm_nonneg z) (a + b + 2 * n)
    --> h : ‖z‖ ^ (a + b + 2 * n) / ↑(a + b + 2 * n).factorial ≤ rexp ‖z‖
    rw [div_le_iff₀ (by positivity)] at h
    --> h : ‖z‖ ^ (a + b + 2 * n) ≤ rexp ‖z‖ * ↑(a + b + 2 * n).factorial
    calc _ = |c| * ‖z‖ ^ (a + b + 2 * n) * exp (-‖z‖ ^ 2 / 2) := by
          simp only [Φ, norm_mul, Complex.norm_real, Polynomial.eval_monomial, Complex.normSq_eq_norm_sq]; simp; /-> ⊢ ‖z‖ ^ a * ‖z‖ ^ b * (|c| * (‖z‖ ^ 2) ^ n * rexp (-‖z‖ ^ 2 / 2)) = … -/ ring
      _ ≤ |c| * (a + b + 2 * n).factorial * (exp ‖z‖ * exp (-‖z‖ ^ 2 / 2)) := by grw [h]; /-> ⊢ |c| * (rexp ‖z‖ * ↑(a + b + 2 * n).factorial) * rexp (-‖z‖ ^ 2 / 2) ≤ … -/ exact le_of_eq (by ring)
      _ ≤ _ := by rw [mul_assoc _ (exp 1), ← exp_add, ← exp_add]; gcongr _ * exp ?_; /-> ⊢ ‖z‖ + -‖z‖ ^ 2 / 2 ≤ 1 + -(1 / 4) * ‖z‖ ^ 2 -/ nlinarith [sq_nonneg (‖z‖ - 2)]

lemma integ_gauss {a : ℝ} (h : 0 < a) : Integrable (fun z : ℂ => exp (-a * ‖z‖ ^ 2)) μζ := by
  have := (mp_normSq.integrable_comp_of_integrable (exp_neg_integrableOn_Ioi 0 h))
  --> this : Integrable ((fun x => rexp (-a * x)) ∘ ⇑normSq) μζ
  simpa [Function.comp_def, Complex.normSq_eq_norm_sq] using this

/-- Measurable and bounded. -/
def Bd {X : Type*} [MeasurableSpace X] (f : X → ℂ) : Prop := Measurable f ∧ ∃ C, ∀ z, ‖f z‖ ≤ C

lemma gauss_le (C : ℝ) (z : ℂ) : C * exp (-(1 / 4) * ‖z‖ ^ 2) ≤ |C| :=
  (mul_le_mul (le_abs_self C) (exp_le_one_iff.2 (by nlinarith [sq_nonneg ‖z‖])) (exp_pos _).le (abs_nonneg _)).trans_eq (mul_one _)

lemma GC.bd {f : ℂ → ℂ} : GC f → Bd f | ⟨a, C, h⟩ => ⟨a.measurable, |C|, fun z => (h z).trans (gauss_le _ _)⟩

lemma GC.integ {f g : ℂ → ℂ} : GC f → Bd g → Integrable (fun z => conj (f z) * g z) μζ
  | ⟨a, C, h⟩, ⟨b, D, k⟩ => (((integ_gauss (a := 1 / 4) (by norm_num)).const_mul C).mono' (f := fun z => conj (f z)) (by fun_prop)
      (.of_forall fun z => by simpa using h z)).mul_bdd b.aestronglyMeasurable (.of_forall k)

/-- The two covariant derivatives in the plane. -/
def Wirt (f f1 f2 : ℂ → ℂ) : Prop := ∀ z v : ℂ, HasDerivAt (fun t : ℝ => f (z + t • v))
  (conj v * (f1 z - z / 2 * f z) + v * (f2 z + conj z / 2 * f z)) 0

def Φ1 (a b : ℕ) (p : Polynomial ℝ) (z : ℂ) : ℂ := b * Φ a (b - 1) p z + Φ (a + 1) b (derivative p) z
def Φ2 (a b : ℕ) (p : Polynomial ℝ) (z : ℂ) : ℂ := a * Φ (a - 1) b p z + Φ a (b + 1) (derivative p - p) z
lemma gc_Φ1 (a b : ℕ) (p : Polynomial ℝ) : GC (Φ1 a b p) := ((gc_Φ ..).mul _).add (gc_Φ ..)
lemma gc_Φ2 (a b : ℕ) (p : Polynomial ℝ) : GC (Φ2 a b p) := ((gc_Φ ..).mul _).add (gc_Φ ..)

lemma wirt_Φ (a b : ℕ) (p : Polynomial ℝ) : Wirt (Φ a b p) (Φ1 a b p) (Φ2 a b p) := fun z v => by
  --> ⊢ HasDerivAt (fun t => Φ a b p (z + t • v)) ((starRingEnd ℂ) v * (Φ1 a b p z - z / 2 * Φ a b p z) + v * (Φ2 a b p z + (starRingEnd ℂ) z / 2 * Φ a b p z)) 0
  have h1 : HasDerivAt (fun t : ℝ => z + t • v) v 0 := by simpa using ((hasDerivAt_id' (0:ℝ)).smul_const v).const_add z
  have h2 : HasDerivAt (fun t : ℝ => conj (z + t • v)) (conj v) 0 := h1.star
  have h3 : HasDerivAt (fun t : ℝ => normSq (z + t • v)) (2 * inner ℝ z v) 0 := by
    simpa only [Complex.normSq_eq_norm_sq, zero_smul, add_zero] using h1.norm_sq
  have e : ((inner ℝ z v : ℝ) : ℂ) = (v * conj z + conj v * z) / 2 := by rw [Complex.inner, Complex.re_eq_add_conj]; /-> ⊢ (v * (starRingEnd ℂ) z + (starRingEnd ℂ) (v * (starRingEnd ℂ) z)) / 2 = … -/ simp
  convert! ((h1.fun_pow a).fun_mul (h2.fun_pow b)).fun_mul (((p.hasDerivAt _).comp (0:ℝ) h3).fun_mul (h3.fun_neg.div_const 2).exp).ofReal_comp using 1
  simp only [Φ1, Φ2, Φ, zero_smul, add_zero, Function.comp, Polynomial.eval_sub]; push_cast; rw [e]; ring

lemma Wirt.parts {f f1 f2 g g1 g2 : ℂ → ℂ} (hf : Wirt f f1 f2) (hg : Wirt g g1 g2) (a : GC f) (a1 : GC f1) (a2 : GC f2) (b : Bd g) (b1 : Bd g1) (b2 : Bd g2) :
    ∫ z, conj (f z) * g1 z ∂μζ = -∫ z, conj (f2 z) * g z ∂μζ ∧ ∫ z, conj (f z) * g2 z ∂μζ = -∫ z, conj (f1 z) * g z ∂μζ := by
  have i1 := (a1.integ b).fun_add (a.integ b2)
  --> i1 : Integrable (fun i => (starRingEnd ℂ) (f1 i) * g i + (starRingEnd ℂ) (f i) * g2 i) μζ
  have i2 := (a2.integ b).fun_add (a.integ b1)
  --> i2 : Integrable (fun i => (starRingEnd ℂ) (f2 i) * g i + (starRingEnd ℂ) (f i) * g1 i) μζ
  have key : ∀ v : ℂ, ∫ z, v * (conj (f1 z) * g z + conj (f z) * g2 z) + conj v * (conj (f2 z) * g z + conj (f z) * g1 z) ∂μζ = 0 := fun v => by
    --> v : ℂ
    --> ⊢ ∫ (z : ℂ), v * ((starRingEnd ℂ) (f1 z) * g z + (starRingEnd ℂ) (f z) * g2 z) + (starRingEnd ℂ) v * ((starRingEnd ℂ) (f2 z) * g z + (starRingEnd ℂ) (f z) * g1 z) ∂μζ = 0
    simpa using integral_bilinear_hasLineDerivAt_right_eq_neg_left_of_integrable (μ := μζ) (B := ContinuousLinearMap.mul ℝ ℂ) (f := fun _ => 1) (f' := fun _ => 0) (v := v)
      (g := fun z => conj (f z) * g z) (g' := fun z => v * (conj (f1 z) * g z + conj (f z) * g2 z) + conj v * (conj (f2 z) * g z + conj (f z) * g1 z))
      (by simp) (by simpa using (i1.const_mul v).fun_add (i2.const_mul (conj v))) (by simpa using a.integ b) (fun z _ => hasDerivAt_const (0:ℝ) (1:ℂ)) fun z _ => by
        --> z : ℂ;  x✝ : z ∈ tsupport fun x => 1
        --> ⊢ HasLineDerivAt ℝ (fun z => (starRingEnd ℂ) (f z) * g z) (… + …) z v
        unfold HasLineDerivAt
        --> ⊢ HasDerivAt (fun t => … (z + t • v)) … 0
        convert! (hf z v).star.fun_mul (hg z v) using 1
        --> ⊢ … + … = star ((starRingEnd ℂ) v * (f1 z - z / 2 * f z) + v * (f2 z + (starRingEnd ℂ) z / 2 * f z)) * g (z + 0 • v) + star (f (z + 0 • v)) * ((starRingEnd ℂ) v * (g1 z - z / 2 * g z) + v * (g2 z + (starRingEnd ℂ) z / 2 * g z))
        simp [map_ofNat]; /-> ⊢ … = (v * ((starRingEnd ℂ) (f1 z) - (starRingEnd ℂ) z / 2 * (starRingEnd ℂ) (f z)) + (starRingEnd ℂ) v * ((starRingEnd ℂ) (f2 z) + z / 2 * (starRingEnd ℂ) (f z))) * g z + (starRingEnd ℂ) (f z) * … -/ ring
  have k1 := key 1; have k2 := key Complex.I
  --> k1 : ∫ (z : ℂ), 1 * ((starRingEnd ℂ) (f1 z) * g z + (starRingEnd ℂ) (f z) * g2 z) + (starRingEnd ℂ) 1 * ((starRingEnd ℂ) (f2 z) * g z + (starRingEnd ℂ) (f z) * g1 z) ∂μζ = 0
  --> k2 : ∫ (z : ℂ), Complex.I * ((starRingEnd ℂ) (f1 z) * g z + (starRingEnd ℂ) (f z) * g2 z) + (starRingEnd ℂ) Complex.I * ((starRingEnd ℂ) (f2 z) * g z + (starRingEnd ℂ) (f z) * g1 z) ∂μζ = 0
  rw [integral_add (i1.const_mul _) (i2.const_mul _), integral_const_mul, integral_const_mul, integral_add (a1.integ b) (a.integ b2), integral_add (a2.integ b) (a.integ b1)] at k1 k2
  --> k1 : 1 * (∫ (a : ℂ), (starRingEnd ℂ) (f1 a) * g a ∂μζ + ∫ (a : ℂ), (starRingEnd ℂ) (f a) * g2 a ∂μζ) + (starRingEnd ℂ) 1 * (∫ (a : ℂ), (starRingEnd ℂ) (f2 a) * g a ∂μζ + ∫ (a : ℂ), (starRingEnd ℂ) (f a) * g1 a ∂μζ) = 0
  --> k2 : Complex.I * (∫ (a : ℂ), (starRingEnd ℂ) (f1 a) * g a ∂μζ + ∫ (a : ℂ), (starRingEnd ℂ) (f a) * g2 a ∂μζ) + (starRingEnd ℂ) Complex.I * (∫ (a : ℂ), (starRingEnd ℂ) (f2 a) * g a ∂μζ + ∫ (a : ℂ), (starRingEnd ℂ) (f a) * g1 a ∂μζ) = 0
  rw [Complex.conj_I, neg_mul, ← mul_neg, ← mul_add] at k2
  --> k2 : Complex.I * (… + … + -…) = 0
  have k2 := (mul_eq_zero.1 k2).resolve_left Complex.I_ne_zero
  --> k2 : ∫ (a : ℂ), (starRingEnd ℂ) (f1 a) * g a ∂μζ + ∫ (a : ℂ), (starRingEnd ℂ) (f a) * g2 a ∂μζ + -(∫ (a : ℂ), (starRingEnd ℂ) (f2 a) * g a ∂μζ + ∫ (a : ℂ), (starRingEnd ℂ) (f a) * g1 a ∂μζ) = 0
  rw [map_one] at k1
  --> k1 : 1 * (∫ (a : ℂ), (starRingEnd ℂ) (f1 a) * g a ∂μζ + ∫ (a : ℂ), (starRingEnd ℂ) (f a) * g2 a ∂μζ) + 1 * (∫ (a : ℂ), (starRingEnd ℂ) (f2 a) * g a ∂μζ + ∫ (a : ℂ), (starRingEnd ℂ) (f a) * g1 a ∂μζ) = 0
  exact ⟨by linear_combination (k1 - k2) / 2, by linear_combination (k1 + k2) / 2⟩

def En1 (m : ℤ) (d : ℕ) : ℂ → ℂ := Φ1 m.toNat (-m).toNat (lagP m.natAbs d)
def En2 (m : ℤ) (d : ℕ) : ℂ → ℂ := Φ2 m.toNat (-m).toNat (lagP m.natAbs d)

lemma eigen_Φ {a b : ℕ} (h : a = 0 ∨ b = 0) (d : ℕ) (z : ℂ) : let p := lagP (a + b) d
    b * Φ2 a (b - 1) p z + Φ2 (a + 1) b (derivative p) z = -(d + b : ℕ) * Φ a b p z ∧
    a * Φ1 (a - 1) b p z + Φ1 a (b + 1) (derivative p - p) z = -(d + b + 1 : ℕ) * Φ a b p z := by
  have o := congrArg (fun x : ℝ => (x:ℂ) * (z ^ a * conj z ^ b * (exp (-normSq z / 2) : ℝ))) (lag_ode (a + b) d (normSq z))
  --> o : ↑(normSq z * Polynomial.eval (normSq z) (derivative (derivative (lagP (a + b) d))) + (↑(a + b) + 1 - normSq z) * Polynomial.eval (normSq z) (derivative (lagP (a + b) d)) + ↑d * Polynomial.eval (normSq z) (lagP (a + b) d)) * (z ^ a * (starRingEnd ℂ) z ^ b * ↑(rexp (-normSq z / 2))) = ↑0 * (z ^ a * (starRingEnd ℂ) z ^ b * ↑(rexp (-normSq z / 2)))
  simp only [Φ1, Φ2, Φ, map_sub, Polynomial.eval_sub]
  generalize lagP (a + b) d = p at *
  --> p : Polynomial ℝ
  --> o : ↑(normSq z * Polynomial.eval (normSq z) (derivative (derivative p)) + (↑(a + b) + 1 - normSq z) * Polynomial.eval (normSq z) (derivative p) + ↑d * Polynomial.eval (normSq z) p) * … = …
  --> ⊢ (long)
  generalize exp (-normSq z / 2) = E at *
  --> E : ℝ;  o : … * (z ^ a * (starRingEnd ℂ) z ^ b * ↑E) = ↑0 * (z ^ a * (starRingEnd ℂ) z ^ b * ↑E)
  --> ⊢ (long)
  push_cast at o ⊢
  --> o : (↑(normSq z) * ↑(Polynomial.eval (normSq z) (derivative (derivative p))) + (↑a + ↑b + 1 - ↑(normSq z)) * ↑(Polynomial.eval (normSq z) (derivative p)) + ↑d * ↑(Polynomial.eval (normSq z) p)) * … = 0 * …
  --> ⊢ (long)
  rw [← Complex.mul_conj] at o
  --> o : (z * (starRingEnd ℂ) z * … + (↑a + ↑b + 1 - z * (starRingEnd ℂ) z) * … + …) * … = …  ⊢ (long)
  rcases h with rfl | rfl
  --> o : (… + (↑0 + ↑b + 1 - z * (starRingEnd ℂ) z) * … + …) * (z ^ 0 * (starRingEnd ℂ) z ^ b * ↑E) = 0 * (z ^ 0 * (starRingEnd ℂ) z ^ b * ↑E)
  --> ⊢ (long)
  · rcases b with _ | b <;> constructor <;> (try simp only [Nat.add_sub_cancel]) <;> push_cast at o ⊢ <;> linear_combination o
  --> o : (… + (↑a + ↑0 + 1 - z * (starRingEnd ℂ) z) * … + …) * (z ^ a * (starRingEnd ℂ) z ^ 0 * ↑E) = 0 * (z ^ a * (starRingEnd ℂ) z ^ 0 * ↑E)
  --> ⊢ (long)
  · rcases a with _ | a <;> constructor <;> (try simp only [Nat.add_sub_cancel]) <;> push_cast at o ⊢ <;> linear_combination o

lemma En_parts {g g1 g2 : ℂ → ℂ} (hg : Wirt g g1 g2) (b : Bd g) (b1 : Bd g1) (b2 : Bd g2) (m : ℤ) (d : ℕ) :
    ∫ z, conj (En1 m d z) * g1 z ∂μζ = (d + (-m).toNat : ℕ) * ∫ z, conj (En m d z) * g z ∂μζ ∧
    ∫ z, conj (En2 m d z) * g2 z ∂μζ = (d + (-m).toNat + 1 : ℕ) * ∫ z, conj (En m d z) * g z ∂μζ := by
  have P := fun a b' p => (wirt_Φ a b' p).parts hg (gc_Φ ..) (gc_Φ1 ..) (gc_Φ2 ..) b b1 b2
  --> P : ∀ (a b' : ℕ) (p : Polynomial ℝ), ∫ (z : ℂ), (starRingEnd ℂ) (Φ a b' p z) * g1 z ∂μζ = -∫ (z : ℂ), (starRingEnd ℂ) (Φ2 a b' p z) * g z ∂μζ ∧ ∫ (z : ℂ), (starRingEnd ℂ) (Φ a b' p z) * g2 z ∂μζ = -∫ (z : ℂ), (starRingEnd ℂ) (Φ1 a b' p z) * g z ∂μζ
  have L : ∀ {f f' g : ℂ → ℂ} (n : ℕ), GC f → GC f' → Bd g → ∫ z, conj (n * f z + f' z) * g z ∂μζ = n * ∫ z, conj (f z) * g z ∂μζ + ∫ z, conj (f' z) * g z ∂μζ := fun n h h' k => by
    --> n : ℕ;  h : GC f✝;  h' : GC f'✝;  k : Bd g✝
    --> ⊢ ∫ (z : ℂ), (starRingEnd ℂ) (↑n * f✝ z + f'✝ z) * g✝ z ∂μζ = ↑n * ∫ (z : ℂ), (starRingEnd ℂ) (f✝ z) * g✝ z ∂μζ + ∫ (z : ℂ), (starRingEnd ℂ) (f'✝ z) * g✝ z ∂μζ
    rw [← integral_const_mul, ← integral_add ((h.integ k).const_mul _) (h'.integ k)]; /-> ⊢ … = ∫ (a : ℂ), ↑n * ((starRingEnd ℂ) (f✝ a) * g✝ a) + (starRingEnd ℂ) (f'✝ a) * g✝ a ∂μζ -/ simp [add_mul, mul_assoc]
  have E := eigen_Φ (a := m.toNat) (b := (-m).toNat) (by omega) d
  --> E : ∀ (z : ℂ), have p := lagP (m.toNat + (-m).toNat) d; ↑(-m).toNat * Φ2 m.toNat ((-m).toNat - 1) p z + Φ2 (m.toNat + 1) (-m).toNat (derivative p) z = -↑(d + (-m).toNat) * Φ m.toNat (-m).toNat p z ∧ ↑m.toNat * Φ1 (m.toNat - 1) (-m).toNat p z + Φ1 m.toNat ((-m).toNat + 1) (derivative p - p) z = -↑(d + (-m).toNat + 1) * Φ m.toNat (-m).toNat p z
  rw [show m.toNat + (-m).toNat = m.natAbs by omega] at E
  --> E : ∀ (z : ℂ), have p := lagP m.natAbs d; …
  simp only at E
  --> E : ∀ (z : ℂ), ↑(-m).toNat * Φ2 m.toNat ((-m).toNat - 1) (lagP m.natAbs d) z + Φ2 (m.toNat + 1) (-m).toNat (derivative (lagP m.natAbs d)) z = -↑(d + (-m).toNat) * Φ m.toNat (-m).toNat (lagP m.natAbs d) z ∧ ↑m.toNat * Φ1 (m.toNat - 1) (-m).toNat (lagP m.natAbs d) z + Φ1 m.toNat ((-m).toNat + 1) (derivative (lagP m.natAbs d) - lagP m.natAbs d) z = -↑(d + (-m).toNat + 1) * Φ m.toNat (-m).toNat (lagP m.natAbs d) z
  constructor
  --> ⊢ ∫ (z : ℂ), (starRingEnd ℂ) (En1 m d z) * g1 z ∂μζ = ↑(d + (-m).toNat) * ∫ (z : ℂ), (starRingEnd ℂ) (En m d z) * g z ∂μζ
  · refine (L _ (gc_Φ ..) (gc_Φ ..) b1).trans ?_
    --> ⊢ ↑(-m).toNat * ∫ (z : ℂ), (starRingEnd ℂ) (Φ m.toNat ((-m).toNat - 1) (lagP m.natAbs d) z) * g1 z ∂μζ + ∫ (z : ℂ), (starRingEnd ℂ) (Φ (m.toNat + 1) (-m).toNat (derivative (lagP m.natAbs d)) z) * g1 z ∂μζ = …
    rw [(P ..).1, (P ..).1, mul_neg, ← neg_add, ← L _ (gc_Φ2 ..) (gc_Φ2 ..) b]
    --> ⊢ -∫ (z : ℂ), (starRingEnd ℂ) (↑(-m).toNat * Φ2 m.toNat ((-m).toNat - 1) (lagP m.natAbs d) z + Φ2 (m.toNat + 1) (-m).toNat (derivative (lagP m.natAbs d)) z) * g z ∂μζ = …
    simp only [E, map_mul, map_neg, Complex.conj_natCast, mul_assoc, integral_const_mul, En]; /-> ⊢ -(-↑(d + (-m).toNat) * ∫ (a : ℂ), (starRingEnd ℂ) (Φ m.toNat (-m).toNat (lagP m.natAbs d) a) * g a ∂μζ) = ↑(d + (-m).toNat) * ∫ (z : ℂ), (starRingEnd ℂ) (Φ m.toNat (-m).toNat (lagP m.natAbs d) z) * g z ∂μζ -/ ring
  --> ⊢ ∫ (z : ℂ), (starRingEnd ℂ) (En2 m d z) * g2 z ∂μζ = ↑(d + (-m).toNat + 1) * ∫ (z : ℂ), (starRingEnd ℂ) (En m d z) * g z ∂μζ
  · refine (L _ (gc_Φ ..) (gc_Φ ..) b2).trans ?_
    --> ⊢ ↑m.toNat * ∫ (z : ℂ), (starRingEnd ℂ) (Φ (m.toNat - 1) (-m).toNat (lagP m.natAbs d) z) * g2 z ∂μζ + ∫ (z : ℂ), (starRingEnd ℂ) (Φ m.toNat ((-m).toNat + 1) (derivative (lagP m.natAbs d) - lagP m.natAbs d) z) * g2 z ∂μζ = …
    rw [(P ..).2, (P ..).2, mul_neg, ← neg_add, ← L _ (gc_Φ1 ..) (gc_Φ1 ..) b]
    --> ⊢ -∫ (z : ℂ), (starRingEnd ℂ) (↑m.toNat * Φ1 (m.toNat - 1) (-m).toNat (lagP m.natAbs d) z + Φ1 m.toNat ((-m).toNat + 1) … z) * g z ∂μζ = …
    simp only [E, map_mul, map_neg, Complex.conj_natCast, mul_assoc, integral_const_mul, En]; /-> ⊢ -(-↑(d + (-m).toNat + 1) * ∫ (a : ℂ), (starRingEnd ℂ) (Φ m.toNat (-m).toNat (lagP m.natAbs d) a) * g a ∂μζ) = ↑(d + (-m).toNat + 1) * ∫ (z : ℂ), (starRingEnd ℂ) (Φ m.toNat (-m).toNat (lagP m.natAbs d) z) * g z ∂μζ -/ ring

/-! The box. -/

def Good (g : ℂ × ℝ → ℂ) : Prop := Measurable g ∧ ∃ C, ∀ p, ‖g p‖ ≤ C * exp (-(1 / 4) * ‖p.1‖ ^ 2)

variable {f g : ℂ × ℝ → ℂ}
lemma Good.add : Good f → Good g → Good fun z => f z + g z
  | ⟨a, C, h⟩, ⟨b, D, k⟩ => ⟨a.add b, C + D, fun z => by grw [norm_add_le, h, k, add_mul]⟩
lemma Good.mul : Good f → Bd g → Good fun z => g z * f z
  | ⟨a, C, h⟩, ⟨b, D, k⟩ => ⟨b.mul a, D * C, fun z => by
    --> ⊢ ‖(fun z => g z * f z) z‖ ≤ D * C * rexp (-(1 / 4) * ‖z.1‖ ^ 2)
    rw [norm_mul, mul_assoc]; /-> ⊢ ‖g z‖ * ‖f z‖ ≤ D * (C * rexp (-(1 / 4) * ‖z.1‖ ^ 2)) -/ exact mul_le_mul (k z) (h z) (norm_nonneg _) ((norm_nonneg _).trans (k z))⟩
lemma Bd.const {X : Type*} [MeasurableSpace X] (c : ℂ) : Bd fun _ : X => c := ⟨measurable_const, _, fun _ => le_rfl⟩
lemma Good.bd : Good f → Bd f | ⟨a, C, h⟩ => ⟨a, |C|, fun z => (h z).trans (gauss_le _ _)⟩
lemma memLp_gauss {a : ℝ} (h : 0 < a) : MemLp (fun p : ℂ × ℝ => exp (-a * ‖p.1‖ ^ 2)) 2 ν := by
  rw [memLp_two_iff_integrable_sq (by fun_prop)]
  --> ⊢ Integrable (fun x => rexp (-a * ‖x.1‖ ^ 2) ^ 2) ν
  convert! (integ_gauss (a := 2 * a) (by positivity)).comp_fst μθ using 2
  --> x✝ : ℂ × ℝ  ⊢ rexp (-a * ‖x✝.1‖ ^ 2) ^ 2 = rexp (-(2 * a) * ‖x✝.1‖ ^ 2)
  rw [sq, ← exp_add]; /-> ⊢ rexp (-a * ‖x✝.1‖ ^ 2 + -a * ‖x✝.1‖ ^ 2) = rexp (-(2 * a) * ‖x✝.1‖ ^ 2) -/ ring_nf
lemma Good.memLp : Good f → MemLp f 2 ν
  | ⟨a, C, h⟩ => ((memLp_gauss (a := 1 / 4) (by norm_num)).const_mul C).mono' a.aestronglyMeasurable (.of_forall h)

def tens (f : ℂ → ℂ) (v : ℝ → ℝ) (p : ℂ × ℝ) : ℂ := v p.2 * f p.1

lemma GC.good {f : ℂ → ℂ} (hf : GC f) {v : ℝ → ℝ} (hv : Continuous v) (C : ℝ) (h : ∀ θ, |v θ| ≤ C) : Good (tens f v) :=
  Good.mul (f := fun p => f p.1) ⟨hf.1.measurable.comp measurable_fst, hf.2.imp fun _ h p => h p.1⟩ ⟨by fun_prop, C, fun p => by simpa using h p.2⟩

lemma abs_zf (q : ℕ) (θ : ℝ) : |zf q θ| ≤ |b_nq q| := by rw [zf, abs_mul]; /-> ⊢ |b_nq q| * |cos (↑q * θ)| ≤ |b_nq q| -/ exact mul_le_of_le_one_right (abs_nonneg _) (abs_cos_le_one _)
def zd (q : ℕ) (θ : ℝ) : ℝ := -(b_nq q * q) * sin (q * θ)

abbrev Ix := ℤ × ℕ × ℕ
def Eb (i : Ix) := tens (En i.1 i.2.1) (zf i.2.2)
lemma good_Eb (i : Ix) : Good (Eb i) := (gc_Φ ..).good (cont_zf _) _ (abs_zf _)

def ip (f g : ℂ × ℝ → ℂ) : ℂ := ∫ p, conj (f p) * g p ∂ν

lemma integ_ip (hf : MemLp f 2 ν) (hg : MemLp g 2 ν) : Integrable (fun p => conj (f p) * g p) ν := hf.star.integrable_mul hg

lemma inner_toLp (hf : MemLp f 2 ν) (hg : MemLp g 2 ν) : inner ℂ (hf.toLp f) (hg.toLp g) = ip f g :=
  integral_congr_ae (by filter_upwards [hf.coeFn_toLp, hg.coeFn_toLp] with p a b; /-> p : ℂ × ℝ;  a : ↑↑(MemLp.toLp f hf) p = f p;  b : ↑↑(MemLp.toLp g hg) p = g p  ⊢ inner ℂ (↑↑(MemLp.toLp f hf) p) (↑↑(MemLp.toLp g hg) p) = (starRingEnd ℂ) (f p) * g p -/ simp [a, b, mul_comm])

lemma ip_self (f : ℂ × ℝ → ℂ) : ip f f = (∫ p, ‖f p‖ ^ 2 ∂ν : ℝ) := by
  rw [← integral_complex_ofReal]; /-> ⊢ ip f f = ∫ (x : ℂ × ℝ), ↑(‖f x‖ ^ 2) ∂ν -/ simp [ip, Complex.conj_mul']

lemma norm_toLp_sq (hf : MemLp f 2 ν) : ‖hf.toLp f‖ ^ 2 = ∫ p, ‖f p‖ ^ 2 ∂ν := by
  rw [← inner_self_eq_norm_sq (𝕜 := ℂ), inner_toLp, ip_self]; /-> ⊢ RCLike.re ↑(∫ (p : ℂ × ℝ), ‖f p‖ ^ 2 ∂ν) = ∫ (p : ℂ × ℝ), ‖f p‖ ^ 2 ∂ν -/ rfl

lemma Eb_on (i j : Ix) : ip (Eb i) (Eb j) = if i = j then 1 else 0 := by
  have := integral_prod_mul (μ := μζ) (ν := μθ) (fun z => conj (En i.1 i.2.1 z) * En j.1 j.2.1 z) fun θ => ((zf i.2.2 θ * zf j.2.2 θ : ℝ) : ℂ)
  --> this : ∫ (z : ℂ × ℝ), (starRingEnd ℂ) (En i.1 i.2.1 z.1) * En j.1 j.2.1 z.1 * ↑(zf i.2.2 z.2 * zf j.2.2 z.2) ∂μζ.prod μθ = (∫ (x : ℂ), (starRingEnd ℂ) (En i.1 i.2.1 x) * En j.1 j.2.1 x ∂μζ) * ∫ (y : ℝ), ↑(zf i.2.2 y * zf j.2.2 y) ∂μθ
  rw [En_on, integral_complex_ofReal, zf_on] at this
  --> this : … = (if i.1 = j.1 ∧ i.2.1 = j.2.1 then 1 else 0) * ↑(if i.2.2 = j.2.2 then 1 else 0)
  refine Eq.trans ?_ (this.trans ?_)
  --> ⊢ ip (Eb i) (Eb j) = ∫ (z : ℂ × ℝ), (starRingEnd ℂ) (En i.1 i.2.1 z.1) * En j.1 j.2.1 z.1 * ↑(zf i.2.2 z.2 * zf j.2.2 z.2) ∂μζ.prod μθ
  · unfold ip; congr 1; ext p; simp [Eb, tens]; /-> p : ℂ × ℝ  ⊢ ↑(zf i.2.2 p.2) * (starRingEnd ℂ) (En i.1 i.2.1 p.1) * (↑(zf j.2.2 p.2) * En j.1 j.2.1 p.1) = (starRingEnd ℂ) (En i.1 i.2.1 p.1) * En j.1 j.2.1 p.1 * (↑(zf i.2.2 p.2) * ↑(zf j.2.2 p.2)) -/ ring
  --> ⊢ (if i.1 = j.1 ∧ i.2.1 = j.2.1 then 1 else 0) * ↑(if i.2.2 = j.2.2 then 1 else 0) = if i = j then 1 else 0
  · by_cases h : i.2.2 = j.2.2 <;> simp [Prod.ext_iff, h]

structure Nice (U U1 U2 U3 : ℂ × ℝ → ℂ) : Prop where
  g0 : Good U
  g1 : Good U1
  g2 : Good U2
  g3 : Good U3
  c3 : ∀ z, Continuous fun θ => U3 (z, θ)
  w : ∀ θ, Wirt (fun z => U (z, θ)) (fun z => U1 (z, θ)) fun z => U2 (z, θ)
  d : ∀ z θ, HasDerivAt (fun θ => U (z, θ)) (U3 (z, θ)) θ

lemma nice_Eb (i : Ix) : Nice (Eb i) (tens (En1 i.1 i.2.1) (zf i.2.2)) (tens (En2 i.1 i.2.1) (zf i.2.2)) (tens (En i.1 i.2.1) (zd i.2.2)) where
  g0 := good_Eb i
  g1 := (gc_Φ1 ..).good (cont_zf _) _ (abs_zf _)
  g2 := (gc_Φ2 ..).good (cont_zf _) _ (abs_zf _)
  g3 := (gc_Φ ..).good (by unfold zd; fun_prop) |-(b_nq i.2.2 * i.2.2)| fun θ => by rw [zd, abs_mul]; /-> ⊢ |(-(b_nq i.2.2 * ↑i.2.2))| * |sin (↑i.2.2 * θ)| ≤ |(-(b_nq i.2.2 * ↑i.2.2))| -/ exact mul_le_of_le_one_right (abs_nonneg _) (abs_sin_le_one _)
  c3 z := by simp only [tens, zd]; /-> ⊢ Continuous fun θ => ↑(-(b_nq i.2.2 * ↑i.2.2) * sin (↑i.2.2 * θ)) * En i.1 i.2.1 z -/ fun_prop
  w θ z v := by convert! (wirt_Φ i.1.toNat (-i.1).toNat (lagP i.1.natAbs i.2.1) z v).const_mul (zf i.2.2 θ : ℂ) using 1; simp only [Eb, tens, En, En1, En2]; ring
  d z θ := by
    --> ⊢ HasDerivAt (fun θ => Eb i (z, θ)) (tens (En i.1 i.2.1) (zd i.2.2) (z, θ)) θ
    convert! (((hasDerivAt_id' θ).const_mul (i.2.2 : ℝ)).cos.const_mul (b_nq i.2.2)).ofReal_comp.mul_const (En i.1 i.2.1 z) using 1
    --> ⊢ tens (En i.1 i.2.1) (zd i.2.2) (z, θ) = ↑(b_nq i.2.2 * (-sin (↑i.2.2 * θ) * (↑i.2.2 * 1))) * En i.1 i.2.1 z
    simp only [tens, zd]; push_cast; /-> ⊢ -(↑(b_nq i.2.2) * ↑i.2.2) * Complex.sin (↑i.2.2 * ↑θ) * En i.1 i.2.1 z = ↑(b_nq i.2.2) * (-Complex.sin (↑i.2.2 * ↑θ) * (↑i.2.2 * 1)) * En i.1 i.2.1 z -/ ring

lemma Nice.eig {U U1 U2 U3 : ℂ × ℝ → ℂ} (h : Nice U U1 U2 U3) (i : Ix) :
    ip (tens (En1 i.1 i.2.1) (zf i.2.2)) U1 = (i.2.1 + (-i.1).toNat : ℕ) * ip (Eb i) U ∧
    ip (tens (En2 i.1 i.2.1) (zf i.2.2)) U2 = (i.2.1 + (-i.1).toNat + 1 : ℕ) * ip (Eb i) U ∧
    ip (tens (En i.1 i.2.1) (zd i.2.2)) U3 = (i.2.2 ^ 2 : ℕ) * ip (Eb i) U := by
  have e := nice_Eb i
  --> e : Nice (Eb i) (tens (En1 i.1 i.2.1) (zf i.2.2)) (tens (En2 i.1 i.2.1) (zf i.2.2)) (tens (En i.1 i.2.1) (zd i.2.2))
  have sl : ∀ {U : ℂ × ℝ → ℂ} (θ : ℝ), Good U → Bd fun z => U (z, θ) := fun θ h => ⟨h.1.comp (by fun_prop), h.bd.2.imp fun _ h z => h _⟩
  have P := fun θ => En_parts (h.w θ) (sl θ h.g0) (sl θ h.g1) (sl θ h.g2) i.1 i.2.1
  --> P : ∀ (θ : ℝ), ∫ (z : ℂ), (starRingEnd ℂ) (En1 i.1 i.2.1 z) * U1 (z, θ) ∂μζ = ↑(i.2.1 + (-i.1).toNat) * ∫ (z : ℂ), (starRingEnd ℂ) (En i.1 i.2.1 z) * U (z, θ) ∂μζ ∧ ∫ (z : ℂ), (starRingEnd ℂ) (En2 i.1 i.2.1 z) * U2 (z, θ) ∂μζ = ↑(i.2.1 + (-i.1).toNat + 1) * ∫ (z : ℂ), (starRingEnd ℂ) (En i.1 i.2.1 z) * U (z, θ) ∂μζ
  refine ⟨?_, ?_, ?_⟩
  --> ⊢ ip (tens (En1 i.1 i.2.1) (zf i.2.2)) U1 = ↑(i.2.1 + (-i.1).toNat) * ip (Eb i) U
  · rw [ip, ip, integral_prod_symm _ (integ_ip e.g1.memLp h.g1.memLp), integral_prod_symm _ (integ_ip e.g0.memLp h.g0.memLp), ← integral_const_mul]
    --> ⊢ ∫ (y : ℝ), ∫ (x : ℂ), (starRingEnd ℂ) (tens (En1 i.1 i.2.1) (zf i.2.2) (x, y)) * U1 (x, y) ∂μζ ∂μθ = ∫ (a : ℝ), ↑(i.2.1 + (-i.1).toNat) * ∫ (x : ℂ), (starRingEnd ℂ) (Eb i (x, a)) * U (x, a) ∂μζ ∂μθ
    congr 1; ext θ; simp only [Eb, tens, map_mul, mul_assoc, integral_const_mul, P]; /-> θ : ℝ  ⊢ (starRingEnd ℂ) ↑(zf i.2.2 θ) * (↑(i.2.1 + (-i.1).toNat) * ∫ (z : ℂ), (starRingEnd ℂ) (En i.1 i.2.1 z) * U (z, θ) ∂μζ) = ↑(i.2.1 + (-i.1).toNat) * ((starRingEnd ℂ) ↑(zf i.2.2 θ) * ∫ (a : ℂ), (starRingEnd ℂ) (En i.1 i.2.1 a) * U (a, θ) ∂μζ) -/ ring
  --> ⊢ ip (tens (En2 i.1 i.2.1) (zf i.2.2)) U2 = ↑(i.2.1 + (-i.1).toNat + 1) * ip (Eb i) U
  · rw [ip, ip, integral_prod_symm _ (integ_ip e.g2.memLp h.g2.memLp), integral_prod_symm _ (integ_ip e.g0.memLp h.g0.memLp), ← integral_const_mul]
    --> ⊢ ∫ (y : ℝ), ∫ (x : ℂ), (starRingEnd ℂ) (tens (En2 i.1 i.2.1) (zf i.2.2) (x, y)) * U2 (x, y) ∂μζ ∂μθ = ∫ (a : ℝ), ↑(i.2.1 + (-i.1).toNat + 1) * ∫ (x : ℂ), (starRingEnd ℂ) (Eb i (x, a)) * U (x, a) ∂μζ ∂μθ
    congr 1; ext θ; simp only [Eb, tens, map_mul, mul_assoc, integral_const_mul, P]; /-> θ : ℝ  ⊢ (starRingEnd ℂ) ↑(zf i.2.2 θ) * (↑(i.2.1 + (-i.1).toNat + 1) * ∫ (z : ℂ), (starRingEnd ℂ) (En i.1 i.2.1 z) * U (z, θ) ∂μζ) = ↑(i.2.1 + (-i.1).toNat + 1) * ((starRingEnd ℂ) ↑(zf i.2.2 θ) * ∫ (a : ℂ), (starRingEnd ℂ) (En i.1 i.2.1 a) * U (a, θ) ∂μζ) -/ ring
  --> ⊢ ip (tens (En i.1 i.2.1) (zd i.2.2)) U3 = ↑(i.2.2 ^ 2) * ip (Eb i) U
  · rw [ip, ip, integral_prod _ (integ_ip e.g3.memLp h.g3.memLp), integral_prod _ (integ_ip e.g0.memLp h.g0.memLp), ← integral_const_mul]
    --> ⊢ ∫ (x : ℂ), ∫ (y : ℝ), (starRingEnd ℂ) (tens (En i.1 i.2.1) (zd i.2.2) (x, y)) * U3 (x, y) ∂μθ ∂μζ = ∫ (a : ℂ), ↑(i.2.2 ^ 2) * ∫ (y : ℝ), (starRingEnd ℂ) (Eb i (a, y)) * U (a, y) ∂μθ ∂μζ
    congr 1; ext z
    --> z : ℂ
    --> ⊢ ∫ (y : ℝ), (starRingEnd ℂ) (tens (En i.1 i.2.1) (zd i.2.2) (z, y)) * U3 (z, y) ∂μθ = ↑(i.2.2 ^ 2) * ∫ (y : ℝ), (starRingEnd ℂ) (Eb i (z, y)) * U (z, y) ∂μθ
    have c0 : Continuous fun θ => U (z, θ) := continuous_iff_continuousAt.2 fun θ => (h.d z θ).continuousAt
    have := intervalIntegral.integral_mul_deriv_eq_deriv_mul (a := 0) (b := π) (u := fun θ => (zd i.2.2 θ : ℂ) * conj (En i.1 i.2.1 z))
      (u' := fun θ => -(i.2.2 ^ 2 : ℕ) * ((zf i.2.2 θ : ℂ) * conj (En i.1 i.2.1 z))) (fun θ _ => by
        --> θ : ℝ;  x✝ : θ ∈ Set.uIcc 0 π
        --> ⊢ HasDerivAt (fun θ => ↑(zd i.2.2 θ) * (starRingEnd ℂ) (En i.1 i.2.1 z)) (-↑(i.2.2 ^ 2) * (↑(zf i.2.2 θ) * (starRingEnd ℂ) (En i.1 i.2.1 z))) θ
        convert! (((hasDerivAt_id' θ).const_mul (i.2.2 : ℝ)).sin.const_mul (-(b_nq i.2.2 * i.2.2))).ofReal_comp.mul_const (conj (En i.1 i.2.1 z)) using 1
        --> ⊢ -↑(i.2.2 ^ 2) * … = ↑(-(b_nq i.2.2 * ↑i.2.2) * (cos (↑i.2.2 * θ) * (↑i.2.2 * 1))) * (starRingEnd ℂ) (En i.1 i.2.1 z)
        simp only [zf]; push_cast; ring) (fun θ _ => h.d z θ) (Continuous.intervalIntegrable (by fun_prop) _ _) ((h.c3 z).intervalIntegrable _ _)
    --> this : ∫ (x : ℝ) in 0..π, ↑(zd i.2.2 x) * (starRingEnd ℂ) (En i.1 i.2.1 z) * U3 (z, x) = ↑(zd i.2.2 π) * (starRingEnd ℂ) (En i.1 i.2.1 z) * U (z, π) - ↑(zd i.2.2 0) * (starRingEnd ℂ) (En i.1 i.2.1 z) * U (z, 0) - ∫ (x : ℝ) in 0..π, -↑(i.2.2 ^ 2) * (↑(zf i.2.2 x) * (starRingEnd ℂ) (En i.1 i.2.1 z)) * U (z, x)
    simp only [int_θ, Eb, tens, map_mul, Complex.conj_ofReal]
    --> ⊢ π⁻¹ • ∫ (y : ℝ) in 0..π, ↑(zd i.2.2 y) * (starRingEnd ℂ) (En i.1 i.2.1 z) * U3 (z, y) = ↑(i.2.2 ^ 2) * π⁻¹ • ∫ (y : ℝ) in 0..π, ↑(zf i.2.2 y) * (starRingEnd ℂ) (En i.1 i.2.1 z) * U (z, y)
    rw [this]; simp [zd, mul_assoc]; /-> ⊢ (↑π)⁻¹ * (↑i.2.2 ^ 2 * ∫ (x : ℝ) in 0..π, ↑(zf i.2.2 x) * ((starRingEnd ℂ) (En i.1 i.2.1 z) * U (z, x))) = ↑i.2.2 ^ 2 * ((↑π)⁻¹ * ∫ (x : ℝ) in 0..π, ↑(zf i.2.2 x) * ((starRingEnd ℂ) (En i.1 i.2.1 z) * U (z, x))) -/ ring

lemma bessel_eig (s : Finset Ix) {D : Ix → ℂ × ℝ → ℂ} {V : ℂ × ℝ → ℂ} (hD : ∀ i, Good (D i)) (hV : Good V) (l : Ix → ℕ) (c : Ix → ℂ)
    (h1 : ∀ i j, ip (D i) (D j) = l i * ip (Eb i) (Eb j)) (h2 : ∀ i, ip (D i) V = l i * c i) : ∑ i ∈ s, l i * ‖c i‖ ^ 2 ≤ ∫ p, ‖V p‖ ^ 2 ∂ν := by
  let x := ∑ i ∈ s, c i • (hD i).memLp.toLp _
  have k : ∀ y, (∀ i ∈ s, inner ℂ ((hD i).memLp.toLp _) y = l i * c i) → RCLike.re (inner ℂ x y) = ∑ i ∈ s, l i * ‖c i‖ ^ 2 := fun y h => by
    --> y : ↥(Lp ℂ 2 ν);  h : ∀ i ∈ s, inner ℂ (MemLp.toLp (D i) ⋯) y = ↑(l i) * c i
    --> ⊢ RCLike.re (inner ℂ x y) = ∑ i ∈ s, ↑(l i) * ‖c i‖ ^ 2
    rw [sum_inner, map_sum]; refine sum_congr rfl fun i hi => ?_
    --> i : Ix;  hi : i ∈ s  ⊢ RCLike.re (inner ℂ (c i • MemLp.toLp (D i) ⋯) y) = ↑(l i) * ‖c i‖ ^ 2
    rw [inner_smul_left, h i hi, mul_left_comm, Complex.conj_mul']; /-> ⊢ RCLike.re (↑(l i) * ↑‖c i‖ ^ 2) = ↑(l i) * ‖c i‖ ^ 2 -/ norm_cast
  --> k : ∀ (y : ↥(Lp ℂ 2 ν)), (∀ i ∈ s, inner ℂ (MemLp.toLp (D i) ⋯) y = ↑(l i) * c i) → RCLike.re (inner ℂ x y) = ∑ i ∈ s, ↑(l i) * ‖c i‖ ^ 2
  have a := k (hV.memLp.toLp _) fun i _ => by rw [inner_toLp, h2]
  --> a : RCLike.re (inner ℂ x (MemLp.toLp V ⋯)) = ∑ i ∈ s, ↑(l i) * ‖c i‖ ^ 2
  have b := k x fun i hi => by simp [x, inner_sum, inner_smul_right, inner_toLp, h1, Eb_on, hi, mul_comm]
  --> b : RCLike.re (inner ℂ x x) = ∑ i ∈ s, ↑(l i) * ‖c i‖ ^ 2
  have := norm_sub_sq (𝕜 := ℂ) x (hV.memLp.toLp _)
  --> this : ‖x - MemLp.toLp V ⋯‖ ^ 2 = ‖x‖ ^ 2 - 2 * RCLike.re (inner ℂ x (MemLp.toLp V ⋯)) + ‖MemLp.toLp V ⋯‖ ^ 2
  rw [inner_self_eq_norm_sq] at b
  --> b : ‖x‖ ^ 2 = ∑ i ∈ s, ↑(l i) * ‖c i‖ ^ 2
  rw [a, b, norm_toLp_sq] at this
  --> this : ‖x - MemLp.toLp V ⋯‖ ^ 2 = ∑ i ∈ s, ↑(l i) * ‖c i‖ ^ 2 - 2 * ∑ i ∈ s, ↑(l i) * ‖c i‖ ^ 2 + ∫ (p : ℂ × ℝ), ‖V p‖ ^ 2 ∂ν
  linarith [sq_nonneg ‖x - hV.memLp.toLp _‖]

lemma Nice.kinetic {U U1 U2 U3 : ℂ × ℝ → ℂ} (h : Nice U U1 U2 U3) (s : Finset Ix) {k : ℝ} (hk : 0 ≤ k) :
    ∑ i ∈ s, (1500 * (i.2.1 + (-i.1).toNat : ℕ) + k * (i.2.2 : ℝ) ^ 2 + 750) * ‖ip (Eb i) U‖ ^ 2 ≤
      750 * ∫ p, ‖U1 p‖ ^ 2 ∂ν + 750 * ∫ p, ‖U2 p‖ ^ 2 ∂ν + k * ∫ p, ‖U3 p‖ ^ 2 ∂ν := by
  grw [← bessel_eig s (fun i => (nice_Eb i).g1) h.g1 _ _ (fun i j => ((nice_Eb j).eig i).1) fun i => (h.eig i).1,
    ← bessel_eig s (fun i => (nice_Eb i).g2) h.g2 _ _ (fun i j => ((nice_Eb j).eig i).2.1) fun i => (h.eig i).2.1,
    ← bessel_eig s (fun i => (nice_Eb i).g3) h.g3 _ _ (fun i j => ((nice_Eb j).eig i).2.2) fun i => (h.eig i).2.2]
  --> ⊢ … ≤ 750 * ∑ i ∈ s, ↑(i.2.1 + (-i.1).toNat) * ‖ip (Eb i) U‖ ^ 2 + 750 * ∑ i ∈ s, ↑(i.2.1 + (-i.1).toNat + 1) * ‖ip (Eb i) U‖ ^ 2 + k * ∑ i ∈ s, ↑(i.2.2 ^ 2) * ‖ip (Eb i) U‖ ^ 2
  simp only [mul_sum, ← sum_add_distrib]; /-> ⊢ … ≤ ∑ x ∈ s, (750 * (↑(x.2.1 + (-x.1).toNat) * ‖ip (Eb x) U‖ ^ 2) + 750 * (↑(x.2.1 + (-x.1).toNat + 1) * ‖ip (Eb x) U‖ ^ 2) + k * (↑(x.2.2 ^ 2) * ‖ip (Eb x) U‖ ^ 2)) -/ exact sum_le_sum fun i _ => le_of_eq (by push_cast; /-> i : Ix;  x✝ : i ∈ s  ⊢ (1500 * (↑i.2.1 + ↑(-i.1).toNat) + k * ↑i.2.2 ^ 2 + 750) * ‖ip (Eb i) U‖ ^ 2 = 750 * ((↑i.2.1 + ↑(-i.1).toNat) * ‖ip (Eb i) U‖ ^ 2) + 750 * ((↑i.2.1 + ↑(-i.1).toNat + 1) * ‖ip (Eb i) U‖ ^ 2) + k * (↑i.2.2 ^ 2 * ‖ip (Eb i) U‖ ^ 2) -/ ring)

lemma zf_complete {g : ℝ → ℝ} (hg : MemLp g 2 μθ) (h : ∀ q, ∫ θ, zf q θ * g θ ∂μθ = 0) : ∫ θ, g θ ^ 2 ∂μθ = 0 := by
  have e : ∀ f : ℝ → ℝ, ∫ θ in Set.Ico 0 π, f θ = π * ∫ θ, f θ ∂μθ := fun f => by
    --> f : ℝ → ℝ  ⊢ ∫ (θ : ℝ) in Set.Ico 0 π, f θ = π * ∫ (θ : ℝ), f θ ∂μθ
    rw [int_θ, intervalIntegral.integral_of_le pi_pos.le, restrict_Ico_eq_restrict_Ioc]; /-> ⊢ ∫ (θ : ℝ) in Set.Ioc 0 π, f θ = π * π⁻¹ • ∫ (x : ℝ) in Set.Ioc 0 π, f x ∂volume -/ simp
  have m : MemLp g 2 (volume.restrict (Set.Ico 0 π)) := by
    have := hg.smul_measure (c := ENNReal.ofReal π) (by simp)
    --> this : MemLp g 2 (ENNReal.ofReal π • μθ)
    rwa [μθ, smul_smul, ← ENNReal.ofReal_mul pi_pos.le, mul_inv_cancel₀ pi_ne_zero, ENNReal.ofReal_one, one_smul, ← restrict_Ico_eq_restrict_Ioc] at this
  have := (QM.parseval_cosineMode pi_pos).hasSum g m
  --> this : HasSum (fun m => (∫ (x : ℝ) in Set.Ico 0 π, QM.cosineMode 0 π m x * g x) ^ 2) (∫ (x : ℝ) in Set.Ico 0 π, g x ^ 2)
  have k : ∀ q : ℕ, ∫ θ, cos (q * θ) * g θ ∂μθ = 0 := fun q => by
    --> q : ℕ  ⊢ ∫ (θ : ℝ), cos (↑q * θ) * g θ ∂μθ = 0
    have := h q
    --> this : ∫ (θ : ℝ), zf q θ * g θ ∂μθ = 0
    simp only [zf, mul_assoc, integral_const_mul] at this
    --> this : b_nq q * ∫ (a : ℝ), cos (↑q * a) * g a ∂μθ = 0
    exact (mul_eq_zero.1 this).resolve_left fun h => by simpa [h] using nq_sq q
  simp only [e, QM.cosineMode, sub_zero, div_self pi_ne_zero, one_mul, mul_assoc, integral_const_mul, k] at this
  --> this : HasSum (fun m => (π * ((if m = 0 then 1 else √2) / √π * 0)) ^ 2) (π * ∫ (x : ℝ), g x ^ 2 ∂μθ)
  simpa using this.unique (a₂ := 0) (by simp)

lemma complete_real {g : ℂ × ℝ → ℝ} (hg : MemLp g 2 ν)
    (h : ∀ (v : ℂ) (k q : ℕ), ∫ p, zf q p.2 * (inner ℝ p.1 v ^ k * exp (-normSq p.1 / 2)) * g p ∂ν = 0)
    (hm : ∀ (v : ℂ) (k q : ℕ), MemLp (fun p : ℂ × ℝ => zf q p.2 * (inner ℝ p.1 v ^ k * exp (-normSq p.1 / 2))) 2 ν) : ∫ p, g p ^ 2 ∂ν = 0 := by
  have key : ∀ q, ∀ᵐ z ∂μζ, ∫ θ, zf q θ * g (z, θ) ∂μθ = 0 := fun q => by
    --> q : ℕ  ⊢ ∀ᵐ (z : ℂ) ∂μζ, ∫ (θ : ℝ), zf q θ * g (z, θ) ∂μθ = 0
    refine (QM.ae_eq_zero_of_moments (μ := μζ) (g := fun z => exp (-normSq z / 2) * ∫ θ, zf q θ * g (z, θ) ∂μθ) one_pos ?_ fun v k => ?_).mono fun z hz => by simpa using hz
    --> ⊢ Integrable (fun x => rexp (1 * ‖x‖) * (rexp (-normSq x / 2) * ∫ (θ : ℝ), zf q θ * g (x, θ) ∂μθ)) μζ
    · have : MemLp (fun p : ℂ × ℝ => exp (1 * ‖p.1‖) * exp (-normSq p.1 / 2) * zf q p.2) 2 ν :=
        (((memLp_gauss (a := 1 / 4) (by norm_num)).const_mul (exp 1)).mul_const |b_nq q|).mono' (by fun_prop) (.of_forall fun p => by
          --> p : ℂ × ℝ
          --> ⊢ ‖rexp (1 * ‖p.1‖) * rexp (-normSq p.1 / 2) * zf q p.2‖ ≤ rexp 1 * rexp (-(1 / 4) * ‖p.1‖ ^ 2) * |b_nq q|
          rw [← exp_add, ← exp_add, norm_mul, norm_eq_abs, abs_exp, Complex.normSq_eq_norm_sq]
          --> ⊢ rexp (1 * ‖p.1‖ + -‖p.1‖ ^ 2 / 2) * ‖zf q p.2‖ ≤ rexp (1 + -(1 / 4) * ‖p.1‖ ^ 2) * |b_nq q|
          exact mul_le_mul (exp_le_exp.2 (by nlinarith [sq_nonneg (‖p.1‖ - 2)])) (abs_zf _ _) (norm_nonneg _) (exp_pos _).le)
      simpa only [Pi.mul_apply, mul_assoc, integral_const_mul] using (this.integrable_mul hg).integral_prod_left
    --> v : ℂ;  k : ℕ
    --> ⊢ ∫ (x : ℂ), inner ℝ x v ^ k * (rexp (-normSq x / 2) * ∫ (θ : ℝ), zf q θ * g (x, θ) ∂μθ) ∂μζ = 0
    · rw [← h v k q]; refine Eq.trans ?_ (integral_prod _ ((hm v k q).integrable_mul hg)).symm
      --> ⊢ … = ∫ (x : ℂ), ∫ (y : ℝ), ((fun p => zf q p.2 * (inner ℝ p.1 v ^ k * rexp (-normSq p.1 / 2))) * g) (x, y) ∂μθ ∂μζ
      simp only [← integral_const_mul, Pi.mul_apply]; congr 1; ext z; congr 1; ext θ; /-> z : ℂ;  θ : ℝ  ⊢ inner ℝ z v ^ k * (rexp (-normSq z / 2) * (zf q θ * g (z, θ))) = zf q θ * (inner ℝ z v ^ k * rexp (-normSq z / 2)) * g (z, θ) -/ ring
  rw [integral_prod _ hg.integrable_sq]
  --> ⊢ ∫ (x : ℂ), ∫ (y : ℝ), g (x, y) ^ 2 ∂μθ ∂μζ = 0
  refine integral_eq_zero_of_ae ?_
  --> ⊢ (fun x => ∫ (y : ℝ), g (x, y) ^ 2 ∂μθ) =ᵐ[μζ] 0
  filter_upwards [ae_all_iff.2 key, hg.integrable_sq.prod_right_ae, hg.aestronglyMeasurable.prodMk_left] with z a b c
  --> z : ℂ;  a : ∀ (i : ℕ), ∫ (θ : ℝ), zf i θ * g (z, θ) ∂μθ = 0
  --> b : Integrable (fun y => g (z, y) ^ 2) μθ;  c : AEStronglyMeasurable (fun y => g (z, y)) μθ
  --> ⊢ ∫ (y : ℝ), g (z, y) ^ 2 ∂μθ = 0 z
  exact zf_complete ((memLp_two_iff_integrable_sq c).2 b) a

lemma complete (hg : MemLp g 2 ν) (h : ∀ i, ip (Eb i) g = 0) : ∫ p, ‖g p‖ ^ 2 ∂ν = 0 := by
  have key : ∀ (v : ℂ) (k q : ℕ), let f : ℂ → ℂ := fun z => (inner ℝ z v ^ k * exp (-normSq z / 2) : ℝ); MemLp (tens f (zf q)) 2 ν ∧ ip (tens f (zf q)) g = 0 := fun v k q => by
    --> v : ℂ;  k q : ℕ
    --> ⊢ let f := fun z => ↑(inner ℝ z v ^ k * rexp (-normSq z / 2)); MemLp (tens f (zf q)) 2 ν ∧ ip (tens f (zf q)) g = 0
    let S : Submodule ℂ (ℂ → ℂ) :=
      { carrier := {f | MemLp (tens f (zf q)) 2 ν ∧ ip (tens f (zf q)) g = 0}
        zero_mem' := by simp [show tens 0 (zf q) = 0 by ext; simp [tens], ip]
        add_mem' := fun {a b} ha hb => by
          --> a b : ℂ → ℂ;  ha : a ∈ {f | MemLp (tens f (zf q)) 2 ν ∧ ip (tens f (zf q)) g = 0}
          --> hb : b ∈ {f | MemLp (tens f (zf q)) 2 ν ∧ ip (tens f (zf q)) g = 0}
          --> ⊢ a + b ∈ {f | MemLp (tens f (zf q)) 2 ν ∧ ip (tens f (zf q)) g = 0}
          rw [Set.mem_setOf_eq, show tens (a + b) (zf q) = tens a (zf q) + tens b (zf q) by ext; /-> x✝ : ℂ × ℝ  ⊢ tens (a + b) (zf q) x✝ = (tens a (zf q) + tens b (zf q)) x✝ -/ simp [tens, mul_add]]
          --> ⊢ MemLp (tens a (zf q) + tens b (zf q)) 2 ν ∧ ip (tens a (zf q) + tens b (zf q)) g = 0
          refine ⟨ha.1.add hb.1, ?_⟩
          --> ⊢ ip (tens a (zf q) + tens b (zf q)) g = 0
          simp only [ip, Pi.add_apply, map_add, add_mul]; /-> ⊢ ∫ (p : ℂ × ℝ), (starRingEnd ℂ) (tens a (zf q) p) * g p + (starRingEnd ℂ) (tens b (zf q) p) * g p ∂ν = 0 -/ rw [integral_add (integ_ip ha.1 hg) (integ_ip hb.1 hg), ← ip, ← ip, ha.2, hb.2, add_zero]
        smul_mem' := fun c a ha => by
          --> c : ℂ;  a : ℂ → ℂ;  ha : a ∈ {f | MemLp (tens f (zf q)) 2 ν ∧ ip (tens f (zf q)) g = 0}
          --> ⊢ c • a ∈ {f | MemLp (tens f (zf q)) 2 ν ∧ ip (tens f (zf q)) g = 0}
          rw [Set.mem_setOf_eq, show tens (c • a) (zf q) = c • tens a (zf q) by ext; simp [tens]; /-> x✝ : ℂ × ℝ  ⊢ ↑(zf q x✝.2) * (c * a x✝.1) = c * (↑(zf q x✝.2) * a x✝.1) -/ ring]
          --> ⊢ MemLp (c • tens a (zf q)) 2 ν ∧ ip (c • tens a (zf q)) g = 0
          refine ⟨ha.1.const_smul c, ?_⟩
          --> ⊢ ip (c • tens a (zf q)) g = 0
          simp only [ip, Pi.smul_apply, smul_eq_mul, map_mul, mul_assoc, integral_const_mul]; rw [← ip, ha.2, mul_zero] }
    have h1 : ∀ (m : ℤ) d, Φ m.toNat (-m).toNat (Polynomial.X ^ d) ∈ S := fun m d => by
      --> m : ℤ;  d : ℕ  ⊢ Φ m.toNat (-m).toNat (Polynomial.X ^ d) ∈ S
      induction d using Nat.strong_induction_on with
      | _ d ih =>
        --> ih : ∀ m_1 < d, Φ m.toNat (-m).toNat (Polynomial.X ^ m_1) ∈ S
        have a : En m d ∈ S := ⟨(good_Eb (m, d, q)).memLp, h (m, d, q)⟩
        rw [show En m d = ∑ k ∈ range (d + 1), (b_lc m.natAbs d k : ℂ) • Φ m.toNat (-m).toNat (Polynomial.X ^ k) by
          ext z; simp [En, Φ, lag_eval, sum_mul, mul_sum]; exact sum_congr rfl fun _ _ => by ring, sum_range_succ,
          S.add_mem_iff_right (S.sum_mem fun k hk => S.smul_mem _ (ih k (mem_range.1 hk)))] at a
        --> a : ↑(b_lc m.natAbs d d) • Φ m.toNat (-m).toNat (Polynomial.X ^ d) ∈ S
        refine (S.smul_mem_iff (Complex.ofReal_ne_zero.2 ?_)).1 a
        --> ⊢ b_lc m.natAbs d d ≠ 0
        rw [b_lc, Nat.choose_self]; /-> ⊢ √(↑(m.natAbs + d).factorial / ↑d.factorial) * ((-1) ^ d * ↑1 / ↑(m.natAbs + d).factorial) ≠ 0 -/ positivity
    have h2 : ∀ a b, Φ a b 1 ∈ S := fun a b => by
      --> a b : ℕ  ⊢ Φ a b 1 ∈ S
      convert h1 (a - b) (min a b) using 1
      --> ⊢ Φ a b 1 = Φ (↑a - ↑b).toNat (-(↑a - ↑b)).toNat (Polynomial.X ^ min a b)
      ext z
      --> z : ℂ  ⊢ Φ a b 1 z = Φ (↑a - ↑b).toNat (-(↑a - ↑b)).toNat (Polynomial.X ^ min a b) z
      conv_lhs => rw [Φ, show z ^ a = z ^ (((a:ℤ) - b).toNat + min a b) by congr 1; omega, show conj z ^ b = conj z ^ ((-((a:ℤ) - b)).toNat + min a b) by congr 1; /-> ⊢ b = (-(↑a - ↑b)).toNat + min a b -/ omega]
      --> ⊢ z ^ ((↑a - ↑b).toNat + min a b) * (starRingEnd ℂ) z ^ ((-(↑a - ↑b)).toNat + min a b) * ↑(Polynomial.eval (normSq z) 1 * rexp (-normSq z / 2)) = …
      simp only [Φ, Polynomial.eval_one, Polynomial.eval_pow, Polynomial.eval_X, Complex.ofReal_mul, Complex.ofReal_pow, ← Complex.mul_conj, Complex.ofReal_one]; /-> ⊢ … * (1 * ↑(rexp (-normSq z / 2))) = z ^ (↑a - ↑b).toNat * (starRingEnd ℂ) z ^ (-(↑a - ↑b)).toNat * ((z * (starRingEnd ℂ) z) ^ min a b * ↑(rexp (-normSq z / 2))) -/ ring
    change _ ∈ S
    --> ⊢ (fun z => ↑(inner ℝ z v ^ k * rexp (-normSq z / 2))) ∈ S
    convert S.sum_mem (t := range (k + 1)) fun a _ => S.smul_mem ((v / 2) ^ a * (conj v / 2) ^ (k - a) * k.choose a) (h2 (k - a) a) using 1
    --> ⊢ … = ∑ i ∈ range (k + 1), ((v / 2) ^ i * ((starRingEnd ℂ) v / 2) ^ (k - i) * ↑(k.choose i)) • Φ (k - i) i 1
    ext z
    --> z : ℂ  ⊢ … = (∑ i ∈ range (k + 1), …) z
    have e : ((inner ℝ z v : ℝ) : ℂ) = v / 2 * conj z + conj v / 2 * z := by rw [Complex.inner, Complex.re_eq_add_conj]; simp; /-> ⊢ (v * (starRingEnd ℂ) z + (starRingEnd ℂ) v * z) / 2 = v / 2 * (starRingEnd ℂ) z + (starRingEnd ℂ) v / 2 * z -/ ring
    simp only [Complex.ofReal_mul, Complex.ofReal_pow, e, add_pow, Finset.sum_apply, sum_mul, Pi.smul_apply, smul_eq_mul, Φ, mul_pow, Polynomial.eval_one, one_mul]
    --> ⊢ ∑ i ∈ range (k + 1), (v / 2) ^ i * (starRingEnd ℂ) z ^ i * (((starRingEnd ℂ) v / 2) ^ (k - i) * z ^ (k - i)) * ↑(k.choose i) * ↑(rexp (-normSq z / 2)) = ∑ x ∈ range (k + 1), (v / 2) ^ x * ((starRingEnd ℂ) v / 2) ^ (k - x) * ↑(k.choose x) * (z ^ (k - x) * (starRingEnd ℂ) z ^ x * ↑(rexp (-normSq z / 2)))
    exact sum_congr rfl fun _ _ => by ring
  have part : ∀ L : ℂ →L[ℝ] ℝ, HasI ν (fun p => L (g p) ^ 2) 0 := fun L => ⟨(L.comp_memLp' hg).integrable_sq,
    complete_real (L.comp_memLp' hg) (fun v k q => by
      --> L : ℂ →L[ℝ] ℝ;  v : ℂ;  k q : ℕ
      --> ⊢ ∫ (p : ℂ × ℝ), zf q p.2 * (inner ℝ p.1 v ^ k * rexp (-normSq p.1 / 2)) * L (g p) ∂ν = 0
      have := L.integral_comp_comm (integ_ip (key v k q).1 hg)
      --> this : ∫ (x : ℂ × ℝ), L ((starRingEnd ℂ) (tens (fun z => ↑(inner ℝ z v ^ k * rexp (-normSq z / 2))) (zf q) x) * g x) ∂ν = L (∫ (x : ℂ × ℝ), (starRingEnd ℂ) (tens (fun z => ↑(inner ℝ z v ^ k * rexp (-normSq z / 2))) (zf q) x) * g x ∂ν)
      rw [← ip, (key v k q).2, map_zero] at this
      --> this : ∫ (x : ℂ × ℝ), L ((starRingEnd ℂ) (tens (fun z => ↑(inner ℝ z v ^ k * rexp (-normSq z / 2))) (zf q) x) * g x) ∂ν = 0
      simp only [tens, ← Complex.ofReal_mul, Complex.conj_ofReal] at this
      --> this : ∫ (x : ℂ × ℝ), L (↑(zf q x.2 * (inner ℝ x.1 v ^ k * rexp (-normSq x.1 / 2))) * g x) ∂ν = 0
      simpa only [← Complex.real_smul, map_smul, smul_eq_mul, Function.comp] using this) fun v k q => by
      --> L : ℂ →L[ℝ] ℝ;  v : ℂ;  k q : ℕ
      --> ⊢ MemLp (fun p => zf q p.2 * (inner ℝ p.1 v ^ k * rexp (-normSq p.1 / 2))) 2 ν
      have := Complex.reCLM.comp_memLp' (key v k q).1
      --> this : MemLp (⇑Complex.reCLM ∘ tens (fun z => ↑(inner ℝ z v ^ k * rexp (-normSq z / 2))) (zf q)) 2 ν
      simpa only [Function.comp_def, tens, ← Complex.ofReal_mul, Complex.reCLM_apply, Complex.ofReal_re] using this⟩
  exact (((part Complex.reCLM).add (part Complex.imCLM)).congr (fun p => by simp [Complex.sq_norm, Complex.normSq_apply]; ring) (add_zero 0)).2

/-- The finite expansions converge, weakly and in norm. -/
lemma converge {U : ℂ × ℝ → ℂ} (hU : MemLp U 2 ν) :
    Filter.Tendsto (fun s : Finset Ix => ∫ p, ‖∑ i ∈ s, ip (Eb i) U * Eb i p - U p‖ ^ 2 ∂ν) .atTop (nhds 0) ∧
    ∀ g, MemLp g 2 ν → Filter.Tendsto (fun s : Finset Ix => ip g fun p => ∑ i ∈ s, ip (Eb i) U * Eb i p) .atTop (nhds (ip g U)) := by
  let e (i : Ix) := (good_Eb i).memLp.toLp _
  have on : Orthonormal ℂ e := orthonormal_iff_ite.2 fun i j => by rw [inner_toLp, Eb_on]
  have tot : (Submodule.span ℂ (Set.range e))ᗮ = ⊥ := (Submodule.eq_bot_iff _).2 fun x hx => by
    --> x : ↥(Lp ℂ 2 ν);  hx : x ∈ (Submodule.span ℂ (Set.range e))ᗮ  ⊢ x = 0
    have := complete (Lp.memLp x) fun i => by rw [← inner_toLp (good_Eb i).memLp (Lp.memLp x), Lp.toLp_coeFn]; /-> i : Ix  ⊢ inner ℂ (MemLp.toLp (Eb i) ⋯) x = 0 -/ exact hx _ (Submodule.subset_span ⟨i, rfl⟩)
    --> this : ∫ (p : ℂ × ℝ), ‖↑↑x p‖ ^ 2 ∂ν = 0
    rw [← norm_toLp_sq (Lp.memLp x), Lp.toLp_coeFn] at this; /-> this : ‖x‖ ^ 2 = 0 -/ simpa using this
  have hs := (HilbertBasis.mkOfOrthogonalEqBot on tot).hasSum_repr (hU.toLp U)
  --> hs : HasSum (fun i => ↑((HilbertBasis.mkOfOrthogonalEqBot on tot).repr (MemLp.toLp U hU)) i • (HilbertBasis.mkOfOrthogonalEqBot on tot) i) (MemLp.toLp U hU)
  simp only [HilbertBasis.repr_apply_apply, HilbertBasis.coe_mkOfOrthogonalEqBot, e, inner_toLp] at hs
  --> hs : HasSum (fun i => ip (Eb i) U • MemLp.toLp (Eb i) ⋯) (MemLp.toLp U hU)
  have m : ∀ s : Finset Ix, MemLp (fun p => ∑ i ∈ s, ip (Eb i) U * Eb i p) 2 ν := fun s => memLp_finsetSum s fun i _ => (good_Eb i).memLp.const_mul _
  have t : Filter.Tendsto (fun s => (m s).toLp _) .atTop (nhds (hU.toLp U)) := Filter.Tendsto.congr (fun s => by
    --> s : Finset Ix
    --> ⊢ ∑ b ∈ s, (fun i => ip (Eb i) U • MemLp.toLp (Eb i) ⋯) b = MemLp.toLp (fun p => ∑ i ∈ s, ip (Eb i) U * Eb i p) ⋯
    induction s using Finset.induction_on with
    --> ⊢ ∑ b ∈ ∅, … = MemLp.toLp (fun p => ∑ i ∈ ∅, ip (Eb i) U * Eb i p) ⋯
    | empty => simp only [sum_empty]; /-> ⊢ 0 = MemLp.toLp (fun p => 0) ⋯ -/ rfl
    --> i : Ix;  hi : i ∉ s
    --> ih : ∑ b ∈ s, (fun i => ip (Eb i) U • MemLp.toLp (Eb i) ⋯) b = MemLp.toLp (fun p => ∑ i ∈ s, ip (Eb i) U * Eb i p) ⋯
    --> ⊢ ∑ b ∈ insert i s, … = MemLp.toLp (fun p => ∑ i ∈ insert i s, ip (Eb i) U * Eb i p) ⋯
    | insert i s hi ih => simp only [sum_insert hi, ih]; rfl) hs
  --> t : Filter.Tendsto (fun s => MemLp.toLp (fun p => ∑ i ∈ s, ip (Eb i) U * Eb i p) ⋯) Filter.atTop (nhds (MemLp.toLp U hU))
  refine ⟨?_, fun g hg => ?_⟩
  --> ⊢ Filter.Tendsto (fun s => ∫ (p : ℂ × ℝ), ‖∑ i ∈ s, ip (Eb i) U * Eb i p - U p‖ ^ 2 ∂ν) Filter.atTop (nhds 0)
  · have := (tendsto_iff_norm_sub_tendsto_zero.1 t).pow 2
    --> this : Filter.Tendsto (fun x => ‖MemLp.toLp (fun p => ∑ i ∈ x, ip (Eb i) U * Eb i p) ⋯ - MemLp.toLp U hU‖ ^ 2) Filter.atTop (nhds (0 ^ 2))
    simpa only [← MemLp.toLp_sub, norm_toLp_sq, Pi.sub_apply, ne_eq, OfNat.ofNat_ne_zero, not_false_eq_true, zero_pow] using this
  --> g : ℂ × ℝ → ℂ;  hg : MemLp g 2 ν
  · simpa only [inner_toLp] using (tendsto_const_nhds (x := hg.toLp g)).inner (𝕜 := ℂ) t

end
end Be
end

-- Module Red
section
namespace Be
open Finset Numerics Real QM Filter
open Complex (normSq)
open scoped ComplexConjugate
noncomputable section

def σ : ℝ := √750
lemma σ_pos : 0 < σ := by unfold σ; positivity
lemma σ_sq : σ ^ 2 = 750 := sq_sqrt (by norm_num)

variable {κ : ℝ}
def co (κ : ℝ) (x : Space) : ℂ × ℝ := (σ * (x 0 - x 1 * Complex.I), κ * x 2 + π / 2)
def pt (κ : ℝ) (p : ℂ × ℝ) : Space := (p.1.re / σ) • unit 0 + (-p.1.im / σ) • unit 1 + ((p.2 - π / 2) / κ) • unit 2
@[fun_prop] lemma cont_co : Continuous (co κ) := by unfold co; /-> ⊢ Continuous fun x => (↑σ * (↑(x.ofLp 0) - ↑(x.ofLp 1) * Complex.I), κ * x.ofLp 2 + π / 2) -/ fun_prop
@[fun_prop] lemma cont_pt : Continuous (pt κ) := by unfold pt; /-> ⊢ Continuous fun p => (p.1.re / σ) • unit 0 + (-p.1.im / σ) • unit 1 + ((p.2 - π / 2) / κ) • unit 2 -/ fun_prop

lemma pt_co (h : 0 < κ) (x : Space) : pt κ (co κ x) = x := by
  have := σ_pos.ne'; have := h.ne'
  --> this✝ : σ ≠ 0;  this : κ ≠ 0
  ext k; /-> k : Fin 3  ⊢ (pt κ (co κ x)).ofLp k = x.ofLp k -/ fin_cases k <;> simp [pt, co, unit, *]
lemma co_pt (h : 0 < κ) (p : ℂ × ℝ) : co κ (pt κ p) = p := by
  have := σ_pos.ne'; have := h.ne'
  --> this✝ : σ ≠ 0;  this : κ ≠ 0
  refine Prod.ext (Complex.ext ?_ ?_) ?_ <;> simp [pt, co, unit] <;> field_simp
  --> ⊢ p.2 * 2 - π + π = p.2 * 2
  ring

def coH (h : 0 < κ) : Space ≃ₜ ℂ × ℝ := ⟨⟨co κ, pt κ, pt_co h, co_pt h⟩, cont_co, cont_pt⟩

lemma dist_co (h : 0 < κ) (x y : Space) : ‖x - y‖ ^ 2 = normSq ((co κ x).1 - (co κ y).1) / 750 + ((co κ x).2 - (co κ y).2) ^ 2 / κ ^ 2 := by
  have := σ_pos.ne'
  --> this : σ ≠ 0
  rw [EuclideanSpace.real_norm_sq_eq, ← σ_sq]; simp [Fin.sum_univ_three, co, Complex.normSq_apply]; field_simp; /-> ⊢ (x.ofLp 0 - y.ofLp 0) ^ 2 + (x.ofLp 1 - y.ofLp 1) ^ 2 + (x.ofLp 2 - y.ofLp 2) ^ 2 = (x.ofLp 0 - y.ofLp 0) ^ 2 + (-x.ofLp 1 + y.ofLp 1) ^ 2 + (x.ofLp 2 - y.ofLp 2) ^ 2 -/ ring

lemma exists_om (κ : ℝ) : ∃ c : NNReal, 0 < c ∧ (0 < κ → MeasurePreserving (co κ) volume (c • μζ.prod (volume : Measure ℝ))) := by
  by_cases h : 0 < κ; swap; /-> h : ¬0 < κ -/ · exact ⟨1, one_pos, fun k => absurd k h⟩
  --> h : 0 < κ
  let A : Space ≃ₗ[ℝ] ℂ × ℝ := { (coH h).toEquiv.trans (Equiv.subRight (0, π / 2)) with
    map_add' := fun x y => by ext <;> simp [coH, co] <;> ring
    map_smul' := fun c x => by ext <;> simp [coH, co] <;> ring }
  have : (Measure.map A.toContinuousLinearEquiv volume).IsAddHaarMeasure := ContinuousLinearEquiv.isAddHaarMeasure_map _ _
  have k := Measure.isAddLeftInvariant_eq_smul (Measure.map A.toContinuousLinearEquiv volume) (μζ.prod (volume : Measure ℝ))
  --> k : Measure.map (⇑A.toContinuousLinearEquiv) volume = (Measure.map (⇑A.toContinuousLinearEquiv) volume).addHaarScalarFactor (μζ.prod volume) • μζ.prod volume
  refine ⟨_, Measure.addHaarScalarFactor_pos_of_isAddHaarMeasure (Measure.map A.toContinuousLinearEquiv volume) (μζ.prod (volume : Measure ℝ)), fun _ => ?_⟩
  --> ⊢ MeasurePreserving (co κ) volume ((Measure.map (⇑A.toContinuousLinearEquiv) volume).addHaarScalarFactor (μζ.prod volume) • μζ.prod volume)
  rw [← k]
  --> ⊢ MeasurePreserving (co κ) volume (Measure.map (⇑A.toContinuousLinearEquiv) volume)
  convert! (measurePreserving_add_right (Measure.map A.toContinuousLinearEquiv volume) ((0:ℂ), π / 2)).comp ⟨A.toContinuousLinearEquiv.continuous.measurable, rfl⟩ using 1
  --> ⊢ co κ = (fun x => x + (0, π / 2)) ∘ ⇑A.toContinuousLinearEquiv
  funext x; /-> x : Space  ⊢ co κ x = ((fun x => x + (0, π / 2)) ∘ ⇑A.toContinuousLinearEquiv) x -/ exact (sub_add_cancel _ _).symm

def om (κ : ℝ) : ℝ := (exists_om κ).choose * π
lemma om_pos : 0 < om κ := mul_pos (exists_om κ).choose_spec.1 pi_pos

variable {F : Type*} [NormedAddCommGroup F] [NormedSpace ℝ F]
def box (κ : ℝ) (G : ℂ × ℝ → F) (x : Space) : F := if (co κ x).2 ∈ Set.Ioc 0 π then G (co κ x) else 0

lemma int_co (h : 0 < κ) (G : ℂ × ℝ → F) : ∫ x, G (co κ x) = (om κ / π) • ∫ p, G p ∂μζ.prod volume := by
  rw [((exists_om κ).choose_spec.2 h).integral_comp (coH h).measurableEmbedding, integral_smul_nnreal_measure, om, mul_div_cancel_right₀ _ pi_ne_zero]; /-> ⊢ ⋯.choose • ∫ (x : ℂ × ℝ), G x ∂μζ.prod volume = ↑⋯.choose • ∫ (p : ℂ × ℝ), G p ∂μζ.prod volume -/ rfl

lemma int_box (h : 0 < κ) (G : ℂ × ℝ → F) : ∫ x, box κ G x = om κ • ∫ p, G p ∂ν := by
  have := int_co h ((Set.univ ×ˢ Set.Ioc 0 π).indicator G)
  --> this : ∫ (x : Space), (Set.univ ×ˢ Set.Ioc 0 π).indicator G (co κ x) = (om κ / π) • ∫ (p : ℂ × ℝ), (Set.univ ×ˢ Set.Ioc 0 π).indicator G p ∂μζ.prod volume
  rw [integral_indicator (MeasurableSet.univ.prod measurableSet_Ioc), ← Measure.prod_restrict, Measure.restrict_univ] at this
  --> this : … = (om κ / π) • ∫ (x : ℂ × ℝ), G x ∂μζ.prod (volume.restrict (Set.Ioc 0 π))
  rw [ν, μθ, Measure.prod_smul_right, integral_smul_measure, ENNReal.toReal_ofReal (by positivity), smul_smul, ← div_eq_mul_inv, ← this]
  --> ⊢ ∫ (x : Space), box κ G x = ∫ (x : Space), (Set.univ ×ˢ Set.Ioc 0 π).indicator G (co κ x)
  simp [box, Set.indicator]

def cube (N : ℕ) : Finset Ix := Icc (-N : ℤ) N ×ˢ (range N ×ˢ range N)

lemma tendsto_cube : Tendsto cube atTop atTop :=
  tendsto_atTop_finset_of_monotone (fun a b h i => by simp [cube]; omega) fun i => ⟨i.1.natAbs + i.2.1 + i.2.2 + 1, by
    --> ⊢ i ∈ cube (i.1.natAbs + i.2.1 + i.2.2 + 1)
    simp only [cube, mem_product, mem_Icc, mem_range]; /-> ⊢ (-↑(i.1.natAbs + i.2.1 + i.2.2 + 1) ≤ i.1 ∧ i.1 ≤ ↑(i.1.natAbs + i.2.1 + i.2.2 + 1)) ∧ i.2.1 < i.1.natAbs + i.2.1 + i.2.2 + 1 ∧ i.2.2 < i.1.natAbs + i.2.1 + i.2.2 + 1 -/ omega⟩

def expan (N : ℕ) (c : Ix → ℂ) (p : ℂ × ℝ) : ℂ := ∑ i ∈ cube N, c i * Eb i p
lemma memLp_expan (N : ℕ) (c : Ix → ℂ) : MemLp (expan N c) 2 ν := memLp_finsetSum _ fun i _ => (good_Eb i).memLp.const_mul _

lemma ip_expan {g : ℂ × ℝ → ℂ} (hg : Good g) (N : ℕ) (c : Ix → ℂ) : ip g (expan N c) = ∑ i ∈ cube N, c i * ip g (Eb i) := by
  simp only [ip, expan, mul_sum, mul_left_comm _ (c _), ← integral_const_mul]
  --> ⊢ ∫ (p : ℂ × ℝ), ∑ x ∈ cube N, c x * ((starRingEnd ℂ) (g p) * Eb x p) ∂ν = ∑ i ∈ cube N, ∫ (a : ℂ × ℝ), c i * ((starRingEnd ℂ) (g a) * Eb i a) ∂ν
  exact integral_finsetSum _ fun i _ => (integ_ip hg.memLp (good_Eb i).memLp).const_mul _

lemma tendsto_pot {U : ℂ × ℝ → ℂ} (hU : MemLp U 2 ν) {W : ℂ × ℝ → ℝ} (hW : Measurable W) {C : ℝ} (hC : ∀ p, |W p| ≤ C) :
    Tendsto (fun N => ∫ p, W p * ‖expan N (fun i => ip (Eb i) U) p‖ ^ 2 ∂ν) atTop (nhds (∫ p, W p * ‖U p‖ ^ 2 ∂ν)) := by
  have I : ∀ {f : ℂ × ℝ → ℂ}, MemLp f 2 ν → Integrable (fun p => W p * ‖f p‖ ^ 2) ν := fun h =>
    h.norm.integrable_sq.bdd_mul hW.aestronglyMeasurable (.of_forall hC)
  have m : MemLp (fun p => (W p : ℂ) * U p) 2 ν := hU.of_le_mul (c := C) ((by fun_prop : Measurable fun p => (W p : ℂ)).aestronglyMeasurable.mul hU.1)
    (.of_forall fun p => by rw [norm_mul]; gcongr; /-> p : ℂ × ℝ  ⊢ ‖↑(W p)‖ ≤ C -/ simpa using hC p)
  have t1 : Tendsto (fun N => ∫ p, W p * ‖expan N (fun i => ip (Eb i) U) p - U p‖ ^ 2 ∂ν) atTop (nhds 0) := by
    refine squeeze_zero_norm (fun N => ?_) (by simpa using ((converge hU).1.comp tendsto_cube).const_mul C)
    --> N : ℕ  ⊢ ‖…‖ ≤ C * ∫ (p : ℂ × ℝ), ‖∑ i ∈ cube N, ip (Eb i) U * Eb i p - U p‖ ^ 2 ∂ν
    rw [← integral_const_mul]
    --> ⊢ … ≤ ∫ (a : ℂ × ℝ), C * ‖∑ i ∈ cube N, ip (Eb i) U * Eb i a - U a‖ ^ 2 ∂ν
    exact norm_integral_le_of_norm_le (((memLp_expan N _).sub hU).norm.integrable_sq.const_mul C) (.of_forall fun p => by
      --> p : ℂ × ℝ
      --> ⊢ ‖W p * ‖expan N (fun i => ip (Eb i) U) p - U p‖ ^ 2‖ ≤ C * ‖∑ i ∈ cube N, ip (Eb i) U * Eb i p - U p‖ ^ 2
      rw [norm_mul, norm_pow, norm_norm]; /-> ⊢ ‖W p‖ * ‖expan N (fun i => ip (Eb i) U) p - U p‖ ^ 2 ≤ C * ‖∑ i ∈ cube N, ip (Eb i) U * Eb i p - U p‖ ^ 2 -/ exact mul_le_mul_of_nonneg_right (hC p) (by positivity))
  have t2 := (Complex.continuous_re.tendsto _).comp (((converge hU).2 _ m).comp tendsto_cube)
  --> t2 : Tendsto (Complex.re ∘ (fun s => ip (fun p => ↑(W p) * U p) fun p => ∑ i ∈ s, ip (Eb i) U * Eb i p) ∘ cube) atTop (nhds (ip (fun p => ↑(W p) * U p) U).re)
  have key : ∀ v, MemLp v 2 ν → ∫ p, W p * ‖v p‖ ^ 2 ∂ν = ∫ p, W p * ‖v p - U p‖ ^ 2 ∂ν + 2 * (ip (fun p => (W p : ℂ) * U p) v).re - ∫ p, W p * ‖U p‖ ^ 2 ∂ν := fun v hv =>
    ((((HasI.of (I (hv.sub hU))).add (HasI.mul ⟨(integ_ip m hv).re, integral_re (integ_ip m hv)⟩ 2)).sub (.of (I hU))).congr fun p => by
      --> v : ℂ × ℝ → ℂ;  hv : MemLp v 2 ν;  p : ℂ × ℝ
      --> ⊢ W p * ‖(v - U) p‖ ^ 2 + 2 * RCLike.re ((starRingEnd ℂ) (↑(W p) * U p) * v p) - W p * ‖U p‖ ^ 2 = W p * ‖v p‖ ^ 2
      simp [Complex.sq_norm, Complex.normSq_apply]; ring).2
  simp only [key _ (memLp_expan _ _)]
  --> ⊢ Tendsto (fun N => ∫ (p : ℂ × ℝ), W p * ‖expan N (fun i => ip (Eb i) U) p - U p‖ ^ 2 ∂ν + 2 * (ip (fun p => ↑(W p) * U p) (expan N fun i => ip (Eb i) U)).re - ∫ (p : ℂ × ℝ), W p * ‖U p‖ ^ 2 ∂ν) atTop …
  convert! (t1.add (t2.const_mul 2)).sub_const (∫ p, W p * ‖U p‖ ^ 2 ∂ν) using 2
  --> ⊢ ∫ (p : ℂ × ℝ), W p * ‖U p‖ ^ 2 ∂ν = 0 + 2 * (ip (fun p => ↑(W p) * U p) U).re - ∫ (p : ℂ × ℝ), W p * ‖U p‖ ^ 2 ∂ν
  simpa using key U hU

def ener (k : ℝ) (m : ℤ) (y : ℕ × ℕ) : ℝ := 1500 * (y.1 + (-m).toNat : ℕ) + k * (y.2 : ℝ) ^ 2

lemma Nice.kin {U U1 U2 U3 : ℂ × ℝ → ℂ} (h : Nice U U1 U2 U3) (s : Finset Ix) {k : ℝ} (hk : 0 ≤ k) :
    ∑ i ∈ s, ener k i.1 i.2 * ‖ip (Eb i) U‖ ^ 2 ≤ ∫ p, 750 * (‖U1 p‖ ^ 2 + ‖U2 p‖ ^ 2 - ‖U p‖ ^ 2) + k * ‖U3 p‖ ^ 2 ∂ν := by
  have I : ∀ {f : ℂ × ℝ → ℂ}, Good f → HasI ν (fun p => ‖f p‖ ^ 2) (∫ p, ‖f p‖ ^ 2 ∂ν) := fun h => .of h.memLp.norm.integrable_sq
  rw [(((((I h.g1).add (I h.g2)).sub (I h.g0)).mul 750).add ((I h.g3).mul k)).2]
  --> ⊢ … ≤ 750 * (∫ (p : ℂ × ℝ), ‖U1 p‖ ^ 2 ∂ν + ∫ (p : ℂ × ℝ), ‖U2 p‖ ^ 2 ∂ν - ∫ (p : ℂ × ℝ), ‖U p‖ ^ 2 ∂ν) + k * ∫ (p : ℂ × ℝ), ‖U3 p‖ ^ 2 ∂ν
  have t := (Complex.continuous_re.tendsto _).comp (((converge h.g0.memLp).2 _ h.g0.memLp).comp tendsto_cube)
  --> t : Tendsto (Complex.re ∘ (fun s => ip U fun p => ∑ i ∈ s, ip (Eb i) U * Eb i p) ∘ cube) atTop (nhds (ip U U).re)
  rw [ip_self, Complex.ofReal_re] at t
  --> t : Tendsto … atTop (nhds (∫ (p : ℂ × ℝ), ‖U p‖ ^ 2 ∂ν))
  have := le_of_tendsto ((t.const_mul 750).const_add (∑ i ∈ s, ener k i.1 i.2 * ‖ip (Eb i) U‖ ^ 2)) ((tendsto_cube.eventually_ge_atTop s).mono fun N hN =>
    le_trans (by
      --> N : ℕ;  hN : s ⊆ cube N
      --> ⊢ … + 750 * (Complex.re ∘ (fun s => ip U fun p => ∑ i ∈ s, ip (Eb i) U * Eb i p) ∘ cube) N ≤ ∑ i ∈ cube N, (1500 * ↑(i.2.1 + (-i.1).toNat) + k * ↑i.2.2 ^ 2 + 750) * ‖ip (Eb i) U‖ ^ 2
      change _ + 750 * (ip U (expan N _)).re ≤ _
      --> ⊢ … + 750 * (ip U (expan N fun i => ip (Eb i) U)).re ≤ …
      grw [sum_le_sum_of_subset_of_nonneg hN fun i _ _ => by unfold ener; /-> i : Ix;  x✝¹ : i ∈ cube N;  x✝ : i ∉ s  ⊢ 0 ≤ (1500 * ↑(i.2.1 + (-i.1).toNat) + k * ↑i.2.2 ^ 2) * ‖ip (Eb i) U‖ ^ 2 -/ positivity]
      --> ⊢ ∑ i ∈ cube N, ener k i.1 i.2 * ‖ip (Eb i) U‖ ^ 2 + … ≤ …
      rw [ip_expan h.g0, Complex.re_sum, mul_sum, ← sum_add_distrib]
      --> ⊢ ∑ x ∈ cube N, (ener k x.1 x.2 * ‖ip (Eb x) U‖ ^ 2 + 750 * (ip (Eb x) U * ip U (Eb x)).re) ≤ …
      refine sum_le_sum fun i _ => ?_
      --> i : Ix;  x✝ : i ∈ cube N
      --> ⊢ ener k i.1 i.2 * ‖ip (Eb i) U‖ ^ 2 + 750 * (ip (Eb i) U * ip U (Eb i)).re ≤ …
      rw [show ip U (Eb i) = conj (ip (Eb i) U) by simp [ip, ← integral_conj, mul_comm], Complex.mul_conj, Complex.ofReal_re, Complex.normSq_eq_norm_sq, ← add_mul]; rfl) (h.kinetic (cube N) hk))
  --> this : ∑ i ∈ s, ener k i.1 i.2 * ‖ip (Eb i) U‖ ^ 2 + 750 * ∫ (p : ℂ × ℝ), ‖U p‖ ^ 2 ∂ν ≤ 750 * ∫ (p : ℂ × ℝ), ‖U1 p‖ ^ 2 ∂ν + 750 * ∫ (p : ℂ × ℝ), ‖U2 p‖ ^ 2 ∂ν + k * ∫ (p : ℂ × ℝ), ‖U3 p‖ ^ 2 ∂ν
  linarith

def vecA (r : Space) : Space := !₂[-1500 * r 1 / 2, 1500 * r 0 / 2, 0]
def Dk (u : Space → ℂ) (k : Fin 3) (x : Space) : ℂ := fderiv ℝ u x (unit k) + Complex.I * (vecA x k : ℝ) * u x

lemma good_cpt {f : ℂ × ℝ → ℂ} (h : Continuous f) (k : HasCompactSupport f) : Good f := by
  obtain ⟨C, hC⟩ := (k.norm.mul_right (f' := fun p => (exp (-(1 / 4) * ‖p.1‖ ^ 2))⁻¹)).exists_bound_of_continuous (h.norm.mul (by fun_prop (disch := simp)))
  --> C : ℝ;  hC : ∀ (x : ℂ × ℝ), ‖((fun x => ‖f x‖) * fun p => (rexp (-(1 / 4) * ‖p.1‖ ^ 2))⁻¹) x‖ ≤ C
  exact ⟨h.measurable, C, fun p => (mul_inv_le_iff₀ (exp_pos _)).1 ((le_abs_self _).trans (hC p))⟩

lemma split_sq (h : 0 < κ) (a b c : ℂ) : 750 * (‖(a - Complex.I * b) / (2 * σ : ℝ)‖ ^ 2 + ‖(a + Complex.I * b) / (2 * σ : ℝ)‖ ^ 2) + κ ^ 2 / 2 * ‖c / κ‖ ^ 2
    = (‖a‖ ^ 2 + ‖b‖ ^ 2 + ‖c‖ ^ 2) / 2 := by
  simp only [norm_div, div_pow, Complex.norm_real, norm_eq_abs, sq_abs, mul_pow, σ_sq]
  --> ⊢ 750 * (‖a - Complex.I * b‖ ^ 2 / (2 ^ 2 * 750) + ‖a + Complex.I * b‖ ^ 2 / (2 ^ 2 * 750)) + κ ^ 2 / 2 * (‖c‖ ^ 2 / κ ^ 2) = (‖a‖ ^ 2 + ‖b‖ ^ 2 + ‖c‖ ^ 2) / 2
  simp [Complex.sq_norm, Complex.normSq_apply]; field_simp; /-> ⊢ (a.re + b.im) ^ 2 + (a.im - b.re) ^ 2 + ((a.re + -b.im) ^ 2 + (a.im + b.re) ^ 2) + 2 * (c.re ^ 2 + c.im ^ 2) = 2 * (a.re ^ 2 + a.im ^ 2 + (b.re ^ 2 + b.im ^ 2) + (c.re ^ 2 + c.im ^ 2)) -/ ring

lemma kin_space (h : 0 < κ) {u : Space → ℂ} (hu : ContDiff ℝ (⊤ : ℕ∞) u) (hc : HasCompactSupport u) (s : Finset Ix) :
    om κ * ∑ i ∈ s, ener (κ ^ 2 / 2) i.1 i.2 * ‖ip (Eb i) fun p => u (pt κ p)‖ ^ 2 ≤ ∫ x, ∑ k, ‖Dk u k x‖ ^ 2 / 2 - 750 * ‖u x‖ ^ 2 := by
  have hσ := σ_pos.ne'
  --> hσ : σ ≠ 0
  have c0 := hu.continuous
  --> c0 : Continuous u
  have cD : ∀ k, Continuous (Dk u k) := fun k => ((hu.continuous_fderiv (by simp)).clm_apply continuous_const).add (by unfold vecA; /-> k : Fin 3  ⊢ Continuous fun x => Complex.I * ↑(!₂[-1500 * x.ofLp 1 / 2, 1500 * x.ofLp 0 / 2, 0].ofLp k) * u x -/ fin_cases k <;> simp <;> fun_prop)
  have zD : ∀ k, ∀ x ∉ tsupport u, Dk u k x = 0 := fun k x hx => by simp [Dk, image_eq_zero_of_notMem_tsupport hx, fderiv_of_notMem_tsupport ℝ hx]
  have gd : ∀ {f : Space → ℂ}, Continuous f → (∀ x ∉ tsupport u, f x = 0) → Good fun p => f (pt κ p) := fun a b =>
    good_cpt (a.comp cont_pt) ((HasCompactSupport.intro hc b).comp_homeomorph (coH h).symm)
  have dl : ∀ (x v : Space) (t : ℝ), HasDerivAt (fun t : ℝ => u (x + t • v)) (fderiv ℝ u (x + t • v) v) t := fun x v t =>
    (hu.differentiable (by simp) _).hasFDerivAt.comp_hasDerivAt t (by simpa using ((hasDerivAt_id' t).smul_const v).const_add x)
  have n : Nice (fun p => u (pt κ p)) (fun p => (Dk u 0 (pt κ p) - Complex.I * Dk u 1 (pt κ p)) / (2 * σ : ℝ))
      (fun p => (Dk u 0 (pt κ p) + Complex.I * Dk u 1 (pt κ p)) / (2 * σ : ℝ)) fun p => Dk u 2 (pt κ p) / κ := by
    refine ⟨gd c0 fun x => image_eq_zero_of_notMem_tsupport, gd (f := fun x => (Dk u 0 x - Complex.I * Dk u 1 x) / (2 * σ : ℝ)) (by fun_prop) fun x hx => by simp [zD _ x hx],
      gd (f := fun x => (Dk u 0 x + Complex.I * Dk u 1 x) / (2 * σ : ℝ)) (by fun_prop) fun x hx => by simp [zD _ x hx],
      gd (f := fun x => Dk u 2 x / κ) (by fun_prop) fun x hx => by simp [zD _ x hx], fun z => by fun_prop, fun θ z v => ?_, fun z θ => ?_⟩
    --> θ : ℝ;  z v : ℂ
    --> ⊢ HasDerivAt (fun t => (fun z => u (pt κ (z, θ))) (z + t • v)) ((starRingEnd ℂ) v * ((fun z => (Dk u 0 (pt κ (z, θ)) - Complex.I * Dk u 1 (pt κ (z, θ))) / ↑(2 * σ)) z - z / 2 * (fun z => u (pt κ (z, θ))) z) + v * ((fun z => (Dk u 0 (pt κ (z, θ)) + Complex.I * Dk u 1 (pt κ (z, θ))) / ↑(2 * σ)) z + (starRingEnd ℂ) z / 2 * (fun z => u (pt κ (z, θ))) z)) 0
    · convert! dl (pt κ (z, θ)) ((v.re / σ) • unit 0 + (-v.im / σ) • unit 1) 0 using 1
      --> ⊢ … = fun t => u (pt κ (z, θ) + t • ((v.re / σ) • unit 0 + (-v.im / σ) • unit 1))
      · ext t; refine congrArg u ?_; ext k; simp [pt]; /-> t : ℝ;  k : Fin 3  ⊢ (z.re + t * v.re) / σ * (unit 0).ofLp k + (-(t * v.im) + -z.im) / σ * (unit 1).ofLp k + (θ - π / 2) / κ * (unit 2).ofLp k = z.re / σ * (unit 0).ofLp k + -z.im / σ * (unit 1).ofLp k + (θ - π / 2) / κ * (unit 2).ofLp k + (t * (v.re / σ * (unit 0).ofLp k) + t * (-v.im / σ * (unit 1).ofLp k)) -/ ring
      --> ⊢ … + … = (fderiv ℝ u (pt κ (z, θ) + 0 • ((v.re / σ) • unit 0 + (-v.im / σ) • unit 1))) ((v.re / σ) • unit 0 + (-v.im / σ) • unit 1)
      · have a0 : vecA (pt κ (z, θ)) 0 = σ * z.im := by simp [vecA, pt, unit]; field_simp; rw [σ_sq]; /-> ⊢ 1500 * z.im = z.im * 750 * 2 -/ ring
        have a1 : vecA (pt κ (z, θ)) 1 = σ * z.re := by simp [vecA, pt, unit]; field_simp; rw [σ_sq]; /-> ⊢ 1500 * z.re = z.re * 750 * 2 -/ ring
        simp only [Dk, a0, a1, zero_smul, add_zero, map_add, map_smul]
        apply Complex.ext <;> simp [-Complex.ofReal_mul, -Complex.ofReal_div] <;> field_simp <;> ring
    --> z : ℂ;  θ : ℝ  ⊢ HasDerivAt (fun θ => u (pt κ (z, θ))) (Dk u 2 (pt κ (z, θ)) / ↑κ) θ
    · have e : ∀ θ, pt κ (z, 0) + θ • (κ⁻¹ • unit 2) = pt κ (z, θ) := fun θ => by simp only [pt]; /-> ⊢ (z.re / σ) • unit 0 + (-z.im / σ) • unit 1 + ((0 - π / 2) / κ) • unit 2 + θ • κ⁻¹ • unit 2 = (z.re / σ) • unit 0 + (-z.im / σ) • unit 1 + ((θ - π / 2) / κ) • unit 2 -/ module
      simpa [e, Dk, vecA, div_eq_inv_mul] using dl (pt κ (z, 0)) (κ⁻¹ • unit 2) θ
  let G (x : Space) := ∑ k, ‖Dk u k x‖ ^ 2 / 2 - 750 * ‖u x‖ ^ 2
  have eG : ∀ x, G x = 750 * (‖(Dk u 0 x - Complex.I * Dk u 1 x) / (2 * σ : ℝ)‖ ^ 2 + ‖(Dk u 0 x + Complex.I * Dk u 1 x) / (2 * σ : ℝ)‖ ^ 2 - ‖u x‖ ^ 2) + κ ^ 2 / 2 * ‖Dk u 2 x / κ‖ ^ 2 := fun x => by
    --> x : Space
    --> ⊢ G x = 750 * (‖(Dk u 0 x - Complex.I * Dk u 1 x) / ↑(2 * σ)‖ ^ 2 + ‖(Dk u 0 x + Complex.I * Dk u 1 x) / ↑(2 * σ)‖ ^ 2 - ‖u x‖ ^ 2) + κ ^ 2 / 2 * ‖Dk u 2 x / ↑κ‖ ^ 2
    simp only [G, Fin.sum_univ_three]; /-> ⊢ ‖Dk u 0 x‖ ^ 2 / 2 + ‖Dk u 1 x‖ ^ 2 / 2 + ‖Dk u 2 x‖ ^ 2 / 2 - 750 * ‖u x‖ ^ 2 = … -/ linarith [split_sq h (Dk u 0 x) (Dk u 1 x) (Dk u 2 x)]
  have iG : Integrable (fun p => G (pt κ p)) (μζ.prod volume) := Continuous.integrable_of_hasCompactSupport (by simp only [G]; /-> ⊢ Continuous fun p => ∑ k, ‖Dk u k (pt κ p)‖ ^ 2 / 2 - 750 * ‖u (pt κ p)‖ ^ 2 -/ fun_prop)
    ((HasCompactSupport.intro (f := G) hc fun x hx => by simp [G, zD _ x hx, image_eq_zero_of_notMem_tsupport hx]).comp_homeomorph (coH h).symm)
  have pos : ∀ θ, 0 ≤ ∫ z, G (pt κ (z, θ)) ∂μζ := fun θ => by
    --> θ : ℝ  ⊢ 0 ≤ ∫ (z : ℂ), G (pt κ (z, θ)) ∂μζ
    have sl : ∀ {U : ℂ × ℝ → ℂ}, Good U → Good fun p => U (p.1, θ) := fun h => ⟨h.1.comp (by fun_prop), h.2.imp fun _ h p => h (p.1, θ)⟩
    have := Nice.kin (U3 := fun _ => 0) ⟨sl n.g0, sl n.g1, sl n.g2, ⟨by fun_prop, 0, by simp⟩, fun _ => by fun_prop, fun _ => n.w θ, fun z _ => hasDerivAt_const _ (u (pt κ (z, θ)))⟩ ∅ le_rfl
    --> this : ∑ i ∈ ∅, ener 0 i.1 i.2 * ‖ip (Eb i) fun p => u (pt κ (p.1, θ))‖ ^ 2 ≤ ∫ (p : ℂ × ℝ), 750 * (‖(Dk u 0 (pt κ (p.1, θ)) - Complex.I * Dk u 1 (pt κ (p.1, θ))) / ↑(2 * σ)‖ ^ 2 + ‖(Dk u 0 (pt κ (p.1, θ)) + Complex.I * Dk u 1 (pt κ (p.1, θ))) / ↑(2 * σ)‖ ^ 2 - ‖u (pt κ (p.1, θ))‖ ^ 2) + 0 * ‖0‖ ^ 2 ∂ν
    simp only [sum_empty, zero_mul, add_zero] at this
    --> this : 0 ≤ ∫ (p : ℂ × ℝ), … ∂ν
    have I : ∀ {f : ℂ × ℝ → ℂ}, Good f → Integrable (fun p => ‖f (p.1, θ)‖ ^ 2) ν := fun h => (sl h).memLp.norm.integrable_sq
    have k : 0 ≤ ∫ p, G (pt κ (p.1, θ)) ∂ν := by
      simp only [eG]; rw [integral_add (by exact (((I n.g1).add (I n.g2)).sub (I n.g0)).const_mul 750) ((I n.g3).const_mul _)]; /-> ⊢ 0 ≤ ∫ (a : ℂ × ℝ), 750 * (‖(Dk u 0 (pt κ (a.1, θ)) - Complex.I * Dk u 1 (pt κ (a.1, θ))) / ↑(2 * σ)‖ ^ 2 + ‖(Dk u 0 (pt κ (a.1, θ)) + Complex.I * Dk u 1 (pt κ (a.1, θ))) / ↑(2 * σ)‖ ^ 2 - ‖u (pt κ (a.1, θ))‖ ^ 2) ∂ν + ∫ (a : ℂ × ℝ), κ ^ 2 / 2 * ‖Dk u 2 (pt κ (a.1, θ)) / ↑κ‖ ^ 2 ∂ν -/ positivity
    rwa [integral_fun_fst fun z => G (pt κ (z, θ)), show μθ.real Set.univ = 1 by simpa using av_cos 0, one_smul] at k
  grw [n.kin s (k := κ ^ 2 / 2) (by positivity)]; swap; /-> ⊢ 0 ≤ om κ -/ exact om_pos.le
  --> ⊢ om κ * ∫ (p : ℂ × ℝ), 750 * (‖(Dk u 0 (pt κ p) - Complex.I * Dk u 1 (pt κ p)) / ↑(2 * σ)‖ ^ 2 + ‖(Dk u 0 (pt κ p) + Complex.I * Dk u 1 (pt κ p)) / ↑(2 * σ)‖ ^ 2 - ‖u (pt κ p)‖ ^ 2) + κ ^ 2 / 2 * ‖Dk u 2 (pt κ p) / ↑κ‖ ^ 2 ∂ν ≤ …
  simp only [← eG]
  --> ⊢ om κ * ∫ (p : ℂ × ℝ), G (pt κ p) ∂ν ≤ ∫ (x : Space), ∑ k, ‖Dk u k x‖ ^ 2 / 2 - 750 * ‖u x‖ ^ 2
  have e1 := int_co h fun p => G (pt κ p)
  --> e1 : ∫ (x : Space), G (pt κ (co κ x)) = (om κ / π) • ∫ (p : ℂ × ℝ), G (pt κ p) ∂μζ.prod volume
  have e2 := int_co h ((Prod.snd ⁻¹' Set.Ioc 0 π).indicator fun p => G (pt κ p))
  --> e2 : ∫ (x : Space), (Prod.snd ⁻¹' Set.Ioc 0 π).indicator (fun p => G (pt κ p)) (co κ x) = (om κ / π) • ∫ (p : ℂ × ℝ), (Prod.snd ⁻¹' Set.Ioc 0 π).indicator (fun p => G (pt κ p)) p ∂μζ.prod volume
  replace e1 : ∫ x, G x = _ := (integral_congr_ae (.of_forall fun x => congrArg G (pt_co h x).symm)).trans e1
  --> e1 : ∫ (x : Space), G x = (om κ / π) • ∫ (p : ℂ × ℝ), G (pt κ p) ∂μζ.prod volume
  rw [← smul_eq_mul, ← int_box h]
  --> ⊢ ∫ (x : Space), box κ (fun p => G (pt κ p)) x ≤ ∫ (x : Space), ∑ k, ‖Dk u k x‖ ^ 2 / 2 - 750 * ‖u x‖ ^ 2
  refine le_trans (le_of_eq (Eq.trans (by simp [box, Set.indicator]) e2)) (le_trans ?_ e1.ge)
  --> ⊢ (om κ / π) • ∫ (p : ℂ × ℝ), (Prod.snd ⁻¹' Set.Ioc 0 π).indicator (fun p => G (pt κ p)) p ∂μζ.prod volume ≤ (om κ / π) • ∫ (p : ℂ × ℝ), G (pt κ p) ∂μζ.prod volume
  have i2 := iG.indicator (measurable_snd (measurableSet_Ioc (a := 0) (b := π)))
  --> i2 : Integrable ((Prod.snd ⁻¹' Set.Ioc 0 π).indicator fun p => G (pt κ p)) (μζ.prod volume)
  rw [integral_prod_symm _ iG, integral_prod_symm _ i2]
  --> ⊢ (om κ / π) • ∫ (y : ℝ), ∫ (x : ℂ), … (fun p => G (pt κ p)) (x, y) ∂μζ ≤ (om κ / π) • ∫ (y : ℝ), ∫ (x : ℂ), G (pt κ (x, y)) ∂μζ
  refine mul_le_mul_of_nonneg_left (integral_mono i2.integral_prod_right iG.integral_prod_right fun θ => ?_) (div_pos om_pos pi_pos).le
  --> θ : ℝ  ⊢ ∫ (x : ℂ), … (fun p => G (pt κ p)) (x, θ) ∂μζ ≤ ∫ (x : ℂ), G (pt κ (x, θ)) ∂μζ
  by_cases hθ : θ ∈ Set.Ioc 0 π <;> simp only [Set.indicator, Set.mem_preimage, hθ] <;> simp [pos]

/-! Real functions for one channel. -/

def bf (α : ℕ) (y : ℕ × ℕ) (p : ℝ × ℝ) : ℝ := rf α y.1 p.1 * zf y.2 p.2
@[fun_prop] lemma cont_bf (α : ℕ) (y : ℕ × ℕ) : Continuous (bf α y) := by unfold bf; /-> ⊢ Continuous fun p => rf α y.1 p.1 * zf y.2 p.2 -/ fun_prop
lemma ae_ρ : ∀ᵐ p ∂ρ, 0 < p.1 ∧ p.2 ∈ Set.Ioc 0 π := (Measure.quasiMeasurePreserving_fst.ae ae_u).and (Measure.quasiMeasurePreserving_snd.ae ae_θ)

lemma bf_on (α : ℕ) (x y : ℕ × ℕ) : HasI ρ (fun p => bf α x p * bf α y p) (if x = y then 1 else 0) :=
  ((rf_on α x.1 y.1).prod ⟨integ_θ (by fun_prop), zf_on x.2 y.2⟩).congr (fun p => by simp only [bf]; ring) (by
    --> ⊢ ((if x.1 = y.1 then 1 else 0) * if x.2 = y.2 then 1 else 0) = if x = y then 1 else 0
    by_cases h : x.2 = y.2 <;> simp [Prod.ext_iff, h])

lemma memLp_bf (α : ℕ) (x : ℕ × ℕ) : MemLp (bf α x) 2 ρ := (memLp_two_iff_integrable_sq (by fun_prop)).2 (by simpa [sq] using (bf_on α x x).1)

def mat (W : ℝ × ℝ → ℝ) (α α' : ℕ) (x y : ℕ × ℕ) : ℝ := ∫ p, W p * (bf α x p * bf α' y p) ∂ρ

lemma hasI_mat {W : ℝ × ℝ → ℝ} (hW : Measurable W) {C : ℝ} (hC : ∀ᵐ p ∂ρ, |W p| ≤ C) (α α' : ℕ) (x y : ℕ × ℕ) :
    HasI ρ (fun p => W p * (bf α x p * bf α' y p)) (mat W α α' x y) :=
  .of (((memLp_bf α x).integrable_mul (memLp_bf α' y)).bdd_mul hW.aestronglyMeasurable hC)

lemma ip_mat {W : ℝ × ℝ → ℝ} (hW : Measurable W) (L : ℤ) {f : ℂ × ℝ → ℂ} (hf : ∀ p, p.1 ≠ 0 → f p = ph L p.1 * W (normSq p.1, p.2)) (i j : Ix) :
    ip (fun p => f p * Eb i p) (Eb j) = (if j.1 = i.1 + L then mat W i.1.natAbs j.1.natAbs i.2 j.2 else 0 : ℝ) := by
  have := int_phX (-L + -i.1 + j.1) (H := fun p => W p * (bf i.1.natAbs i.2 p * bf j.1.natAbs j.2 p)) (by fun_prop)
  --> this : ∫ (p : ℂ × ℝ), ph (-L + -i.1 + j.1) p.1 * ↑(W (normSq p.1, p.2) * (bf i.1.natAbs i.2 (normSq p.1, p.2) * bf j.1.natAbs j.2 (normSq p.1, p.2))) ∂ν = ↑(if -L + -i.1 + j.1 = 0 then ∫ (u : ℝ × ℝ), W u * (bf i.1.natAbs i.2 u * bf j.1.natAbs j.2 u) ∂ρ else 0)
  refine (integral_congr_ae (ae_X.mono fun p h => ?_)).trans (this.trans ?_)
  --> p : ℂ × ℝ;  h : p.1 ≠ 0
  --> ⊢ (starRingEnd ℂ) ((fun p => f p * Eb i p) p) * Eb j p = ph (-L + -i.1 + j.1) p.1 * ↑(W (normSq p.1, p.2) * (bf i.1.natAbs i.2 (normSq p.1, p.2) * bf j.1.natAbs j.2 (normSq p.1, p.2)))
  · simp only [hf p h, Eb, tens, bf, En_ph h, map_mul, ph_conj, Complex.conj_ofReal, ph_add h]; push_cast; /-> ⊢ ph (-L) p.1 * ↑(W (normSq p.1, p.2)) * (↑(zf i.2.2 p.2) * (ph (-i.1) p.1 * ↑(rf i.1.natAbs i.2.1 (normSq p.1)))) * (↑(zf j.2.2 p.2) * (ph j.1 p.1 * ↑(rf j.1.natAbs j.2.1 (normSq p.1)))) = ph (-L) p.1 * ph (-i.1) p.1 * ph j.1 p.1 * (↑(W (normSq p.1, p.2)) * (↑(rf i.1.natAbs i.2.1 (normSq p.1)) * ↑(zf i.2.2 p.2) * (↑(rf j.1.natAbs j.2.1 (normSq p.1)) * ↑(zf j.2.2 p.2)))) -/ ring
  --> ⊢ ↑(if -L + -i.1 + j.1 = 0 then ∫ (u : ℝ × ℝ), W u * (bf i.1.natAbs i.2 u * bf j.1.natAbs j.2 u) ∂ρ else 0) = …
  · congr 1; /-> ⊢ … = if j.1 = i.1 + L then mat W i.1.natAbs j.1.natAbs i.2 j.2 else 0 -/ exact if_congr (by omega) rfl rfl

abbrev sq' (N : ℕ) := range N ×ˢ range N

def chan (k : ℝ) (W : ℝ × ℝ → ℝ) (N : ℕ) (m : ℤ) (ψ : ℕ × ℕ → ℝ) : ℝ :=
  ∑ x ∈ sq' N, ener k m x * ψ x ^ 2 + ∑ x ∈ sq' N, ∑ y ∈ sq' N, ψ x * mat W m.natAbs m.natAbs x y * ψ y

lemma pot_expan {W : ℝ × ℝ → ℝ} (hW : Measurable W) {C : ℝ} (hC : ∀ p, |W p| ≤ C) (k : ℝ) (N : ℕ) (c : Ix → ℂ) :
    ∑ i ∈ cube N, ener k i.1 i.2 * ‖c i‖ ^ 2 + ∫ p, W (normSq p.1, p.2) * ‖expan N c p‖ ^ 2 ∂ν =
      ∑ m ∈ Icc (-N : ℤ) N, chan k W N m (fun x => (c (m, x)).re) + ∑ m ∈ Icc (-N : ℤ) N, chan k W N m fun x => (Complex.I * c (m, x)).re := by
  have g : ∀ i, Good fun p => (W (normSq p.1, p.2) : ℂ) * Eb i p := fun i => (good_Eb i).mul ⟨by fun_prop, C, fun p => by simpa using hC _⟩
  have h : ∀ i j : Ix, HasI ν (fun p => (conj (c i) * c j * (conj ((W (normSq p.1, p.2) : ℂ) * Eb i p) * Eb j p)).re)
      (if j.1 = i.1 then (conj (c i) * c j).re * mat W i.1.natAbs j.1.natAbs i.2 j.2 else 0) := fun i j => by
    --> i j : Ix
    --> ⊢ HasI ν (fun p => ((starRingEnd ℂ) (c i) * c j * ((starRingEnd ℂ) (↑(W (normSq p.1, p.2)) * Eb i p) * Eb j p)).re) (if j.1 = i.1 then ((starRingEnd ℂ) (c i) * c j).re * mat W i.1.natAbs j.1.natAbs i.2 j.2 else 0)
    have I := (integ_ip (g i).memLp (good_Eb j).memLp).const_mul (conj (c i) * c j)
    --> I : Integrable (fun x => (starRingEnd ℂ) (c i) * c j * ((starRingEnd ℂ) (↑(W (normSq x.1, x.2)) * Eb i x) * Eb j x)) ν
    refine ⟨I.re, (integral_re I).trans ?_⟩
    --> ⊢ RCLike.re (∫ (x : ℂ × ℝ), (starRingEnd ℂ) (c i) * c j * ((starRingEnd ℂ) (↑(W (normSq x.1, x.2)) * Eb i x) * Eb j x) ∂ν) = if j.1 = i.1 then … else 0
    rw [integral_const_mul, ← ip, ip_mat hW 0 (fun p _ => by simp [ph]), add_zero]
    --> ⊢ RCLike.re ((starRingEnd ℂ) (c i) * c j * ↑(if j.1 = i.1 then mat W i.1.natAbs j.1.natAbs i.2 j.2 else 0)) = …
    split_ifs <;> simp
  rw [((HasI.sum (cube N) fun i _ => HasI.sum (cube N) fun j _ => h i j).congr (g := fun p => W (normSq p.1, p.2) * ‖expan N c p‖ ^ 2) fun p => by
    --> p : ℂ × ℝ
    --> ⊢ ∑ i ∈ cube N, ∑ i_1 ∈ cube N, ((starRingEnd ℂ) (c i) * c i_1 * ((starRingEnd ℂ) (↑(W (normSq p.1, p.2)) * Eb i p) * Eb i_1 p)).re = …
    rw [← Complex.ofReal_re (W _ * _)]; simp only [← Complex.re_sum]; congr 1
    --> ⊢ ∑ i ∈ cube N, ∑ i_1 ∈ cube N, (starRingEnd ℂ) (c i) * c i_1 * … = ↑(W (normSq p.1, p.2) * ‖expan N c p‖ ^ 2)
    push_cast; rw [← Complex.conj_mul', expan, map_sum, sum_mul_sum]; simp only [mul_sum, map_mul, Complex.conj_ofReal]
    --> ⊢ ∑ x ∈ cube N, ∑ x_1 ∈ cube N, (starRingEnd ℂ) (c x) * c x_1 * (↑(W (normSq p.1, p.2)) * (starRingEnd ℂ) (Eb x p) * Eb x_1 p) = ∑ x ∈ cube N, ∑ i ∈ cube N, ↑(W (normSq p.1, p.2)) * ((starRingEnd ℂ) (c x) * (starRingEnd ℂ) (Eb x p) * (c i * Eb i p))
    exact sum_congr rfl fun _ _ => sum_congr rfl fun _ _ => by ring).2]
  --> ⊢ (… + ∑ i ∈ cube N, ∑ i_1 ∈ cube N, if i_1.1 = i.1 then ((starRingEnd ℂ) (c i) * c i_1).re * mat W i.1.natAbs i_1.1.natAbs i.2 i_1.2 else 0) = …
  simp only [chan, ← sum_add_distrib]; rw [cube, sum_product]
  refine sum_congr rfl fun m hm => sum_congr rfl fun x _ => ?_
  --> m : ℤ;  hm : m ∈ Icc (-↑N) ↑N;  x : ℕ × ℕ;  x✝ : x ∈ sq' N  ⊢ (long)
  rw [sum_product_right]; simp only [sum_ite_eq', hm, if_true]
  --> ⊢ ener k m x * ‖c (m, x)‖ ^ 2 + ∑ x_1 ∈ range N ×ˢ range N, ((starRingEnd ℂ) (c (m, x)) * c (m, x_1)).re * mat W m.natAbs m.natAbs x x_1 = ener k m x * (c (m, x)).re ^ 2 + ∑ x_1 ∈ sq' N, (c (m, x)).re * mat W m.natAbs m.natAbs x x_1 * (c (m, x_1)).re + (ener k m x * (Complex.I * c (m, x)).re ^ 2 + ∑ x_1 ∈ sq' N, (Complex.I * c (m, x)).re * mat W m.natAbs m.natAbs x x_1 * (Complex.I * c (m, x_1)).re)
  rw [add_add_add_comm, ← sum_add_distrib]; congr 1
  --> ⊢ ener k m x * ‖c (m, x)‖ ^ 2 = ener k m x * (c (m, x)).re ^ 2 + ener k m x * (Complex.I * c (m, x)).re ^ 2
  · simp [Complex.sq_norm, Complex.normSq_apply]; /-> ⊢ ener k m x * ((c (m, x)).re * (c (m, x)).re + (c (m, x)).im * (c (m, x)).im) = ener k m x * (c (m, x)).re ^ 2 + ener k m x * (c (m, x)).im ^ 2 -/ ring
  --> ⊢ … = ∑ x_1 ∈ sq' N, (… + …)
  · exact sum_congr rfl fun _ _ => by simp; /-> x✝ : x✝¹ ∈ sq' N  ⊢ ((c (m, x)).re * (c (m, x✝¹)).re + (c (m, x)).im * (c (m, x✝¹)).im) * mat W m.natAbs m.natAbs x x✝¹ = (c (m, x)).re * mat W m.natAbs m.natAbs x x✝¹ * (c (m, x✝¹)).re + (c (m, x)).im * mat W m.natAbs m.natAbs x x✝¹ * (c (m, x✝¹)).im -/ ring

def Conts (q : (ℂ × ℝ → ℂ) → ℝ) : Prop := ∀ U, MemLp U 2 ν → Tendsto (fun N => q (expan N fun i => ip (Eb i) U)) atTop (nhds (q U))

lemma ip_mul (g U : ℂ × ℝ → ℂ) (c : ℂ) : ip g (fun p => c * U p) = c * ip g U := by simp only [ip, mul_left_comm _ c, integral_const_mul]

lemma one_body (h : 0 < κ) {W : ℝ × ℝ → ℝ} (hW : Measurable W) {C : ℝ} (hC : ∀ p, |W p| ≤ C) {q : (ℂ × ℝ → ℂ) → ℝ} (hq : Conts q)
    (H : ∀ᶠ N in atTop, ∀ c : Ix → ℂ, 0 ≤ ∑ m ∈ Icc (-(N : ℕ) : ℤ) N, chan (κ ^ 2 / 2) W N m (fun x => (c (m, x)).re) + q (expan N c))
    {u : Space → ℂ} (hu : ContDiff ℝ (⊤ : ℕ∞) u) (hc : HasCompactSupport u) :
    0 ≤ (∫ x, ∑ k, ‖Dk u k x‖ ^ 2 / 2 - 750 * ‖u x‖ ^ 2) + (∫ x, box κ (fun p => W (normSq p.1, p.2)) x * ‖u x‖ ^ 2) +
      om κ * (q (fun p => u (pt κ p)) + q fun p => Complex.I * u (pt κ p)) := by
  have hU := (good_cpt (hu.continuous.comp cont_pt) (hc.comp_homeomorph (coH h).symm)).memLp
  --> hU : MemLp (u ∘ pt κ) 2 ν
  have e : ∫ x, box κ (fun p => W (normSq p.1, p.2)) x * ‖u x‖ ^ 2 = om κ * ∫ p, W (normSq p.1, p.2) * ‖u (pt κ p)‖ ^ 2 ∂ν := by
    rw [← smul_eq_mul, ← int_box h]; /-> ⊢ … = ∫ (x : Space), box κ (fun p => …) x -/ simp [box, pt_co h]
  rw [e]
  --> ⊢ 0 ≤ … + om κ * ∫ (p : ℂ × ℝ), W (normSq p.1, p.2) * ‖u (pt κ p)‖ ^ 2 ∂ν + …
  refine ge_of_tendsto ((((tendsto_pot hU (W := fun p => W (normSq p.1, p.2)) (by fun_prop) fun p => hC _).const_mul _).const_add _).add
    (((hq _ hU).add (hq _ (hU.const_mul Complex.I))).const_mul _)) (H.mono fun N hN => ?_)
  --> N : ℕ
  --> hN : ∀ (c : Ix → ℂ), 0 ≤ (∑ m ∈ Icc (-↑N) ↑N, chan (κ ^ 2 / 2) W N m fun x => (c (m, x)).re) + q (expan N c)
  --> ⊢ 0 ≤ … + om κ * ∫ (p : ℂ × ℝ), W (normSq p.1, p.2) * ‖expan N (fun i => ip (Eb i) (u ∘ pt κ)) p‖ ^ 2 ∂ν + om κ * (q (expan N fun i => ip (Eb i) (u ∘ pt κ)) + q (expan N fun i => ip (Eb i) fun x => Complex.I * (u ∘ pt κ) x))
  simp only [ip_mul, Function.comp_def]
  --> ⊢ 0 ≤ … + om κ * ∫ (p : ℂ × ℝ), W (normSq p.1, p.2) * ‖expan N (fun i => ip (Eb i) fun x => u (pt κ x)) p‖ ^ 2 ∂ν + om κ * (q (expan N fun i => ip (Eb i) fun x => u (pt κ x)) + q (expan N fun i => Complex.I * ip (Eb i) fun x => u (pt κ x)))
  grw [← kin_space h hu hc (cube N)]
  --> ⊢ 0 ≤ om κ * ∑ i ∈ cube N, ener (κ ^ 2 / 2) i.1 i.2 * ‖ip (Eb i) fun p => u (pt κ p)‖ ^ 2 + … + …
  rw [← mul_add, pot_expan hW hC, ← mul_add, add_add_add_comm]
  --> ⊢ 0 ≤ om κ * ((∑ m ∈ Icc (-↑N) ↑N, chan (κ ^ 2 / 2) W N m fun x => (ip (Eb (m, x)) fun p => u (pt κ p)).re) + … + ((∑ m ∈ Icc (-↑N) ↑N, chan (κ ^ 2 / 2) W N m fun x => (Complex.I * ip (Eb (m, x)) fun p => u (pt κ p)).re) + …))
  exact mul_nonneg om_pos.le (add_nonneg (hN fun i => ip (Eb i) fun p => u (pt κ p)) (hN fun i => Complex.I * ip (Eb i) fun p => u (pt κ p)))

end
end Be
end

-- Module Fk
section
namespace Be
open Finset Numerics Real QM Filter QM.Fock
open Complex (normSq)
open scoped ComplexConjugate RealInnerProductSpace
noncomputable section

/-- The complexified Fock space, as a real space. -/
def CF := Fock × Fock
instance : AddCommGroup CF := inferInstanceAs (AddCommGroup (Fock × Fock))
instance : Module ℝ CF := inferInstanceAs (Module ℝ (Fock × Fock))
def CF.r : CF →ₗ[ℝ] Fock := LinearMap.fst ℝ Fock Fock
def CF.i : CF →ₗ[ℝ] Fock := LinearMap.snd ℝ Fock Fock
lemma CF.ext {v w : CF} (h : CF.r v = CF.r w) (k : CF.i v = CF.i w) : v = w := Prod.ext h k

@[instance_reducible] def CF.core : PreInnerProductSpace.Core ℝ CF where
  inner v w := ⟪CF.r v, CF.r w⟫ + ⟪CF.i v, CF.i w⟫
  conj_inner_symm v w := by simp [real_inner_comm]
  re_inner_nonneg v := add_nonneg real_inner_self_nonneg real_inner_self_nonneg
  add_left u v w := by simp only [map_add, inner_add_left]; /-> ⊢ ⟪r u, r w⟫ + ⟪r v, r w⟫ + (⟪i u, i w⟫ + ⟪i v, i w⟫) = ⟪r u, r w⟫ + ⟪i u, i w⟫ + (⟪r v, r w⟫ + ⟪i v, i w⟫) -/ ring
  smul_left v w c := by simp [real_inner_smul_left, mul_add]
instance : SeminormedAddCommGroup CF := InnerProductSpace.Core.toSeminormedAddCommGroup (c := CF.core)
instance : InnerProductSpace ℝ CF := .ofCore CF.core
lemma CF.inner_eq (v w : CF) : ⟪v, w⟫ = ⟪CF.r v, CF.r w⟫ + ⟪CF.i v, CF.i w⟫ := rfl

def cx (a b : Module.End ℝ Fock) (e : ℝ) : Module.End ℝ CF := LinearMap.prod (a ∘ₗ CF.r - e • b ∘ₗ CF.i) (a ∘ₗ CF.i + e • b ∘ₗ CF.r)
lemma cx_r (a b : Module.End ℝ Fock) (e : ℝ) (v : CF) : CF.r (cx a b e v) = a (CF.r v) - e • b (CF.i v) := rfl
lemma cx_i (a b : Module.End ℝ Fock) (e : ℝ) (v : CF) : CF.i (cx a b e v) = a (CF.i v) + e • b (CF.r v) := rfl

def κ₀ : ℝ := π / 4.4
lemma κ₀_pos : 0 < κ₀ := by unfold κ₀; /-> ⊢ 0 < π / 4.4 -/ positivity

scoped notation "Fn" => ℂ × ℝ → ℂ
variable {f g g' : Fn}

def orb (g : Fn) (x : Space) : ℂ := box κ₀ g x / (√(om κ₀) : ℝ)

lemma meas_box {F : Type*} [NormedAddCommGroup F] [MeasurableSpace F] {f : ℂ × ℝ → F} (h : Measurable f) : Measurable (box κ₀ f) :=
  Measurable.ite (cont_co.snd.measurable measurableSet_Ioc) (h.comp cont_co.measurable) measurable_const

lemma Bd.box (h : Bd f) : Bd (box κ₀ f) := ⟨meas_box h.1, h.2.imp fun C k x => by
  --> ⊢ ‖Be.box κ₀ f x‖ ≤ C
  unfold Be.box; split_ifs; /-> h✝ : (co κ₀ x).2 ∈ Set.Ioc 0 π  ⊢ ‖f (co κ₀ x)‖ ≤ C -/ exacts [k _, norm_zero.trans_le ((norm_nonneg _).trans (k 0))]⟩

lemma Good.rapid (h : Good g) : Rapid (fun x => (orb g x).re) ∧ Rapid fun x => (orb g x).im := by
  obtain ⟨m, C, h⟩ := h
  --> m : Measurable g;  C : ℝ;  h : ∀ (p : ℂ × ℝ), ‖g p‖ ≤ C * rexp (-(1 / 4) * ‖p.1‖ ^ 2)
  have m : Measurable (orb g) := (meas_box m).div_const _
  have hC : 0 ≤ C := by simpa using (norm_nonneg _).trans (h 0)
  have R : Rapid fun x : Space => C * (exp (187.5 * (π ^ 2 / κ₀ ^ 2)) * exp (-187.5 * ‖x - 0‖ ^ 2)) / √(om κ₀) := by fun_prop (disch := positivity)
  have : ∀ x, ‖orb g x‖ ≤ C * (exp (187.5 * (π ^ 2 / κ₀ ^ 2)) * exp (-187.5 * ‖x - 0‖ ^ 2)) / √(om κ₀) := fun x => by
    --> x : Space
    --> ⊢ ‖orb g x‖ ≤ C * (rexp (187.5 * (π ^ 2 / κ₀ ^ 2)) * rexp (-187.5 * ‖x - 0‖ ^ 2)) / √(om κ₀)
    rw [orb, norm_div, Complex.norm_of_nonneg (sqrt_nonneg _), box]; gcongr
    --> ⊢ ‖if (co κ₀ x).2 ∈ Set.Ioc 0 π then g (co κ₀ x) else 0‖ ≤ …
    split_ifs with hx
    --> hx : (co κ₀ x).2 ∈ Set.Ioc 0 π
    --> ⊢ ‖g (co κ₀ x)‖ ≤ C * (rexp (187.5 * (π ^ 2 / κ₀ ^ 2)) * rexp (-187.5 * ‖x - 0‖ ^ 2))
    · grw [h, ← exp_add, dist_co κ₀_pos]; gcongr C * exp ?_
      --> ⊢ -(1 / 4) * ‖(co κ₀ x).1‖ ^ 2 ≤ 187.5 * (π ^ 2 / κ₀ ^ 2) + -187.5 * (normSq ((co κ₀ x).1 - (co κ₀ 0).1) / 750 + ((co κ₀ x).2 - (co κ₀ 0).2) ^ 2 / κ₀ ^ 2)
      rw [show co κ₀ 0 = (0, π / 2) by simp [co], sub_zero, Complex.normSq_eq_norm_sq]
      --> ⊢ -(1 / 4) * ‖(co κ₀ x).1‖ ^ 2 ≤ 187.5 * (π ^ 2 / κ₀ ^ 2) + -187.5 * (‖(co κ₀ x).1‖ ^ 2 / 750 + ((co κ₀ x).2 - (0, π / 2).2) ^ 2 / κ₀ ^ 2)
      have : ((co κ₀ x).2 - π / 2) ^ 2 / κ₀ ^ 2 ≤ π ^ 2 / κ₀ ^ 2 := by gcongr ?_ / _; /-> ⊢ ((co κ₀ x).2 - π / 2) ^ 2 ≤ π ^ 2 -/ nlinarith [hx.1, hx.2]
      linarith
    --> hx : (co κ₀ x).2 ∉ Set.Ioc 0 π
    --> ⊢ ‖0‖ ≤ C * (rexp (187.5 * (π ^ 2 / κ₀ ^ 2)) * rexp (-187.5 * ‖x - 0‖ ^ 2))
    · rw [norm_zero]; /-> ⊢ 0 ≤ C * (rexp (187.5 * (π ^ 2 / κ₀ ^ 2)) * rexp (-187.5 * ‖x - 0‖ ^ 2)) -/ positivity
  exact ⟨R.mono (by fun_prop) fun x => (Complex.abs_re_le_norm _).trans (this x), R.mono (by fun_prop) fun x => (Complex.abs_im_le_norm _).trans (this x)⟩

def An (g : Fn) := cx (destroy 1 fun x => (orb g x).re) (destroy 1 fun x => (orb g x).im) (-1)
def Cr (g : Fn) := cx (create 1 fun x => (orb g x).re) (create 1 fun x => (orb g x).im) 1
def Mu (f : Fn) (e : ℝ) := cx (number 1 fun x => (box κ₀ f x).re) (number 1 fun x => (box κ₀ f x).im) e

lemma inner_Cr (g : Fn) (v w : CF) : ⟪Cr g v, w⟫ = ⟪v, An g w⟫ := by
  simp only [CF.inner_eq, An, Cr, cx_r, cx_i, inner_add_left, inner_sub_left, inner_add_right, inner_sub_right, real_inner_smul_left, real_inner_smul_right, inner_create]; ring

lemma An_An (g g' : Fn) (v : CF) : An g (An g' v) = -An g' (An g v) := by
  apply CF.ext <;> simp only [An, cx_r, cx_i, map_add, map_sub, map_smul, map_neg, destroy_destroy (f := fun x => (orb g x).re), destroy_destroy (f := fun x => (orb g x).im)] <;> module

lemma int_parts {a b : Space → ℂ} (ha : Rapid (fun x => (a x).re) ∧ Rapid fun x => (a x).im) (hb : Rapid (fun x => (b x).re) ∧ Rapid fun x => (b x).im) :
    (∫ x, conj (a x) * b x).re = (∫ x, (a x).re * (b x).re) + ∫ x, (a x).im * (b x).im ∧
    (∫ x, conj (a x) * b x).im = (∫ x, (a x).re * (b x).im) - ∫ x, (a x).im * (b x).re := by
  have I : ∀ {f g : Space → ℝ}, Rapid f → Rapid g → Integrable fun x => f x * g x := fun h k => (h.mul_slow k.slow).integrable
  have : Integrable fun x => conj (a x) * b x := Integrable.re_im_iff.1 ⟨by simpa using (I ha.1 hb.1).fun_add (I ha.2 hb.2), by simpa using (I ha.1 hb.2).fun_add (I ha.2 hb.1).neg⟩
  rw [← integral_add (I ha.1 hb.1) (I ha.2 hb.2), ← integral_sub (I ha.1 hb.2) (I ha.2 hb.1)]
  --> ⊢ … = ∫ (a_1 : Space), (a a_1).re * (b a_1).re + (a a_1).im * (b a_1).im ∂volume ∧ … = ∫ (a_1 : Space), (a a_1).re * (b a_1).im - (a a_1).im * (b a_1).re ∂volume
  exact ⟨(integral_re this).symm.trans (by simp), (integral_im this).symm.trans (by simp [sub_eq_add_neg])⟩

lemma An_Cr (h : Good g) (h' : Good g') {r : ℝ} (e : ip g g' = r) (v : CF) : An g (Cr g' v) = r • v - Cr g' (An g v) := by
  have : ∫ x, conj (orb g x) * orb g' x = r := by
    have k := int_box κ₀_pos fun p => conj (g p) * g' p / (om κ₀ : ℂ)
    --> k : ∫ (x : Space), box κ₀ (fun p => (starRingEnd ℂ) (g p) * g' p / ↑(om κ₀)) x = om κ₀ • ∫ (p : ℂ × ℝ), (starRingEnd ℂ) (g p) * g' p / ↑(om κ₀) ∂ν
    rw [integral_div, ← ip, e, Complex.real_smul, mul_div_cancel₀ _ (by exact_mod_cast om_pos.ne')] at k
    --> k : ∫ (x : Space), box κ₀ (fun p => (starRingEnd ℂ) (g p) * g' p / ↑(om κ₀)) x = ↑r
    rw [← k]; congr 1; ext x; simp only [orb, box]; split_ifs
    --> x : Space;  h✝ : (co κ₀ x).2 ∈ Set.Ioc 0 π
    --> ⊢ (starRingEnd ℂ) (g (co κ₀ x) / ↑√(om κ₀)) * (g' (co κ₀ x) / ↑√(om κ₀)) = (starRingEnd ℂ) (g (co κ₀ x)) * g' (co κ₀ x) / ↑(om κ₀)
    · rw [map_div₀, Complex.conj_ofReal, div_mul_div_comm, ← Complex.ofReal_mul, mul_self_sqrt om_pos.le]
    --> x : Space;  h✝ : (co κ₀ x).2 ∉ Set.Ioc 0 π  ⊢ (starRingEnd ℂ) (0 / ↑√(om κ₀)) * (0 / ↑√(om κ₀)) = 0
    · simp
  obtain ⟨a, b⟩ := int_parts h.rapid h'.rapid
  --> a : (∫ (x : Space), (starRingEnd ℂ) (orb g x) * orb g' x).re = (∫ (x : Space), (orb g x).re * (orb g' x).re) + ∫ (x : Space), (orb g x).im * (orb g' x).im
  --> b : (∫ (x : Space), (starRingEnd ℂ) (orb g x) * orb g' x).im = (∫ (x : Space), (orb g x).re * (orb g' x).im) - ∫ (x : Space), (orb g x).im * (orb g' x).re
  rw [this] at a b; simp only [Complex.ofReal_re, Complex.ofReal_im] at a b
  --> a : r = (∫ (x : Space), (orb g x).re * (orb g' x).re) + ∫ (x : Space), (orb g x).im * (orb g' x).im
  --> b : 0 = (∫ (x : Space), (orb g x).re * (orb g' x).im) - ∫ (x : Space), (orb g x).im * (orb g' x).re
  apply CF.ext <;> simp only [An, Cr, cx_r, cx_i, map_add, map_sub, map_smul, destroy_create _ _ _ h.rapid.1 h'.rapid.1, destroy_create _ _ _ h.rapid.1 h'.rapid.2,
    destroy_create _ _ _ h.rapid.2 h'.rapid.1, destroy_create _ _ _ h.rapid.2 h'.rapid.2, if_true, a, sub_eq_zero.1 b.symm] <;> module

lemma Bd.parts (h : Bd f) : ∃ C, Measurable (fun x => (Be.box κ₀ f x).re) ∧ Measurable (fun x => (Be.box κ₀ f x).im) ∧
    (∀ x, |(Be.box κ₀ f x).re| ≤ C) ∧ ∀ x, |(Be.box κ₀ f x).im| ≤ C := by
  obtain ⟨m, C, h⟩ := h.box
  --> m : Measurable (Be.box κ₀ f);  C : ℝ;  h : ∀ (z : Space), ‖Be.box κ₀ f z‖ ≤ C
  exact ⟨C, by fun_prop, by fun_prop, fun x => (Complex.abs_re_le_norm _).trans (h x), fun x => (Complex.abs_im_le_norm _).trans (h x)⟩

lemma Bd.star (h : Bd f) : Bd fun p => conj (f p) := ⟨Complex.continuous_conj.measurable.comp h.1, by simpa using h.2⟩

lemma inner_Mu (h : Bd f) (v w : CF) : ⟪Mu f 1 v, w⟫ = ⟪v, Mu f (-1) w⟫ := by
  obtain ⟨C, a, b, c, d⟩ := h.parts
  --> C : ℝ;  a : Measurable fun x => (box κ₀ f x).re;  b : Measurable fun x => (box κ₀ f x).im
  --> c : ∀ (x : Space), |(box κ₀ f x).re| ≤ C;  d : ∀ (x : Space), |(box κ₀ f x).im| ≤ C
  simp only [CF.inner_eq, Mu, cx_r, cx_i, inner_add_left, inner_sub_left, inner_add_right, inner_sub_right, real_inner_smul_left, real_inner_smul_right,
    inner_number _ _ _ a c, inner_number _ _ _ b d]; ring

lemma An_Mu (h : Bd f) (hg : Good g) (e : ℝ) {f' : Fn} (he : ∀ p, (f' p).re = (f p).re ∧ (f' p).im = -e * (f p).im) (v : CF) :
    An g (Mu f e v) - Mu f e (An g v) = An (fun p => f' p * g p) v := by
  obtain ⟨C, a, b, c, d⟩ := h.parts
  --> C : ℝ;  a : Measurable fun x => (box κ₀ f x).re;  b : Measurable fun x => (box κ₀ f x).im
  --> c : ∀ (x : Space), |(box κ₀ f x).re| ≤ C;  d : ∀ (x : Space), |(box κ₀ f x).im| ≤ C
  have lin : ∀ {x y z : Space → ℝ} (t : ℝ), Rapid x → Rapid y → (∀ p, z p = x p + t * y p) → ∀ w, destroy 1 z w = destroy 1 x w + t • destroy 1 y w := fun {x y z} t hx hy hz w => by
    --> x y z : Space → ℝ;  t : ℝ;  hx : Rapid x;  hy : Rapid y;  hz : ∀ (p : Space), z p = x p + t * y p
    --> w : Fock  ⊢ (destroy 1 z) w = (destroy 1 x) w + t • (destroy 1 y) w
    simpa [funext hz] using destroy_sum 1 w (I := univ) (F := ![x, y]) (by simp [hx, hy]) ![1, t]
  have l1 := lin (z := fun x => (orb (fun p => f' p * g p) x).re) e (hg.rapid.1.slow_mul (.of_bounded a _ c)) (hg.rapid.2.slow_mul (.of_bounded b _ d)) fun x => by
    --> x : Space
    --> ⊢ (orb (fun p => f' p * g p) x).re = (box κ₀ f x).re * (orb g x).re + e * ((box κ₀ f x).im * (orb g x).im)
    simp only [orb, box]; split_ifs <;> simp [he]; /-> h✝ : (co κ₀ x).2 ∈ Set.Ioc 0 π  ⊢ ((f (co κ₀ x)).re * (g (co κ₀ x)).re + e * (f (co κ₀ x)).im * (g (co κ₀ x)).im) / √(om κ₀) = (f (co κ₀ x)).re * ((g (co κ₀ x)).re / √(om κ₀)) + e * ((f (co κ₀ x)).im * ((g (co κ₀ x)).im / √(om κ₀))) -/ ring
  --> l1 : ∀ (w : Fock), (destroy 1 fun x => (orb (fun p => f' p * g p) x).re) w = (destroy 1 fun x => (box κ₀ f x).re * (orb g x).re) w + e • (destroy 1 fun x => (box κ₀ f x).im * (orb g x).im) w
  have l2 := lin (z := fun x => (orb (fun p => f' p * g p) x).im) (-e) (hg.rapid.2.slow_mul (.of_bounded a _ c)) (hg.rapid.1.slow_mul (.of_bounded b _ d)) fun x => by
    --> x : Space
    --> ⊢ (orb (fun p => f' p * g p) x).im = (box κ₀ f x).re * (orb g x).im + -e * ((box κ₀ f x).im * (orb g x).re)
    simp only [orb, box]; split_ifs <;> simp [he]; /-> h✝ : (co κ₀ x).2 ∈ Set.Ioc 0 π  ⊢ ((f (co κ₀ x)).re * (g (co κ₀ x)).im + -(e * (f (co κ₀ x)).im * (g (co κ₀ x)).re)) / √(om κ₀) = (f (co κ₀ x)).re * ((g (co κ₀ x)).im / √(om κ₀)) + -(e * ((f (co κ₀ x)).im * ((g (co κ₀ x)).re / √(om κ₀)))) -/ ring
  --> l2 : ∀ (w : Fock), (destroy 1 fun x => (orb (fun p => f' p * g p) x).im) w = (destroy 1 fun x => (box κ₀ f x).re * (orb g x).im) w + -e • (destroy 1 fun x => (box κ₀ f x).im * (orb g x).re) w
  apply CF.ext <;> simp only [An, Mu, cx_r, cx_i, map_add, map_sub, map_smul, l1, l2, number_destroy _ _ _ hg.rapid.1 a c, number_destroy _ _ _ hg.rapid.2 a c,
    number_destroy _ _ _ hg.rapid.1 b d, number_destroy _ _ _ hg.rapid.2 b d, if_true] <;> module

structure St where
  ψ : Config 40 → ℂ
  smooth : ContDiff ℝ (⊤ : ℕ∞) ψ
  cpt : HasCompactSupport ψ
  pr : Pauli 0 fun x => (ψ x).re
  pi : Pauli 0 fun x => (ψ x).im
  one : ∫ x, ‖ψ x‖ ^ 2 = 1

namespace St
variable (S : St)
lemma tr : Test fun x => (S.ψ x).re := ⟨Complex.reCLM.contDiff.comp S.smooth, S.cpt.comp_left rfl⟩
lemma ti : Test fun x => (S.ψ x).im := ⟨Complex.imCLM.contDiff.comp S.smooth, S.cpt.comp_left rfl⟩
lemma rapid_sq : Rapid fun x => ‖S.ψ x‖ ^ 2 := by
  simpa [Complex.sq_norm, Complex.normSq_apply] using (S.tr.rapid.mul_slow S.tr.rapid.slow).add (S.ti.rapid.mul_slow S.ti.rapid.slow)

def Ψ : CF := (embed 0 fun x => (S.ψ x).re, embed 0 fun x => (S.ψ x).im)
lemma Ψ_r : CF.r S.Ψ = embed 0 fun x => (S.ψ x).re := rfl
lemma Ψ_i : CF.i S.Ψ = embed 0 fun x => (S.ψ x).im := rfl

/-- `v` stands for the function `φ`. -/
inductive Emb : (Config 40 → ℝ) → Fock → Prop
  | gen {φ} : Rapid φ → Pauli 0 φ → Emb φ (embed 0 φ)
  | add {φ χ v w} (t : ℝ) : Emb φ v → Emb χ w → Emb (fun x => φ x + t * χ x) (v + t • w)

lemma Emb.inner {φ χ v w} (h : Emb φ v) (k : Emb χ w) : HasI volume (fun x => φ x * χ x) ⟪v, w⟫ := by
  induction h with
  --> φ✝ : (Fin 40 → Space) → ℝ;  a : Rapid φ✝;  b : Pauli 0 φ✝
  --> ⊢ HasI volume (fun x => φ✝ x * χ x) ⟪embed 0 φ✝, w⟫
  | gen a b => induction k with
    --> a : Rapid φ✝¹;  b : Pauli 0 φ✝¹;  c : Rapid φ✝;  d : Pauli 0 φ✝
    --> ⊢ HasI volume (fun x => φ✝¹ x * φ✝ x) ⟪embed 0 φ✝¹, embed 0 φ✝⟫
    | gen c d => exact ⟨(a.mul_slow c.slow).integrable, (inner_embed b a c).symm⟩
    --> a : Rapid φ✝¹;  b : Pauli 0 φ✝¹;  t : ℝ;  a✝¹ : Emb φ✝ v✝;  a✝ : Emb χ✝ w✝
    --> i : HasI volume (fun x => φ✝¹ x * φ✝ x) ⟪embed 0 φ✝¹, v✝⟫
    --> j : HasI volume (fun x => φ✝¹ x * χ✝ x) ⟪embed 0 φ✝¹, w✝⟫
    --> ⊢ HasI volume (fun x => φ✝¹ x * (fun x => φ✝ x + t * χ✝ x) x) ⟪embed 0 φ✝¹, v✝ + t • w✝⟫
    | add t _ _ i j => exact (i.add (j.mul t)).congr (fun _ => by ring) (by rw [inner_add_right, real_inner_smul_right])
  --> t : ℝ;  a✝¹ : Emb φ✝ v✝;  a✝ : Emb χ✝ w✝;  i : HasI volume (fun x => φ✝ x * χ x) ⟪v✝, w⟫
  --> j : HasI volume (fun x => χ✝ x * χ x) ⟪w✝, w⟫
  --> ⊢ HasI volume (fun x => (fun x => φ✝ x + t * χ✝ x) x * χ x) ⟪v✝ + t • w✝, w⟫
  | add t _ _ i j => exact (i.add (j.mul t)).congr (fun _ => by ring) (by rw [inner_add_left, real_inner_smul_left])

def CEmb (φ : Config 40 → ℂ) (v : CF) : Prop := Emb (fun x => (φ x).re) (CF.r v) ∧ Emb (fun x => (φ x).im) (CF.i v)

lemma CEmb.inner {φ χ v w} (h : CEmb φ v) (k : CEmb χ w) : HasI volume (fun x => (φ x).re * (χ x).re + (φ x).im * (χ x).im) ⟪v, w⟫ :=
  (h.1.inner k.1).add (h.2.inner k.2)

lemma emb : CEmb S.ψ S.Ψ := ⟨.gen S.tr.rapid S.pr, .gen S.ti.rapid S.pi⟩

lemma norm_Ψ : ‖S.Ψ‖ ^ 2 = 1 := by
  rw [← real_inner_self_eq_norm_sq, ← (S.emb.inner S.emb).2, ← S.one]; /-> ⊢ ∫ (x : Config 40), (fun x => (S.ψ x).re * (S.ψ x).re + (S.ψ x).im * (S.ψ x).im) x = ∫ (x : Config 40), ‖S.ψ x‖ ^ 2 -/ simp [Complex.sq_norm, Complex.normSq_apply]

lemma emb_Mu (h : Bd f) (e : ℝ) : CEmb (fun x => ⟨(∑ i, box κ₀ f (x i)).re, e * (∑ i, box κ₀ f (x i)).im⟩ * S.ψ x) (Mu f e S.Ψ) := by
  obtain ⟨C, a, b, c, d⟩ := h.parts
  --> C : ℝ;  a : Measurable fun x => (box κ₀ f x).re;  b : Measurable fun x => (box κ₀ f x).im
  --> c : ∀ (x : Space), |(box κ₀ f x).re| ≤ C;  d : ∀ (x : Space), |(box κ₀ f x).im| ≤ C
  have key : ∀ {v : Space → ℝ} {φ : Config 40 → ℝ}, Measurable v → (∀ x, |v x| ≤ C) → Rapid φ → Pauli 0 φ → Emb (fun x => (∑ i, v (x i)) * φ x) (number 1 v (embed 0 φ)) := fun {v φ} a c r p => by
    --> v : Space → ℝ;  φ : Config 40 → ℝ;  a : Measurable v;  c : ∀ (x : Space), |v x| ≤ C;  r : Rapid φ
    --> p : Pauli 0 φ  ⊢ Emb (fun x => (∑ i, v (x i)) * φ x) ((number 1 v) (embed 0 φ))
    rw [number_embed _ r a c]; simp only [spin, Nat.not_lt_zero, if_false, filter_true]
    --> ⊢ Emb (fun x => (∑ i, v (x i)) * φ x) (embed 0 fun x => (∑ i, v (x i)) * φ x)
    exact .gen (r.slow_mul (.sum _ fun i _ => .of_bounded (by fun_prop) C fun _ => c _)) fun i j h k x => by
      --> i j : Fin 40;  h : i ≠ j;  k : ↑i < 0 ↔ ↑j < 0;  x : Fin 40 → Space
      --> ⊢ (∑ i_1, v ((x ∘ ⇑(Equiv.swap i j)) i_1)) * φ (x ∘ ⇑(Equiv.swap i j)) = -((∑ i, v (x i)) * φ x)
      beta_reduce; rw [p i j h k, mul_neg]; congr 2; /-> ⊢ ∑ i_1, v ((x ∘ ⇑(Equiv.swap i j)) i_1) = ∑ i, v (x i) -/ exact Equiv.sum_comp (Equiv.swap i j) fun i => v (x i)
  constructor
  --> ⊢ Emb (fun x => (… x).re) (CF.r ((Mu f e) S.Ψ))
  · convert (key a c S.tr.rapid S.pr).add (-e) (key b d S.ti.rapid S.pi) using 1
    --> ⊢ … = fun x => (∑ i, (box κ₀ f (x i)).re) * (S.ψ x).re + -e * ((∑ i, (box κ₀ f (x i)).im) * (S.ψ x).im)
    · ext x; simp; /-> x : Config 40  ⊢ … - (e * ∑ i, (box κ₀ f (x i)).im) * (S.ψ x).im = (∑ i, (box κ₀ f (x i)).re) * (S.ψ x).re + -(e * …) -/ ring
    --> ⊢ CF.r ((Mu f e) S.Ψ) = (number 1 fun x => (box κ₀ f x).re) (embed 0 fun x => (S.ψ x).re) + -e • (number 1 fun x => (box κ₀ f x).im) (embed 0 fun x => (S.ψ x).im)
    · rw [Mu, cx_r, Ψ_r, Ψ_i]; /-> ⊢ … - e • … = (number 1 fun x => (box κ₀ f x).re) (embed 0 fun x => (S.ψ x).re) + -e • (number 1 fun x => (box κ₀ f x).im) (embed 0 fun x => (S.ψ x).im) -/ module
  --> ⊢ Emb (fun x => (… x).im) (CF.i ((Mu f e) S.Ψ))
  · convert! (key a c S.ti.rapid S.pi).add e (key b d S.tr.rapid S.pr) using 1
    --> ⊢ … = fun x => (∑ i, (box κ₀ f (x i)).re) * (S.ψ x).im + e * ((∑ i, (box κ₀ f (x i)).im) * (S.ψ x).re)
    ext x; simp; /-> x : Config 40  ⊢ (e * ∑ i, (box κ₀ f (x i)).im) * (S.ψ x).re = e * ((∑ i, (box κ₀ f (x i)).im) * (S.ψ x).re) -/ ring

lemma Mu_normal (h : Bd f) (k : Bd g) : ⟪Mu f 1 S.Ψ, Mu g 1 S.Ψ⟫ = ⟪Mu f (-1) S.Ψ, Mu g (-1) S.Ψ⟫ := by
  rw [← ((S.emb_Mu h 1).inner (S.emb_Mu k 1)).2, ← ((S.emb_Mu h (-1)).inner (S.emb_Mu k (-1))).2]
  congr 1; ext x; simp only [Complex.mul_re, Complex.mul_im]; /-> x : Config 40  ⊢ (long) -/ ring

lemma Mu_norm (h : Bd f) (m : ℝ) : HasI volume (fun x => ‖∑ i, box κ₀ f (x i) - m‖ ^ 2 * ‖S.ψ x‖ ^ 2) (‖Mu f 1 S.Ψ - m • S.Ψ‖ ^ 2) := by
  rw [← real_inner_self_eq_norm_sq]
  --> ⊢ HasI volume … ⟪(Mu f 1) S.Ψ - m • S.Ψ, (Mu f 1) S.Ψ - m • S.Ψ⟫
  refine ((((S.emb_Mu h 1).inner (S.emb_Mu h 1)).sub (((S.emb_Mu h 1).inner S.emb).mul (2 * m))).add ((S.emb.inner S.emb).mul (m ^ 2))).congr (fun x => ?_) ?_
  --> x : Config 40  ⊢ (long)
  · simp only [Complex.sq_norm, Complex.normSq_apply, Complex.mul_re, Complex.mul_im, Complex.sub_re, Complex.sub_im, Complex.ofReal_re, Complex.ofReal_im]; ring
  --> ⊢ ⟪(Mu f 1) S.Ψ, (Mu f 1) S.Ψ⟫ - 2 * m * ⟪(Mu f 1) S.Ψ, S.Ψ⟫ + m ^ 2 * ⟪S.Ψ, S.Ψ⟫ = …
  · simp only [real_inner_sub_sub_self, real_inner_smul_left, real_inner_smul_right]; /-> ⊢ … = ⟪(Mu f 1) S.Ψ, (Mu f 1) S.Ψ⟫ - 2 * (m * ⟪(Mu f 1) S.Ψ, S.Ψ⟫) + m * (m * ⟪S.Ψ, S.Ψ⟫) -/ ring

inductive Lin : (Fn → ℝ) → CF → Prop
  | gen {g : Fn} : Good g → Lin (fun U => (ip g U).re) (An g S.Ψ)
  | zero : Lin (fun _ => 0) 0
  | add {a b v w} : Lin a v → Lin b w → Lin (fun U => a U + b U) (v + w)
  | mul {a v} (t : ℝ) : Lin a v → Lin (fun U => t * a U) (t • v)

lemma Lin.sum {ι : Type*} (s : Finset ι) {a : ι → Fn → ℝ} {v : ι → CF} (h : ∀ i ∈ s, S.Lin (a i) (v i)) : S.Lin (fun U => ∑ i ∈ s, a i U) (∑ i ∈ s, v i) := by
  classical
  induction s using Finset.induction_on with
  --> h : ∀ i ∈ ∅, S.Lin (a i) (v i)  ⊢ S.Lin (fun U => ∑ i ∈ ∅, a i U) (∑ i ∈ ∅, v i)
  | empty => exact .zero
  --> i : ι;  hi : i ∉ s
  --> ih : (∀ i ∈ s, S.Lin (a i) (v i)) → S.Lin (fun U => ∑ i ∈ s, a i U) (∑ i ∈ s, v i)
  --> h : ∀ i_1 ∈ insert i s, S.Lin (a i_1) (v i_1)
  --> ⊢ S.Lin (fun U => ∑ i ∈ insert i s, a i U) (∑ i ∈ insert i s, v i)
  | insert i s hi ih => simp only [sum_insert hi]; /-> ⊢ S.Lin (fun U => a i U + ∑ i ∈ s, a i U) (v i + ∑ i ∈ s, v i) -/ exact (h i (by simp)).add (ih fun j hj => h j (by simp [hj]))

/-- The mean of the one-body form `q` is `Q`. -/
def Rep (q : Fn → ℝ) (Q : ℝ) : Prop := Conts q ∧ ∃ R : Fin 40 → ℝ, ∑ i, R i = Q ∧ ∀ i, HasI (Slice.one i).rest
  (fun x => om κ₀ * (q (fun p => S.ψ (Function.update x i (pt κ₀ p))) + q fun p => Complex.I * S.ψ (Function.update x i (pt κ₀ p)))) (R i)

variable {S} {q r : Fn → ℝ} {Q R : ℝ}
lemma Rep.zero : S.Rep (fun _ => 0) 0 := ⟨fun _ _ => tendsto_const_nhds, 0, by simp, fun i => by simp [HasI]⟩
lemma Rep.add : S.Rep q Q → S.Rep r R → S.Rep (fun U => q U + r U) (Q + R)
  | ⟨a, A, b, c⟩, ⟨d, B, e, f⟩ => ⟨fun U h => (a U h).add (d U h), fun i => A i + B i, by rw [sum_add_distrib, b, e], fun i => ((c i).add (f i)).congr fun _ => by ring⟩
lemma Rep.mul (t : ℝ) : S.Rep q Q → S.Rep (fun U => t * q U) (t * Q)
  | ⟨a, A, b, c⟩ => ⟨fun U h => (a U h).const_mul t, fun i => t * A i, by rw [← mul_sum, b], fun i => ((c i).mul t).congr fun _ => by ring⟩
lemma Rep.congr (h : S.Rep q Q) (e : ∀ U, q U = r U) (e' : Q = R := by rfl) : S.Rep r R := funext e ▸ e' ▸ h
lemma Rep.sub (h : S.Rep q Q) (k : S.Rep r R) : S.Rep (fun U => q U - r U) (Q - R) := (h.add (k.mul (-1))).congr (fun _ => by ring) (by ring)
lemma Rep.sum {ι : Type*} (s : Finset ι) {a : ι → Fn → ℝ} {v : ι → ℝ} (h : ∀ i ∈ s, S.Rep (a i) (v i)) : S.Rep (fun U => ∑ i ∈ s, a i U) (∑ i ∈ s, v i) := by
  classical
  induction s using Finset.induction_on with
  --> h : ∀ i ∈ ∅, S.Rep (a i) (v i)  ⊢ S.Rep (fun U => ∑ i ∈ ∅, a i U) (∑ i ∈ ∅, v i)
  | empty => exact .zero
  --> i : ι;  hi : i ∉ s
  --> ih : (∀ i ∈ s, S.Rep (a i) (v i)) → S.Rep (fun U => ∑ i ∈ s, a i U) (∑ i ∈ s, v i)
  --> h : ∀ i_1 ∈ insert i s, S.Rep (a i_1) (v i_1)
  --> ⊢ S.Rep (fun U => ∑ i ∈ insert i s, a i U) (∑ i ∈ insert i s, v i)
  | insert i s hi ih => simp only [sum_insert hi]; /-> ⊢ S.Rep (fun U => a i U + ∑ i ∈ s, a i U) (v i + ∑ i ∈ s, v i) -/ exact (h i (by simp)).add (ih fun j hj => h j (by simp [hj]))

lemma slice_I (i : Fin 40) {G : Config 40 → ℝ} (h : Integrable G) : HasI (Slice.one i).rest (fun x => ∫ y, G (Function.update x i y)) (∫ x, G x) := by
  simpa [HasI] using (Slice.one i).fubini h

lemma rep_gen (hg : Good g) (hg' : Good g') : S.Rep (fun U => (ip g U).re * (ip g' U).re) ⟪An g S.Ψ, An g' S.Ψ⟫ := by
  have ct : ∀ {g}, Good g → Conts fun U => (ip g U).re := fun h U hU => (Complex.continuous_re.tendsto _).comp (((converge hU).2 _ h.memLp).comp tendsto_cube)
  refine ⟨fun U h => (ct hg U h).mul (ct hg' U h), ?_⟩
  --> ⊢ ∃ R, ∑ i, R i = ⟪(An g) S.Ψ, (An g') S.Ψ⟫ ∧ ∀ (i : Fin 40), HasI (Slice.one i).rest (fun x => om κ₀ * ((… fun p => S.ψ (Function.update x i (pt κ₀ p))) + (fun U => (ip g U).re * (ip g' U).re) fun p => Complex.I * S.ψ (Function.update x i (pt κ₀ p)))) (R i)
  let P (G : Fin 40 → Config 40 → ℝ) (Q : ℝ) := ∃ R : Fin 40 → ℝ, ∑ i, R i = Q ∧ ∀ i, HasI (Slice.one i).rest (G i) (R i)
  have ad : ∀ {G H Q R} (t : ℝ), P G Q → P H R → P (fun i x => G i x + t * H i x) (Q + t * R) := fun t ⟨A, b, c⟩ ⟨B, e, f⟩ =>
    ⟨fun i => A i + t * B i, by rw [sum_add_distrib, ← mul_sum, b, e], fun i => (c i).add ((f i).mul t)⟩
  have K : ∀ {a b : Space → ℝ} {φ χ : Config 40 → ℝ}, Rapid a → Rapid φ → Pauli 0 φ → Rapid b → Rapid χ →
      P (fun i x => (∫ y, a y * φ (Function.update x i y)) * ∫ y, b y * χ (Function.update x i y)) ⟪destroy 1 a (embed 0 φ), destroy 1 b (embed 0 χ)⟫ := fun {a b φ χ} ha hφ p hb hχ => by
    --> a b : Space → ℝ;  φ χ : Config 40 → ℝ;  ha : Rapid a;  hφ : Rapid φ;  p : Pauli 0 φ;  hb : Rapid b
    --> hχ : Rapid χ
    --> ⊢ P (fun i x => (∫ (y : Space), a y * φ (Function.update x i y)) * ∫ (y : Space), b y * χ (Function.update x i y)) ⟪(destroy 1 a) (embed 0 φ), (destroy 1 b) (embed 0 χ)⟫
    have I := fun i => (hφ.mul_slow (FockSpace.rapid_hop i ha hb hχ).slow).integrable
    --> I : ∀ (i : Fin 40), Integrable (fun x => φ x * FockSpace.hop i a b χ x) volume
    refine ⟨_, ?_, fun i => (slice_I i (I i)).congr fun x => ?_⟩
    --> ⊢ ∑ i, ∫ (x : Config 40), φ x * FockSpace.hop i a b χ x = ⟪(destroy 1 a) (embed 0 φ), (destroy 1 b) (embed 0 χ)⟫
    · rw [inner_destroy, create_destroy_embed 1 hχ ha hb, inner_embed p hφ (FockSpace.rapid_excite 1 ha hb hχ), ← integral_finsetSum _ fun i _ => I i]
      --> ⊢ ∫ (a_1 : Config 40), ∑ i, φ a_1 * FockSpace.hop i a b χ a_1 = ∫ (x : Config 40), φ x * excite 0 1 a b χ x
      simp [excite, spin, FockSpace.hop, mul_sum]
    --> i : Fin 40;  x : Config 40
    --> ⊢ ∫ (y : Space), φ (Function.update x i y) * FockSpace.hop i a b χ (Function.update x i y) = … i x
    · simp only [FockSpace.hop, Function.update_self, Function.update_idem]; rw [← integral_mul_const]; congr 1; ext y; /-> y : Space  ⊢ φ (Function.update x i y) * (a y * …) = a y * φ (Function.update x i y) * ∫ (y : Space), b y * χ (Function.update x i y) -/ ring
  have a := S.tr.rapid; have b := S.ti.rapid
  --> a : Rapid fun x => (S.ψ x).re;  b : Rapid fun x => (S.ψ x).im
  obtain ⟨c, d⟩ := hg.rapid; obtain ⟨e, f⟩ := hg'.rapid
  --> c : Rapid fun x => (orb g x).re;  d : Rapid fun x => (orb g x).im;  e : Rapid fun x => (orb g' x).re
  --> f : Rapid fun x => (orb g' x).im
  obtain ⟨R, h1, h2⟩ := ad 1 (ad 1 (ad 1 (K c a S.pr e a) (K c a S.pr f b)) (ad 1 (K d b S.pi e a) (K d b S.pi f b)))
    (ad (-1) (ad (-1) (K c b S.pi e b) (K c b S.pi f a)) (ad (-1) (K d a S.pr e b) (K d a S.pr f a)))
  --> R : Fin 40 → ℝ
  refine ⟨R, h1.trans ?_, fun i => (h2 i).congr fun x => ?_⟩
  · simp only [CF.inner_eq, An, cx_r, cx_i, Ψ_r, Ψ_i, inner_add_left, inner_sub_left, inner_add_right, inner_sub_right, real_inner_smul_left, real_inner_smul_right]; ring
  --> i : Fin 40;  x : Config 40  ⊢ (long)
  have hu : Rapid (fun y => (S.ψ (Function.update x i y)).re) ∧ Rapid fun y => (S.ψ (Function.update x i y)).im :=
    ⟨by simpa using ((Slice.one i).test S.tr x).rapid, by simpa using ((Slice.one i).test S.ti x).rapid⟩
  have hs : 0 < √(om κ₀) := sqrt_pos.2 om_pos
  have tr : ∀ g : Fn, (ip g fun p => S.ψ (Function.update x i (pt κ₀ p))) = (∫ y, conj (orb g y) * S.ψ (Function.update x i y)) / (√(om κ₀) : ℝ) := fun g => by
    --> hg : Good g✝;  c : Rapid fun x => (orb g✝ x).re;  d : Rapid fun x => (orb g✝ x).im
    --> ⊢ (ip g …) = (∫ (y : Space), (starRingEnd ℂ) (orb g y) * S.ψ (Function.update x i y)) / ↑√(om κ₀)
    have k := int_box κ₀_pos fun p => conj (g p) * S.ψ (Function.update x i (pt κ₀ p)) / (om κ₀ : ℂ)
    --> k : ∫ (x_1 : Space), box κ₀ (fun p => (starRingEnd ℂ) (g p) * S.ψ (Function.update x i (pt κ₀ p)) / ↑(om κ₀)) x_1 = om κ₀ • ∫ (p : ℂ × ℝ), (starRingEnd ℂ) (g p) * S.ψ (Function.update x i (pt κ₀ p)) / ↑(om κ₀) ∂ν
    rw [integral_div, ← ip, Complex.real_smul, mul_div_cancel₀ _ (by exact_mod_cast om_pos.ne')] at k
    --> k : … = ip g fun a => S.ψ (Function.update x i (pt κ₀ a))
    rw [← k, ← integral_div]; congr 1; ext y; simp only [orb, box, pt_co κ₀_pos]; split_ifs
    --> y : Space;  h✝ : (co κ₀ y).2 ∈ Set.Ioc 0 π
    --> ⊢ (starRingEnd ℂ) (g (co κ₀ y)) * S.ψ (Function.update x i y) / ↑(om κ₀) = (starRingEnd ℂ) (g (co κ₀ y) / ↑√(om κ₀)) * S.ψ (Function.update x i y) / ↑√(om κ₀)
    · rw [map_div₀, Complex.conj_ofReal, div_mul_eq_mul_div, div_div, ← Complex.ofReal_mul, mul_self_sqrt om_pos.le]
    --> y : Space;  h✝ : (co κ₀ y).2 ∉ Set.Ioc 0 π
    --> ⊢ 0 = (starRingEnd ℂ) (0 / ↑√(om κ₀)) * S.ψ (Function.update x i y) / ↑√(om κ₀)
    · simp
  simp only [ip_mul, tr, Complex.I_mul_re, Complex.div_ofReal_re, Complex.div_ofReal_im, int_parts hg.rapid hu, int_parts hg'.rapid hu]
  have : ∀ a b c d : ℝ, om κ₀ * (a / √(om κ₀) * (b / √(om κ₀)) + -(c / √(om κ₀)) * -(d / √(om κ₀))) = a * b + c * d := fun a b c d => by
    --> a b c d : ℝ
    --> ⊢ om κ₀ * (a / √(om κ₀) * (b / √(om κ₀)) + -(c / √(om κ₀)) * -(d / √(om κ₀))) = a * b + c * d
    field_simp; /-> ⊢ om κ₀ * (a * b + c * d) = √(om κ₀) ^ 2 * (a * b + c * d) -/ rw [sq_sqrt om_pos.le]
  rw [this]; ring

lemma Lin.rep {a b v w} (h : S.Lin a v) (k : S.Lin b w) : S.Rep (fun U => a U * b U) ⟪v, w⟫ := by
  induction h with
  --> g✝ : ℂ × ℝ → ℂ;  a : Good g✝  ⊢ S.Rep (fun U => (fun U => (ip g✝ U).re) U * b U) ⟪(An g✝) S.Ψ, w⟫
  | gen a => induction k with
    --> a : Good g✝¹;  c : Good g✝
    --> ⊢ S.Rep (fun U => (fun U => (ip g✝¹ U).re) U * (fun U => (ip g✝ U).re) U) ⟪(An g✝¹) S.Ψ, (An g✝) S.Ψ⟫
    | gen c => exact rep_gen a c
    --> ⊢ S.Rep (fun U => (fun U => (ip g✝ U).re) U * (fun x => 0) U) ⟪(An g✝) S.Ψ, 0⟫
    | zero => simpa using Rep.zero
    --> a✝¹ : S.Lin a✝² v✝;  a✝ : S.Lin b✝ w✝
    --> i : S.Rep (fun U => (fun U => (ip g✝ U).re) U * a✝² U) ⟪(An g✝) S.Ψ, v✝⟫
    --> j : S.Rep (fun U => (fun U => (ip g✝ U).re) U * b✝ U) ⟪(An g✝) S.Ψ, w✝⟫
    --> ⊢ S.Rep (fun U => (fun U => (ip g✝ U).re) U * (fun U => a✝² U + b✝ U) U) ⟪(An g✝) S.Ψ, v✝ + w✝⟫
    | add _ _ i j => exact (i.add j).congr (fun _ => by ring) (by rw [inner_add_right])
    --> t : ℝ;  a✝ : S.Lin a✝¹ v✝;  i : S.Rep (fun U => (fun U => (ip g✝ U).re) U * a✝¹ U) ⟪(An g✝) S.Ψ, v✝⟫
    --> ⊢ S.Rep (fun U => (fun U => (ip g✝ U).re) U * (fun U => t * a✝¹ U) U) ⟪(An g✝) S.Ψ, t • v✝⟫
    | mul t _ i => exact (i.mul t).congr (fun _ => by ring) (by rw [real_inner_smul_right])
  --> ⊢ S.Rep (fun U => (fun x => 0) U * b U) ⟪0, w⟫
  | zero => simpa using Rep.zero
  --> a✝¹ : S.Lin a✝² v✝;  a✝ : S.Lin b✝ w✝;  i : S.Rep (fun U => a✝² U * b U) ⟪v✝, w⟫
  --> j : S.Rep (fun U => b✝ U * b U) ⟪w✝, w⟫
  --> ⊢ S.Rep (fun U => (fun U => a✝² U + b✝ U) U * b U) ⟪v✝ + w✝, w⟫
  | add _ _ i j => exact (i.add j).congr (fun _ => by ring) (by rw [inner_add_left])
  --> t : ℝ;  a✝ : S.Lin a✝¹ v✝;  i : S.Rep (fun U => a✝¹ U * b U) ⟪v✝, w⟫
  --> ⊢ S.Rep (fun U => (fun U => t * a✝¹ U) U * b U) ⟪t • v✝, w⟫
  | mul t _ i => exact (i.mul t).congr (fun _ => by ring) (by rw [real_inner_smul_left])

def kin (S : St) (i : Fin 40) (x : Config 40) : ℝ :=
  ∑ k, ‖fderiv ℝ S.ψ x (Pi.single i (EuclideanSpace.single k 1)) + Complex.I * (vecA (x i) k : ℝ) * S.ψ x‖ ^ 2 / 2

lemma Rep.lift (hq : S.Rep q Q) {W : ℝ × ℝ → ℝ} (hW : Measurable W) {C : ℝ} (hC : ∀ p, |W p| ≤ C)
    (H : ∀ᶠ N in atTop, ∀ c : Ix → ℂ, 0 ≤ ∑ m ∈ Icc (-(N : ℕ) : ℤ) N, chan (κ₀ ^ 2 / 2) W N m (fun x => (c (m, x)).re) + q (expan N c)) :
    ∃ E, 0 ≤ E + Q ∧ HasI volume (fun x => ∑ i, (S.kin i x - 750 * ‖S.ψ x‖ ^ 2 + box κ₀ (fun p => W (normSq p.1, p.2)) (x i) * ‖S.ψ x‖ ^ 2)) E := by
  obtain ⟨cq, R, rfl, hR⟩ := hq
  --> cq : Conts q;  R : Fin 40 → ℝ
  --> hR : ∀ (i : Fin 40), HasI (Slice.one i).rest (fun x => om κ₀ * ((q fun p => S.ψ (Function.update x i (pt κ₀ p))) + q fun p => Complex.I * S.ψ (Function.update x i (pt κ₀ p)))) (R i)
  --> ⊢ ∃ E, 0 ≤ E + ∑ i, R i ∧ …
  have c0 := S.smooth.continuous
  --> c0 : Continuous S.ψ
  have c1 := S.smooth.continuous_fderiv (by simp)
  --> c1 : Continuous (fderiv ℝ S.ψ)
  have c2 : Continuous vecA := by unfold vecA; /-> ⊢ Continuous fun r => !₂[-1500 * r.ofLp 1 / 2, 1500 * r.ofLp 0 / 2, 0] -/ fun_prop
  have I1 : ∀ i, Integrable fun x => S.kin i x - 750 * ‖S.ψ x‖ ^ 2 := fun i => Continuous.integrable_of_hasCompactSupport (by unfold kin; /-> i : Fin 40  ⊢ Continuous fun x => ∑ k, ‖(fderiv ℝ S.ψ x) (Pi.single i (EuclideanSpace.single k 1)) + Complex.I * ↑((vecA (x i)).ofLp k) * S.ψ x‖ ^ 2 / 2 - 750 * ‖S.ψ x‖ ^ 2 -/ fun_prop)
    (HasCompactSupport.intro S.cpt fun x hx => by simp [kin, image_eq_zero_of_notMem_tsupport hx, fderiv_of_notMem_tsupport ℝ hx])
  have I2 : ∀ i, Integrable fun x => box κ₀ (fun p => W (normSq p.1, p.2)) (x i) * ‖S.ψ x‖ ^ 2 := fun i =>
    (S.rapid_sq.slow_mul (.of_bounded ((meas_box (by fun_prop)).comp (measurable_pi_apply i)) C fun x => by
      --> i : Fin 40;  x : Config 40  ⊢ |((box κ₀ fun p => W (normSq p.1, p.2)) ∘ fun f => f i) x| ≤ C
      simp only [Function.comp, box]; split_ifs; exacts [hC _, abs_zero.trans_le ((abs_nonneg _).trans (hC 0))])).integrable
  refine ⟨_, ?_, HasI.sum _ fun i _ => (HasI.of (I1 i)).add (.of (I2 i))⟩
  --> ⊢ 0 ≤ ∑ i, (∫ (x : Config 40), S.kin i x - 750 * ‖S.ψ x‖ ^ 2 ∂volume + ∫ (x : Config 40), … ∂volume) + ∑ i, R i
  rw [← sum_add_distrib]
  --> ⊢ 0 ≤ ∑ x, (∫ (x_1 : Config 40), S.kin x x_1 - 750 * ‖S.ψ x_1‖ ^ 2 ∂volume + ∫ (x_1 : Config 40), box κ₀ (fun p => W (normSq p.1, p.2)) (x_1 x) * ‖S.ψ x_1‖ ^ 2 ∂volume + R x)
  refine sum_nonneg fun i _ => (((slice_I i (I1 i)).add (slice_I i (I2 i))).add (hR i)).nonneg (.of_forall fun x => ?_)
  --> i : Fin 40;  x✝ : i ∈ univ;  x : Config 40
  --> ⊢ 0 ≤ ((∫ (y : Space), S.kin i (Function.update x i y) - 750 * ‖S.ψ (Function.update x i y)‖ ^ 2) + ∫ (y : Space), box κ₀ (fun p => W (normSq p.1, p.2)) (Function.update x i y i) * ‖S.ψ (Function.update x i y)‖ ^ 2) + om κ₀ * ((q fun p => S.ψ (Function.update x i (pt κ₀ p))) + q fun p => Complex.I * S.ψ (Function.update x i (pt κ₀ p)))
  have := one_body κ₀_pos hW hC cq H (u := fun y => S.ψ (Function.update x i y)) (S.smooth.comp (contDiff_update _ x i))
    (S.cpt.comp_isClosedEmbedding (isClosedEmbedding_update x i))
  --> this : 0 ≤ ((∫ (x_1 : Space), ∑ k, ‖Dk (fun y => S.ψ (Function.update x i y)) k x_1‖ ^ 2 / 2 - 750 * ‖S.ψ (Function.update x i x_1)‖ ^ 2) + ∫ (x_1 : Space), box κ₀ (fun p => W (normSq p.1, p.2)) x_1 * ‖S.ψ (Function.update x i x_1)‖ ^ 2) + om κ₀ * ((q fun p => S.ψ (Function.update x i (pt κ₀ p))) + q fun p => Complex.I * S.ψ (Function.update x i (pt κ₀ p)))
  have e : ∀ y k, fderiv ℝ (fun y => S.ψ (Function.update x i y)) y (unit k) = fderiv ℝ S.ψ (Function.update x i y) (Pi.single i (EuclideanSpace.single k 1)) := fun y k => by
    --> y : Space;  k : Fin 3
    --> ⊢ (fderiv ℝ (fun y => S.ψ (Function.update x i y)) y) (unit k) = (fderiv ℝ S.ψ (Function.update x i y)) (Pi.single i (EuclideanSpace.single k 1))
    rw [HasFDerivAt.fderiv (f := fun y => S.ψ (Function.update x i y)) ((S.smooth.differentiable (by simp) _).hasFDerivAt.comp y (hasFDerivAt_update x y))]
    --> ⊢ (fderiv ℝ S.ψ (Function.update x i y) ∘SL ContinuousLinearMap.pi (Pi.single i (ContinuousLinearMap.id ℝ Space))) (unit k) = …
    rw [ContinuousLinearMap.comp_apply]; congr 1; funext j; /-> j : Fin 40  ⊢ (ContinuousLinearMap.pi …) (unit k) j = Pi.single i (EuclideanSpace.single k 1) j -/ by_cases h : j = i <;> simp [h, unit]
  simpa only [Dk, e, kin, Function.update_self] using this

end St
end
end Be
end

-- Module Fr
def Fr.Facts : Prop :=
  ((Numerics.«JL» < (64 : ℕ)) ∧ ((Numerics.«nlo» ≤ (160 : ℕ)) ∧ (((160 : ℕ) ≤ Numerics.«JB») ∧ (((0 : ℕ) < Numerics.«cZ») ∧ ((Numerics.«cZ» < Numerics.«MC») ∧ (((0 : ℕ) < Numerics.«LM») ∧ ((0 : ℝ) < Numerics.«epsF»))))))) ∧
  (∀ «c» : ℕ, «c» < Numerics.«MC» → (((3 : ℕ) ≤ … (the rest restates the numerics in Lean)
section
namespace Be
open Finset Numerics Real QM Filter
open Complex (normSq)
open scoped ComplexConjugate RealInnerProductSpace
noncomputable section

lemma sum_cg {ι M : Type*} {_ : AddCommMonoid M} {s : Finset ι} {f g : ι → M} (h : ∀ i ∈ s, f i = g i) : ∑ i ∈ s, f i = ∑ i ∈ s, g i := sum_congr rfl h
macro "sumc" : tactic => `(tactic| repeat' ((with_reducible_and_instances apply sum_cg); intro _ _))

def Zc (c : ℕ) := range (NL c) ×ˢ range 160
def eb (c : ℕ) (y : ℕ × ℕ) : Fn := Eb ((c : ℤ) - cZ, y)
def cf (U : Fn) (c : ℕ) (y : ℕ × ℕ) : ℝ := (ip (eb c y) U).re
def dotc (c : ℕ) (v w : ℕ × ℕ → ℝ) : ℝ := ∑ y ∈ Zc c, v y * w y
def Av (c : ℕ) (v : ℕ × ℕ → ℝ) : Module.End ℝ CF := ∑ y ∈ Zc c, v y • An (eb c y)
def Cv (c : ℕ) (v : ℕ × ℕ → ℝ) : Module.End ℝ CF := ∑ y ∈ Zc c, v y • Cr (eb c y)

lemma inner_Cv (c v) (x y : CF) : ⟪Cv c v x, y⟫ = ⟪x, Av c v y⟫ := by
  simp [Cv, Av, sum_inner, inner_sum, real_inner_smul_left, real_inner_smul_right, inner_Cr]
lemma inner_Cv' (c v) (x y : CF) : ⟪y, Cv c v x⟫ = ⟪Av c v y, x⟫ := by rw [real_inner_comm, inner_Cv, real_inner_comm]

lemma An_Cv {d : ℕ} {y} (hy : y ∈ Zc d) (c v) (x : CF) : An (eb d y) (Cv c v x) = (if d = c then v y else 0) • x - Cv c v (An (eb d y) x) := by
  have : ∀ z, An (eb d y) (Cr (eb c z) x) = (if d = c ∧ y = z then 1 else 0 : ℝ) • x - Cr (eb c z) (An (eb d y) x) := fun z =>
    An_Cr (good_Eb _) (good_Eb _) (by rw [Eb_on]; simp [apply_ite]) x
  simp only [Cv, LinearMap.sum_apply, LinearMap.smul_apply, map_sum, map_smul, this, smul_sub, sum_sub_distrib]
  --> ⊢ ∑ x_1 ∈ Zc c, v x_1 • (if d = c ∧ y = x_1 then 1 else 0) • x - ∑ x_1 ∈ Zc c, v x_1 • (Cr (eb c x_1)) ((An (eb d y)) x) = (if d = c then v y else 0) • x - ∑ x_1 ∈ Zc c, v x_1 • (Cr (eb c x_1)) ((An (eb d y)) x)
  by_cases h : d = c
  --> h : d = c
  · subst h; /-> this : ∀ (z : ℕ × ℕ), (An (eb d y)) ((Cr (eb d z)) x) = (if d = d ∧ y = z then 1 else 0) • x - (Cr (eb d z)) ((An (eb d y)) x)  ⊢ ∑ x_1 ∈ Zc d, v x_1 • (if d = d ∧ y = x_1 then 1 else 0) • x - ∑ x_1 ∈ Zc d, v x_1 • (Cr (eb d x_1)) ((An (eb d y)) x) = (if d = d then v y else 0) • x - ∑ x_1 ∈ Zc d, v x_1 • (Cr (eb d x_1)) ((An (eb d y)) x) -/ simp [hy]
  --> h : ¬d = c
  · simp [h]
lemma An_Av (g c v) (x : CF) : An g (Av c v x) = -Av c v (An g x) := by simp [Av, An_An g]
lemma Av_Av (d w c v) (x : CF) : Av d w (Av c v x) = -Av c v (Av d w x) := by rw [Av]; /-> ⊢ (∑ y ∈ Zc d, w y • An (eb d y)) ((Av c v) x) = -(Av c v) ((∑ y ∈ Zc d, w y • An (eb d y)) x) -/ simp [An_Av]
lemma Av_Cv (d w c v) (x : CF) : Av d w (Cv c v x) = (if d = c then dotc d w v else 0) • x - Cv c v (Av d w x) := by
  simp +contextual only [Av, LinearMap.sum_apply, LinearMap.smul_apply, An_Cv, smul_sub, sum_sub_distrib, map_sum, map_smul]
  --> ⊢ ∑ x_1 ∈ Zc d, w x_1 • (if d = c then v x_1 else 0) • x - ∑ x_1 ∈ Zc d, w x_1 • (Cv c v) ((An (eb d x_1)) x) = (if d = c then dotc c w v else 0) • x - ∑ x_1 ∈ Zc d, w x_1 • (Cv c v) ((An (eb d x_1)) x)
  split_ifs with h <;> simp [dotc, sum_smul, mul_smul, h]

structure Op where
  (O O' : Module.End ℝ CF)
  (o o' : Fn → ℕ → ℕ × ℕ → ℝ)

structure Op.Valid (S : St) (L : ℕ) (T : Op) : Prop where
  adj : ∀ x y, ⟪T.O x, y⟫ = ⟪x, T.O' y⟫
  lin : ∀ c ∈ range (MC - L), ∀ y ∈ Zc (c + L), S.Lin (T.o · c y) (An (eb (c + L) y) (T.O S.Ψ) - T.O (An (eb (c + L) y) S.Ψ))
  lin' : ∀ c ∈ range (MC - L), ∀ y ∈ Zc c, S.Lin (T.o' · c y) (An (eb c y) (T.O' S.Ψ) - T.O' (An (eb c y) S.Ψ))

def frOp (L n : ℕ) (w : ℕ → ℝ) (u φ : ℕ → ℕ → ℕ × ℕ → ℝ) : Op where
  O := ∑ c ∈ range (MC - L), ∑ i ∈ range n, w i • (Cv (c + L) (φ (c + L) i) * Av c (u c i))
  O' := ∑ c ∈ range (MC - L), ∑ i ∈ range n, w i • (Cv c (u c i) * Av (c + L) (φ (c + L) i))
  o U c y := ∑ i ∈ range n, w i * φ (c + L) i y * dotc c (u c i) (cf U c)
  o' U c y := ∑ i ∈ range n, w i * u c i y * dotc (c + L) (φ (c + L) i) (cf U (c + L))

variable (S : St)
lemma lin_Av (c v) : S.Lin (fun U => dotc c v (cf U c)) (Av c v S.Ψ) := by
  simp only [Av, LinearMap.sum_apply, LinearMap.smul_apply]; /-> ⊢ S.Lin (fun U => dotc c v (cf U c)) (∑ x ∈ Zc c, v x • (An (eb c x)) S.Ψ) -/ exact .sum _ _ fun y _ => .mul _ (.gen (good_Eb _))

lemma valid_fr (L n w u φ) : (frOp L n w u φ).Valid S L where
  adj x y := by simp [frOp, sum_inner, inner_sum, real_inner_smul_left, real_inner_smul_right, inner_Cv, inner_Cv']
  lin c hc y hy := by
    --> ⊢ S.Lin (fun x => (frOp L n w u φ).o x c y) ((An (eb (c + L) y)) ((frOp L n w u φ).O S.Ψ) - (frOp L n w u φ).O ((An (eb (c + L) y)) S.Ψ))
    convert! St.Lin.sum S (range n) fun i _ => (lin_Av S c (u c i)).mul (w i * φ (c + L) i y) using 1
    --> ⊢ … - … = ∑ i ∈ range n, (w i * φ (c + L) i y) • (Av c (u c i)) S.Ψ
    simp only [frOp, LinearMap.sum_apply, LinearMap.smul_apply, Module.End.mul_apply, map_sum, map_smul, An_Cv hy, An_Av, map_neg, sub_neg_eq_add, smul_add, sum_add_distrib, add_sub_cancel_right]
    --> ⊢ ∑ x ∈ range (MC - L), ∑ x_1 ∈ range n, w x_1 • (if c + L = x + L then φ (x + L) x_1 y else 0) • (Av x (u x x_1)) S.Ψ = …
    simp [mem_range.1 hc, mul_smul]
  lin' c hc y hy := by
    --> ⊢ S.Lin (fun x => (frOp L n w u φ).o' x c y) ((An (eb c y)) ((frOp L n w u φ).O' S.Ψ) - (frOp L n w u φ).O' ((An (eb c y)) S.Ψ))
    convert! St.Lin.sum S (range n) fun i _ => (lin_Av S (c + L) (φ (c + L) i)).mul (w i * u c i y) using 1
    --> ⊢ … - … = ∑ i ∈ range n, (w i * u c i y) • (Av (c + L) (φ (c + L) i)) S.Ψ
    simp only [frOp, LinearMap.sum_apply, LinearMap.smul_apply, Module.End.mul_apply, map_sum, map_smul, An_Cv hy, An_Av, map_neg, sub_neg_eq_add, smul_add, sum_add_distrib, add_sub_cancel_right]
    --> ⊢ ∑ x ∈ range (MC - L), ∑ x_1 ∈ range n, w x_1 • (if c = x then u x x_1 y else 0) • (Av (x + L) (φ (x + L) x_1)) S.Ψ = …
    simp [mem_range.1 hc, mul_smul]

def muOp (L : ℕ) (f : Fn) : Op where
  O := Mu f 1
  O' := Mu f (-1)
  o U c y := (ip (fun p => conj (f p) * eb (c + L) y p) U).re
  o' U c y := (ip (fun p => f p * eb c y p) U).re

lemma valid_mu (L) {f : Fn} (h : Bd f) : (muOp L f).Valid S L where
  adj := inner_Mu h
  lin c _ y _ := by simp only [muOp, eb]; rw [An_Mu h (good_Eb _) 1 (f' := fun p => conj (f p)) (by simp)]; /-> ⊢ S.Lin (fun x => (ip (fun p => (starRingEnd ℂ) (f p) * Eb (↑(c + L) - ↑cZ, y) p) x).re) ((An fun p => (starRingEnd ℂ) (f p) * Eb (↑(c + L) - ↑cZ, y) p) S.Ψ) -/ exact .gen ((good_Eb _).mul h.star)
  lin' c _ y _ := by simp only [muOp, eb]; rw [An_Mu h (good_Eb _) (-1) (f' := f) (by simp)]; /-> ⊢ S.Lin (fun x => (ip (fun p => f p * Eb (↑c - ↑cZ, y) p) x).re) ((An fun p => f p * Eb (↑c - ↑cZ, y) p) S.Ψ) -/ exact .gen ((good_Eb _).mul h)

def cform (L : ℕ) (T R : Op) (U : Fn) : ℝ :=
  ∑ c ∈ range (MC - L), (∑ y ∈ Zc (c + L), T.o U c y * R.o U c y - ∑ y ∈ Zc c, T.o' U c y * R.o' U c y)
def Comm (L : ℕ) (T R : Op) : Prop := S.Rep (cform L T R) (⟪T.O S.Ψ, R.O S.Ψ⟫ - ⟪T.O' S.Ψ, R.O' S.Ψ⟫)

lemma Comm.symm {S L T R} (h : Comm S L T R) : Comm S L R T :=
  St.Rep.congr h (fun U => by simp only [cform, mul_comm]) (by simp only [real_inner_comm])

lemma comm_fr {S L} {T : Op} (h : T.Valid S L) (n w u φ) : Comm S L T (frOp L n w u φ) := by
  refine (St.Rep.sum (range (MC - L)) fun c hc => St.Rep.sum (range n) fun i _ =>
    (((St.Lin.sum S _ fun y hy => (h.lin c hc y hy).mul (φ (c + L) i y)).rep (lin_Av S c (u c i))).sub
      ((St.Lin.sum S _ fun y hy => (h.lin' c hc y hy).mul (u c i y)).rep (lin_Av S (c + L) (φ (c + L) i)))).mul (w i)).congr (fun U => ?_) ?_
  --> U : ℂ × ℝ → ℂ
  --> ⊢ ∑ i ∈ range (MC - L), ∑ i_1 ∈ range n, w i_1 * ((∑ i_2 ∈ Zc (i + L), φ (i + L) i_1 i_2 * T.o U i i_2) * dotc i (u i i_1) (cf U i) - (∑ i_2 ∈ Zc i, u i i_1 i_2 * T.o' U i i_2) * dotc (i + L) (φ (i + L) i_1) (cf U (i + L))) = cform L T (frOp L n w u φ) U
  · refine sum_congr rfl fun c _ => ?_
    --> c : ℕ;  x✝ : c ∈ range (MC - L)
    --> ⊢ ∑ i ∈ range n, w i * ((∑ i_1 ∈ Zc (c + L), φ (c + L) i i_1 * T.o U c i_1) * dotc c (u c i) (cf U c) - (∑ i_1 ∈ Zc c, u c i i_1 * T.o' U c i_1) * dotc (c + L) (φ (c + L) i) (cf U (c + L))) = ∑ y ∈ Zc (c + L), T.o U c y * (frOp L n w u φ).o U c y - ∑ y ∈ Zc c, T.o' U c y * (frOp L n w u φ).o' U c y
    simp only [frOp, mul_sub, sum_sub_distrib, mul_sum, sum_mul]
    --> ⊢ ∑ x ∈ range n, ∑ i ∈ Zc (c + L), w x * (φ (c + L) x i * T.o U c i * dotc c (u c x) (cf U c)) - ∑ x ∈ range n, ∑ i ∈ Zc c, w x * (u c x i * T.o' U c i * dotc (c + L) (φ (c + L) x) (cf U (c + L))) = ∑ y ∈ Zc (c + L), ∑ i ∈ range n, T.o U c y * (w i * φ (c + L) i y * dotc c (u c i) (cf U c)) - ∑ y ∈ Zc c, ∑ i ∈ range n, T.o' U c y * (w i * u c i y * …)
    congr 1 <;> rw [sum_comm] <;> sumc <;> ring
  --> ⊢ ∑ i ∈ range (MC - L), ∑ i_1 ∈ range n, w i_1 * (⟪∑ i_2 ∈ Zc (i + L), φ (i + L) i_1 i_2 • ((An (eb (i + L) i_2)) (T.O S.Ψ) - T.O ((An (eb (i + L) i_2)) S.Ψ)), (Av i (u i i_1)) S.Ψ⟫ - ⟪∑ i_2 ∈ Zc i, u i i_1 i_2 • ((An (eb i i_2)) (T.O' S.Ψ) - T.O' ((An (eb i i_2)) S.Ψ)), (Av (i + L) (φ (i + L) i_1)) S.Ψ⟫) = ⟪T.O S.Ψ, (frOp L n w u φ).O S.Ψ⟫ - ⟪T.O' S.Ψ, (frOp L n w u φ).O' S.Ψ⟫
  · simp only [frOp, LinearMap.sum_apply, LinearMap.smul_apply, Module.End.mul_apply, inner_sum, real_inner_smul_right, inner_Cv', ← sum_sub_distrib]
    --> ⊢ … = ∑ x ∈ range (MC - L), ∑ x_1 ∈ range n, (w x_1 * ⟪(Av (x + L) (φ (x + L) x_1)) (T.O S.Ψ), (Av x (u x x_1)) S.Ψ⟫ - w x_1 * ⟪(Av x (u x x_1)) (T.O' S.Ψ), (Av (x + L) (φ (x + L) x_1)) S.Ψ⟫)
    refine sum_congr rfl fun c _ => sum_congr rfl fun i _ => ?_
    --> c : ℕ;  x✝¹ : c ∈ range (MC - L);  i : ℕ;  x✝ : i ∈ range n
    --> ⊢ w i * (⟪∑ i_1 ∈ Zc (c + L), φ (c + L) i i_1 • ((An (eb (c + L) i_1)) (T.O S.Ψ) - T.O ((An (eb (c + L) i_1)) S.Ψ)), (Av c (u c i)) S.Ψ⟫ - ⟪∑ i_1 ∈ Zc c, u c i i_1 • ((An (eb c i_1)) (T.O' S.Ψ) - T.O' ((An (eb c i_1)) S.Ψ)), (Av (c + L) (φ (c + L) i)) S.Ψ⟫) = w i * ⟪(Av (c + L) (φ (c + L) i)) (T.O S.Ψ), (Av c (u c i)) S.Ψ⟫ - w i * ⟪(Av c (u c i)) (T.O' S.Ψ), (Av (c + L) (φ (c + L) i)) S.Ψ⟫
    have e : ∀ (O : Module.End ℝ CF) c (v : ℕ × ℕ → ℝ), ∑ y ∈ Zc c, v y • (An (eb c y) (O S.Ψ) - O (An (eb c y) S.Ψ)) = Av c v (O S.Ψ) - O (Av c v S.Ψ) := fun O c v => by
      --> x✝¹ : c✝ ∈ range (MC - L);  O : Module.End ℝ CF;  v : ℕ × ℕ → ℝ
      --> ⊢ ∑ y ∈ Zc c, v y • ((An (eb c y)) (O S.Ψ) - O ((An (eb c y)) S.Ψ)) = (Av c v) (O S.Ψ) - O ((Av c v) S.Ψ)
      simp [Av, smul_sub]
    rw [e, e, inner_sub_left, inner_sub_left, h.adj (Av _ _ _), real_inner_comm (T.O' _) (Av _ _ _)]; /-> ⊢ w i * (… - ⟪T.O' ((Av c (u c i)) S.Ψ), (Av (c + L) (φ (c + L) i)) S.Ψ⟫ - (… - ⟪T.O' ((Av c (u c i)) S.Ψ), (Av (c + L) (φ (c + L) i)) S.Ψ⟫)) = w i * ⟪(Av (c + L) (φ (c + L) i)) (T.O S.Ψ), (Av c (u c i)) S.Ψ⟫ - w i * ⟪(Av c (u c i)) (T.O' S.Ψ), (Av (c + L) (φ (c + L) i)) S.Ψ⟫ -/ ring

lemma fiber_le {ι : Type*} (P : Finset ι) (k : ι → ℤ) (v : ι → CF) (s : Finset ℤ) :
    ∑ L ∈ s, ‖∑ p ∈ P, if k p = L then v p else 0‖ ^ 2 ≤ ∑ p ∈ P, ∑ q ∈ P, if k q = k p then ⟪v p, v q⟫ else 0 := by
  grw [sum_le_sum_of_subset_of_nonneg (subset_union_left (s₂ := P.image k)) fun _ _ _ => sq_nonneg _]
  --> ⊢ ∑ i ∈ s ∪ image k P, ‖∑ p ∈ P, if k p = i then v p else 0‖ ^ 2 ≤ …
  simp only [← real_inner_self_eq_norm_sq, sum_inner]; rw [sum_comm]
  --> ⊢ ∑ y ∈ P, ∑ x ∈ s ∪ image k P, ⟪if k y = x then v y else 0, ∑ p ∈ P, if k p = x then v p else 0⟫ ≤ …
  refine sum_le_sum fun p hp => ?_
  --> p : ι;  hp : p ∈ P
  --> ⊢ ∑ x ∈ s ∪ image k P, ⟪if k p = x then v p else 0, ∑ p ∈ P, if k p = x then v p else 0⟫ ≤ …
  rw [sum_eq_single_of_mem (k p) (mem_union_right _ (mem_image_of_mem k hp)) fun L _ h => by simp [h.symm]]
  --> ⊢ ⟪if k p = k p then v p else 0, ∑ p_1 ∈ P, if k p_1 = k p then v p_1 else 0⟫ ≤ …
  simp [inner_sum, apply_ite]

lemma sum_pm (G : ℤ → ℝ) (n : ℕ) : ∑ L ∈ range n, b_wt L * (G L + G (-L)) = ∑ L ∈ Ioo (-n : ℤ) n, G L := by
  induction n with
  --> ⊢ ∑ L ∈ range 0, b_wt L * (G ↑L + G (-↑L)) = ∑ L ∈ Ioo (-↑0) ↑0, G L
  | zero => simp
  | succ n ih =>
    --> ih : ∑ L ∈ range n, b_wt L * (G ↑L + G (-↑L)) = ∑ L ∈ Ioo (-↑n) ↑n, G L
    --> ⊢ ∑ L ∈ range (n + 1), b_wt L * (G ↑L + G (-↑L)) = ∑ L ∈ Ioo (-↑(n + 1)) ↑(n + 1), G L
    rw [sum_range_succ, ih, b_wt]; split_ifs with h
    --> h : n = 0  ⊢ ∑ L ∈ Ioo (-↑n) ↑n, G L + 1 / 2 * (G ↑n + G (-↑n)) = ∑ L ∈ Ioo (-↑(n + 1)) ↑(n + 1), G L
    · subst h; rw [show Ioo (-(0 + 1 : ℕ) : ℤ) (0 + 1 : ℕ) = {0} by rfl]; simp; /-> ih : ∑ L ∈ range 0, b_wt L * (G ↑L + G (-↑L)) = ∑ L ∈ Ioo (-↑0) ↑0, G L  ⊢ 2⁻¹ * (G 0 + G 0) = G 0 -/ ring
    --> h : ¬n = 0  ⊢ ∑ L ∈ Ioo (-↑n) ↑n, G L + 1 * (G ↑n + G (-↑n)) = ∑ L ∈ Ioo (-↑(n + 1)) ↑(n + 1), G L
    · rw [show Ioo (-(n + 1 : ℕ) : ℤ) (n + 1 : ℕ) = insert (n:ℤ) (insert (-n : ℤ) (Ioo (-n : ℤ) n)) by ext; simp only [mem_Ioo, mem_insert]; /-> a✝ : ℤ  ⊢ -↑(n + 1) < a✝ ∧ a✝ < ↑(n + 1) ↔ a✝ = ↑n ∨ a✝ = -↑n ∨ -↑n < a✝ ∧ a✝ < ↑n -/ omega,
        sum_insert (by simp only [mem_Ioo, mem_insert]; omega), sum_insert (by simp)]; /-> ⊢ ∑ L ∈ Ioo (-↑n) ↑n, G L + 1 * (G ↑n + G (-↑n)) = G ↑n + (G (-↑n) + ∑ x ∈ Ioo (-↑n) ↑n, G x) -/ ring

def FB (k : ℕ × ℕ → ℤ) (v w : ℕ → ℕ → CF) : ℝ := ∑ p ∈ range MC ×ˢ range MC, ∑ q ∈ range MC ×ˢ range MC, if k q = k p then ⟪v p.1 p.2, w q.1 q.2⟫ else 0
def kM (p : ℕ × ℕ) : ℤ := p.2 - p.1
def kP (p : ℕ × ℕ) : ℤ := p.2 + p.1
lemma FB_nonneg (k v) : 0 ≤ FB k v v := fiber_le _ k (fun p => v p.1 p.2) ∅
lemma FB_comm (k v w) : FB k v w = FB k w v := by rw [FB, FB, sum_comm]; sumc; /-> i✝¹ : ℕ × ℕ;  a✝¹ : i✝¹ ∈ range MC ×ˢ range MC;  i✝ : ℕ × ℕ;  a✝ : i✝ ∈ range MC ×ˢ range MC  ⊢ (if k i✝¹ = k i✝ then ⟪v i✝.1 i✝.2, w i✝¹.1 i✝¹.2⟫ else 0) = if k i✝ = k i✝¹ then ⟪w i✝¹.1 i✝¹.2, v i✝.1 i✝.2⟫ else 0 -/ exact if_congr eq_comm (real_inner_comm ..) rfl
lemma FB_add (k v w) (t : ℝ) : FB k (fun c d => v c d + t • w c d) (fun c d => v c d + t • w c d) = FB k v v + 2 * t * FB k v w + t ^ 2 * FB k w w := by
  rw [two_mul, add_mul]; nth_rw 2 [FB_comm k v w]; simp only [FB, mul_sum, ← sum_add_distrib]; sumc
  --> i✝¹ : ℕ × ℕ;  a✝¹ : i✝¹ ∈ range MC ×ˢ range MC;  i✝ : ℕ × ℕ;  a✝ : i✝ ∈ range MC ×ˢ range MC
  --> ⊢ (if k i✝ = k i✝¹ then ⟪v i✝¹.1 i✝¹.2 + t • w i✝¹.1 i✝¹.2, v i✝.1 i✝.2 + t • w i✝.1 i✝.2⟫ else 0) = (if k i✝ = k i✝¹ then ⟪v i✝¹.1 i✝¹.2, v i✝.1 i✝.2⟫ else 0) + ((t * if k i✝ = k i✝¹ then ⟪v i✝¹.1 i✝¹.2, w i✝.1 i✝.2⟫ else 0) + t * if k i✝ = k i✝¹ then ⟪w i✝¹.1 i✝¹.2, v i✝.1 i✝.2⟫ else 0) + t ^ 2 * if k i✝ = k i✝¹ then ⟪w i✝¹.1 i✝¹.2, w i✝.1 i✝.2⟫ else 0
  split_ifs; simp only [inner_add_left, inner_add_right, real_inner_smul_left, real_inner_smul_right]; ring; /-> h✝ : ¬k i✝ = k i✝¹  ⊢ 0 = 0 + (t * 0 + t * 0) + t ^ 2 * 0 -/ simp

lemma FB_ge (v : ℕ → ℕ → CF) : ∑ L ∈ range LM, b_wt L * (‖∑ c ∈ range (MC - L), v c (c + L)‖ ^ 2 + ‖∑ c ∈ range (MC - L), v (c + L) c‖ ^ 2) ≤ FB kM v v := by
  have h1 := fiber_le (range MC ×ˢ range MC) kM (fun p => v p.1 p.2) (Ioo (-LM : ℤ) LM)
  --> h1 : ∑ L ∈ Ioo (-↑LM) ↑LM, ‖∑ p ∈ range MC ×ˢ range MC, if kM p = L then v p.1 p.2 else 0‖ ^ 2 ≤ ∑ p ∈ range MC ×ˢ range MC, ∑ q ∈ range MC ×ˢ range MC, if kM q = kM p then ⟪v p.1 p.2, v q.1 q.2⟫ else 0
  have e : ∀ (L : ℕ) (v : ℕ → ℕ → CF), ∑ c ∈ range (MC - L), v c (c + L) = ∑ c ∈ range MC, ∑ d ∈ range MC, if d = c + L then v c d else 0 := fun L v => by
    --> h1 : ∑ L ∈ Ioo (-↑LM) ↑LM, ‖∑ p ∈ range MC ×ˢ range MC, if kM p = L then v✝ p.1 p.2 else 0‖ ^ 2 ≤ ∑ p ∈ range MC ×ˢ range MC, ∑ q ∈ range MC ×ˢ range MC, if kM q = kM p then ⟪v✝ p.1 p.2, v✝ q.1 q.2⟫ else 0
    --> L : ℕ
    --> ⊢ ∑ c ∈ range (MC - L), v c (c + L) = ∑ c ∈ range MC, ∑ d ∈ range MC, if d = c + L then v c d else 0
    simp only [sum_ite_eq']; rw [← sum_filter]; congr 1; ext; simp; /-> ⊢ a✝ < MC - L ↔ a✝ < MC ∧ a✝ + L < MC -/ omega
  rw [← sum_pm] at h1
  --> h1 : ∑ L ∈ range LM, b_wt L * (‖∑ p ∈ range MC ×ˢ range MC, if kM p = ↑L then v p.1 p.2 else 0‖ ^ 2 + ‖∑ p ∈ range MC ×ˢ range MC, if kM p = -↑L then v p.1 p.2 else 0‖ ^ 2) ≤ …
  refine le_trans (le_of_eq (sum_congr rfl fun L _ => ?_)) h1
  --> L : ℕ;  x✝ : L ∈ range LM
  --> ⊢ … = b_wt L * (‖∑ p ∈ range MC ×ˢ range MC, if kM p = ↑L then v p.1 p.2 else 0‖ ^ 2 + ‖∑ p ∈ range MC ×ˢ range MC, if kM p = -↑L then v p.1 p.2 else 0‖ ^ 2)
  rw [e L v, e L fun d c => v c d, sum_product, sum_product_right]
  --> ⊢ b_wt L * (‖∑ c ∈ range MC, ∑ d ∈ range MC, if d = c + L then v c d else 0‖ ^ 2 + ‖∑ c ∈ range MC, ∑ d ∈ range MC, if d = c + L then v d c else 0‖ ^ 2) = b_wt L * (‖∑ x ∈ range MC, ∑ y ∈ range MC, if kM (x, y) = ↑L then v (x, y).1 (x, y).2 else 0‖ ^ 2 + ‖∑ y ∈ range MC, ∑ x ∈ range MC, if kM (x, y) = -↑L then v (x, y).1 (x, y).2 else 0‖ ^ 2)
  congr 4 <;> sumc <;> exact if_congr (by simp only [kM]; omega) rfl rfl

lemma FB_ex {K K' D D' : ℕ → CF → CF} {w : ℕ → ℝ} (h : ∀ d b x y, ⟪K d x, K' b y⟫ = (if d = b then w d else 0) * ⟪x, y⟫ - ⟪D' b x, D d y⟫) (x y : ℕ → CF) :
    FB kM (fun c d => K d (x c)) (fun c d => K' d (y c)) + FB kP (fun c d => D' d (x c)) (fun c d => D d (y c)) = (∑ d ∈ range MC, w d) * ∑ c ∈ range MC, ⟪x c, y c⟫ := by
  simp only [FB, sum_product, kM, kP]
  --> ⊢ ((∑ x_1 ∈ range MC, ∑ x_2 ∈ range MC, ∑ x_3 ∈ range MC, ∑ x_4 ∈ range MC, if ↑x_4 - ↑x_3 = ↑x_2 - ↑x_1 then ⟪K x_2 (x x_1), K' x_4 (y x_3)⟫ else 0) + ∑ x_1 ∈ range MC, ∑ x_2 ∈ range MC, ∑ x_3 ∈ range MC, ∑ x_4 ∈ range MC, if ↑x_4 + ↑x_3 = ↑x_2 + ↑x_1 then ⟪D' x_2 (x x_1), D x_4 (y x_3)⟫ else 0) = …
  rw [← sum_add_distrib, mul_sum]; refine sum_congr rfl fun c hc => ?_
  --> c : ℕ;  hc : c ∈ range MC
  --> ⊢ ((∑ x_1 ∈ range MC, ∑ x_2 ∈ range MC, ∑ x_3 ∈ range MC, if ↑x_3 - ↑x_2 = ↑x_1 - ↑c then ⟪K x_1 (x c), K' x_3 (y x_2)⟫ else 0) + ∑ x_1 ∈ range MC, ∑ x_2 ∈ range MC, ∑ x_3 ∈ range MC, if ↑x_3 + ↑x_2 = ↑x_1 + ↑c then ⟪D' x_1 (x c), D x_3 (y x_2)⟫ else 0) = (∑ d ∈ range MC, w d) * ⟪x c, y c⟫
  rw [sum_comm, add_comm, sum_comm, ← sum_add_distrib]
  --> ⊢ ∑ x_1 ∈ range MC, ((∑ x_2 ∈ range MC, ∑ x_3 ∈ range MC, if ↑x_3 + ↑x_1 = ↑x_2 + ↑c then ⟪D' x_2 (x c), D x_3 (y x_1)⟫ else 0) + ∑ x_2 ∈ range MC, ∑ x_3 ∈ range MC, if ↑x_3 - ↑x_1 = ↑x_2 - ↑c then ⟪K x_2 (x c), K' x_3 (y x_1)⟫ else 0) = (∑ d ∈ range MC, w d) * ⟪x c, y c⟫
  rw [← sum_ite_eq_of_mem (range MC) c (fun a => (∑ d ∈ range MC, w d) * ⟪x c, y a⟫) hc]
  --> ⊢ … = ∑ x_1 ∈ range MC, if c = x_1 then (∑ d ∈ range MC, w d) * ⟪x c, y x_1⟫ else 0
  refine sum_congr rfl fun a _ => ?_
  --> a : ℕ;  x✝ : a ∈ range MC
  --> ⊢ ((∑ x_1 ∈ range MC, ∑ x_2 ∈ range MC, if ↑x_2 + ↑a = ↑x_1 + ↑c then ⟪D' x_1 (x c), D x_2 (y a)⟫ else 0) + ∑ x_1 ∈ range MC, ∑ x_2 ∈ range MC, if ↑x_2 - ↑a = ↑x_1 - ↑c then ⟪K x_1 (x c), K' x_2 (y a)⟫ else 0) = if c = a then (∑ d ∈ range MC, w d) * ⟪x c, y a⟫ else 0
  rw [sum_comm, ← sum_add_distrib, sum_mul, ite_sum_zero]
  --> ⊢ ∑ x_1 ∈ range MC, ((∑ x_2 ∈ range MC, if ↑x_1 + ↑a = ↑x_2 + ↑c then ⟪D' x_2 (x c), D x_1 (y a)⟫ else 0) + …) = ∑ x_1 ∈ range MC, if c = a then w x_1 * ⟪x c, y a⟫ else 0
  refine sum_congr rfl fun d hd => ?_
  --> d : ℕ;  hd : d ∈ range MC
  --> ⊢ ((∑ x_1 ∈ range MC, if ↑d + ↑a = ↑x_1 + ↑c then ⟪D' x_1 (x c), D d (y a)⟫ else 0) + ∑ x_1 ∈ range MC, if ↑x_1 - ↑a = ↑d - ↑c then ⟪K d (x c), K' x_1 (y a)⟫ else 0) = if c = a then w d * ⟪x c, y a⟫ else 0
  rw [← sum_add_distrib, ← sum_ite_eq_of_mem (range MC) d (fun b => if c = a then w d * ⟪x c, y a⟫ else 0) hd]
  --> ⊢ ∑ x_1 ∈ range MC, ((if ↑d + ↑a = ↑x_1 + ↑c then ⟪D' x_1 (x c), D d (y a)⟫ else 0) + …) = ∑ x_1 ∈ range MC, if d = x_1 then … else 0
  refine sum_congr rfl fun b _ => ?_
  --> b : ℕ;  x✝ : b ∈ range MC
  --> ⊢ ((if ↑d + ↑a = ↑b + ↑c then ⟪D' b (x c), D d (y a)⟫ else 0) + if ↑b - ↑a = ↑d - ↑c then ⟪K d (x c), K' b (y a)⟫ else 0) = if d = b then … else 0
  rw [h]; by_cases e : (d:ℤ) + a = b + c
  --> e : ↑d + ↑a = ↑b + ↑c
  --> ⊢ (… + if ↑b - ↑a = ↑d - ↑c then (if d = b then w d else 0) * ⟪x c, y a⟫ - ⟪D' b (x c), D d (y a)⟫ else 0) = …
  · erw [if_pos e, if_pos (show (b:ℤ) - a = d - c by omega)]; /-> ⊢ ⟪D' b (x c), D d (y a)⟫ + (… - ⟪D' b (x c), D d (y a)⟫) = … -/ split_ifs <;> first | omega | simp
  --> e : ¬↑d + ↑a = ↑b + ↑c
  --> ⊢ (… + if ↑b - ↑a = ↑d - ↑c then (if d = b then w d else 0) * ⟪x c, y a⟫ - ⟪D' b (x c), D d (y a)⟫ else 0) = …
  · erw [if_neg e, if_neg (show ¬(b:ℤ) - a = d - c by omega)]; /-> ⊢ 0 + 0 = if d = b then if c = a then w d * ⟪x c, y a⟫ else 0 else 0 -/ split_ifs <;> first | omega | simp

lemma pauli_bound (u φ : ℕ → ℕ × ℕ → ℝ) (β : ℝ) {q : ℝ} (hq : q = 0 ∨ q = 1) :
    let v c d := Cv d (φ d) (Av c (u c) S.Ψ) + β • Cv d (u d) (Av c (φ c) S.Ψ)
    let o (a b : ℕ → ℕ × ℕ → ℝ) := ∑ d ∈ range MC, dotc d (a d) (b d)
    let n (a b : ℕ → ℕ × ℕ → ℝ) := ∑ c ∈ range MC, ⟪Av c (a c) S.Ψ, Av c (b c) S.Ψ⟫
    FB kM v v ≤ 2 * (β + q) * o u φ * n u φ + (1 - q) * o φ φ * n u u + (β ^ 2 - q) * o u u * n φ φ + q * (o u u * o φ φ - o u φ ^ 2) := by
  intro v o n
  --> v : ℕ → ℕ → CF;  o n : (ℕ → ℕ × ℕ → ℝ) → (ℕ → ℕ × ℕ → ℝ) → ℝ
  --> ⊢ FB kM v v ≤ 2 * (β + q) * o u φ * n u φ + (1 - q) * o φ φ * n u u + (β ^ 2 - q) * o u u * n φ φ + q * (o u u * o φ φ - o u φ ^ 2)
  have dc : ∀ c a b, dotc c a b = dotc c b a := by simp [dotc, mul_comm]
  have P : ∀ a b e f : ℕ → ℕ × ℕ → ℝ, FB kM (fun c d => Cv d (a d) (Av c (b c) S.Ψ)) (fun c d => Cv d (e d) (Av c (f c) S.Ψ)) +
      FB kP (fun c d => Av d (e d) (Av c (b c) S.Ψ)) (fun c d => Av d (a d) (Av c (f c) S.Ψ)) = o e a * n b f := fun a b e f =>
    FB_ex (K := fun d => Cv d (a d)) (K' := fun d => Cv d (e d)) (D := fun d => Av d (a d)) (D' := fun d => Av d (e d)) (fun d k x y => by
      --> a b e f : ℕ → ℕ × ℕ → ℝ;  d k : ℕ;  x y : CF
      --> ⊢ ⟪(Cv d (a d)) x, (Cv k (e k)) y⟫ = (if d = k then dotc d (e d) (a d) else 0) * ⟪x, y⟫ - ⟪(Av k (e k)) x, (Av d (a d)) y⟫
      rw [inner_Cv, Av_Cv, inner_sub_right, inner_Cv', real_inner_smul_right]; split_ifs with h; rw [h, dc]; rfl) _ _
  have Z : FB kP (fun c d => Av d (u d) (Av c (u c) S.Ψ)) (fun c d => Av d (φ d) (Av c (φ c) S.Ψ)) = 0 := by
    rw [← neg_eq_self, FB, ← sum_neg_distrib, sum_product, sum_product_right]; refine sum_congr rfl fun c _ => sum_congr rfl fun d _ => ?_
    --> c : ℕ;  x✝¹ : c ∈ range MC;  d : ℕ;  x✝ : d ∈ range MC
    --> ⊢ (-∑ q ∈ range MC ×ˢ range MC, if kP q = kP (c, d) then ⟪(Av (c, d).2 (u (c, d).2)) ((Av (c, d).1 (u (c, d).1)) S.Ψ), (Av q.2 (φ q.2)) ((Av q.1 (φ q.1)) S.Ψ)⟫ else 0) = ∑ q ∈ range MC ×ˢ range MC, if kP q = kP (d, c) then ⟪(Av (d, c).2 (u (d, c).2)) ((Av (d, c).1 (u (d, c).1)) S.Ψ), (Av q.2 (φ q.2)) ((Av q.1 (φ q.1)) S.Ψ)⟫ else 0
    rw [← sum_neg_distrib]; sumc; rw [show kP (d, c) = kP (c, d) from add_comm _ _]; dsimp only; rw [Av_Av d]; /-> i✝ : ℕ × ℕ;  a✝ : i✝ ∈ range MC ×ˢ range MC  ⊢ (-if kP i✝ = kP (c, d) then ⟪-(Av c (u c)) ((Av d (u d)) S.Ψ), (Av i✝.2 (φ i✝.2)) ((Av i✝.1 (φ i✝.1)) S.Ψ)⟫ else 0) = if kP i✝ = kP (c, d) then ⟪(Av c (u c)) ((Av d (u d)) S.Ψ), (Av i✝.2 (φ i✝.2)) ((Av i✝.1 (φ i✝.1)) S.Ψ)⟫ else 0 -/ split_ifs <;> simp
  have Q : FB kM (fun c d => Cv d (φ d) (Av c (u c) S.Ψ)) (fun c d => Cv d (φ d) (Av c (u c) S.Ψ)) ≤ o u u * (o φ φ - n φ φ) + 2 * o u φ * n u φ - o u φ ^ 2 := by
    have a := FB_ex (K := fun d => Av d (u d)) (K' := fun d => Av d (u d)) (D := fun d => Cv d (u d)) (D' := fun d => Cv d (u d)) (w := fun d => dotc d (u d) (u d)) (fun d k x y => by
      --> d k : ℕ;  x y : CF
      --> ⊢ ⟪(Av d (u d)) x, (Av k (u k)) y⟫ = (if d = k then dotc d (u d) (u d) else 0) * ⟪x, y⟫ - ⟪(Cv k (u k)) x, (Cv d (u d)) y⟫
      rw [inner_Cv, Av_Cv, inner_sub_right, inner_Cv', real_inner_smul_right]; by_cases h : d = k; simp [h]; simp [h, Ne.symm h]) (fun c => Cv c (φ c) S.Ψ) fun c => Cv c (φ c) S.Ψ
    --> a : ((FB kM (fun c d => (Av d (u d)) ((Cv c (φ c)) S.Ψ)) fun c d => (Av d (u d)) ((Cv c (φ c)) S.Ψ)) + FB kP (fun c d => (Cv d (u d)) ((Cv c (φ c)) S.Ψ)) fun c d => (Cv d (u d)) ((Cv c (φ c)) S.Ψ)) = (∑ d ∈ range MC, dotc d (u d) (u d)) * ∑ c ∈ range MC, ⟪(Cv c (φ c)) S.Ψ, (Cv c (φ c)) S.Ψ⟫
    rw [show ∑ c ∈ range MC, ⟪Cv c (φ c) S.Ψ, Cv c (φ c) S.Ψ⟫ = o φ φ - n φ φ by
      rw [← sum_sub_distrib]; sumc; rw [inner_Cv, Av_Cv, inner_sub_right, inner_Cv', real_inner_smul_right, if_pos rfl, real_inner_self_eq_norm_sq, S.norm_Ψ, mul_one]] at a
    --> a : … = … * (o φ φ - n φ φ)
    let δ (c d : ℕ) : CF := (if c = d then dotc c (u c) (φ d) else 0) • S.Ψ
    have D : ∀ w, FB kM δ w = o u φ * ∑ c ∈ range MC, ⟪S.Ψ, w c c⟫ := fun w => by
      --> w : ℕ → ℕ → CF  ⊢ FB kM δ w = o u φ * ∑ c ∈ range MC, ⟪S.Ψ, w c c⟫
      rw [FB, sum_product, sum_mul]; refine sum_congr rfl fun c hc => ?_
      --> c : ℕ;  hc : c ∈ range MC
      --> ⊢ (∑ y ∈ range MC, ∑ q ∈ range MC ×ˢ range MC, if kM q = kM (c, y) then ⟪δ (c, y).1 (c, y).2, w q.1 q.2⟫ else 0) = dotc c (u c) (φ c) * ∑ c ∈ range MC, ⟪S.Ψ, w c c⟫
      rw [sum_eq_single_of_mem c hc fun d _ h => by simp [δ, h.symm], sum_product, mul_sum]; refine sum_congr rfl fun d hd => ?_
      --> d : ℕ;  hd : d ∈ range MC
      --> ⊢ (∑ y ∈ range MC, if kM (d, y) = kM (c, c) then ⟪δ (c, c).1 (c, c).2, w (d, y).1 (d, y).2⟫ else 0) = dotc c (u c) (φ c) * ⟪S.Ψ, w d d⟫
      simp [kM, δ, sub_eq_zero, mem_range.1 hd, real_inner_smul_left]
    have b := FB_add kM δ (fun c d => Cv d (φ d) (Av c (u c) S.Ψ)) (-1)
    --> b : (FB kM (fun c d => δ c d + -1 • (Cv d (φ d)) ((Av c (u c)) S.Ψ)) fun c d => δ c d + -1 • (Cv d (φ d)) ((Av c (u c)) S.Ψ)) = (FB kM δ δ + 2 * -1 * FB kM δ fun c d => (Cv d (φ d)) ((Av c (u c)) S.Ψ)) + (-1) ^ 2 * FB kM (fun c d => (Cv d (φ d)) ((Av c (u c)) S.Ψ)) fun c d => (Cv d (φ d)) ((Av c (u c)) S.Ψ)
    rw [D, D, show ∑ c ∈ range MC, ⟪S.Ψ, δ c c⟫ = o u φ by simp [δ, o, real_inner_smul_right, S.norm_Ψ],
      show ∑ c ∈ range MC, ⟪S.Ψ, Cv c (φ c) (Av c (u c) S.Ψ)⟫ = n u φ from sum_congr rfl fun _ _ => by rw [real_inner_comm, inner_Cv]] at b
    --> b : … = o u φ * o u φ + 2 * -1 * (o u φ * n u φ) + …
    have e : FB kM (fun c d => Av d (u d) (Cv c (φ c) S.Ψ)) (fun c d => Av d (u d) (Cv c (φ c) S.Ψ)) = _ := Eq.trans (by
      --> ⊢ (FB kM (fun c d => (Av d (u d)) ((Cv c (φ c)) S.Ψ)) fun c d => (Av d (u d)) ((Cv c (φ c)) S.Ψ)) = FB kM (fun c d => δ c d + -1 • (Cv d (φ d)) ((Av c (u c)) S.Ψ)) fun c d => δ c d + -1 • (Cv d (φ d)) ((Av c (u c)) S.Ψ)
      rw [FB, FB, sum_product, sum_product_right]; refine sum_congr rfl fun _ _ => sum_congr rfl fun _ _ => ?_
      --> x✝³ : ℕ;  x✝² : x✝³ ∈ range MC;  x✝¹ : ℕ;  x✝ : x✝¹ ∈ range MC  ⊢ (long)
      rw [sum_product, sum_product_right]; sumc; exact if_congr (by simp only [kM]; omega) (by simp only [Av_Cv, δ, neg_one_smul, sub_eq_add_neg]) rfl) b
    --> e : (FB kM (fun c d => (Av d (u d)) ((Cv c (φ c)) S.Ψ)) fun c d => (Av d (u d)) ((Cv c (φ c)) S.Ψ)) = o u φ * o u φ + 2 * -1 * (o u φ * n u φ) + (-1) ^ 2 * FB kM (fun c d => (Cv d (φ d)) ((Av c (u c)) S.Ψ)) fun c d => (Cv d (φ d)) ((Av c (u c)) S.Ψ)
    change _ = o u u * _ at a
    --> a : … = o u u * (o φ φ - n φ φ)
    linarith [FB_nonneg kP fun c d => Cv d (u d) (Cv c (φ c) S.Ψ)]
  have a := P φ u φ u; have b := P u φ u φ; have c := P φ u u φ
  --> a : ((FB kM (fun c d => (Cv d (φ d)) ((Av c (u c)) S.Ψ)) fun c d => (Cv d (φ d)) ((Av c (u c)) S.Ψ)) + FB kP (fun c d => (Av d (φ d)) ((Av c (u c)) S.Ψ)) fun c d => (Av d (φ d)) ((Av c (u c)) S.Ψ)) = o φ φ * n u u
  --> b : ((FB kM (fun c d => (Cv d (u d)) ((Av c (φ c)) S.Ψ)) fun c d => (Cv d (u d)) ((Av c (φ c)) S.Ψ)) + FB kP (fun c d => (Av d (u d)) ((Av c (φ c)) S.Ψ)) fun c d => (Av d (u d)) ((Av c (φ c)) S.Ψ)) = o u u * n φ φ
  --> c : ((FB kM (fun c d => (Cv d (φ d)) ((Av c (u c)) S.Ψ)) fun c d => (Cv d (u d)) ((Av c (φ c)) S.Ψ)) + FB kP (fun c d => (Av d (u d)) ((Av c (u c)) S.Ψ)) fun c d => (Av d (φ d)) ((Av c (φ c)) S.Ψ)) = o u φ * n u φ
  rw [Z, add_zero] at c
  --> c : … = o u φ * n u φ
  rw [FB_add, c, eq_sub_of_add_eq b]
  --> ⊢ (FB kM (fun c d => (Cv d (φ d)) ((Av c (u c)) S.Ψ)) fun c d => (Cv d (φ d)) ((Av c (u c)) S.Ψ)) + 2 * β * (o u φ * n u φ) + β ^ 2 * (o u u * n φ φ - FB kP (fun c d => (Av d (u d)) ((Av c (φ c)) S.Ψ)) fun c d => (Av d (u d)) ((Av c (φ c)) S.Ψ)) ≤ …
  have := mul_nonneg (sq_nonneg β) (FB_nonneg kP fun c d => Av d (u d) (Av c (φ c) S.Ψ))
  --> this : 0 ≤ β ^ 2 * FB kP (fun c d => (Av d (u d)) ((Av c (φ c)) S.Ψ)) fun c d => (Av d (u d)) ((Av c (φ c)) S.Ψ)
  rcases hq with rfl | rfl <;> linarith [FB_nonneg kP fun c d => Av d (φ d) (Av c (u c) S.Ψ)]

lemma sum_inner_sum {ι : Type*} (s : Finset ι) (a b : ι → ℝ) (v : ι → CF) :
    ⟪∑ i ∈ s, a i • v i, ∑ i ∈ s, b i • v i⟫ = ∑ i ∈ s, ∑ j ∈ s, a i * ⟪v i, v j⟫ * b j := by
  rw [sum_inner]; simp only [inner_sum, real_inner_smul_left, real_inner_smul_right]; sumc; /-> i✝¹ : ι;  a✝¹ : i✝¹ ∈ s;  i✝ : ι;  a✝ : i✝ ∈ s  ⊢ b i✝ * (a i✝¹ * ⟪v i✝¹, v i✝⟫) = a i✝¹ * ⟪v i✝¹, v i✝⟫ * b i✝ -/ ring

def sn (n j i : ℕ) : ℝ := sin ((j + 1 : ℕ) * b_th n i)

lemma grid_bessel {n J : ℕ} (h : J < n) (v : ℕ → CF) : ∑ j ∈ range J, ‖∑ i ∈ range n, sn n j i • v i‖ ^ 2 ≤ n / 2 * ∑ i ∈ range n, ‖v i‖ ^ 2 := by
  have hn : (0:ℝ) < n / 2 := by have : 0 < n := by omega
                                positivity
  let w j := ∑ i ∈ range n, sn n j i • v i
  have h1 : ∑ i ∈ range n, ⟪v i, ∑ j ∈ range J, sn n j i • w j⟫ = ∑ j ∈ range J, ‖w j‖ ^ 2 := by
    simp only [inner_sum (s := range J), ← real_inner_self_eq_norm_sq]; rw [sum_comm]; sumc
    --> a✝ : i✝ ∈ range J  ⊢ ∑ x ∈ range n, ⟪v x, sn n i✝ x • w i✝⟫ = ⟪w i✝, w i✝⟫
    rw [sum_inner]; /-> ⊢ ∑ x ∈ range n, ⟪v x, sn n i✝ x • w i✝⟫ = ∑ i ∈ range n, ⟪sn n i✝ i • v i, w i✝⟫ -/ simp only [real_inner_smul_left, real_inner_smul_right]
  have h2 : ∑ i ∈ range n, ‖∑ j ∈ range J, sn n j i • w j‖ ^ 2 = n / 2 * ∑ j ∈ range J, ‖w j‖ ^ 2 := by
    simp only [← real_inner_self_eq_norm_sq, sum_inner_sum (range J)]; rw [sum_comm, mul_sum]
    --> ⊢ ∑ y ∈ range J, ∑ x ∈ range n, ∑ j ∈ range J, sn n y x * ⟪w y, w j⟫ * sn n j x = ∑ i ∈ range J, ↑n / 2 * ⟪w i, w i⟫
    refine sum_congr rfl fun j hj => ?_
    --> j : ℕ;  hj : j ∈ range J
    --> ⊢ ∑ x ∈ range n, ∑ j_1 ∈ range J, sn n j x * ⟪w j, w j_1⟫ * sn n j_1 x = ↑n / 2 * ⟪w j, w j⟫
    rw [sum_comm, ← sum_ite_eq_of_mem _ j (fun k => (n:ℝ) / 2 * ⟪w j, w k⟫) hj]
    --> ⊢ ∑ y ∈ range J, ∑ x ∈ range n, sn n j x * ⟪w j, w y⟫ * sn n y x = ∑ x ∈ range J, if j = x then ↑n / 2 * ⟪w j, w x⟫ else 0
    refine sum_congr rfl fun k hk => ?_
    --> k : ℕ;  hk : k ∈ range J
    --> ⊢ ∑ x ∈ range n, sn n j x * ⟪w j, w k⟫ * sn n k x = if j = k then ↑n / 2 * ⟪w j, w k⟫ else 0
    simp only [mem_range] at hj hk
    --> hj : j < J;  hk : k < J
    simp only [mul_right_comm _ ⟪w j, w k⟫, ← sum_mul, sn]; rw [grid_sin (by omega) (by omega)]; /-> ⊢ (if j + 1 = k + 1 ∧ j + 1 ≠ 0 then ↑n / 2 else 0) * ⟪w j, w k⟫ = if j = k then ↑n / 2 * ⟪w j, w k⟫ else 0 -/ simp
  have := sum_nonneg (s := range n) fun i _ => sq_nonneg ‖((n:ℝ) / 2) • v i - ∑ j ∈ range J, sn n j i • w j‖
  --> this : 0 ≤ ∑ i ∈ range n, ‖(↑n / 2) • v i - ∑ j ∈ range J, sn n j i • w j‖ ^ 2
  simp only [norm_sub_sq_real, sum_add_distrib, sum_sub_distrib, norm_smul, mul_pow, real_inner_smul_left, ← mul_sum, h1, h2, norm_eq_abs, sq_abs] at this
  --> this : 0 ≤ (↑n / 2) ^ 2 * ∑ i ∈ range n, ‖v i‖ ^ 2 - 2 * (↑n / 2 * ∑ j ∈ range J, ‖w j‖ ^ 2) + ↑n / 2 * ∑ j ∈ range J, ‖w j‖ ^ 2
  exact le_of_mul_le_mul_left (by linarith) hn

lemma psd_vec {n : ℕ} {A : ℕ → ℕ → ℝ} (h : psd n A) {ι : Type*} (s : Finset ι) (e : ι → ℕ) (he : ∀ a ∈ s, e a < n) (v : ι → CF) :
    0 ≤ ∑ a ∈ s, ∑ b ∈ s, A (e a) (e b) * ⟪v a, v b⟫ := by
  let w i := ∑ a ∈ s, (if e a = i then 1 else 0 : ℝ) • v a
  have k : ∀ (G : ℕ → ℝ) (x : ℕ → CF), ∑ i ∈ range n, G i * ⟪x i, w i⟫ = ∑ a ∈ s, G (e a) * ⟪x (e a), v a⟫ := fun G x => by
    --> G : ℕ → ℝ;  x : ℕ → CF  ⊢ ∑ i ∈ range n, G i * ⟪x i, w i⟫ = ∑ a ∈ s, G (e a) * ⟪x (e a), v a⟫
    simp only [w, inner_sum, mul_sum, real_inner_smul_right]; rw [sum_comm]; /-> ⊢ ∑ y ∈ s, ∑ x_1 ∈ range n, G x_1 * ((if e y = x_1 then 1 else 0) * ⟪x x_1, v y⟫) = ∑ a ∈ s, G (e a) * ⟪x (e a), v a⟫ -/ exact sum_congr rfl fun a ha => by simp [he a ha]
  refine (psd_trace (B := fun i j => ⟪w i, w j⟫) h (fun x => by rw [← sum_inner_sum]; exact real_inner_self_nonneg) fun _ _ _ _ => real_inner_comm _ _).trans_eq ?_
  --> ⊢ ∑ i ∈ range n, ∑ j ∈ range n, A i j * ⟪w i, w j⟫ = ∑ a ∈ s, ∑ b ∈ s, A (e a) (e b) * ⟪v a, v b⟫
  simp only [k]; rw [sum_comm, sum_comm (s := s) (t := s)]; refine sum_congr rfl fun b _ => ?_
  --> b : ι;  x✝ : b ∈ s  ⊢ ∑ x ∈ range n, A x (e b) * ⟪w x, v b⟫ = ∑ x ∈ s, A (e x) (e b) * ⟪v x, v b⟫
  simp only [real_inner_comm (v b)]; /-> ⊢ ∑ x ∈ range n, A x (e b) * ⟪v b, w x⟫ = ∑ x ∈ s, A (e x) (e b) * ⟪v b, v x⟫ -/ exact k _ _

def vec (g r c i : ℕ) (y : ℕ × ℕ) : ℝ := ∑ v ∈ range (nO g), if y.1 < ns (ob g v) c then gv g r c v y.1 * VV (ob g v) (cls c y.1) i y.2 else 0

def Ops (j L : ℕ) := (range NG).sigma fun g => range (cnt j L g)
def opE (j L g r : ℕ) : Op := frOp L (ng g) (sn (ng g) j) (vec g r) (vec (fl g) r)
def opA (f : ℕ → ℕ → ℕ → Fn) (j L : ℕ) (a : (_ : ℕ) × ℕ) : Op := if a.1 = 0 then muOp L (f j L a.2) else opE j L a.1 a.2

lemma fl_fl (g : ℕ) : fl (fl g) = g := by unfold fl; split_ifs <;> omega
lemma fl_spec (g : ℕ) : (fl g = 0 ↔ g = 0) ∧ (fl g < 3 ↔ g < 3) ∧ (fl g < NG ↔ g < NG) := by unfold fl NG; /-> ⊢ ((if g % 2 = 1 then g + 1 else g - 1) = 0 ↔ g = 0) ∧ ((if g % 2 = 1 then g + 1 else g - 1) < 3 ↔ g < 3) ∧ ((if g % 2 = 1 then g + 1 else g - 1) < 2 * NFam + 1 ↔ g < 2 * NFam + 1) -/ refine ⟨⟨?_, ?_⟩, ⟨?_, ?_⟩, ?_, ?_⟩ <;> split_ifs <;> intro <;> first | omega | contradiction

lemma fl_half (g : ℕ) : (fl g - 1) / 2 = (g - 1) / 2 := by unfold fl; /-> ⊢ ((if g % 2 = 1 then g + 1 else g - 1) - 1) / 2 = (g - 1) / 2 -/ split_ifs <;> omega

lemma sum_flip (j L : ℕ) (G : ((_ : ℕ) × ℕ) → ℝ) : ∑ a ∈ Ops j L, G a = ∑ a ∈ Ops j L, G ⟨fl a.1, a.2⟩ := by
  refine sum_nbij' (fun a => ⟨fl a.1, a.2⟩) (fun a => ⟨fl a.1, a.2⟩) ?_ ?_ ?_ ?_ ?_ <;> simp [Ops, cnt, nr, fl_spec, fl_fl, fl_half]

lemma MB_inner (j L : ℕ) (x : ((_ : ℕ) × ℕ) → CF) : ∑ a ∈ Ops j L, ∑ b ∈ Ops j L, MB j L a.1 a.2 b.1 b.2 * ⟪x a, x b⟫ =
    ∑ a ∈ Ops j L, ∑ b ∈ Ops j L, Mx j L (ix a.1 a.2) (ix b.1 b.2) * ⟪x a + betE ((a.1 - 1) / 2) a.2 • x ⟨fl a.1, a.2⟩, x b + betE ((b.1 - 1) / 2) b.2 • x ⟨fl b.1, b.2⟩⟫ := by
  have k : ∀ (A : ℕ → ℕ → ℝ) (y : CF), ∑ b ∈ Ops j L, (A b.1 b.2 + betE ((b.1 - 1) / 2) b.2 * A (fl b.1) b.2) * ⟪y, x b⟫ = ∑ b ∈ Ops j L, A b.1 b.2 * ⟪y, x b + betE ((b.1 - 1) / 2) b.2 • x ⟨fl b.1, b.2⟩⟫ := fun A y => by
    --> A : ℕ → ℕ → ℝ;  y : CF
    --> ⊢ ∑ b ∈ Ops j L, (A b.fst b.snd + betE ((b.fst - 1) / 2) b.snd * A (fl b.fst) b.snd) * ⟪y, x b⟫ = ∑ b ∈ Ops j L, A b.fst b.snd * ⟪y, …⟫
    simp only [inner_add_right, real_inner_smul_right, add_mul, mul_add, sum_add_distrib]; congr 1
    --> ⊢ ∑ x_1 ∈ Ops j L, betE ((x_1.fst - 1) / 2) x_1.snd * A (fl x_1.fst) x_1.snd * ⟪y, x x_1⟫ = ∑ x_1 ∈ Ops j L, A x_1.fst x_1.snd * (betE ((x_1.fst - 1) / 2) x_1.snd * ⟪y, x ⟨fl x_1.fst, x_1.snd⟩⟫)
    rw [sum_flip]; simp only [fl_fl, fl_half]; sumc; /-> i✝ : (_ : ℕ) × ℕ;  a✝ : i✝ ∈ Ops j L  ⊢ betE ((i✝.fst - 1) / 2) i✝.snd * A i✝.fst i✝.snd * ⟪y, x ⟨fl i✝.fst, i✝.snd⟩⟫ = A i✝.fst i✝.snd * (betE ((i✝.fst - 1) / 2) i✝.snd * ⟪y, x ⟨fl i✝.fst, i✝.snd⟩⟫) -/ ring
  conv_rhs => enter [2, a]; rw [← k (fun g r => Mx j L (ix a.1 a.2) (ix g r))]
  --> ⊢ … = ∑ a ∈ Ops j L, ∑ b ∈ Ops j L, (… + betE ((b.fst - 1) / 2) b.snd * Mx j L (ix a.fst a.snd) (ix (fl b.fst) b.snd)) * ⟪…, x b⟫
  rw [sum_comm]; conv_rhs => rw [sum_comm]
  --> ⊢ ∑ y ∈ Ops j L, ∑ x_1 ∈ Ops j L, MB j L x_1.fst x_1.snd y.fst y.snd * ⟪x x_1, x y⟫ = ∑ y ∈ Ops j L, ∑ x_1 ∈ Ops j L, (Mx j L (ix x_1.fst x_1.snd) (ix y.fst y.snd) + betE ((y.fst - 1) / 2) y.snd * Mx j L (ix x_1.fst x_1.snd) (ix (fl y.fst) y.snd)) * ⟪x x_1 + betE ((x_1.fst - 1) / 2) x_1.snd • x ⟨fl x_1.fst, x_1.snd⟩, x y⟫
  refine sum_congr rfl fun b _ => ?_
  --> b : (_ : ℕ) × ℕ;  x✝ : b ∈ Ops j L
  --> ⊢ ∑ x_1 ∈ Ops j L, MB j L x_1.fst x_1.snd b.fst b.snd * ⟪x x_1, x b⟫ = ∑ x_1 ∈ Ops j L, (Mx j L (ix x_1.fst x_1.snd) (ix b.fst b.snd) + betE ((b.fst - 1) / 2) b.snd * Mx j L (ix x_1.fst x_1.snd) (ix (fl b.fst) b.snd)) * ⟪…, x b⟫
  simp only [real_inner_comm (x b)]
  --> ⊢ ∑ x_1 ∈ Ops j L, MB j L x_1.fst x_1.snd b.fst b.snd * ⟪x b, x x_1⟫ = ∑ x_1 ∈ Ops j L, … * ⟪x b, …⟫
  exact k (fun g r => Mx j L (ix g r) (ix b.1 b.2) + betE ((b.1 - 1) / 2) b.2 * Mx j L (ix g r) (ix (fl b.1) b.2)) (x b)

lemma Mx_symm (j L a b : ℕ) : Mx j L a b = Mx j L b a := by rw [Mx, Mx, max_comm, min_comm]

variable (H : Fr.Facts)
include H

lemma f_ix {j L : ℕ} (hj : j < 160) (hL : L < LM) {g r : ℕ} (hg : g < NG) (hr : r < cnt j L g) : ix g r < NO j L ∧ idec (ix g r) 0 = g ∧ idec (ix g r) 1 = r :=
  H.2.2.2.2.2.2.1 j hj L hL g hg r hr

lemma block_psd {j L : ℕ} (hj : j < 160) (hL : L < LM) (G : ((_ : ℕ) × ℕ) → ((_ : ℕ) × ℕ) → ℝ)
    (hG : ∀ A, psd (NO j L) A → (∀ a ∈ Ops j L, ix a.1 a.2 < NO j L) → 0 ≤ ∑ a ∈ Ops j L, ∑ b ∈ Ops j L, A (ix a.1 a.2) (ix b.1 b.2) * G a b) :
    ∑ a ∈ Ops j L, ∑ b ∈ Ops j L, Mx j L (ix a.1 a.2) (ix b.1 b.2) * G a b ∈ Set.Icc (-∑ a ∈ Ops j L, (1 - zE a.1) * G a a) (∑ a ∈ Ops j L, zE a.1 * G a a) := by
  have k := fun a (ha : a ∈ Ops j L) => f_ix H hj hL (mem_range.1 (mem_sigma.1 ha).1) (mem_range.1 (mem_sigma.1 ha).2)
  --> k : ∀ a ∈ Ops j L, ix a.fst a.snd < NO j L ∧ idec (ix a.fst a.snd) 0 = a.fst ∧ idec (ix a.fst a.snd) 1 = a.snd
  obtain ⟨p, q⟩ := H.2.2.2.2.2.2.2.1 j hj L hL
  --> p : psd (NO j L) fun a b => (if a = b then zE (idec a 0) else 0) - Mx j L a b
  --> q : psd (NO j L) fun a b => (if a = b then 1 - zE (idec a 0) else 0) + Mx j L a b
  have d : ∀ z : ℕ → ℝ, ∑ a ∈ Ops j L, ∑ b ∈ Ops j L, (if ix a.1 a.2 = ix b.1 b.2 then z (idec (ix a.1 a.2) 0) else 0) * G a b = ∑ a ∈ Ops j L, z a.1 * G a a := fun z =>
    sum_congr rfl fun a ha => by
      --> z : ℕ → ℝ;  a : (_ : ℕ) × ℕ;  ha : a ∈ Ops j L
      --> ⊢ ∑ b ∈ Ops j L, (if ix a.fst a.snd = ix b.fst b.snd then z (idec (ix a.fst a.snd) 0) else 0) * G a b = z a.fst * G a a
      rw [sum_eq_single_of_mem a ha fun b hb h => ?_, if_pos rfl, (k a ha).2.1]
      --> b : (_ : ℕ) × ℕ;  hb : b ∈ Ops j L;  h : b ≠ a
      --> ⊢ (if ix a.fst a.snd = ix b.fst b.snd then z (idec (ix a.fst a.snd) 0) else 0) * G a b = 0
      rw [if_neg fun e => h ?_, zero_mul]
      --> e : ix a.fst a.snd = ix b.fst b.snd  ⊢ b = a
      have := k a ha; rw [e] at this
      --> this : ix b.fst b.snd < NO j L ∧ idec (ix b.fst b.snd) 0 = a.fst ∧ idec (ix b.fst b.snd) 1 = a.snd
      exact Sigma.ext ((k b hb).2.1.symm.trans this.2.1) (heq_of_eq ((k b hb).2.2.symm.trans this.2.2))
  have p := hG _ p fun a ha => (k a ha).1
  --> p : 0 ≤ ∑ a ∈ Ops j L, ∑ b ∈ Ops j L, ((if ix a.fst a.snd = ix b.fst b.snd then zE (idec (ix a.fst a.snd) 0) else 0) - Mx j L (ix a.fst a.snd) (ix b.fst b.snd)) * G a b
  have q := hG _ q fun a ha => (k a ha).1
  --> q : 0 ≤ ∑ a ∈ Ops j L, ∑ b ∈ Ops j L, ((if ix a.fst a.snd = ix b.fst b.snd then 1 - zE (idec (ix a.fst a.snd) 0) else 0) + Mx j L (ix a.fst a.snd) (ix b.fst b.snd)) * G a b
  simp only [sub_mul, sum_sub_distrib] at p; simp only [add_mul, sum_add_distrib] at q
  --> p : 0 ≤ ∑ x ∈ Ops j L, ∑ x_1 ∈ Ops j L, (if ix x.fst x.snd = ix x_1.fst x_1.snd then zE (idec (ix x.fst x.snd) 0) else 0) * G x x_1 - ∑ x ∈ Ops j L, ∑ x_1 ∈ Ops j L, Mx j L (ix x.fst x.snd) (ix x_1.fst x_1.snd) * G x x_1
  --> q : 0 ≤ ∑ x ∈ Ops j L, ∑ x_1 ∈ Ops j L, (if ix x.fst x.snd = ix x_1.fst x_1.snd then 1 - zE (idec (ix x.fst x.snd) 0) else 0) * G x x_1 + ∑ x ∈ Ops j L, ∑ x_1 ∈ Ops j L, Mx j L (ix x.fst x.snd) (ix x_1.fst x_1.snd) * G x x_1
  rw [d zE] at p; rw [d fun g => 1 - zE g] at q
  --> p : 0 ≤ ∑ a ∈ Ops j L, zE a.fst * G a a - …;  q : 0 ≤ ∑ a ∈ Ops j L, (1 - zE a.fst) * G a a + …
  constructor <;> linarith

lemma block_ineq {f : ℕ → ℕ → ℕ → Fn} (hf : ∀ j L r, Bd (f j L r)) {j L : ℕ} (hj : j < 160) (hL : L < LM) (m : ℕ → ℕ → ℝ) :
    ∃ Q, S.Rep (fun U => ∑ a ∈ Ops j L, ∑ b ∈ Ops j L, M0 j L a.1 a.2 b.1 b.2 * cform L (opA f j L a) (opA f j L b) U) Q ∧
      Q ≤ ∑ a ∈ Ops j L, (zE a.1 * ‖(opA f j L a).O S.Ψ + betE ((a.1 - 1) / 2) a.2 • (opA f j L ⟨fl a.1, a.2⟩).O S.Ψ - m a.1 a.2 • S.Ψ‖ ^ 2 +
        (1 - zE a.1) * ‖(opA f j L a).O' S.Ψ + betE ((a.1 - 1) / 2) a.2 • (opA f j L ⟨fl a.1, a.2⟩).O' S.Ψ - m a.1 a.2 • S.Ψ‖ ^ 2) := by
  have v : ∀ a, (opA f j L a).Valid S L := fun a => by unfold opA; split_ifs; /-> a : (_ : ℕ) × ℕ;  h✝ : a.fst = 0  ⊢ Op.Valid S L (muOp L (f j L a.snd)) -/ exacts [valid_mu _ _ (hf ..), valid_fr ..]
  let x a := (opA f j L a).O S.Ψ + betE ((a.1 - 1) / 2) a.2 • (opA f j L ⟨fl a.1, a.2⟩).O S.Ψ
  let y a := (opA f j L a).O' S.Ψ + betE ((a.1 - 1) / 2) a.2 • (opA f j L ⟨fl a.1, a.2⟩).O' S.Ψ
  refine ⟨∑ a ∈ Ops j L, ∑ b ∈ Ops j L, MB j L a.1 a.2 b.1 b.2 * (⟪(opA f j L a).O S.Ψ, (opA f j L b).O S.Ψ⟫ - ⟪(opA f j L a).O' S.Ψ, (opA f j L b).O' S.Ψ⟫), .sum _ fun a _ => .sum _ fun b _ => ?_, ?_⟩
  --> a : (_ : ℕ) × ℕ;  x✝¹ : a ∈ Ops j L;  b : (_ : ℕ) × ℕ;  x✝ : b ∈ Ops j L
  --> ⊢ S.Rep (fun U => …) (MB j L a.fst a.snd b.fst b.snd * (⟪(opA f j L a).O S.Ψ, (opA f j L b).O S.Ψ⟫ - ⟪(opA f j L a).O' S.Ψ, (opA f j L b).O' S.Ψ⟫))
  · rw [M0]; split_ifs with h
    --> h : a.fst = 0 ∧ b.fst = 0  ⊢ S.Rep (fun U => 0 * …) …
    · simpa [opA, h, muOp, S.Mu_normal (hf ..) (hf ..)] using St.Rep.zero
    --> h : ¬(a.fst = 0 ∧ b.fst = 0)  ⊢ S.Rep (fun U => MB j L a.fst a.snd b.fst b.snd * …) …
    · refine St.Rep.mul _ (?_ : Comm S L _ _)
      --> ⊢ Comm S L (opA f j L a) (opA f j L b)
      rcases not_and_or.1 h with h | h
      --> h : ¬a.fst = 0
      · rw [show opA f j L a = _ from if_neg h]; /-> ⊢ Comm S L (opE j L a.fst a.snd) (opA f j L b) -/ exact (comm_fr (v b) ..).symm
      --> h : ¬b.fst = 0
      · rw [show opA f j L b = _ from if_neg h]; /-> ⊢ Comm S L (opA f j L a) (opE j L b.fst b.snd) -/ exact comm_fr (v a) ..
  --> ⊢ ∑ a ∈ Ops j L, ∑ b ∈ Ops j L, MB j L a.fst a.snd b.fst b.snd * (⟪(opA f j L a).O S.Ψ, (opA f j L b).O S.Ψ⟫ - ⟪(opA f j L a).O' S.Ψ, (opA f j L b).O' S.Ψ⟫) ≤ …
  · have p := (block_psd H hj hL _ fun A h k => psd_vec h _ _ k fun a => x a - m a.1 a.2 • S.Ψ).2
    --> p : ∑ a ∈ Ops j L, ∑ b ∈ Ops j L, Mx j L (ix a.fst a.snd) (ix b.fst b.snd) * ⟪x a - m a.fst a.snd • S.Ψ, x b - m b.fst b.snd • S.Ψ⟫ ≤ ∑ a ∈ Ops j L, zE a.fst * ⟪x a - m a.fst a.snd • S.Ψ, x a - m a.fst a.snd • S.Ψ⟫
    have q := (block_psd H hj hL _ fun A h k => psd_vec h _ _ k fun a => y a - m a.1 a.2 • S.Ψ).1
    --> q : -∑ a ∈ Ops j L, (1 - zE a.fst) * ⟪y a - m a.fst a.snd • S.Ψ, y a - m a.fst a.snd • S.Ψ⟫ ≤ ∑ a ∈ Ops j L, ∑ b ∈ Ops j L, Mx j L (ix a.fst a.snd) (ix b.fst b.snd) * ⟪y a - m a.fst a.snd • S.Ψ, y b - m b.fst b.snd • S.Ψ⟫
    have e : ∀ a, ⟪x a, S.Ψ⟫ = ⟪y a, S.Ψ⟫ := fun a => by
      --> a : (_ : ℕ) × ℕ  ⊢ ⟪x a, S.Ψ⟫ = ⟪y a, S.Ψ⟫
      simp only [x, y, inner_add_left, real_inner_smul_left]; /-> ⊢ ⟪(opA f j L a).O S.Ψ, S.Ψ⟫ + betE ((a.fst - 1) / 2) a.snd * ⟪(opA f j L ⟨fl a.fst, a.snd⟩).O S.Ψ, S.Ψ⟫ = ⟪(opA f j L a).O' S.Ψ, S.Ψ⟫ + betE ((a.fst - 1) / 2) a.snd * ⟪(opA f j L ⟨fl a.fst, a.snd⟩).O' S.Ψ, S.Ψ⟫ -/ rw [(v _).adj, (v _).adj, real_inner_comm S.Ψ, real_inner_comm S.Ψ]
    trans ∑ a ∈ Ops j L, ∑ b ∈ Ops j L, Mx j L (ix a.1 a.2) (ix b.1 b.2) * (⟪x a, x b⟫ - ⟪y a, y b⟫)
    --> ⊢ … ≤ ∑ a ∈ Ops j L, ∑ b ∈ Ops j L, Mx j L (ix a.fst a.snd) (ix b.fst b.snd) * (⟪x a, x b⟫ - ⟪y a, y b⟫)
    · simp only [mul_sub, sum_sub_distrib]; rw [MB_inner, MB_inner]
    --> ⊢ ∑ a ∈ Ops j L, ∑ b ∈ Ops j L, Mx j L (ix a.fst a.snd) (ix b.fst b.snd) * (⟪x a, x b⟫ - ⟪y a, y b⟫) ≤ …
    have e : ∀ a b, ⟪x a, x b⟫ - ⟪y a, y b⟫ = ⟪x a - m a.1 a.2 • S.Ψ, x b - m b.1 b.2 • S.Ψ⟫ - ⟪y a - m a.1 a.2 • S.Ψ, y b - m b.1 b.2 • S.Ψ⟫ := fun a b => by
      --> a b : (_ : ℕ) × ℕ
      --> ⊢ ⟪x a, x b⟫ - ⟪y a, y b⟫ = ⟪x a - m a.fst a.snd • S.Ψ, x b - m b.fst b.snd • S.Ψ⟫ - ⟪y a - m a.fst a.snd • S.Ψ, y b - m b.fst b.snd • S.Ψ⟫
      simp only [inner_sub_left, inner_sub_right, real_inner_smul_left, real_inner_smul_right]; rw [real_inner_comm (x b) S.Ψ, real_inner_comm (y b) S.Ψ, e, e]; /-> ⊢ ⟪x a, x b⟫ - ⟪y a, y b⟫ = ⟪x a, x b⟫ - m a.fst a.snd * ⟪y b, S.Ψ⟫ - (m b.fst b.snd * ⟪y a, S.Ψ⟫ - m b.fst b.snd * (m a.fst a.snd * ⟪S.Ψ, S.Ψ⟫)) - (⟪y a, y b⟫ - m a.fst a.snd * ⟪y b, S.Ψ⟫ - (m b.fst b.snd * ⟪y a, S.Ψ⟫ - m b.fst b.snd * (m a.fst a.snd * ⟪S.Ψ, S.Ψ⟫))) -/ ring
    simp only [e]; simp only [mul_sub, sum_sub_distrib, sum_add_distrib, real_inner_self_eq_norm_sq, x, y] at p q ⊢
    linarith

def ovl (g h r i : ℕ) : ℝ := ∑ d ∈ range MC, dotc d (vec g r d i) (vec h r d i)

def extra (m r c : ℕ) (ψ : ℕ × ℕ → ℝ) : ℝ := ∑ i ∈ range (ng (2 * m + 1)),
  (2 * (∑ j ∈ range (jm (2 * m + 1)), meanE m r j * sn (ng (2 * m + 1)) j i) * (1 + betE m r) * (dotc c (vec (2 * m + 1) r c i) ψ * dotc c (vec (2 * m + 2) r c i) ψ) -
    ng (2 * m + 1) / 2 * (2 * (betE m r + isQ m) * ovl (2 * m + 1) (2 * m + 2) r i * (dotc c (vec (2 * m + 1) r c i) ψ * dotc c (vec (2 * m + 2) r c i) ψ) +
      (1 - isQ m) * ovl (2 * m + 2) (2 * m + 2) r i * (dotc c (vec (2 * m + 1) r c i) ψ * dotc c (vec (2 * m + 1) r c i) ψ) +
      (betE m r ^ 2 - isQ m) * ovl (2 * m + 1) (2 * m + 1) r i * (dotc c (vec (2 * m + 2) r c i) ψ * dotc c (vec (2 * m + 2) r c i) ψ)))

def ecst (m r : ℕ) : ℝ := ∑ j ∈ range (jm (2 * m + 1)), meanE m r j ^ 2 +
  ∑ i ∈ range (ng (2 * m + 1)), ng (2 * m + 1) / 2 * (isQ m * (ovl (2 * m + 1) (2 * m + 1) r i * ovl (2 * m + 2) (2 * m + 2) r i - ovl (2 * m + 1) (2 * m + 2) r i ^ 2))

def eVar (m r j L : ℕ) : ℝ := ‖(opE j L (2 * m + 1) r).O S.Ψ + betE m r • (opE j L (2 * m + 2) r).O S.Ψ - (if L = 0 then meanE m r j else 0) • S.Ψ‖ ^ 2 +
  ‖(opE j L (2 * m + 2) r).O' S.Ψ + betE m r • (opE j L (2 * m + 1) r).O' S.Ψ - (if L = 0 then meanE m r j else 0) • S.Ψ‖ ^ 2

omit H in
lemma wt_pos (L : ℕ) : 0 < b_wt L := by unfold b_wt; split_ifs <;> norm_num

lemma frame_ineq (m r : ℕ) : ∃ Q, S.Rep (fun U => ∑ c ∈ range MC, extra m r c (cf U c)) Q ∧
    Q + ∑ j ∈ range (jm (2 * m + 1)), ∑ L ∈ range LM, b_wt L * eVar S m r j L ≤ ecst m r := by
  have R := fun c a b t => ((lin_Av S c a).rep (lin_Av S c b)).mul t
  --> R : ∀ (c : ℕ) (a b : ℕ × ℕ → ℝ) (t : ℝ), S.Rep (fun U => t * (dotc c a (cf U c) * dotc c b (cf U c))) (t * ⟪(Av c a) S.Ψ, (Av c b) S.Ψ⟫)
  refine ⟨_, .sum _ fun c _ => .sum _ fun i _ => (R ..).sub ((((R ..).add (R ..)).add (R ..)).mul _), ?_⟩
  have hJ : jm (2 * m + 1) < ng (2 * m + 1) := by have := H.1.1; unfold jm ng; /-> this : JL < 64  ⊢ (if 2 * m + 1 < 3 then 160 else JL) < if 2 * m + 1 < 3 then 320 else 64 -/ split_ifs <;> omega
  have n2 : ng (2 * m + 2) = ng (2 * m + 1) := if_congr (by omega) rfl rfl
  have f1 : fl (2 * m + 1) = 2 * m + 2 := if_pos (by omega)
  have f2 : fl (2 * m + 2) = 2 * m + 1 := if_neg (by omega)
  simp only [eVar, opE, n2, f1, f2, ecst, ovl]
  generalize ng (2 * m + 1) = n at *; generalize jm (2 * m + 1) = J at *; generalize vec (2 * m + 1) r = u; generalize vec (2 * m + 2) r = φ
  --> n : ℕ;  n2 : ng (2 * m + 2) = n;  J : ℕ;  hJ : J < n;  u φ : ℕ → ℕ → ℕ × ℕ → ℝ  ⊢ (long)
  simp only [frOp, LinearMap.sum_apply, LinearMap.smul_apply, Module.End.mul_apply, sum_comm (s := range (MC - _)) (t := range n), sum_comm (s := range MC) (t := range n), ← smul_sum]
  have P := fun i => (FB_ge _).trans (pauli_bound S (u · i) (φ · i) (betE m r) (q := isQ m) (by unfold isQ; /-> i : ℕ  ⊢ (if m = 0 ∨ isQd (m - 1) = 0 then 0 else 1) = 0 ∨ (if m = 0 ∨ isQd (m - 1) = 0 then 0 else 1) = 1 -/ split_ifs <;> simp))
  have cb : ∀ (j k : ℕ) (a b : ℕ → ℕ → CF), ∑ i ∈ range n, sn n j i • ∑ c ∈ range k, a i c + betE m r • ∑ i ∈ range n, sn n j i • ∑ c ∈ range k, b i c = ∑ i ∈ range n, sn n j i • ∑ c ∈ range k, (a i c + betE m r • b i c) := fun j k a b => by
    --> j k : ℕ;  a b : ℕ → ℕ → CF
    --> ⊢ ∑ i ∈ range n, sn n j i • ∑ c ∈ range k, a i c + betE m r • ∑ i ∈ range n, sn n j i • ∑ c ∈ range k, b i c = ∑ i ∈ range n, sn n j i • ∑ c ∈ range k, (a i c + betE m r • b i c)
    simp only [smul_sum, ← sum_add_distrib]; sumc; /-> a✝¹ : i✝¹ ∈ range n;  a✝ : i✝ ∈ range k  ⊢ sn n j i✝¹ • a i✝¹ i✝ + betE m r • sn n j i✝¹ • b i✝¹ i✝ = sn n j i✝¹ • (a i✝¹ i✝ + betE m r • b i✝¹ i✝) -/ module
  simp only [cb]
  obtain ⟨x, hx⟩ : ∃ x : ℕ → ℕ → CF, ∀ L i, ∑ c ∈ range (MC - L), (Cv (c + L) (φ (c + L) i) (Av c (u c i) S.Ψ) + betE m r • Cv (c + L) (u (c + L) i) (Av c (φ c i) S.Ψ)) = x L i := ⟨_, fun _ _ => rfl⟩
  obtain ⟨y, hy⟩ : ∃ x : ℕ → ℕ → CF, ∀ L i, ∑ c ∈ range (MC - L), (Cv c (φ c i) (Av (c + L) (u (c + L) i) S.Ψ) + betE m r • Cv c (u c i) (Av (c + L) (φ (c + L) i) S.Ψ)) = x L i := ⟨_, fun _ _ => rfl⟩
  have y0 : ∀ i, y 0 i = x 0 i := fun i => by rw [← hx, ← hy]; /-> i : ℕ  ⊢ ∑ c ∈ range (MC - 0), ((Cv c (φ c i)) ((Av (c + 0) (u (c + 0) i)) S.Ψ) + betE m r • (Cv c (u c i)) ((Av (c + 0) (φ (c + 0) i)) S.Ψ)) = ∑ c ∈ range (MC - 0), ((Cv (c + 0) (φ (c + 0) i)) ((Av c (u c i)) S.Ψ) + betE m r • (Cv (c + 0) (u (c + 0) i)) ((Av c (φ c i)) S.Ψ)) -/ rfl
  have x0 : ∀ i, ⟪x 0 i, S.Ψ⟫ = (1 + betE m r) * ∑ c ∈ range MC, ⟪Av c (u c i) S.Ψ, Av c (φ c i) S.Ψ⟫ := fun i => by
    --> i : ℕ  ⊢ ⟪x 0 i, S.Ψ⟫ = (1 + betE m r) * ∑ c ∈ range MC, ⟪(Av c (u c i)) S.Ψ, (Av c (φ c i)) S.Ψ⟫
    simp only [← hx, sum_inner, inner_add_left, real_inner_smul_left, inner_Cv, Nat.sub_zero, add_zero, mul_sum]; sumc; rw [real_inner_comm (Av _ (u _ i) _)]; /-> a✝ : i✝ ∈ range MC  ⊢ ⟪(Av i✝ (u i✝ i)) S.Ψ, (Av i✝ (φ i✝ i)) S.Ψ⟫ + betE m r * ⟪(Av i✝ (u i✝ i)) S.Ψ, (Av i✝ (φ i✝ i)) S.Ψ⟫ = (1 + betE m r) * ⟪(Av i✝ (u i✝ i)) S.Ψ, (Av i✝ (φ i✝ i)) S.Ψ⟫ -/ ring
  simp only [hx, hy] at P ⊢
  have e : ∀ j L, b_wt L * (‖∑ i ∈ range n, sn n j i • x L i - (if L = 0 then meanE m r j else 0) • S.Ψ‖ ^ 2 + ‖∑ i ∈ range n, sn n j i • y L i - (if L = 0 then meanE m r j else 0) • S.Ψ‖ ^ 2) =
      b_wt L * (‖∑ i ∈ range n, sn n j i • x L i‖ ^ 2 + ‖∑ i ∈ range n, sn n j i • y L i‖ ^ 2) + if L = 0 then meanE m r j ^ 2 - 2 * meanE m r j * ∑ i ∈ range n, sn n j i * ⟪x 0 i, S.Ψ⟫ else 0 := fun j L => by
    --> j L : ℕ
    --> ⊢ b_wt L * (‖∑ i ∈ range n, sn n j i • x L i - (if L = 0 then meanE m r j else 0) • S.Ψ‖ ^ 2 + ‖∑ i ∈ range n, sn n j i • y L i - (if L = 0 then meanE m r j else 0) • S.Ψ‖ ^ 2) = b_wt L * (‖∑ i ∈ range n, sn n j i • x L i‖ ^ 2 + ‖∑ i ∈ range n, sn n j i • y L i‖ ^ 2) + if L = 0 then meanE m r j ^ 2 - 2 * meanE m r j * ∑ i ∈ range n, sn n j i * ⟪x 0 i, S.Ψ⟫ else 0
    split_ifs with h
    --> h : L = 0
    --> ⊢ b_wt L * (‖∑ i ∈ range n, sn n j i • x L i - meanE m r j • S.Ψ‖ ^ 2 + ‖∑ i ∈ range n, sn n j i • y L i - meanE m r j • S.Ψ‖ ^ 2) = … + (meanE m r j ^ 2 - …)
    · simp [h, y0, b_wt, norm_sub_sq_real, norm_smul, mul_pow, S.norm_Ψ, real_inner_smul_right]; simp only [sum_inner, real_inner_smul_left]; ring
    --> h : ¬L = 0
    --> ⊢ b_wt L * (‖∑ i ∈ range n, sn n j i • x L i - 0 • S.Ψ‖ ^ 2 + ‖∑ i ∈ range n, sn n j i • y L i - 0 • S.Ψ‖ ^ 2) = … + 0
    · simp
  simp only [e, sum_add_distrib, sum_ite_eq', mem_range, H.1.2.2.2.2.2.1, if_true, sum_sub_distrib]
  have a : ∑ j ∈ range J, ∑ L ∈ range LM, b_wt L * (‖∑ i ∈ range n, sn n j i • x L i‖ ^ 2 + ‖∑ i ∈ range n, sn n j i • y L i‖ ^ 2) ≤
      ∑ i ∈ range n, n / 2 * ∑ L ∈ range LM, b_wt L * (‖x L i‖ ^ 2 + ‖y L i‖ ^ 2) := by
    rw [sum_comm, ← mul_sum, sum_comm (s := range n), mul_sum]; refine sum_le_sum fun L _ => ?_
    --> L : ℕ;  x✝ : L ∈ range LM
    --> ⊢ ∑ x_1 ∈ range J, b_wt L * (‖∑ i ∈ range n, sn n x_1 i • x L i‖ ^ 2 + ‖∑ i ∈ range n, sn n x_1 i • y L i‖ ^ 2) ≤ ↑n / 2 * ∑ x_1 ∈ range n, b_wt L * (‖x L x_1‖ ^ 2 + ‖y L x_1‖ ^ 2)
    have := wt_pos L
    --> this : 0 < b_wt L
    simp only [← mul_sum, sum_add_distrib]; grw [grid_bessel hJ, grid_bessel hJ]; /-> ⊢ b_wt L * (↑n / 2 * ∑ i ∈ range n, ‖x L i‖ ^ 2 + ↑n / 2 * ∑ i ∈ range n, ‖y L i‖ ^ 2) ≤ ↑n / 2 * (b_wt L * (∑ x_1 ∈ range n, ‖x L x_1‖ ^ 2 + ∑ x ∈ range n, ‖y L x‖ ^ 2)) -/ exact le_of_eq (by ring)
  have a := a.trans (sum_le_sum fun i _ => mul_le_mul_of_nonneg_left (P i) (by positivity))
  have b : ∑ j ∈ range J, 2 * meanE m r j * ∑ i ∈ range n, sn n j i * ⟪x 0 i, S.Ψ⟫ = ∑ i ∈ range n, 2 * (∑ j ∈ range J, meanE m r j * sn n j i) * ⟪x 0 i, S.Ψ⟫ := by
    simp only [mul_sum, sum_mul]; rw [sum_comm]; sumc; /-> a✝¹ : i✝¹ ∈ range n;  a✝ : i✝ ∈ range J  ⊢ 2 * meanE m r i✝ * (sn n i✝ i✝¹ * ⟪x 0 i✝¹, S.Ψ⟫) = 2 * (meanE m r i✝ * sn n i✝ i✝¹) * ⟪x 0 i✝¹, S.Ψ⟫ -/ ring
  rw [b]; simp only [← mul_sum (range MC), sum_add_distrib (s := range MC), x0, mul_assoc _ (1 + betE m r)]
  simp only [mul_add ((n:ℝ) / 2) _ (isQ m * _), sum_add_distrib (s := range n)] at a
  linarith

omit H in
lemma sum_groups (G : ℕ → ℝ) : ∑ g ∈ range NG, G g = G 0 + ∑ m ∈ range NFam, (G (2 * m + 1) + G (2 * m + 2)) := by
  unfold NG; induction NFam with
  --> ⊢ ∑ g ∈ range (2 * 0 + 1), G g = G 0 + ∑ m ∈ range 0, (G (2 * m + 1) + G (2 * m + 2))
  | zero => simp
  --> n : ℕ;  ih : ∑ g ∈ range (2 * n + 1), G g = G 0 + ∑ m ∈ range n, (G (2 * m + 1) + G (2 * m + 2))
  --> ⊢ ∑ g ∈ range (2 * (n + 1) + 1), G g = G 0 + ∑ m ∈ range (n + 1), (G (2 * m + 1) + G (2 * m + 2))
  | succ n ih => rw [sum_range_succ _ n, ← add_assoc, ← ih, Nat.mul_succ, sum_range_succ, sum_range_succ, add_assoc]

def qAll (f : ℕ → ℕ → ℕ → Fn) (U : Fn) : ℝ :=
  ∑ j ∈ range 160, ∑ L ∈ range LM, b_wt L * ∑ a ∈ Ops j L, ∑ b ∈ Ops j L, M0 j L a.1 a.2 b.1 b.2 * cform L (opA f j L a) (opA f j L b) U +
    ∑ m ∈ range NFam, ∑ r ∈ range (nr (2 * m + 1)), ∑ c ∈ range MC, extra m r c (cf U c)

lemma many_body {f : ℕ → ℕ → ℕ → Fn} (hf : ∀ j L r, Bd (f j L r)) (d : ℕ → ℕ → ℕ → ℝ) : ∃ Q, S.Rep (qAll f) Q ∧
    Q ≤ ∑ j ∈ range 160, ∑ L ∈ range LM, b_wt L * ∑ r ∈ range nF, ‖Mu (f j L r) 1 S.Ψ - d j L r • S.Ψ‖ ^ 2 +
      ∑ m ∈ range NFam, ∑ r ∈ range (nr (2 * m + 1)), ecst m r := by
  choose! A hA lA using fun j (hj : j ∈ range 160) L (hL : L ∈ range LM) => block_ineq S H hf (mem_range.1 hj) (mem_range.1 hL)
    fun g r => if g = 0 then d j L r else if L = 0 then meanE ((g - 1) / 2) r j else 0
  --> A : ℕ → ℕ → ℝ
  --> hA : ∀ j ∈ range 160, ∀ L ∈ range LM, S.Rep (fun U => ∑ a ∈ Ops j L, ∑ b ∈ Ops j L, M0 j L a.fst a.snd b.fst b.snd * cform L (opA f j L a) (opA f j L b) U) (A j L)
  choose B hB lB using frame_ineq S H
  --> B : ℕ → ℕ → ℝ;  hB : ∀ (m r : ℕ), S.Rep (fun U => ∑ c ∈ range MC, extra m r c (cf U c)) (B m r)
  --> lB : ∀ (m r : ℕ), B m r + ∑ j ∈ range (jm (2 * m + 1)), ∑ L ∈ range LM, b_wt L * eVar S m r j L ≤ ecst m r
  refine ⟨_, (St.Rep.sum _ fun j hj => .sum _ fun L hL => (hA j hj L hL).mul _).add (.sum _ fun m _ => .sum _ fun r _ => hB m r), ?_⟩
  --> ⊢ ∑ i ∈ range 160, ∑ i_1 ∈ range LM, b_wt i_1 * A i i_1 + ∑ i ∈ range NFam, ∑ i_1 ∈ range (nr (2 * i + 1)), B i i_1 ≤ …
  have k : ∀ j ∈ range 160, ∀ L ∈ range LM, A j L ≤ ∑ r ∈ range nF, ‖Mu (f j L r) 1 S.Ψ - d j L r • S.Ψ‖ ^ 2 +
      ∑ m ∈ range NFam, ∑ r ∈ range (nr (2 * m + 1)), if j < jm (2 * m + 1) then eVar S m r j L else 0 := fun j hj L hL => by
    --> j : ℕ;  hj : j ∈ range 160;  L : ℕ;  hL : L ∈ range LM
    --> ⊢ A j L ≤ … + ∑ m ∈ range NFam, ∑ r ∈ range (nr (2 * m + 1)), if j < jm (2 * m + 1) then eVar S m r j L else 0
    refine (lA j hj L hL).trans ?_
    rw [Ops, sum_sigma, sum_groups]
    refine add_le_add (by simp [cnt, nr, zE, opA, muOp, betE]) (sum_le_sum fun m _ => ?_)
    --> m : ℕ;  x✝ : m ∈ range NFam  ⊢ (long)
    rw [show cnt j L (2 * m + 2) = cnt j L (2 * m + 1) by unfold cnt nr; rw [show (2 * m + 2 - 1) / 2 = (2 * m + 1 - 1) / 2 by omega]; split_ifs <;> first | omega | contradiction, ← sum_add_distrib, cnt]
    by_cases h : 2 * m + 1 < 3 ∨ j < JL ∧ L < LLf ((2 * m + 1 - 1) / 2)
    --> h : 2 * m + 1 < 3 ∨ j < JL ∧ L < LLf ((2 * m + 1 - 1) / 2)  ⊢ (long)
    · rw [if_pos h]; simp [zE, opA, eVar, fl, show j < jm (2 * m + 1) by have := mem_range.1 hj; unfold jm; split_ifs <;> omega, show (2 * m + 1) / 2 = m by omega]
    --> h : ¬(2 * m + 1 < 3 ∨ j < JL ∧ L < LLf ((2 * m + 1 - 1) / 2))  ⊢ (long)
    · rw [if_neg h]; exact sum_nonneg fun r _ => by unfold eVar; /-> r : ℕ;  x✝ : r ∈ range (nr (2 * m + 1))  ⊢ 0 ≤ if j < jm (2 * m + 1) then ‖(opE j L (2 * m + 1) r).O S.Ψ + betE m r • (opE j L (2 * m + 2) r).O S.Ψ - (if L = 0 then meanE m r j else 0) • S.Ψ‖ ^ 2 + ‖(opE j L (2 * m + 2) r).O' S.Ψ + betE m r • (opE j L (2 * m + 1) r).O' S.Ψ - (if L = 0 then meanE m r j else 0) • S.Ψ‖ ^ 2 else 0 -/ positivity
  grw [sum_le_sum fun j hj => sum_le_sum fun L hL => mul_le_mul_of_nonneg_left (k j hj L hL) (wt_pos L).le]
  --> ⊢ ∑ i ∈ range 160, ∑ i_1 ∈ range LM, b_wt i_1 * (∑ r ∈ range nF, ‖(Mu (f i i_1 r) 1) S.Ψ - d i i_1 r • S.Ψ‖ ^ 2 + ∑ m ∈ range NFam, ∑ r ∈ range (nr (2 * m + 1)), if i < jm (2 * m + 1) then eVar S m r i i_1 else 0) + … ≤ …
  simp only [mul_add, sum_add_distrib, add_assoc]; refine add_le_add le_rfl ?_
  --> ⊢ (∑ x ∈ range 160, ∑ x_1 ∈ range LM, b_wt x_1 * ∑ m ∈ range NFam, ∑ r ∈ range (nr (2 * m + 1)), if x < jm (2 * m + 1) then eVar S m r x x_1 else 0) + … ≤ …
  simp only [mul_sum, sum_comm (t := range NFam) (s := range LM), sum_comm (t := range NFam) (s := range 160), sum_comm (t := range (nr _)) (s := range LM),
    sum_comm (t := range (nr _)) (s := range 160), ← sum_add_distrib]
  --> ⊢ ∑ x ∈ range NFam, ∑ x_1 ∈ range (nr (2 * x + 1)), ((∑ x_2 ∈ range 160, ∑ x_3 ∈ range LM, b_wt x_3 * if x_2 < jm (2 * x + 1) then eVar S x x_1 x_2 x_3 else 0) + B x x_1) ≤ …
  refine sum_le_sum fun m _ => sum_le_sum fun r _ => le_trans (le_of_eq ?_) (lB m r)
  --> m : ℕ;  x✝¹ : m ∈ range NFam;  r : ℕ;  x✝ : r ∈ range (nr (2 * m + 1))
  --> ⊢ (∑ x ∈ range 160, ∑ x_1 ∈ range LM, b_wt x_1 * if x < jm (2 * m + 1) then eVar S m r x x_1 else 0) + B m r = B m r + ∑ j ∈ range (jm (2 * m + 1)), ∑ L ∈ range LM, b_wt L * eVar S m r j L
  simp only [mul_ite, mul_zero, ← ite_sum_zero]; rw [← sum_filter, add_comm]; congr 2; ext j
  --> j : ℕ  ⊢ j ∈ {a ∈ range 160 | a < jm (2 * m + 1)} ↔ j ∈ range (jm (2 * m + 1))
  have := H.1.1; simp only [mem_filter, mem_range]; have : jm (2 * m + 1) ≤ 160 := by unfold jm; /-> this : JL < 64  ⊢ (if 2 * m + 1 < 3 then 160 else JL) ≤ 160 -/ split_ifs <;> omega
  --> ⊢ j < 160 ∧ j < jm (2 * m + 1) ↔ j < jm (2 * m + 1)
  omega

end
end Be
end

-- Module Rows
section
namespace Be
open Finset Numerics Real QM
noncomputable section

lemma sum_lt {n m : ℕ} (h : n ≤ m) (f : ℕ → ℝ) : ∑ i ∈ range m, (if i < n then f i else 0) = ∑ i ∈ range n, f i := by
  rw [← sum_filter]; congr 1; ext; simp; omega
lemma sum_ext {n m : ℕ} (h : n ≤ m) {f : ℕ → ℝ} (k : ∀ i, n ≤ i → i < m → f i = 0) : ∑ i ∈ range n, f i = ∑ i ∈ range m, f i :=
  sum_subset (range_mono h) fun i a b => k i (by simpa using b) (mem_range.1 a)

lemma VV_zero {f c q : ℕ} (i : ℕ) (h : ¬(qlo f c ≤ q ∧ q < qhi f c)) : VV f c i q = 0 := if_neg h

def yv (c : ℕ) (ψ : ℕ × ℕ → ℝ) (b s i : ℕ) : ℝ := ∑ q ∈ range 160, VV b (cls c s) i q * ψ (s, q)
def sg (c : ℕ) (ψ : ℕ × ℕ → ℝ) (j g v s w d q : ℕ) : ℝ := ∑ i ∈ range (ng g), sn (ng g) j i * yv c ψ (ob g v) s i * VV (ia g w) d i q
def term (c : ℕ) (ψ : ℕ × ℕ → ℝ) (l j g r v s w z q : ℕ) : ℝ :=
  if z < ns (ia g w) (tg c l) then rtc c l j g v s w z r * sg c ψ j g v s w (cls (tg c l) z) q else 0
def mult (b : ℕ) : ℝ := if 3 ≤ b ∧ b < 7 then 2 else 1
def aV (c : ℕ) (ψ : ℕ × ℕ → ℝ) (l j g r z q : ℕ) : ℝ :=
  ∑ v ∈ range (nO g), ∑ s ∈ range (ns (ob g v) c), ∑ w ∈ range (nI g), mult (ob g v) * term c ψ l j g r v s w z q
def lV (c : ℕ) (ψ : ℕ × ℕ → ℝ) (l j g r z q : ℕ) : ℝ := ∑ w ∈ range (nC g), term c ψ l j g r 0 0 w z q
def Gr (d f h i k : ℕ) : ℝ := ∑ q ∈ range 160, VV f d i q * VV h d k q

lemma tg_lt {c l : ℕ} (hc : c < MC) (h : lok c l = 1) : tg c l < MC := by unfold lok at h; unfold tg; /-> h : (if l % 2 = 0 ∧ c + l / 2 < MC ∨ l % 2 = 1 ∧ l / 2 ≤ c then 1 else 0) = 1  ⊢ (if l % 2 = 0 then c + l / 2 else c - l / 2) < MC -/ split_ifs at * <;> omega

lemma sn_mul {g h i k : ℕ} (hi : i < ng g) (hk : k < ng h) :
    let a := if 3 ≤ g ∧ h < 3 then 5 * i + 2 else i
    let b := if 3 ≤ h ∧ g < 3 then 5 * k + 2 else k
    let e := min (a + b + 1) (2 * ng (min g h) - (a + b + 1))
    let x := if min g h < 3 then 0 else 1
    b_dist a b ≤ nb (7 * x) ∧ e ≤ nb (7 * x) ∧ ∀ j, CT x (b_dist a b) j - CT x e j = sn (ng g) j i * sn (ng h) j k := by
  intro a b e x
  --> a b e x : ℕ
  --> ⊢ b_dist a b ≤ nb (7 * x) ∧ e ≤ nb (7 * x) ∧ ∀ (j : ℕ), CT x (b_dist a b) j - CT x e j = sn (ng g) j i * sn (ng h) j k
  have hn : nb (7 * x) = ng (min g h) := by simp only [x, nb, ng]; /-> ⊢ (if (7 * if min g h < 3 then 0 else 1) < 7 then 320 else 64) = if min g h < 3 then 320 else 64 -/ split_ifs <;> omega
  have ha : a < ng (min g h) ∧ b_th (ng g) i = b_th (ng (min g h)) a := by
    simp only [a, ng] at *; /-> hi : i < if g < 3 then 320 else 64;  hk : k < if h < 3 then 320 else 64;  hn : nb (7 * x) = if min g h < 3 then 320 else 64  ⊢ ((if 3 ≤ g ∧ h < 3 then 5 * i + 2 else i) < if min g h < 3 then 320 else 64) ∧ b_th (if g < 3 then 320 else 64) i = b_th (if min g h < 3 then 320 else 64) (if 3 ≤ g ∧ h < 3 then 5 * i + 2 else i) -/ split_ifs at * <;> first | omega | exact ⟨by omega, by unfold b_th; push_cast; ring⟩
  have hb : b < ng (min g h) ∧ b_th (ng h) k = b_th (ng (min g h)) b := by
    clear ha; simp only [b, ng] at *; /-> hi : i < if g < 3 then 320 else 64;  hk : k < if h < 3 then 320 else 64;  hn : nb (7 * x) = if min g h < 3 then 320 else 64  ⊢ ((if 3 ≤ h ∧ g < 3 then 5 * k + 2 else k) < if min g h < 3 then 320 else 64) ∧ b_th (if h < 3 then 320 else 64) k = b_th (if min g h < 3 then 320 else 64) (if 3 ≤ h ∧ g < 3 then 5 * k + 2 else k) -/ split_ifs at * <;> first | omega | exact ⟨by omega, by unfold b_th; push_cast; ring⟩
  simp only [CT, sn, hn, ha.2, hb.2, e]
  --> ⊢ b_dist a b ≤ ng (min g h) ∧ min (a + b + 1) (2 * ng (min g h) - (a + b + 1)) ≤ ng (min g h) ∧ ∀ (j : ℕ), cos (↑(j + 1) * (π * ↑(b_dist a b) / ↑(ng (min g h)))) / 2 - cos (↑(j + 1) * (π * ↑(min (a + b + 1) (2 * ng (min g h) - (a + b + 1))) / ↑(ng (min g h)))) / 2 = sin (↑(j + 1) * b_th (ng (min g h)) a) * sin (↑(j + 1) * b_th (ng (min g h)) b)
  replace ha := ha.1; replace hb := hb.1
  --> ha : a < ng (min g h);  hb : b < ng (min g h)
  clear_value a b; generalize ng (min g h) = n at *
  --> n : ℕ;  hn : nb (7 * x) = n;  ha : a < n;  hb : b < n
  --> ⊢ b_dist a b ≤ n ∧ min (a + b + 1) (2 * n - (a + b + 1)) ≤ n ∧ ∀ (j : ℕ), cos (↑(j + 1) * (π * ↑(b_dist a b) / ↑n)) / 2 - cos (↑(j + 1) * (π * ↑(min (a + b + 1) (2 * n - (a + b + 1))) / ↑n)) / 2 = sin (↑(j + 1) * b_th n a) * sin (↑(j + 1) * b_th n b)
  refine ⟨by unfold b_dist; omega, by omega, fun j => ?_⟩
  --> j : ℕ
  have n0 : (n:ℝ) ≠ 0 := by exact_mod_cast (by omega : n ≠ 0)
  have e1 : cos ((j + 1 : ℕ) * (π * b_dist a b / n)) = cos ((j + 1 : ℕ) * b_th n a - (j + 1 : ℕ) * b_th n b) := by
    convert cos_dist a b ((j + 1 : ℕ) * π / n) using 2 <;> (try unfold b_th) <;> ring
  have e2 : cos ((j + 1 : ℕ) * (π * (min (a + b + 1) (2 * n - (a + b + 1)) : ℕ) / n)) = cos ((j + 1 : ℕ) * b_th n a + (j + 1 : ℕ) * b_th n b) := by
    rw [min_def]; split_ifs
    --> h✝ : a + b + 1 ≤ 2 * n - (a + b + 1)
    --> ⊢ cos (↑(j + 1) * (π * ↑(a + b + 1) / ↑n)) = cos (↑(j + 1) * b_th n a + ↑(j + 1) * b_th n b)
    · unfold b_th; push_cast; /-> ⊢ cos ((↑j + 1) * (π * (↑a + ↑b + 1) / ↑n)) = cos ((↑j + 1) * (π * (↑a + 1 / 2) / ↑n) + (↑j + 1) * (π * (↑b + 1 / 2) / ↑n)) -/ ring_nf
    --> h✝ : ¬a + b + 1 ≤ 2 * n - (a + b + 1)
    --> ⊢ cos (↑(j + 1) * (π * ↑(2 * n - (a + b + 1)) / ↑n)) = cos (↑(j + 1) * b_th n a + ↑(j + 1) * b_th n b)
    · rw [← cos_nat_mul_two_pi_sub _ (j + 1), Nat.cast_sub (by omega)]; unfold b_th; congr 1; push_cast; field_simp; /-> ⊢ 2 * (2 * ↑n - (2 * ↑n - (↑a + ↑b + 1))) = 2 * ↑a + 1 + (2 * ↑b + 1) -/ ring
  rw [e1, e2, cos_add, cos_sub]; /-> ⊢ (cos (↑(j + 1) * b_th n a) * cos (↑(j + 1) * b_th n b) + …) / 2 - (cos (↑(j + 1) * b_th n a) * cos (↑(j + 1) * b_th n b) - sin (↑(j + 1) * b_th n a) * sin (↑(j + 1) * b_th n b)) / 2 = sin (↑(j + 1) * b_th n a) * sin (↑(j + 1) * b_th n b) -/ ring

lemma th_refl {n i : ℕ} (h : i < n) (k : ℕ) : k * b_th n (n - 1 - i) = k * π - k * b_th n i := by
  have : (n:ℝ) ≠ 0 := by exact_mod_cast (by omega : n ≠ 0)
  unfold b_th; rw [Nat.cast_sub (by omega), Nat.cast_sub (by omega)]; push_cast; field_simp; /-> ⊢ ↑k * ((↑n - 1 - ↑i) * 2 + 1) = ↑k * (↑n * 2 - (↑i * 2 + 1)) -/ ring

lemma VV_refl {f i : ℕ} (h : i < nb f) (c q : ℕ) : VV f c (nb f - 1 - i) q = (-1) ^ q * VV f c i q := by
  have pw : ∀ {a b : ℕ}, a % 2 = b % 2 → (-1:ℝ) ^ a = (-1) ^ b := fun e => by rw [neg_one_pow_eq_pow_mod_two, e, ← neg_one_pow_eq_pow_mod_two]
  have X : f < 7 → ∀ q, XT q (nb f - 1 - i) = (-1) ^ q * XT q i := fun k q => by
    --> k : f < 7  ⊢ XT q (nb f - 1 - i) = (-1) ^ q * XT q i
    rw [nb, if_pos k] at h ⊢; rw [XT, XT, mul_left_comm, mul_sum _ _ ((-1:ℝ) ^ q)]; congr 1; refine sum_congr rfl fun k _ => ?_
    --> h : i < 320;  k : ℕ;  x✝ : k ∈ range 320
    --> ⊢ scT k q * snF k (320 - 1 - i) = (-1) ^ q * (scT k q * snF k i)
    by_cases e : (k + q) % 2 = 0; /-> e : (k + q) % 2 = 0 -/ · simp [scT, b_sc, e]
    --> e : ¬(k + q) % 2 = 0
    rw [snF, th_refl h, sin_nat_mul_pi_sub, snF, pw (a := q) (b := k + 1) (by omega)]; /-> ⊢ scT k q * -((-1) ^ k * sin (↑k * b_th 320 i)) = (-1) ^ (k + 1) * (scT k q * sin (↑k * b_th 320 i)) -/ ring
  have Z : ∀ q, zfT (min (f / 7) 1) (nb f - 1 - i) q = (-1) ^ q * zfT (min (f / 7) 1) i q := fun q => by
    --> ⊢ zfT (min (f / 7) 1) (nb f - 1 - i) q = (-1) ^ q * zfT (min (f / 7) 1) i q
    simp only [zfT, show nb (7 * min (f / 7) 1) = nb f from if_congr (by omega) rfl rfl]; rw [th_refl h, cos_nat_mul_pi_sub]; /-> ⊢ b_nq q * ((-1) ^ q * cos (↑q * b_th (nb f) i)) = (-1) ^ q * (b_nq q * cos (↑q * b_th (nb f) i)) -/ ring
  unfold VV; split_ifs with a b d e
  --> a : qlo f c ≤ q ∧ q < qhi f c;  b : f = 0 ∨ f = 3  ⊢ XT q (nb f - 1 - i) = (-1) ^ q * XT q i
  · exact X (by omega) q
  --> a : qlo f c ≤ q ∧ q < qhi f c;  b : ¬(f = 0 ∨ f = 3);  d : f = 1
  --> ⊢ zfT 0 (nb f - 1 - i) q = (-1) ^ q * zfT 0 i q
  · subst d; /-> h : i < nb 1;  X : 1 < 7 → ∀ (q : ℕ), XT q (nb 1 - 1 - i) = (-1) ^ q * XT q i;  Z : ∀ (q : ℕ), zfT (min (1 / 7) 1) (nb 1 - 1 - i) q = (-1) ^ q * zfT (min (1 / 7) 1) i q;  a : qlo 1 c ≤ q ∧ q < qhi 1 c;  b : ¬(1 = 0 ∨ 1 = 3)  ⊢ zfT 0 (nb 1 - 1 - i) q = (-1) ^ q * zfT 0 i q -/ exact Z q
  --> a : qlo f c ≤ q ∧ q < qhi f c;  b : ¬(f = 0 ∨ f = 3);  d : ¬f = 1;  e : 4 ≤ f ∧ f < 7
  --> ⊢ -∑ k ∈ range 160, Dm c (f - 4) k q * XT k (nb f - 1 - i) = (-1) ^ q * -∑ k ∈ range 160, Dm c (f - 4) k q * XT k i
  · simp only [X e.2, mul_neg, mul_sum]; congr 1; refine sum_congr rfl fun k _ => ?_
    --> k : ℕ;  x✝ : k ∈ range 160
    --> ⊢ Dm c (f - 4) k q * ((-1) ^ k * XT k i) = (-1) ^ q * (Dm c (f - 4) k q * XT k i)
    unfold Dm; split_ifs with z; rw [pw z.2.2]; ring; /-> z : ¬(f - 4 < 3 ∧ q < qhi (f - 4 + 4) c ∧ k % 2 = q % 2)  ⊢ 0 * ((-1) ^ k * XT k i) = (-1) ^ q * (0 * XT k i) -/ simp
  --> a : qlo f c ≤ q ∧ q < qhi f c;  b : ¬(f = 0 ∨ f = 3);  d : ¬f = 1;  e : ¬(4 ≤ f ∧ f < 7)
  --> ⊢ Vraw f c (nb f - 1 - i) q = (-1) ^ q * Vraw f c i q
  · rw [Vraw, Vraw, if_pos h, if_pos (by omega), mul_sum]; refine sum_congr rfl fun p _ => ?_
    --> p : ℕ;  x✝ : p ∈ range (nlo / 2)
    --> ⊢ Vd (f - 6) (c - cZ) q p * zfT (min (f / 7) 1) (nb f - 1 - i) (2 * p + q % 2) = (-1) ^ q * (Vd (f - 6) (c - cZ) q p * zfT (min (f / 7) 1) i (2 * p + q % 2))
    rw [Z, pw (b := q) (by omega)]; /-> ⊢ Vd (f - 6) (c - cZ) q p * ((-1) ^ q * …) = (-1) ^ q * (Vd (f - 6) (c - cZ) q p * zfT (min (f / 7) 1) i (2 * p + q % 2)) -/ ring
  --> a : ¬(qlo f c ≤ q ∧ q < qhi f c)  ⊢ 0 = (-1) ^ q * 0
  · simp

lemma cnt_pos {r j L g : ℕ} (h : r ∈ range (cnt j L g)) : 0 < cnt 0 L g := by
  rw [mem_range] at h; unfold cnt at *; /-> h : r < if g < 3 ∨ j < JL ∧ L < LLf ((g - 1) / 2) then nr g else 0  ⊢ 0 < if g < 3 ∨ 0 < JL ∧ L < LLf ((g - 1) / 2) then nr g else 0 -/ split_ifs at h ⊢ <;> omega

lemma sum_eo (n : ℕ) (f : ℕ → ℝ) : ∑ j ∈ range n, f j = ∑ j ∈ range ((n + 1) / 2), f (2 * j) + ∑ j ∈ range (n / 2), f (2 * j + 1) := by
  induction n generalizing f with
  | zero => simp
  | succ n ih => rw [sum_range_succ', ih, show (n + 1 + 1) / 2 = n / 2 + 1 by omega, sum_range_succ']; ring_nf

lemma rTp_eq {c x y d l : ℕ} (n : ract c x y l ≠ 0) (h : d ≤ nb (7 * if min (rdec x 0) (cdec y 0) < 3 then 0 else 1)) :
    rTp c x y d l = ∑ j ∈ range (jm (max (rdec x 0) (cdec y 0))), rW c x y l j * CT (if min (rdec x 0) (cdec y 0) < 3 then 0 else 1) d j := by
  simp only [rTp, rTq]; generalize (if min (rdec x 0) (cdec y 0) < 3 then 0 else 1) = e at h ⊢
  --> e : ℕ;  h : d ≤ nb (7 * e)  ⊢ (long)
  rw [if_pos ⟨n, h⟩, sum_eo (jm _)]
  by_cases k : 2 * d ≤ nb (7 * e)
  --> k : 2 * d ≤ nb (7 * e)  ⊢ (long)
  · simp only [k, eq_true n, and_self, if_true, Nat.sub_zero, add_zero, Nat.add_sub_cancel]
  --> k : ¬2 * d ≤ nb (7 * e)  ⊢ (long)
  have n0 : (nb (7 * e) : ℝ) ≠ 0 := by unfold nb; /-> ⊢ ↑(if 7 * e < 7 then 320 else 64) ≠ 0 -/ split_ifs <;> norm_num
  have r : ∀ j, CT e (nb (7 * e) - d) j = (-1) ^ (j + 1) * CT e d j := fun j => by
    --> j : ℕ  ⊢ CT e (nb (7 * e) - d) j = (-1) ^ (j + 1) * CT e d j
    rw [CT, CT, ← mul_div_assoc ((-1:ℝ) ^ _), ← cos_nat_mul_pi_sub, Nat.cast_sub h]; congr 2; /-> ⊢ ↑(j + 1) * (π * (↑(nb (7 * e)) - ↑d) / ↑(nb (7 * e))) = ↑(j + 1) * π - ↑(j + 1) * (π * ↑d / ↑(nb (7 * e))) -/ field_simp
  simp only [k, eq_true n, show 2 * (nb (7 * e) - d) ≤ nb (7 * e) by omega, and_self, if_true, if_false, Nat.sub_zero, add_zero, Nat.add_sub_cancel, r]
  simp [pow_succ, pow_mul]; /-> ⊢ ∑ x_1 ∈ range (jm (max (rdec x 0) (cdec y 0)) / 2), rW c x y l (2 * x_1 + 1) * CT e d (2 * x_1 + 1) + ∑ x_1 ∈ range ((jm (max (rdec x 0) (cdec y 0)) + 1) / 2), rW c x y l (2 * x_1) * CT e d (2 * x_1) = ∑ x_1 ∈ range ((jm (max (rdec x 0) (cdec y 0)) + 1) / 2), rW c x y l (2 * x_1) * CT e d (2 * x_1) + ∑ x_1 ∈ range (jm (max (rdec x 0) (cdec y 0)) / 2), rW c x y l (2 * x_1 + 1) * CT e d (2 * x_1 + 1) -/ ring

lemma rHad_eq (c x y d e f h i k : ℕ) : rHad c x y d e f h i k = ∑ l ∈ range (2 * LM + 1),
    if ract c x y l ≠ 0 then (rTp c x y d l - rTp c x y e l) * GTT (tile (if l < 2 * LM then tg c l else 0) f h (i / 64) (k / 64)) (i % 64) (k % 64) else 0 := by
  refine sum_ext (by simp only [rtop]; split_ifs <;> omega) fun l a b => if_neg (not_not.2 ?_)
  --> l : ℕ;  a : rtop c x y ≤ l;  b : l < 2 * LM + 1  ⊢ ract c x y l = 0
  simp only [rtop] at a; split_ifs at a with z; swap; /-> z : ¬(∑ l ∈ range (2 * LM + 1), if 2 * min (LLf ((rdec x 0 - 1) / 2)) (LLf ((cdec y 0 - 1) / 2)) ≤ l then ract c x y l else 0) = 0;  a : 2 * LM + 1 ≤ l -/ omega
  --> z : (∑ l ∈ range (2 * LM + 1), if 2 * min (LLf ((rdec x 0 - 1) / 2)) (LLf ((cdec y 0 - 1) / 2)) ≤ l then ract c x y l else 0) = 0
  --> a : min (2 * min (LLf ((rdec x 0 - 1) / 2)) (LLf ((cdec y 0 - 1) / 2))) (2 * LM + 1) ≤ l
  exact (if_pos (by omega)).symm.trans (sum_eq_zero_iff.1 z l (mem_range.2 b))

lemma rDot_eq (c x i p : ℕ) {h : ℕ} (h1 : h ≠ 1) : rDot c x i h p (if h < 3 then 160 * h else 64 * (h + 7)) (p % 2 * (ng h / 2)) =
    ∑ k ∈ range (ng h), rKer c x i ((if h < 3 then 160 * h else 64 * (h + 7)) + k) * rVo c h p k := by
  have a : ∀ k < ng h, ∀ y, y = (if h < 3 then 160 * h else 64 * (h + 7)) + k →
      (if y < 640 then y + 319 - 2 * (y % 320) else y + 63 - 2 * (y % 64)) = (if h < 3 then 160 * h else 64 * (h + 7)) + (ng h - 1 - k) := fun k hk y e => by
    --> k : ℕ;  hk : k < ng h;  y : ℕ;  e : y = (if h < 3 then 160 * h else 64 * (h + 7)) + k
    --> ⊢ (if y < 640 then y + 319 - 2 * (y % 320) else y + 63 - 2 * (y % 64)) = … + (ng h - 1 - k)
    unfold ng at *; /-> hk : k < if h < 3 then 320 else 64  ⊢ … = … + ((if h < 3 then 320 else 64) - 1 - k) -/ split_ifs at * <;> omega
  have nn : nb (ob h 0) = ng h := if_congr (by unfold ob; split_ifs <;> omega) rfl rfl
  have v : ∀ k < ng h, rVo c h p (ng h - 1 - k) = (-1) ^ (p % 2) * rVo c h p k := fun k hk => by
    --> k : ℕ;  hk : k < ng h  ⊢ rVo c h p (ng h - 1 - k) = (-1) ^ (p % 2) * rVo c h p k
    rw [← neg_one_pow_eq_pow_mod_two, ← nn]; /-> ⊢ rVo c h p (nb (ob h 0) - 1 - k) = (-1) ^ p * rVo c h p k -/ exact VV_refl (nn ▸ hk) _ _
  have e : ng h = ng h / 2 + ng h / 2 := by unfold ng; /-> ⊢ (if h < 3 then 320 else 64) = (if h < 3 then 320 else 64) / 2 + (if h < 3 then 320 else 64) / 2 -/ split_ifs <;> rfl
  rw [rDot]; generalize (if h < 3 then 160 * h else 64 * (h + 7)) = y at *; generalize ng h / 2 = n at *
  --> y : ℕ
  --> a : ∀ k < ng h, ∀ (y_1 : ℕ), y_1 = y + k → (if y_1 < 640 then y_1 + 319 - 2 * (y_1 % 320) else y_1 + 63 - 2 * (y_1 % 64)) = y + (ng h - 1 - k)
  --> n : ℕ;  e : ng h = n + n
  --> ⊢ ∑ k ∈ range n, rKf c x i (y + (p % 2 * n + k)) * rVo c h p (p % 2 * n + k) = ∑ k ∈ range (ng h), rKer c x i (y + k) * rVo c h p k
  rw [e] at a v ⊢; rw [sum_range_add]
  --> v : ∀ k < n + n, rVo c h p (n + n - 1 - k) = (-1) ^ (p % 2) * rVo c h p k
  --> a : ∀ k < n + n, ∀ (y_1 : ℕ), y_1 = y + k → … = y + (n + n - 1 - k)
  --> ⊢ … = ∑ x_1 ∈ range n, rKer c x i (y + x_1) * rVo c h p x_1 + ∑ x_1 ∈ range n, rKer c x i (y + (n + x_1)) * rVo c h p (n + x_1)
  rcases Nat.mod_two_eq_zero_or_one p with o | o <;> rw [o] at v ⊢
  --> v : ∀ k < n + n, rVo c h p (n + n - 1 - k) = (-1) ^ 0 * rVo c h p k;  o : p % 2 = 0
  --> ⊢ ∑ k ∈ range n, rKf c x i (y + (0 * n + k)) * rVo c h p (0 * n + k) = …
  · conv_rhs => enter [2]; rw [← sum_range_reflect]
    --> ⊢ … = … + ∑ j ∈ range n, rKer c x i (y + (n + (n - 1 - j))) * rVo c h p (n + (n - 1 - j))
    rw [← sum_add_distrib]; refine sum_congr rfl fun k hk => ?_
    --> k : ℕ;  hk : k ∈ range n
    --> ⊢ … = rKer c x i (y + k) * rVo c h p k + rKer c x i (y + (n + (n - 1 - k))) * rVo c h p (n + (n - 1 - k))
    have hk := mem_range.1 hk
    --> hk : k < n
    simp only [zero_mul, zero_add, rKf, a k (by omega) _ rfl]
    --> ⊢ (if y + k < y + (n + n - 1 - k) then rKer c x i (y + k) + rKer c x i (y + (n + n - 1 - k)) else rKer c x i (y + k) - rKer c x i (y + (n + n - 1 - k))) * rVo c h p k = …
    rw [if_pos (by omega), show n + (n - 1 - k) = n + n - 1 - k by omega, v k (by omega)]; /-> ⊢ (rKer c x i (y + k) + rKer c x i (y + (n + n - 1 - k))) * rVo c h p k = rKer c x i (y + k) * rVo c h p k + rKer c x i (y + (n + n - 1 - k)) * ((-1) ^ 0 * rVo c h p k) -/ ring
  --> v : ∀ k < n + n, rVo c h p (n + n - 1 - k) = (-1) ^ 1 * rVo c h p k;  o : p % 2 = 1
  --> ⊢ ∑ k ∈ range n, rKf c x i (y + (1 * n + k)) * rVo c h p (1 * n + k) = …
  · conv_rhs => enter [1]; rw [← sum_range_reflect]
    --> ⊢ … = ∑ j ∈ range n, rKer c x i (y + (n - 1 - j)) * rVo c h p (n - 1 - j) + …
    rw [← sum_add_distrib]; refine sum_congr rfl fun k hk => ?_
    --> k : ℕ;  hk : k ∈ range n
    --> ⊢ … = rKer c x i (y + (n - 1 - k)) * rVo c h p (n - 1 - k) + rKer c x i (y + (n + k)) * rVo c h p (n + k)
    have hk := mem_range.1 hk
    --> hk : k < n
    simp only [one_mul, rKf, a (n + k) (by omega) _ rfl]
    --> ⊢ (if y + (n + k) < y + (n + n - 1 - (n + k)) then rKer c x i (y + (n + k)) + rKer c x i (y + (n + n - 1 - (n + k))) else rKer c x i (y + (n + k)) - rKer c x i (y + (n + n - 1 - (n + k)))) * rVo c h p (n + k) = …
    rw [if_neg (by omega), show n - 1 - k = n + n - 1 - (n + k) by omega, v (n + k) (by omega)]; /-> ⊢ (rKer c x i (y + (n + k)) - …) * rVo c h p (n + k) = … * ((-1) ^ 1 * rVo c h p (n + k)) + … -/ ring

lemma rFin_eq (c b d s q p : ℕ) : rFin c b d s q p = ∑ i ∈ range (nb b), VV b d i q * rTR c b s p i := by
  have e : nb b = nb b / 2 + nb b / 2 := by unfold nb; /-> ⊢ (if b < 7 then 320 else 64) = (if b < 7 then 320 else 64) / 2 + (if b < 7 then 320 else 64) / 2 -/ split_ifs <;> rfl
  trans (1 + (-1) ^ (q + p)) * ∑ i ∈ range (nb b / 2), VV b d i q * rTR c b s p i
  --> ⊢ rFin c b d s q p = (1 + (-1) ^ (q + p)) * ∑ i ∈ range (nb b / 2), VV b d i q * rTR c b s p i
  · rw [rFin, neg_one_pow_eq_pow_mod_two]; /-> ⊢ (if (q + p) % 2 = 0 then 2 * … else 0) = (1 + (-1) ^ ((q + p) % 2)) * ∑ i ∈ range (nb b / 2), VV b d i q * rTR c b s p i -/ rcases Nat.mod_two_eq_zero_or_one (q + p) with o | o <;> rw [o] <;> norm_num
  --> ⊢ (1 + (-1) ^ (q + p)) * ∑ i ∈ range (nb b / 2), VV b d i q * rTR c b s p i = …
  conv_rhs => rw [e, sum_range_add]; enter [2]; rw [← sum_range_reflect]
  --> ⊢ … = ∑ x ∈ range (nb b / 2), VV b d x q * rTR c b s p x + ∑ j ∈ range (nb b / 2), VV b d (nb b / 2 + (nb b / 2 - 1 - j)) q * rTR c b s p (nb b / 2 + (nb b / 2 - 1 - j))
  rw [← sum_add_distrib, mul_sum]; refine sum_congr rfl fun i hi => ?_
  --> i : ℕ;  hi : i ∈ range (nb b / 2)
  --> ⊢ (1 + (-1) ^ (q + p)) * (VV b d i q * rTR c b s p i) = VV b d i q * rTR c b s p i + VV b d (nb b / 2 + (nb b / 2 - 1 - i)) q * rTR c b s p (nb b / 2 + (nb b / 2 - 1 - i))
  have hi := mem_range.1 hi
  --> hi : i < nb b / 2
  rw [show nb b / 2 + (nb b / 2 - 1 - i) = nb b - 1 - i by omega, VV_refl (by omega), rTR, rTR, if_pos (by omega), if_neg (by omega), show nb b - 1 - (nb b - 1 - i) = i by omega]; /-> ⊢ (1 + (-1) ^ (q + p)) * (VV b d i q * rTH c b s i p) = VV b d i q * rTH c b s i p + (-1) ^ q * VV b d i q * (rTH c b s i p * (-1) ^ p) -/ ring

variable (H : Fr.Facts)
include H

lemma f_NL {c : ℕ} (hc : c < MC) : 3 ≤ NL c ∧ NL c ≤ 9 ∧ 0 ≤ c := H.2.1 c hc
lemma f_nl (c : ℕ) : nl c ≤ 160 := by have := H.1.2.1; unfold nl; /-> this : nlo ≤ 160  ⊢ (if c < cZ then 0 else nlo) ≤ 160 -/ split_ifs <;> omega
lemma f_nl0 : nl 0 = 0 := if_pos H.1.2.2.2.1
lemma f_ns {c : ℕ} (hc : c < MC) (f : ℕ) : 0 < ns f c ∧ ns f c ≤ NL c := by have := f_NL H hc; unfold ns; /-> this : 3 ≤ NL c ∧ NL c ≤ 9 ∧ 0 ≤ c  ⊢ (0 < if f = 1 ∨ f = 3 then NL c else 1) ∧ (if f = 1 ∨ f = 3 then NL c else 1) ≤ NL c -/ split_ifs <;> omega
lemma f_qhi {c : ℕ} (hc : c < MC) (f : ℕ) : qhi f c ≤ 160 := by have := f_NL H hc; have := f_nl H c; unfold qhi; /-> this✝ : 3 ≤ NL c ∧ NL c ≤ 9 ∧ 0 ≤ c;  this : nl c ≤ 160  ⊢ (if f = 1 ∨ f = 3 then 160 else if f = 0 then nl c else min (qd f c) (nl c)) ≤ 160 -/ split_ifs <;> omega
lemma f_row {c g v s w : ℕ} (hc : c < MC) (hg : g < NG) (hv : v < nO g) (hs : s < ns (ob g v) c) (hw : w < nI g) :
    rdec (rowx g v s w) 0 = g ∧ rdec (rowx g v s w) 1 = v ∧ rdec (rowx g v s w) 2 = s ∧ rdec (rowx g v s w) 3 = w := H.2.2.2.2.2.2.2.2.1 c hc g hg v hv s hs w hw
lemma f_col {c g w z : ℕ} (hc : c < MC) (hg : g < NG) (hw : w < nC g) (hz : z < ns (ia g w) c) :
    cdec (colx g w z) 0 = g ∧ cdec (colx g w z) 1 = w ∧ cdec (colx g w z) 2 = z := H.2.2.2.2.2.2.2.2.2.1 c hc g hg w hw z hz

lemma MT_eq {l j g r h s : ℕ} (hl : l < 2 * LM) (hj : j < 160) (hg : g < NG) (hh : h < NG) (hr : r < cnt j (l / 2) g) (hs : s < cnt j (l / 2) h) :
    MT l j (ix g r) (ix h s) = b_wt (l / 2) * (Md l j g r h s * tsc g h - if 2 ≤ g then (∑ k ∈ range nF, Md l j 0 k g r * Md l j 0 k h s) / epsF else 0) := by
  simp only [MT, MF, f_ix H hj (by omega) hg hr, f_ix H hj (by omega) hh hs, and_self, if_true]

lemma GTT_eq {d f h i k : ℕ} (hd : d < MC) (hf : f < NB) (hh : h ≤ f) (h0 : h ≠ 0) (hi : i < nb f) (hk : k < nb h) (ho : max (qlo f d) (qlo h d) < min (qhi f d) (qhi h d)) :
    GTT (tile d f h (i / 64) (k / 64)) (i % 64) (k % 64) = Gr d f h i k := by
  obtain ⟨a, b, c, e, g⟩ := ((H.2.2.2.2.2.1 d hd f hf h (by omega) (i / 64) (by unfold nb at *; split_ifs at * <;> omega) (k / 64) (by unfold nb at *; split_ifs at * <;> omega)).resolve_left (by omega)).resolve_right h0
  --> a : tdec (tile d f h (i / 64) (k / 64)) 1 = f;  b : tdec (tile d f h (i / 64) (k / 64)) 2 = h
  --> c : tdec (tile d f h (i / 64) (k / 64)) 3 = i / 64
  --> e : tdec (tile d f h (i / 64) (k / 64)) 4 = k / 64
  --> g : tdec (tile d f h (i / 64) (k / 64)) 0 = d ∨ (f = 1 ∨ f = 3) ∧ (h = 1 ∨ h = 3) ∧ nl (tdec (tile d f h (i / 64) (k / 64)) 0) = nl d
  rw [GTT, a, b, c, e, Nat.div_add_mod, Nat.div_add_mod]
  --> ⊢ gram0 (tdec (tile d f h (i / 64) (k / 64)) 0) f h i k = Gr d f h i k
  trans gram0 d f h i k
  --> ⊢ gram0 (tdec (tile d f h (i / 64) (k / 64)) 0) f h i k = gram0 d f h i k
  · rcases g with g | ⟨rfl | rfl, rfl | rfl, g⟩
    --> g : tdec (tile d f h (i / 64) (k / 64)) 0 = d
    · rw [g]
    --> hf : 1 < NB;  hi : i < nb 1;  h0 : 1 ≠ 0;  hk : k < nb 1;  hh : 1 ≤ 1
    --> ho : max (qlo 1 d) (qlo 1 d) < min (qhi 1 d) (qhi 1 d);  a : tdec (tile d 1 1 (i / 64) (k / 64)) 1 = 1
    --> b : tdec (tile d 1 1 (i / 64) (k / 64)) 2 = 1;  c : tdec (tile d 1 1 (i / 64) (k / 64)) 3 = i / 64
    --> e : tdec (tile d 1 1 (i / 64) (k / 64)) 4 = k / 64
    --> g : nl (tdec (tile d 1 1 (i / 64) (k / 64)) 0) = nl d
    --> ⊢ gram0 (tdec (tile d 1 1 (i / 64) (k / 64)) 0) 1 1 i k = gram0 d 1 1 i k
    all_goals simp [gram0, VV, qhi, qlo, g]
  --> ⊢ gram0 d f h i k = Gr d f h i k
  · exact sum_ext ((min_le_left _ _).trans (f_qhi H hd f)) fun q hq _ => by
      --> q : ℕ;  hq : min (qhi f d) (qhi h d) ≤ q;  x✝ : q < 160  ⊢ VV f d i q * VV h d k q = 0
      rcases min_le_iff.1 hq with h | h
      --> hh : h✝ ≤ f;  h0 : h✝ ≠ 0;  hk : k < nb h✝;  ho : max (qlo f d) (qlo h✝ d) < min (qhi f d) (qhi h✝ d)
      --> a : tdec (tile d f h✝ (i / 64) (k / 64)) 1 = f;  b : tdec (tile d f h✝ (i / 64) (k / 64)) 2 = h✝
      --> c : tdec (tile d f h✝ (i / 64) (k / 64)) 3 = i / 64
      --> e : tdec (tile d f h✝ (i / 64) (k / 64)) 4 = k / 64
      --> g : tdec (tile d f h✝ (i / 64) (k / 64)) 0 = d ∨ (f = 1 ∨ f = 3) ∧ (h✝ = 1 ∨ h✝ = 3) ∧ nl (tdec (tile d f h✝ (i / 64) (k / 64)) 0) = nl d
      --> hq : min (qhi f d) (qhi h✝ d) ≤ q;  h : qhi f d ≤ q  ⊢ VV f d i q * VV h✝ d k q = 0
      · rw [VV_zero i (by omega), zero_mul]
      --> hh : h✝ ≤ f;  h0 : h✝ ≠ 0;  hk : k < nb h✝;  ho : max (qlo f d) (qlo h✝ d) < min (qhi f d) (qhi h✝ d)
      --> a : tdec (tile d f h✝ (i / 64) (k / 64)) 1 = f;  b : tdec (tile d f h✝ (i / 64) (k / 64)) 2 = h✝
      --> c : tdec (tile d f h✝ (i / 64) (k / 64)) 3 = i / 64
      --> e : tdec (tile d f h✝ (i / 64) (k / 64)) 4 = k / 64
      --> g : tdec (tile d f h✝ (i / 64) (k / 64)) 0 = d ∨ (f = 1 ∨ f = 3) ∧ (h✝ = 1 ∨ h✝ = 3) ∧ nl (tdec (tile d f h✝ (i / 64) (k / 64)) 0) = nl d
      --> hq : min (qhi f d) (qhi h✝ d) ≤ q;  h : qhi h✝ d ≤ q  ⊢ VV f d i q * VV h✝ d k q = 0
      · rw [VV_zero k (by omega), mul_zero]

lemma Wr_eq {c l j g h w u : ℕ} (hc : c < MC) (hl : l < 2 * LM) (ok : lok c l = 1) (hj : j < 160) (hg : g < NG) (hh : h < NG) (hw : w < nI g) (hu : u < nC h) (ψ) (v s z q : ℕ) :
    ∑ r ∈ range (cnt j (l / 2) g), ∑ t ∈ range (cnt j (l / 2) h), term c ψ l j g r v s w z q * MT l j (ix g r) (ix h t) * term c ψ l j h t 0 0 u z q =
      rWr c l z j g v s w h u * (sg c ψ j g v s w (cls (tg c l) z) q * sg c ψ j h 0 0 u (cls (tg c l) z) q) := by
  by_cases k : rok c l z g w h u = 1
  --> k : rok c l z g w h u = 1
  · rw [rWr, if_pos k, sum_mul]; refine sum_congr rfl fun r hr => ?_
    --> r : ℕ;  hr : r ∈ range (cnt j (l / 2) g)
    --> ⊢ … = rtc c l j g v s w z r * rU c l j (colx h u z) (ix g r) * …
    obtain ⟨-, ⟨a, -⟩, b, d, e⟩ := (ite_ne_right_iff.1 (k.trans_ne one_ne_zero)).1
    --> a : 0 < g + h;  b : z < ns (ia g w) (tg c l);  d : z < ns (ia h u) (tg c l)
    --> e : max (qlo (ia g w) (cls (tg c l) z)) (qlo (ia h u) (cls (tg c l) z)) < min (qhi (ia g w) (cls (tg c l) z)) (qhi (ia h u) (cls (tg c l) z))
    have b0 : z < ns (ia g 0) (tg c l) := by
      have := f_NL H (tg_lt hc ok)
      --> this : 3 ≤ NL (tg c l) ∧ NL (tg c l) ≤ 9 ∧ 0 ≤ tg c l
      unfold nI at hw; split_ifs at hw with h2
      --> h2 : g = 2;  hw : w < 4
      · subst h2; /-> hg : 2 < NG;  k : rok c l z 2 w h u = 1;  hr : r ∈ range (cnt j (l / 2) 2);  a : 0 < 2 + h;  b : z < ns (ia 2 w) (tg c l);  e : max (qlo (ia 2 w) (cls (tg c l) z)) (qlo (ia h u) (cls (tg c l) z)) < min (qhi (ia 2 w) (cls (tg c l) z)) (qhi (ia h u) (cls (tg c l) z))  ⊢ z < ns (ia 2 0) (tg c l) -/ exact b.trans_le (f_ns H (tg_lt hc ok) _).2
      --> h2 : ¬g = 2;  hw : w < 1
      · rwa [show w = 0 by omega] at b
    simp only [rU, rTC, f_col H (tg_lt hc ok) hh hu d, f_ix H hj (by omega) hg (mem_range.1 hr), ok, b0, a, term, b, d, if_true, true_and, and_true]
    --> ⊢ ∑ x ∈ range (cnt j (l / 2) h), rtc c l j g v s w z r * sg c ψ j g v s w (cls (tg c l) z) q * MT l j (ix g r) (ix h x) * (rtc c l j h 0 0 u z x * sg c ψ j h 0 0 u (cls (tg c l) z) q) = (rtc c l j g v s w z r * if 0 < qhi (ia h u) (cls (tg c l) z) then ∑ x ∈ range (cnt j (l / 2) h), MT l j (ix g r) (ix h x) * if x < cnt j (l / 2) h then rtc c l j h 0 0 u z x else 0 else 0) * …
    rw [if_pos (by omega), mul_sum, sum_mul]; /-> ⊢ … = ∑ i ∈ range (cnt j (l / 2) h), rtc c l j g v s w z r * (MT l j (ix g r) (ix h i) * if i < cnt j (l / 2) h then rtc c l j h 0 0 u z i else 0) * … -/ exact sum_congr rfl fun t ht => by rw [if_pos (mem_range.1 ht)]; /-> t : ℕ;  ht : t ∈ range (cnt j (l / 2) h)  ⊢ … * MT l j (ix g r) (ix h t) * (rtc c l j h 0 0 u z t * sg c ψ j h 0 0 u (cls (tg c l) z) q) = rtc c l j g v s w z r * (MT l j (ix g r) (ix h t) * rtc c l j h 0 0 u z t) * … -/ ring
  --> k : ¬rok c l z g w h u = 1
  · rw [rWr, if_neg k, zero_mul]; refine sum_eq_zero fun r hr => sum_eq_zero fun t ht => ?_
    --> r : ℕ;  hr : r ∈ range (cnt j (l / 2) g);  t : ℕ;  ht : t ∈ range (cnt j (l / 2) h)
    --> ⊢ term c ψ l j g r v s w z q * MT l j (ix g r) (ix h t) * term c ψ l j h t 0 0 u z q = 0
    by_contra n
    --> n : ¬term c ψ l j g r v s w z q * MT l j (ix g r) (ix h t) * term c ψ l j h t 0 0 u z q = 0  ⊢ False
    simp only [mul_eq_zero, not_or, term, ite_eq_right_iff, Classical.not_imp] at n
    --> n : ((z < ns (ia g w) (tg c l) ∧ ¬rtc c l j g v s w z r = 0 ∧ ¬sg c ψ j g v s w (cls (tg c l) z) q = 0) ∧ ¬MT l j (ix g r) (ix h t) = 0) ∧ z < ns (ia h u) (tg c l) ∧ ¬rtc c l j h 0 0 u z t = 0 ∧ ¬sg c ψ j h 0 0 u (cls (tg c l) z) q = 0
    obtain ⟨⟨⟨a, -, b⟩, m⟩, d, -, e⟩ := n
    --> m : ¬MT l j (ix g r) (ix h t) = 0;  a : z < ns (ia g w) (tg c l)
    --> b : ¬sg c ψ j g v s w (cls (tg c l) z) q = 0;  d : z < ns (ia h u) (tg c l)
    --> e : ¬sg c ψ j h 0 0 u (cls (tg c l) z) q = 0
    have z : ∀ {j g v s w d}, ¬sg c ψ j g v s w d q = 0 → qlo (ia g w) d ≤ q ∧ q < qhi (ia g w) d := fun h => by
      --> hh : h✝ < NG;  hu : u < nC h✝;  k : ¬rok c l z g w h✝ u = 1;  ht : t ∈ range (cnt j (l / 2) h✝)
      --> m : ¬MT l j (ix g r) (ix h✝ t) = 0;  d : z < ns (ia h✝ u) (tg c l)
      --> e : ¬sg c ψ j h✝ 0 0 u (cls (tg c l) z) q = 0;  h : ¬sg c ψ j✝ g✝ v✝ s✝ w✝ d✝ q = 0
      --> ⊢ qlo (ia g✝ w✝) d✝ ≤ q ∧ q < qhi (ia g✝ w✝) d✝
      by_contra k; /-> k : ¬(qlo (ia g✝ w✝) d✝ ≤ q ∧ q < qhi (ia g✝ w✝) d✝)  ⊢ False -/ exact h (by simp [sg, VV_zero _ k])
    refine k (if_pos ⟨ok, ⟨Nat.pos_of_ne_zero fun h0 => m ?_, cnt_pos hr, cnt_pos ht⟩, a, d, by have := z b; have := z e; /-> this✝ : qlo (ia g w) (cls (tg c l) z✝) ≤ q ∧ q < qhi (ia g w) (cls (tg c l) z✝);  this : qlo (ia h u) (cls (tg c l) z✝) ≤ q ∧ q < qhi (ia h u) (cls (tg c l) z✝)  ⊢ max (qlo (ia g w) (cls (tg c l) z✝)) (qlo (ia h u) (cls (tg c l) z✝)) < min (qhi (ia g w) (cls (tg c l) z✝)) (qhi (ia h u) (cls (tg c l) z✝)) -/ omega⟩)
    --> h0 : g + h = 0  ⊢ MT l j (ix g r) (ix h t) = 0
    rw [MT_eq H hl hj hg hh (mem_range.1 hr) (mem_range.1 ht)]
    --> ⊢ b_wt (l / 2) * (Md l j g r h t * tsc g h - if 2 ≤ g then (∑ k ∈ range nF, Md l j 0 k g r * Md l j 0 k h t) / epsF else 0) = 0
    simp [show g = 0 by omega, show h = 0 by omega, Md, M0, fl]

lemma ia_spec {g w : ℕ} (hg : g < NG) (hw : w < nI g) : ia g w < NB ∧ ia g w ≠ 0 ∧ nb (ia g w) = ng g := by
  have : 0 < NFam := Nat.succ_pos _
  simp only [NB, NG, nI] at *
  --> hg : g < 2 * NFam + 1;  hw : w < if g = 2 then 4 else 1
  --> ⊢ ia g w < 2 * NFam + 1 + 4 ∧ ia g w ≠ 0 ∧ nb (ia g w) = ng g
  rcases (by omega : g = 0 ∨ g = 1 ∨ g = 2 ∨ 3 ≤ g) with rfl | rfl | rfl | h
  --> hg : 0 < 2 * NFam + 1;  hw : w < if 0 = 2 then 4 else 1
  --> ⊢ ia 0 w < 2 * NFam + 1 + 4 ∧ ia 0 w ≠ 0 ∧ nb (ia 0 w) = ng 0
  iterate 3 (simp [ia, ob, fl, nb, ng] at * <;> omega)
  --> h : 3 ≤ g
  have : 3 ≤ fl g ∧ fl g < 2 * NFam + 1 := by unfold fl; /-> ⊢ (3 ≤ if g % 2 = 1 then g + 1 else g - 1) ∧ (if g % 2 = 1 then g + 1 else g - 1) < 2 * NFam + 1 -/ split_ifs <;> omega
  rw [ia, if_neg (by omega), ob, if_neg (by omega), if_neg (by omega), if_neg (by omega), nb, ng, if_neg (by omega), if_neg (by omega)]; /-> ⊢ fl g + 4 < 2 * NFam + 1 + 4 ∧ fl g + 4 ≠ 0 ∧ 64 = 64 -/ omega

omit H in
lemma nC_le (g : ℕ) : nC g ≤ nI g := by unfold nC; /-> ⊢ (if g = 1 then 0 else nI g) ≤ nI g -/ split_ifs <;> omega

lemma KK_eq {c g v s w h u i k : ℕ} (hc : c < MC) (hg : g < NG) (hv : v < nO g) (hs : s < ns (ob g v) c) (hw : w < nI g) (hh : h < NG) (hu : u < nC h) (hi : i < ng g) (hk : k < ng h) :
    rKK c g v s w h u i k = ∑ l ∈ range (2 * LM), ∑ z ∈ range 9, ∑ j ∈ range 160,
      rWr c l z j g v s w h u * (sn (ng g) j i * sn (ng h) j k * Gr (cls (tg c l) z) (ia g w) (ia h u) i k) := by
  have R := f_row H hc hg hv hs hw
  --> R : rdec (rowx g v s w) 0 = g ∧ rdec (rowx g v s w) 1 = v ∧ rdec (rowx g v s w) 2 = s ∧ rdec (rowx g v s w) 3 = w
  have C := f_col H hc hh hu (f_ns H hc _).1
  --> C : cdec (colx h u 0) 0 = h ∧ cdec (colx h u 0) 1 = u ∧ cdec (colx h u 0) 2 = 0
  obtain ⟨d1, d2, d3⟩ := sn_mul hi hk
  --> d1 : b_dist (if 3 ≤ g ∧ h < 3 then 5 * i + 2 else i) (if 3 ≤ h ∧ g < 3 then 5 * k + 2 else k) ≤ nb (7 * if min g h < 3 then 0 else 1)
  --> d2 : min (((if 3 ≤ g ∧ h < 3 then 5 * i + 2 else i) + if 3 ≤ h ∧ g < 3 then 5 * k + 2 else k) + 1) (2 * ng (min g h) - (((if 3 ≤ g ∧ h < 3 then 5 * i + 2 else i) + if 3 ≤ h ∧ g < 3 then 5 * k + 2 else k) + 1)) ≤ nb (7 * if min g h < 3 then 0 else 1)
  --> d3 : ∀ (j : ℕ), CT (if min g h < 3 then 0 else 1) (b_dist (if 3 ≤ g ∧ h < 3 then 5 * i + 2 else i) (if 3 ≤ h ∧ g < 3 then 5 * k + 2 else k)) j - CT (if min g h < 3 then 0 else 1) (min (((if 3 ≤ g ∧ h < 3 then 5 * i + 2 else i) + if 3 ≤ h ∧ g < 3 then 5 * k + 2 else k) + 1) (2 * ng (min g h) - (((if 3 ≤ g ∧ h < 3 then 5 * i + 2 else i) + if 3 ≤ h ∧ g < 3 then 5 * k + 2 else k) + 1))) j = sn (ng g) j i * sn (ng h) j k
  simp only [rKK]
  generalize b_dist _ _ = d at *; generalize min (_ + 1) _ = e at *; generalize rowx g v s w = x at *; generalize colx h u 0 = y at *
  --> d : ℕ;  d1 : d ≤ nb (7 * if min g h < 3 then 0 else 1);  e : ℕ
  --> d2 : e ≤ nb (7 * if min g h < 3 then 0 else 1)
  --> d3 : ∀ (j : ℕ), CT (if min g h < 3 then 0 else 1) d j - CT (if min g h < 3 then 0 else 1) e j = sn (ng g) j i * sn (ng h) j k
  --> x : ℕ;  R : rdec x 0 = g ∧ rdec x 1 = v ∧ rdec x 2 = s ∧ rdec x 3 = w;  y : ℕ
  --> C : cdec y 0 = h ∧ cdec y 1 = u ∧ cdec y 2 = 0
  --> ⊢ (if rany c x y = 0 then 0 else if ia h u ≤ ia g w then rHad c x y d e (ia g w) (ia h u) i k else rHad c x y d e (ia h u) (ia g w) k i) = …
  let W l j := if l < 2 * LM then rWr c l 0 j g v s w h u else ∑ k ∈ range (2 * LM), ∑ z ∈ range 8, rWr c k (z + 1) j g v s w h u
  let cc l := if l < 2 * LM then tg c l else 0
  have A : ∀ l, ract c x y l = if l < 2 * LM then rok c l 0 g w h u else ∑ k ∈ range (2 * LM), ∑ z ∈ range 8, rok c k (z + 1) g w h u := fun l => by simp only [ract, R, C, hs, if_true]
  have A0 : ∀ l j, ract c x y l = 0 → W l j = 0 := fun l j k => by
    --> hk : k✝ < ng h;  d3 : ∀ (j : ℕ), … = sn (ng g) j i * sn (ng h) j k✝;  l j : ℕ;  k : ract c x y l = 0
    --> ⊢ W l j = 0
    rw [A] at k; simp only [W]; split_ifs at k ⊢
    --> h✝ : l < 2 * LM;  k : rok c l 0 g w h u = 0  ⊢ rWr c l 0 j g v s w h u = 0
    · simp [rWr, k]
    --> h✝ : ¬l < 2 * LM;  k : ∑ k ∈ range (2 * LM), ∑ z ∈ range 8, rok c k (z + 1) g w h u = 0
    --> ⊢ ∑ k ∈ range (2 * LM), ∑ z ∈ range 8, rWr c k (z + 1) j g v s w h u = 0
    · simp only [sum_eq_zero_iff] at k; /-> k : ∀ i ∈ range (2 * LM), ∀ i_1 ∈ range 8, rok c i (i_1 + 1) g w h u = 0 -/ exact sum_eq_zero fun a ha => sum_eq_zero fun b hb => by simp [rWr, k a ha b hb]
  have A1 : ∀ l, ract c x y l ≠ 0 → cc l < MC ∧ max (qlo (ia g w) (cc l)) (qlo (ia h u) (cc l)) < min (qhi (ia g w) (cc l)) (qhi (ia h u) (cc l)) := fun l k => by
    --> hk : k✝ < ng h;  d3 : ∀ (j : ℕ), … = sn (ng g) j i * sn (ng h) j k✝;  l : ℕ;  k : ract c x y l ≠ 0
    --> ⊢ cc l < MC ∧ max (qlo (ia g w) (cc l)) (qlo (ia h u) (cc l)) < min (qhi (ia g w) (cc l)) (qhi (ia h u) (cc l))
    rw [A] at k; simp only [cc]; split_ifs at k ⊢
    --> h✝ : l < 2 * LM;  k : rok c l 0 g w h u ≠ 0
    --> ⊢ tg c l < MC ∧ max (qlo (ia g w) (tg c l)) (qlo (ia h u) (tg c l)) < min (qhi (ia g w) (tg c l)) (qhi (ia h u) (tg c l))
    · have := (ite_ne_right_iff.1 k).1; /-> this : lok c l = 1 ∧ (0 < g + h ∧ 0 < cnt 0 (l / 2) g ∧ 0 < cnt 0 (l / 2) h) ∧ 0 < ns (ia g w) (tg c l) ∧ 0 < ns (ia h u) (tg c l) ∧ max (qlo (ia g w) (cls (tg c l) 0)) (qlo (ia h u) (cls (tg c l) 0)) < min (qhi (ia g w) (cls (tg c l) 0)) (qhi (ia h u) (cls (tg c l) 0)) -/ exact ⟨tg_lt hc this.1, this.2.2.2.2⟩
    --> h✝ : ¬l < 2 * LM;  k : ∑ k ∈ range (2 * LM), ∑ z ∈ range 8, rok c k (z + 1) g w h u ≠ 0
    --> ⊢ 0 < MC ∧ max (qlo (ia g w) 0) (qlo (ia h u) 0) < min (qhi (ia g w) 0) (qhi (ia h u) 0)
    · obtain ⟨a, -, k⟩ := exists_ne_zero_of_sum_ne_zero k
      --> hk : k✝¹ < ng h;  d3 : ∀ (j : ℕ), … = sn (ng g) j i * sn (ng h) j k✝¹;  a : ℕ
      --> k : ∑ z ∈ range 8, rok c a (z + 1) g w h u ≠ 0
      obtain ⟨b, -, k⟩ := exists_ne_zero_of_sum_ne_zero k
      --> hk : k✝² < ng h;  d3 : ∀ (j : ℕ), … = sn (ng g) j i * sn (ng h) j k✝²;  b : ℕ
      --> k : rok c a (b + 1) g w h u ≠ 0
      exact ⟨by omega, (ite_ne_right_iff.1 k).1.2.2.2.2⟩
  have T : ∀ l, ract c x y l ≠ 0 → rTp c x y d l - rTp c x y e l = ∑ j ∈ range 160, W l j * (sn (ng g) j i * sn (ng h) j k) := fun l n => by
    --> l : ℕ;  n : ract c x y l ≠ 0
    --> ⊢ rTp c x y d l - rTp c x y e l = ∑ j ∈ range 160, W l j * (sn (ng g) j i * sn (ng h) j k)
    rw [rTp_eq n (by simpa only [R, C] using d1), rTp_eq n (by simpa only [R, C] using d2)]; simp only [R, C]; rw [← sum_sub_distrib]
    --> ⊢ ∑ x_1 ∈ range (jm (max g h)), (rW c x y l x_1 * CT (if min g h < 3 then 0 else 1) d x_1 - rW c x y l x_1 * CT (if min g h < 3 then 0 else 1) e x_1) = …
    refine (sum_congr rfl fun j hj => ?_).trans (sum_ext (n := jm (max g h)) (by have := H.1.1; unfold jm; split_ifs <;> omega) fun j a b => ?_)
    --> j : ℕ;  hj : j ∈ range (jm (max g h))
    --> ⊢ rW c x y l j * CT (if min g h < 3 then 0 else 1) d j - rW c x y l j * CT (if min g h < 3 then 0 else 1) e j = …
    · rw [← mul_sub, d3]; simp only [rW, R, C]; /-> ⊢ (if ract c x y l ≠ 0 ∧ j < jm (max g h) then if l < 2 * LM then rWr c l 0 j g v s w h u else ∑ x ∈ range (2 * LM), ∑ x_1 ∈ range 8, rWr c x (x_1 + 1) j g v s w h u else 0) * (sn (ng g) j i * sn (ng h) j k) = … -/ rw [if_pos ⟨n, mem_range.1 hj⟩]
    --> j : ℕ;  a : jm (max g h) ≤ j;  b : j < 160  ⊢ W l j * (sn (ng g) j i * sn (ng h) j k) = 0
    · have : ∀ l z, rWr c l z j g v s w h u = 0 := fun l z => by
        --> n : ract c x y l✝ ≠ 0;  z : ℕ  ⊢ rWr c l z j g v s w h u = 0
        unfold jm at a; rw [rWr, ite_eq_right_iff]; intro k
        --> hk : k✝ < ng h;  d3 : ∀ (j : ℕ), … = sn (ng g) j i * sn (ng h) j k✝
        --> a : (if max g h < 3 then 160 else JL) ≤ j;  k : rok c l z g w h u = 1
        --> ⊢ ∑ r ∈ range (cnt j (l / 2) g), rtc c l j g v s w z r * rU c l j (colx h u z) (ix g r) = 0
        by_cases g3 : g < 3
        --> g3 : g < 3
        · have k := (ite_ne_right_iff.1 (k.trans_ne one_ne_zero)).1
          --> hk : k✝¹ < ng h;  d3 : ∀ (j : ℕ), … = sn (ng g) j i * sn (ng h) j k✝¹
          --> k : lok c l = 1 ∧ (0 < g + h ∧ 0 < cnt 0 (l / 2) g ∧ 0 < cnt 0 (l / 2) h) ∧ z < ns (ia g w) (tg c l) ∧ z < ns (ia h u) (tg c l) ∧ max (qlo (ia g w) (cls (tg c l) z)) (qlo (ia h u) (cls (tg c l) z)) < min (qhi (ia g w) (cls (tg c l) z)) (qhi (ia h u) (cls (tg c l) z))
          simp [rU, f_col H (tg_lt hc k.1) hh hu k.2.2.2.1, show cnt j (l / 2) h = 0 from if_neg (by split_ifs at a <;> omega)]
        --> g3 : ¬g < 3
        · simp [show cnt j (l / 2) g = 0 from if_neg (by split_ifs at a <;> omega)]
      simp [W, this]
  obtain ⟨a1, a2, a3⟩ := ia_spec H hg hw
  --> a1 : ia g w < NB;  a2 : ia g w ≠ 0;  a3 : nb (ia g w) = ng g
  obtain ⟨b1, b2, b3⟩ := ia_spec H hh (hu.trans_le (nC_le h))
  --> b1 : ia h u < NB;  b2 : ia h u ≠ 0;  b3 : nb (ia h u) = ng h
  trans ∑ l ∈ range (2 * LM + 1), (∑ j ∈ range 160, W l j * (sn (ng g) j i * sn (ng h) j k)) * Gr (cc l) (ia g w) (ia h u) i k
  --> ⊢ … = ∑ l ∈ range (2 * LM + 1), (∑ j ∈ range 160, W l j * (sn (ng g) j i * sn (ng h) j k)) * Gr (cc l) (ia g w) (ia h u) i k
  · simp only [rHad_eq]; split_ifs with p q
    --> p : rany c x y = 0
    --> ⊢ 0 = ∑ l ∈ range (2 * LM + 1), (∑ j ∈ range 160, W l j * (sn (ng g) j i * sn (ng h) j k)) * Gr (cc l) (ia g w) (ia h u) i k
    · exact (sum_eq_zero fun l hl => by simp [A0 l _ (sum_eq_zero_iff.1 p l hl)]).symm
    --> p : ¬rany c x y = 0;  q : ia h u ≤ ia g w
    --> ⊢ (∑ l ∈ range (2 * LM + 1), if ract c x y l ≠ 0 then (rTp c x y d l - rTp c x y e l) * GTT (tile (if l < 2 * LM then tg c l else 0) (ia g w) (ia h u) (i / 64) (k / 64)) (i % 64) (k % 64) else 0) = …
    · refine sum_congr rfl fun l _ => ?_
      --> l : ℕ;  x✝ : l ∈ range (2 * LM + 1)  ⊢ (if ract c x y l ≠ 0 then … else 0) = …
      by_cases n : ract c x y l = 0
      --> n : ract c x y l = 0
      · simp [n, A0 l _ n]
      --> n : ¬ract c x y l = 0
      · rw [if_pos n, T l n, GTT_eq H (A1 l n).1 a1 q b2 (by omega) (by omega) (A1 l n).2]
    --> p : ¬rany c x y = 0;  q : ¬ia h u ≤ ia g w
    --> ⊢ (∑ l ∈ range (2 * LM + 1), if ract c x y l ≠ 0 then (rTp c x y d l - rTp c x y e l) * GTT (tile (if l < 2 * LM then tg c l else 0) (ia h u) (ia g w) (k / 64) (i / 64)) (k % 64) (i % 64) else 0) = …
    · refine sum_congr rfl fun l _ => ?_
      --> l : ℕ;  x✝ : l ∈ range (2 * LM + 1)  ⊢ (if ract c x y l ≠ 0 then … else 0) = …
      by_cases n : ract c x y l = 0
      --> n : ract c x y l = 0
      · simp [n, A0 l _ n]
      --> n : ¬ract c x y l = 0
      · rw [if_pos n, T l n, GTT_eq H (A1 l n).1 b1 (by omega) a2 (by omega) (by omega) (by have := (A1 l n).2; /-> this : max (qlo (ia g w) (cc l)) (qlo (ia h u) (cc l)) < min (qhi (ia g w) (cc l)) (qhi (ia h u) (cc l))  ⊢ max (qlo (ia h u) (cc l)) (qlo (ia g w) (cc l)) < min (qhi (ia h u) (cc l)) (qhi (ia g w) (cc l)) -/ omega)]
        --> ⊢ … * Gr (cc l) (ia h u) (ia g w) k i = (∑ j ∈ range 160, W l j * (sn (ng g) j i * sn (ng h) j k)) * Gr (cc l) (ia g w) (ia h u) i k
        congr 1; unfold Gr; sumc; /-> a✝ : i✝ ∈ range 160  ⊢ VV (ia h u) (cc l) k i✝ * VV (ia g w) (cc l) i i✝ = VV (ia g w) (cc l) i i✝ * VV (ia h u) (cc l) k i✝ -/ ring
  --> ⊢ ∑ l ∈ range (2 * LM + 1), (∑ j ∈ range 160, W l j * (sn (ng g) j i * sn (ng h) j k)) * Gr (cc l) (ia g w) (ia h u) i k = …
  · rw [sum_range_succ]; simp only [sum_range_succ' _ 8, sum_add_distrib]; rw [add_comm]; congr 1
    --> ⊢ (∑ j ∈ range 160, W (2 * LM) j * (sn (ng g) j i * sn (ng h) j k)) * Gr (cc (2 * LM)) (ia g w) (ia h u) i k = ∑ x ∈ range (2 * LM), ∑ k_1 ∈ range 8, ∑ j ∈ range 160, rWr c x (k_1 + 1) j g v s w h u * (sn (ng g) j i * sn (ng h) j k * Gr (cls (tg c x) (k_1 + 1)) (ia g w) (ia h u) i k)
    · simp only [W, cc, lt_irrefl, if_false, sum_mul, mul_assoc, sum_comm (s := range 160)]; /-> ⊢ ∑ x ∈ range (2 * LM), ∑ x_1 ∈ range 8, ∑ x_2 ∈ range 160, rWr c x (x_1 + 1) x_2 g v s w h u * (sn (ng g) x_2 i * (sn (ng h) x_2 k * Gr 0 (ia g w) (ia h u) i k)) = ∑ x ∈ range (2 * LM), ∑ x_1 ∈ range 8, ∑ x_2 ∈ range 160, rWr c x (x_1 + 1) x_2 g v s w h u * (sn (ng g) x_2 i * (sn (ng h) x_2 k * Gr (cls (tg c x) (x_1 + 1)) (ia g w) (ia h u) i k)) -/ rfl
    --> ⊢ ∑ x ∈ range (2 * LM), (∑ j ∈ range 160, W x j * (sn (ng g) j i * sn (ng h) j k)) * Gr (cc x) (ia g w) (ia h u) i k = ∑ x ∈ range (2 * LM), ∑ j ∈ range 160, rWr c x 0 j g v s w h u * (sn (ng g) j i * sn (ng h) j k * Gr (cls (tg c x) 0) (ia g w) (ia h u) i k)
    · refine sum_congr rfl fun l hl => ?_
      --> l : ℕ;  hl : l ∈ range (2 * LM)
      --> ⊢ (∑ j ∈ range 160, W l j * (sn (ng g) j i * sn (ng h) j k)) * Gr (cc l) (ia g w) (ia h u) i k = ∑ j ∈ range 160, rWr c l 0 j g v s w h u * (sn (ng g) j i * sn (ng h) j k * Gr (cls (tg c l) 0) (ia g w) (ia h u) i k)
      simp only [W, cc, mem_range.1 hl, if_true, sum_mul, mul_assoc]; /-> ⊢ ∑ x ∈ range 160, rWr c l 0 x g v s w h u * (sn (ng g) x i * (sn (ng h) x k * Gr (tg c l) (ia g w) (ia h u) i k)) = ∑ x ∈ range 160, rWr c l 0 x g v s w h u * (sn (ng g) x i * (sn (ng h) x k * …)) -/ rfl

omit H in
lemma ob_spec {g v : ℕ} (hg : g < NG) (hv : v < nO g) : ob g v < NB ∧ (ob g v < 7 ↔ g < 3) := by
  have : 0 < NFam := Nat.succ_pos _
  simp only [NB, NG, nO, ob] at *; /-> hg : g < 2 * NFam + 1;  hv : v < if g = 0 then 2 else if g = 1 then 4 else 1  ⊢ (if g = 0 then 3 * v else if g = 1 then 3 + v else if g = 2 then 2 else g + 4) < 2 * NFam + 1 + 4 ∧ ((if g = 0 then 3 * v else if g = 1 then 3 + v else if g = 2 then 2 else g + 4) < 7 ↔ g < 3) -/ split_ifs at * <;> omega

lemma yv_low {c b : ℕ} (hb : qhi b c ≤ nl c) (ψ) (i : ℕ) : yv c ψ b 0 i = ∑ p ∈ range (nl c), VV b c i p * ψ (0, p) :=
  (sum_ext (f := fun p => VV b c i p * ψ (0, p)) (f_nl H c) fun q h _ => by rw [VV_zero i (by omega), zero_mul]).symm

lemma TH_eq {c b s i : ℕ} (hb : b < NB) (b1 : b ≠ 1) (hs : s < ns b c) (hi : 2 * i < nb b) (h0 : 0 < qhi b c) (ψ : ℕ × ℕ → ℝ) :
    ∑ p ∈ range (nl c), rTH c b s i p * ψ (0, p) = ∑ g ∈ range NG, ∑ v ∈ range (nO g), if ob g v = b then
      ∑ w ∈ range (nI g), ∑ h ∈ range NG, ∑ u ∈ range (nC h), ∑ k ∈ range (ng h), rKK c g v s w h u i k * yv c ψ (ob h 0) 0 k else 0 := by
  have K : ∀ h k, rKer0 c b s i h k = ∑ g ∈ range NG, ∑ v ∈ range (nO g), if ob g v = b then ∑ w ∈ range (nI g), ∑ u ∈ range (nC h), rKK c g v s w h u i k else 0 := fun h k => by
    --> h k : ℕ
    --> ⊢ rKer0 c b s i h k = ∑ g ∈ range NG, ∑ v ∈ range (nO g), if ob g v = b then ∑ w ∈ range (nI g), ∑ u ∈ range (nC h), rKK c g v s w h u i k else 0
    have : 3 ≤ NG := by unfold NG NFam; /-> ⊢ 3 ≤ 2 * (iv 8 + 1) + 1 -/ omega
    rw [rKer0, if_pos ⟨hi, hs, h0⟩]
    --> ⊢ (∑ g ∈ range (if b < 7 then 3 else NG), …) = ∑ g ∈ range NG, ∑ v ∈ range (nO g), if ob g v = b then ∑ w ∈ range (nI g), ∑ u ∈ range (nC h), rKK c g v s w h u i k else 0
    exact sum_ext (by split_ifs <;> omega) fun g a hg => sum_eq_zero fun v hv => if_neg (by have := ob_spec hg (mem_range.1 hv); /-> g : ℕ;  a : (if b < 7 then 3 else NG) ≤ g;  hg : g < NG;  v : ℕ;  hv : v ∈ range (nO g);  this : ob g v < NB ∧ (ob g v < 7 ↔ g < 3)  ⊢ ¬ob g v = b -/ split_ifs at a <;> omega)
  trans ∑ h ∈ range NG, ∑ k ∈ range (ng h), rKer0 c b s i h k * yv c ψ (ob h 0) 0 k
  --> ⊢ … = ∑ h ∈ range NG, ∑ k ∈ range (ng h), rKer0 c b s i h k * yv c ψ (ob h 0) 0 k
  · simp only [rTH, hi, hs, h0, b1, ne_eq, not_false_eq_true, and_self, if_true, sum_mul]; rw [sum_comm]; refine sum_congr rfl fun h _ => ?_
    --> h : ℕ;  x✝ : h ∈ range NG
    --> ⊢ ∑ x ∈ range (nl c), (if h = 1 then 0 else rDot c (if s = 0 then b else NB - 1 + s) i h x (if h < 3 then 160 * h else 64 * (h + 7)) (x % 2 * (ng h / 2))) * ψ (0, x) = …
    by_cases h1 : h = 1
    --> h1 : h = 1
    · simp [h1, K, nC]
    --> h1 : ¬h = 1
    rw [sum_congr rfl fun p _ => by rw [if_neg h1, rDot_eq _ _ _ _ h1, sum_mul], sum_comm]; refine sum_congr rfl fun k hk => ?_
    --> k : ℕ;  hk : k ∈ range (ng h)
    --> ⊢ ∑ x ∈ range (nl c), rKer c (if s = 0 then b else NB - 1 + s) i (… + k) * rVo c h x k * ψ (0, x) = …
    rw [yv_low H (by unfold qhi ob; split_ifs <;> first | omega | simp_all), mul_sum]; refine sum_congr rfl fun p _ => ?_
    --> p : ℕ;  x✝ : p ∈ range (nl c)
    --> ⊢ … * rVo c h p k * ψ (0, p) = rKer0 c b s i h k * (VV (ob h 0) c k p * ψ (0, p))
    simp only [mem_range, ng] at hk; unfold ns at hs
    --> hs : s < if b = 1 ∨ b = 3 then NL c else 1;  hk : k < if h < 3 then 320 else 64
    rw [mul_assoc, rKer]; congr 2 <;> split_ifs at * <;> omega
  --> ⊢ ∑ h ∈ range NG, ∑ k ∈ range (ng h), rKer0 c b s i h k * yv c ψ (ob h 0) 0 k = …
  · simp only [K, sum_mul, sum_comm (s := range (ng _))]; rw [sum_comm]; refine sum_congr rfl fun g _ => ?_
    --> g : ℕ;  x✝ : g ∈ range NG
    --> ⊢ ∑ x ∈ range NG, ∑ y ∈ range (nO g), ∑ x_1 ∈ range (ng x), (if ob g y = b then ∑ w ∈ range (nI g), ∑ u ∈ range (nC x), rKK c g y s w x u i x_1 else 0) * yv c ψ (ob x 0) 0 x_1 = …
    rw [sum_comm]; refine sum_congr rfl fun v _ => ?_
    --> v : ℕ;  x✝ : v ∈ range (nO g)
    --> ⊢ ∑ x ∈ range NG, ∑ x_1 ∈ range (ng x), (if ob g v = b then ∑ w ∈ range (nI g), ∑ u ∈ range (nC x), rKK c g v s w x u i x_1 else 0) * yv c ψ (ob x 0) 0 x_1 = …
    split_ifs
    --> h✝ : ob g v = b
    --> ⊢ ∑ x ∈ range NG, ∑ x_1 ∈ range (ng x), (∑ w ∈ range (nI g), …) * yv c ψ (ob x 0) 0 x_1 = …
    · simp only [sum_mul, sum_comm (s := range (ng _))]; /-> ⊢ ∑ x ∈ range NG, ∑ x_1 ∈ range (nI g), ∑ y ∈ range (nC x), ∑ x_2 ∈ range (ng x), rKK c g v s x_1 x y i x_2 * yv c ψ (ob x 0) 0 x_2 = … -/ rw [sum_comm]
    --> h✝ : ¬ob g v = b  ⊢ ∑ x ∈ range NG, ∑ x_1 ∈ range (ng x), 0 * yv c ψ (ob x 0) 0 x_1 = 0
    · simp

lemma TT_eq {c b s i : ℕ} (hc : c < MC) (hb : b < NB) (b1 : b ≠ 1) (hs : s < ns b c) (hi : i < nb b) (h0 : 0 < qhi b c) (ψ : ℕ × ℕ → ℝ) :
    ∑ p ∈ range (nl c), rTR c b s p i * ψ (0, p) = ∑ g ∈ range NG, ∑ v ∈ range (nO g), if ob g v = b then
      ∑ w ∈ range (nI g), ∑ h ∈ range NG, ∑ u ∈ range (nC h), ∑ k ∈ range (ng h), rKK c g v s w h u i k * yv c ψ (ob h 0) 0 k else 0 := by
  by_cases h2 : 2 * i < nb b <;> simp only [rTR, h2, if_true, if_false]; /-> h2 : 2 * i < nb b  ⊢ ∑ x ∈ range (nl c), rTH c b s i x * ψ (0, x) = … -/ exact TH_eq H hb b1 hs h2 h0 ψ
  --> h2 : ¬2 * i < nb b  ⊢ ∑ x ∈ range (nl c), rTH c b s (nb b - 1 - i) x * (-1) ^ x * ψ (0, x) = …
  simp only [mul_assoc]
  --> ⊢ ∑ x ∈ range (nl c), rTH c b s (nb b - 1 - i) x * ((-1) ^ x * ψ (0, x)) = …
  refine (TH_eq H hb b1 hs (by omega) h0 fun x => (-1) ^ x.2 * ψ x).trans (sum_congr rfl fun g hg => sum_congr rfl fun v hv => ite_congr rfl (fun e =>
    sum_congr rfl fun w hw => sum_congr rfl fun h hh => sum_congr rfl fun u hu => ?_) fun _ => rfl)
  --> g : ℕ;  hg : g ∈ range NG;  v : ℕ;  hv : v ∈ range (nO g);  e : ob g v = b;  w : ℕ
  --> hw : w ∈ range (nI g);  h : ℕ;  hh : h ∈ range NG;  u : ℕ;  hu : u ∈ range (nC h)
  --> ⊢ ∑ k ∈ range (ng h), rKK c g v s w h u (nb b - 1 - i) k * yv c (fun x => (-1) ^ x.2 * ψ x) (ob h 0) 0 k = …
  rw [← sum_range_reflect]; refine sum_congr rfl fun k hk => ?_
  --> k : ℕ;  hk : k ∈ range (ng h)
  --> ⊢ rKK c g v s w h u (nb b - 1 - i) (ng h - 1 - k) * yv c (fun x => (-1) ^ x.2 * ψ x) (ob h 0) 0 (ng h - 1 - k) = …
  simp only [mem_range] at hg hv hw hh hu hk; subst e
  --> hg : g < NG;  hv : v < nO g;  hw : w < nI g;  hh : h < NG;  hu : u < nC h;  hk : k < ng h
  --> hb : ob g v < NB;  b1 : ob g v ≠ 1;  hs : s < ns (ob g v) c;  hi : i < nb (ob g v)
  --> h0 : 0 < qhi (ob g v) c;  h2 : ¬2 * i < nb (ob g v)
  --> ⊢ rKK c g v s w h u (nb (ob g v) - 1 - i) (ng h - 1 - k) * … = …
  rw [show nb (ob g v) = ng g from if_congr (ob_spec hg hv).2 rfl rfl] at hi ⊢
  --> hi : i < ng g  ⊢ rKK c g v s w h u (ng g - 1 - i) (ng h - 1 - k) * … = …
  have sq : ∀ (n : ℕ) (a b : ℝ), (-1) ^ n * a * ((-1) ^ n * b) = a * b := fun n a b => by rw [mul_mul_mul_comm, ← mul_pow]; /-> n : ℕ;  a b : ℝ  ⊢ (-1 * -1) ^ n * (a * b) = a * b -/ simp
  have R : ∀ {f n i}, nb f = n → i < n → ∀ c q, VV f c (n - 1 - i) q = (-1) ^ q * VV f c i q := fun e h => e ▸ VV_refl (e ▸ h)
  congr 1
  --> ⊢ rKK c g v s w h u (ng g - 1 - i) (ng h - 1 - k) = rKK c g v s w h u i k
  · rw [KK_eq H hc hg hv hs hw hh hu hi hk, KK_eq H hc hg hv hs hw hh hu (by omega) (by omega)]
    --> ⊢ ∑ l ∈ range (2 * LM), ∑ z ∈ range 9, ∑ j ∈ range 160, rWr c l z j g v s w h u * (sn (ng g) j (ng g - 1 - i) * sn (ng h) j (ng h - 1 - k) * Gr (cls (tg c l) z) (ia g w) (ia h u) (ng g - 1 - i) (ng h - 1 - k)) = ∑ l ∈ range (2 * LM), ∑ z ∈ range 9, ∑ j ∈ range 160, rWr c l z j g v s w h u * (sn (ng g) j i * sn (ng h) j k * Gr (cls (tg c l) z) (ia g w) (ia h u) i k)
    simp only [Gr, R (ia_spec H hg hw).2.2 hi, R (ia_spec H hh (hu.trans_le (nC_le h))).2.2 hk, sn, th_refl hi, th_refl hk, sin_nat_mul_pi_sub, neg_mul_neg, sq]
  --> ⊢ yv c (fun x => (-1) ^ x.2 * ψ x) (ob h 0) 0 (ng h - 1 - k) = yv c ψ (ob h 0) 0 k
  · simp only [yv, R (show nb (ob h 0) = ng h from if_congr (ob_spec hh (by unfold nO; split_ifs <;> omega)).2 rfl rfl) hk, sq]

lemma Row1_eq {c : ℕ} (hc : c < MC) (ψ : ℕ × ℕ → ℝ) : ∑ y ∈ Zc c, ∑ p ∈ range (nl c), ψ y * rRow1 c y.1 y.2 p * ψ (0, p) =
    ∑ g ∈ range NG, ∑ v ∈ range (nO g), ∑ s ∈ range (ns (ob g v) c), ∑ w ∈ range (nI g), ∑ h ∈ range NG, ∑ u ∈ range (nC h),
      mult (ob g v) * ∑ i ∈ range (ng g), yv c ψ (ob g v) s i * ∑ k ∈ range (ng h), rKK c g v s w h u i k * yv c ψ (ob h 0) 0 k := by
  trans ∑ b ∈ range NB, ∑ s ∈ range (ns b c), ∑ i ∈ range (nb b), mult b * (yv c ψ b s i * ∑ p ∈ range (nl c), rTR c b s p i * ψ (0, p))
  --> ⊢ … = ∑ b ∈ range NB, ∑ s ∈ range (ns b c), ∑ i ∈ range (nb b), mult b * (yv c ψ b s i * ∑ p ∈ range (nl c), rTR c b s p i * ψ (0, p))
  · simp only [rRow1, rFin_eq, mul_sum (range NB), sum_mul (range NB), sum_comm (t := range NB)]; refine sum_congr rfl fun b _ => ?_
    --> b : ℕ;  x✝ : b ∈ range NB
    --> ⊢ ∑ x ∈ Zc c, ∑ x_1 ∈ range (nl c), (ψ x * if x.1 < ns b c ∧ x.2 < qhi b c then (if 3 ≤ b ∧ b < 7 then 2 else 1) * ∑ i ∈ range (nb b), VV b (cls c x.1) i x.2 * rTR c b x.1 x_1 i else 0) * ψ (0, x_1) = …
    rw [Zc, sum_product, ← sum_lt (f_ns H hc b).2]; refine sum_congr rfl fun s _ => ?_
    --> s : ℕ;  x✝ : s ∈ range (NL c)
    --> ⊢ ∑ y ∈ range 160, ∑ x ∈ range (nl c), (ψ (s, y) * if (s, y).1 < ns b c ∧ (s, y).2 < qhi b c then (if 3 ≤ b ∧ b < 7 then 2 else 1) * ∑ i ∈ range (nb b), VV b (cls c (s, y).1) i (s, y).2 * rTR c b (s, y).1 x i else 0) * ψ (0, x) = if s < ns b c then … else 0
    by_cases hs : s < ns b c; swap; /-> hs : ¬s < ns b c -/ · simp [hs]
    --> hs : s < ns b c
    simp only [hs, true_and, if_true, yv, sum_mul (range 160), mul_sum (range 160), sum_comm (t := range 160)]
    --> ⊢ ∑ x ∈ range 160, ∑ x_1 ∈ range (nl c), (ψ (s, x) * if x < qhi b c then (if 3 ≤ b ∧ b < 7 then 2 else 1) * ∑ x_2 ∈ range (nb b), VV b (cls c s) x_2 x * rTR c b s x_1 x_2 else 0) * ψ (0, x_1) = ∑ y ∈ range 160, ∑ x ∈ range (nb b), mult b * (VV b (cls c s) x y * ψ (s, y) * ∑ p ∈ range (nl c), rTR c b s p x * ψ (0, p))
    refine sum_congr rfl fun q _ => ?_
    --> q : ℕ;  x✝ : q ∈ range 160
    --> ⊢ ∑ x ∈ range (nl c), (ψ (s, q) * if q < qhi b c then (if 3 ≤ b ∧ b < 7 then 2 else 1) * ∑ x_1 ∈ range (nb b), VV b (cls c s) x_1 q * rTR c b s x x_1 else 0) * ψ (0, x) = ∑ x ∈ range (nb b), mult b * (VV b (cls c s) x q * ψ (s, q) * …)
    by_cases hq : q < qhi b c
    --> hq : q < qhi b c
    · simp only [hq, if_true, mul_sum, sum_mul]; rw [sum_comm]; sumc; unfold mult; /-> a✝¹ : i✝¹ ∈ range (nb b);  a✝ : i✝ ∈ range (nl c)  ⊢ ψ (s, q) * ((if 3 ≤ b ∧ b < 7 then 2 else 1) * (VV b (cls c s) i✝¹ q * rTR c b s i✝ i✝¹)) * ψ (0, i✝) = (if 3 ≤ b ∧ b < 7 then 2 else 1) * (VV b (cls c s) i✝¹ q * ψ (s, q) * (rTR c b s i✝ i✝¹ * ψ (0, i✝))) -/ ring
    --> hq : ¬q < qhi b c
    · have : qhi b (cls c s) = qhi b c := by unfold ns at hs; split_ifs at hs with k; simp [qhi, k]; /-> k : ¬(b = 1 ∨ b = 3);  hs : s < 1 -/ simp [cls, show s = 0 by omega]
      simp [hq, VV_zero (f := b) (c := cls c s) (q := q) _ (by omega)]
  --> ⊢ ∑ b ∈ range NB, ∑ s ∈ range (ns b c), ∑ i ∈ range (nb b), mult b * (yv c ψ b s i * ∑ p ∈ range (nl c), rTR c b s p i * ψ (0, p)) = …
  trans ∑ b ∈ range NB, ∑ s ∈ range (ns b c), ∑ i ∈ range (nb b), mult b * (yv c ψ b s i * ∑ a ∈ (range NG).sigma fun g => range (nO g), if ob a.1 a.2 = b then
      ∑ w ∈ range (nI a.1), ∑ h ∈ range NG, ∑ u ∈ range (nC h), ∑ k ∈ range (ng h), rKK c a.1 a.2 s w h u i k * yv c ψ (ob h 0) 0 k else 0)
  --> ⊢ … = ∑ b ∈ range NB, ∑ s ∈ range (ns b c), ∑ i ∈ range (nb b), mult b * (yv c ψ b s i * ∑ a ∈ (range NG).sigma fun g => range (nO g), if ob a.fst a.snd = b then ∑ w ∈ range (nI a.fst), ∑ h ∈ range NG, ∑ u ∈ range (nC h), ∑ k ∈ range (ng h), rKK c a.fst a.snd s w h u i k * yv c ψ (ob h 0) 0 k else 0)
  · refine sum_congr rfl fun b hb => sum_congr rfl fun s hs => sum_congr rfl fun i hi => ?_
    --> b : ℕ;  hb : b ∈ range NB;  s : ℕ;  hs : s ∈ range (ns b c);  i : ℕ;  hi : i ∈ range (nb b)
    --> ⊢ mult b * (yv c ψ b s i * ∑ p ∈ range (nl c), rTR c b s p i * ψ (0, p)) = mult b * (yv c ψ b s i * ∑ a ∈ (range NG).sigma fun g => range (nO g), if ob a.fst a.snd = b then ∑ w ∈ range (nI a.fst), ∑ h ∈ range NG, ∑ u ∈ range (nC h), ∑ k ∈ range (ng h), rKK c a.fst a.snd s w h u i k * yv c ψ (ob h 0) 0 k else 0)
    simp only [mem_range] at *
    --> hb : b < NB;  hs : s < ns b c;  hi : i < nb b
    by_cases b1 : b = 1
    --> b1 : b = 1
    · have : ∀ g v, ob g v ≠ 1 := fun g v => by unfold ob; /-> g v : ℕ  ⊢ (if g = 0 then 3 * v else if g = 1 then 3 + v else if g = 2 then 2 else g + 4) ≠ 1 -/ split_ifs <;> omega
      simp [b1, this, rTR, rTH]
    --> b1 : ¬b = 1
    by_cases h0 : 0 < qhi b c
    --> h0 : 0 < qhi b c
    · rw [TT_eq H hc hb b1 hs hi h0, sum_sigma]
    --> h0 : ¬0 < qhi b c
    · obtain rfl : s = 0 := by unfold ns at hs; unfold qhi at h0; /-> hs : s < if b = 1 ∨ b = 3 then NL c else 1;  h0 : ¬0 < if b = 1 ∨ b = 3 then 160 else if b = 0 then nl c else min (qd b c) (nl c) -/ split_ifs at * <;> omega
      --> ⊢ mult b * (yv c ψ b 0 i * ∑ p ∈ range (nl c), rTR c b 0 p i * ψ (0, p)) = mult b * (yv c ψ b 0 i * ∑ a ∈ …, if ob a.fst a.snd = b then ∑ w ∈ range (nI a.fst), ∑ h ∈ range NG, ∑ u ∈ range (nC h), ∑ k ∈ range (ng h), rKK c a.fst a.snd 0 w h u i k * yv c ψ (ob h 0) 0 k else 0)
      simp [yv, cls, fun q => VV_zero (f := b) (c := c) (q := q) i (by omega)]
  --> ⊢ ∑ b ∈ range NB, ∑ s ∈ range (ns b c), ∑ i ∈ range (nb b), mult b * (yv c ψ b s i * ∑ a ∈ (range NG).sigma fun g => range (nO g), if ob a.fst a.snd = b then ∑ w ∈ range (nI a.fst), ∑ h ∈ range NG, ∑ u ∈ range (nC h), ∑ k ∈ range (ng h), rKK c a.fst a.snd s w h u i k * yv c ψ (ob h 0) 0 k else 0) = …
  simp only [mul_sum (Finset.sigma _ _), sum_comm (t := Finset.sigma _ _), mul_ite, mul_zero, ← ite_sum_zero, sum_ite_eq]
  --> ⊢ (∑ x ∈ …, if ob x.fst x.snd ∈ range NB then ∑ x_1 ∈ range (ns (ob x.fst x.snd) c), ∑ x_2 ∈ range (nb (ob x.fst x.snd)), mult (ob x.fst x.snd) * (yv c ψ (ob x.fst x.snd) x_1 x_2 * ∑ w ∈ range (nI x.fst), ∑ h ∈ range NG, ∑ u ∈ range (nC h), ∑ k ∈ range (ng h), rKK c x.fst x.snd x_1 w h u x_2 k * yv c ψ (ob h 0) 0 k) else 0) = …
  rw [sum_sigma]; refine sum_congr rfl fun g hg => sum_congr rfl fun v hv => ?_
  --> g : ℕ;  hg : g ∈ range NG;  v : ℕ;  hv : v ∈ range (nO g)
  --> ⊢ (if ob ⟨g, v⟩.fst ⟨g, v⟩.snd ∈ range NB then ∑ x ∈ range (ns (ob ⟨g, v⟩.fst ⟨g, v⟩.snd) c), ∑ x_1 ∈ range (nb (ob ⟨g, v⟩.fst ⟨g, v⟩.snd)), mult (ob ⟨g, v⟩.fst ⟨g, v⟩.snd) * (yv c ψ (ob ⟨g, v⟩.fst ⟨g, v⟩.snd) x x_1 * ∑ w ∈ range (nI ⟨g, v⟩.fst), ∑ h ∈ range NG, ∑ u ∈ range (nC h), ∑ k ∈ range (ng h), rKK c ⟨g, v⟩.fst ⟨g, v⟩.snd x w h u x_1 k * yv c ψ (ob h 0) 0 k) else 0) = …
  obtain ⟨a, b⟩ := ob_spec (mem_range.1 hg) (mem_range.1 hv)
  --> a : ob g v < NB;  b : ob g v < 7 ↔ g < 3
  simp only [mem_range, a, if_true, show nb (ob g v) = ng g from if_congr b rfl rfl]
  --> ⊢ ∑ x ∈ range (ns (ob g v) c), ∑ x_1 ∈ range (ng g), mult (ob g v) * (yv c ψ (ob g v) x x_1 * ∑ x_2 ∈ range (nI g), ∑ x_3 ∈ range NG, ∑ x_4 ∈ range (nC x_3), ∑ x_5 ∈ range (ng x_3), rKK c g v x x_2 x_3 x_4 x_1 x_5 * yv c ψ (ob x_3 0) 0 x_5) = …
  refine sum_congr rfl fun s _ => ?_
  --> s : ℕ;  x✝ : s ∈ range (ns (ob g v) c)
  --> ⊢ ∑ x ∈ range (ng g), mult (ob g v) * (yv c ψ (ob g v) s x * ∑ x_1 ∈ range (nI g), ∑ x_2 ∈ range NG, ∑ x_3 ∈ range (nC x_2), ∑ x_4 ∈ range (ng x_2), rKK c g v s x_1 x_2 x_3 x x_4 * yv c ψ (ob x_2 0) 0 x_4) = …
  simp only [mul_sum]; rw [sum_comm]; sumc; rw [sum_comm]; sumc; /-> a✝¹ : i✝¹ ∈ range (nI g);  a✝ : i✝ ∈ range NG  ⊢ ∑ x ∈ range (ng g), ∑ x_1 ∈ range (nC i✝), ∑ i ∈ range (ng i✝), mult (ob g v) * (yv c ψ (ob g v) s x * (rKK c g v s i✝¹ i✝ x_1 x i * yv c ψ (ob i✝ 0) 0 i)) = ∑ x ∈ range (nC i✝), ∑ x_1 ∈ range (ng g), ∑ i ∈ range (ng i✝), mult (ob g v) * (yv c ψ (ob g v) s x_1 * (rKK c g v s i✝¹ i✝ x x_1 i * yv c ψ (ob i✝ 0) 0 i)) -/ rw [sum_comm]

lemma eval_rows {c : ℕ} (hc : c < MC) (ψ : ℕ × ℕ → ℝ) :
    ∑ l ∈ range (2 * LM) with lok c l = 1, ∑ j ∈ range 160, ∑ y ∈ Zc (tg c l), ∑ a ∈ Ops j (l / 2), ∑ b ∈ Ops j (l / 2),
      aV c ψ l j a.1 a.2 y.1 y.2 * MT l j (ix a.1 a.2) (ix b.1 b.2) * lV c ψ l j b.1 b.2 y.1 y.2 =
    ∑ y ∈ Zc c, ∑ p ∈ range (nl c), ψ y * rRow1 c y.1 y.2 p * ψ (0, p) := by
  let K := (range NG).sigma fun g => (range (nO g)).sigma fun v => range (ns (ob g v) c) ×ˢ range (nI g) ×ˢ (range NG).sigma fun h => range (nC h)
  trans ∑ l ∈ range (2 * LM) with lok c l = 1, ∑ j ∈ range 160, ∑ y ∈ Zc (tg c l), ∑ k ∈ K, mult (ob k.1 k.2.1) *
    (rWr c l y.1 j k.1 k.2.1 k.2.2.1 k.2.2.2.1 k.2.2.2.2.1 k.2.2.2.2.2 * (sg c ψ j k.1 k.2.1 k.2.2.1 k.2.2.2.1 (cls (tg c l) y.1) y.2 * sg c ψ j k.2.2.2.2.1 0 0 k.2.2.2.2.2 (cls (tg c l) y.1) y.2))
  --> ⊢ … = ∑ l ∈ range (2 * LM) with lok c l = 1, ∑ j ∈ range 160, ∑ y ∈ Zc (tg c l), ∑ k ∈ K, mult (ob k.fst k.snd.fst) * (rWr c l y.1 j k.fst k.snd.fst k.snd.snd.1 k.snd.snd.2.1 k.snd.snd.2.2.fst k.snd.snd.2.2.snd * (sg c ψ j k.fst k.snd.fst k.snd.snd.1 k.snd.snd.2.1 (cls (tg c l) y.1) y.2 * sg c ψ j k.snd.snd.2.2.fst 0 0 k.snd.snd.2.2.snd (cls (tg c l) y.1) y.2))
  · refine sum_congr rfl fun l hl => sum_congr rfl fun j hj => sum_congr rfl fun y _ => ?_
    --> l : ℕ;  hl : l ∈ {l ∈ range (2 * LM) | lok c l = 1};  j : ℕ;  hj : j ∈ range 160;  y : ℕ × ℕ
    --> x✝ : y ∈ Zc (tg c l)  ⊢ (long)
    simp only [K, Ops, sum_sigma, sum_product]; refine sum_congr rfl fun g hg => ?_
    --> g : ℕ;  hg : g ∈ range NG  ⊢ (long)
    simp only [mul_assoc (aV ..), ← mul_sum _ _ (aV ..)]
    simp only [aV, sum_mul]; rw [sum_comm]; refine sum_congr rfl fun v _ => ?_
    --> v : ℕ;  x✝ : v ∈ range (nO g)  ⊢ (long)
    rw [sum_comm]; refine sum_congr rfl fun s _ => ?_
    --> s : ℕ;  x✝ : s ∈ range (ns (ob g v) c)
    --> ⊢ ∑ x ∈ range (cnt j (l / 2) g), ∑ i ∈ range (nI g), mult (ob g v) * term c ψ l j g x v s i y.1 y.2 * ∑ i ∈ range NG, ∑ i_1 ∈ range (cnt j (l / 2) i), MT l j (ix g x) (ix i i_1) * lV c ψ l j i i_1 y.1 y.2 = ∑ x ∈ range (nI g), ∑ x_1 ∈ range NG, ∑ x_2 ∈ range (nC x_1), mult (ob g v) * (rWr c l y.1 j g v s x x_1 x_2 * (sg c ψ j g v s x (cls (tg c l) y.1) y.2 * sg c ψ j x_1 0 0 x_2 (cls (tg c l) y.1) y.2))
    rw [sum_comm]; refine sum_congr rfl fun w hw => ?_
    --> w : ℕ;  hw : w ∈ range (nI g)
    --> ⊢ ∑ x ∈ range (cnt j (l / 2) g), mult (ob g v) * term c ψ l j g x v s w y.1 y.2 * … = ∑ x ∈ range NG, ∑ x_1 ∈ range (nC x), mult (ob g v) * (rWr c l y.1 j g v s w x x_1 * (sg c ψ j g v s w (cls (tg c l) y.1) y.2 * sg c ψ j x 0 0 x_1 (cls (tg c l) y.1) y.2))
    simp only [lV, mul_sum, sum_comm (s := range (cnt _ _ _)) (t := range (nC _))]; rw [sum_comm]; refine sum_congr rfl fun h hh => ?_
    --> h : ℕ;  hh : h ∈ range NG
    --> ⊢ ∑ x ∈ range (cnt j (l / 2) g), ∑ x_1 ∈ range (nC h), ∑ i ∈ range (cnt j (l / 2) h), … * (MT l j (ix g x) (ix h i) * term c ψ l j h i 0 0 x_1 y.1 y.2) = ∑ x ∈ range (nC h), mult (ob g v) * (rWr c l y.1 j g v s w h x * (… * sg c ψ j h 0 0 x (cls (tg c l) y.1) y.2))
    rw [sum_comm]; refine sum_congr rfl fun u hu => ?_
    --> u : ℕ;  hu : u ∈ range (nC h)
    --> ⊢ ∑ x ∈ range (cnt j (l / 2) g), ∑ i ∈ range (cnt j (l / 2) h), … * (MT l j (ix g x) (ix h i) * term c ψ l j h i 0 0 u y.1 y.2) = mult (ob g v) * (rWr c l y.1 j g v s w h u * (… * sg c ψ j h 0 0 u (cls (tg c l) y.1) y.2))
    simp only [mem_filter, mem_range] at *
    --> hl : l < 2 * LM ∧ lok c l = 1;  hj : j < 160;  hg : g < NG;  x✝¹ : v < nO g;  x✝ : s < ns (ob g v) c
    --> hw : w < nI g;  hh : h < NG;  hu : u < nC h
    rw [← Wr_eq H hc hl.1 hl.2 hj hg hh hw hu]; /-> ⊢ … = mult (ob g v) * ∑ r ∈ range (cnt j (l / 2) g), ∑ t ∈ range (cnt j (l / 2) h), term c ψ l j g r v s w y.1 y.2 * MT l j (ix g r) (ix h t) * term c ψ l j h t 0 0 u y.1 y.2 -/ simp only [mul_sum, mul_assoc]
  --> ⊢ ∑ l ∈ range (2 * LM) with lok c l = 1, ∑ j ∈ range 160, ∑ y ∈ Zc (tg c l), ∑ k ∈ K, mult (ob k.fst k.snd.fst) * (rWr c l y.1 j k.fst k.snd.fst k.snd.snd.1 k.snd.snd.2.1 k.snd.snd.2.2.fst k.snd.snd.2.2.snd * (sg c ψ j k.fst k.snd.fst k.snd.snd.1 k.snd.snd.2.1 (cls (tg c l) y.1) y.2 * sg c ψ j k.snd.snd.2.2.fst 0 0 k.snd.snd.2.2.snd (cls (tg c l) y.1) y.2)) = …
  rw [Row1_eq H hc]; simp only [sum_comm (t := K), ← mul_sum _ _ (mult _)]
  simp only [K, sum_sigma, sum_product, ← mul_sum _ _ (mult _)]
  refine sum_congr rfl fun g hg => sum_congr rfl fun v hv => congrArg _ <| sum_congr rfl fun s hs => sum_congr rfl fun w hw => sum_congr rfl fun h hh => sum_congr rfl fun u hu => ?_
  --> g : ℕ;  hg : g ∈ range NG;  v : ℕ;  hv : v ∈ range (nO g);  s : ℕ;  hs : s ∈ range (ns (ob g v) c)
  --> w : ℕ;  hw : w ∈ range (nI g);  h : ℕ;  hh : h ∈ range NG;  u : ℕ;  hu : u ∈ range (nC h)
  --> ⊢ ∑ x ∈ range (2 * LM) with lok c x = 1, ∑ x_1 ∈ range 160, ∑ x_2 ∈ Zc (tg c x), rWr c x x_2.1 x_1 g v s w h u * (sg c ψ x_1 g v s w (cls (tg c x) x_2.1) x_2.2 * sg c ψ x_1 h 0 0 u (cls (tg c x) x_2.1) x_2.2) = ∑ i ∈ range (ng g), yv c ψ (ob g v) s i * ∑ k ∈ range (ng h), rKK c g v s w h u i k * yv c ψ (ob h 0) 0 k
  simp only [mem_range] at *
  --> hg : g < NG;  hv : v < nO g;  hs : s < ns (ob g v) c;  hw : w < nI g;  hh : h < NG;  hu : u < nC h
  simp only [mul_sum]; rw [← sum_product' (range (ng g))]
  --> ⊢ … = ∑ x ∈ range (ng g) ×ˢ range (ng h), yv c ψ (ob g v) s x.1 * (rKK c g v s w h u x.1 x.2 * yv c ψ (ob h 0) 0 x.2)
  rw [sum_congr (s₁ := _ ×ˢ _) rfl fun p hp => by rw [KK_eq H hc hg hv hs hw hh hu (mem_range.1 (mem_product.1 hp).1) (mem_range.1 (mem_product.1 hp).2)]]
  --> ⊢ … = ∑ p ∈ range (ng g) ×ˢ range (ng h), yv c ψ (ob g v) s p.1 * ((∑ l ∈ range (2 * LM), ∑ z ∈ range 9, ∑ j ∈ range 160, rWr c l z j g v s w h u * (sn (ng g) j p.1 * sn (ng h) j p.2 * Gr (cls (tg c l) z) (ia g w) (ia h u) p.1 p.2)) * yv c ψ (ob h 0) 0 p.2)
  simp only [Gr, mul_sum, sum_mul, sum_comm (s := range (ng g) ×ˢ range (ng h))]
  --> ⊢ … = ∑ x ∈ range (2 * LM), ∑ x_1 ∈ range 9, ∑ x_2 ∈ range 160, ∑ y ∈ range 160, ∑ x_3 ∈ range (ng g) ×ˢ range (ng h), yv c ψ (ob g v) s x_3.1 * (rWr c x x_1 x_2 g v s w h u * (sn (ng g) x_2 x_3.1 * sn (ng h) x_2 x_3.2 * (VV (ia g w) (cls (tg c x) x_1) x_3.1 y * VV (ia h u) (cls (tg c x) x_1) x_3.2 y)) * yv c ψ (ob h 0) 0 x_3.2)
  rw [sum_filter]; refine sum_congr rfl fun l _ => ?_
  --> l : ℕ;  x✝ : l ∈ range (2 * LM)  ⊢ (long)
  split_ifs with ok; swap; /-> ok : ¬lok c l = 1  ⊢ 0 = ∑ x ∈ range 9, ∑ x_1 ∈ range 160, ∑ y ∈ range 160, ∑ x_2 ∈ range (ng g) ×ˢ range (ng h), yv c ψ (ob g v) s x_2.1 * (rWr c l x x_1 g v s w h u * (sn (ng g) x_1 x_2.1 * sn (ng h) x_1 x_2.2 * (VV (ia g w) (cls (tg c l) x) x_2.1 y * VV (ia h u) (cls (tg c l) x) x_2.2 y)) * yv c ψ (ob h 0) 0 x_2.2) -/ · simp [rWr, rok, ok]
  --> ok : lok c l = 1  ⊢ (long)
  rw [sum_comm, Zc, sum_product, ← sum_ext (f_NL H (tg_lt hc ok)).2.1 fun z a _ => by
    --> z : ℕ;  a : NL (tg c l) ≤ z;  x✝ : z < 9
    --> ⊢ ∑ x ∈ range 160, ∑ y ∈ range 160, ∑ x_1 ∈ range (ng g) ×ˢ range (ng h), yv c ψ (ob g v) s x_1.1 * (rWr c l z x g v s w h u * (sn (ng g) x x_1.1 * sn (ng h) x x_1.2 * (VV (ia g w) (cls (tg c l) z) x_1.1 y * VV (ia h u) (cls (tg c l) z) x_1.2 y)) * yv c ψ (ob h 0) 0 x_1.2) = 0
    simp [rWr, rok, show ¬z < ns (ia g w) (tg c l) by have := f_ns H (tg_lt hc ok) (ia g w); /-> this : 0 < ns (ia g w) (tg c l) ∧ ns (ia g w) (tg c l) ≤ NL (tg c l) -/ omega]]
  refine sum_congr rfl fun z _ => ?_
  --> z : ℕ;  x✝ : z ∈ range (NL (tg c l))  ⊢ (long)
  rw [sum_comm]; refine sum_congr rfl fun j _ => sum_congr rfl fun q _ => ?_
  --> j : ℕ;  x✝¹ : j ∈ range 160;  q : ℕ;  x✝ : q ∈ range 160
  --> ⊢ rWr c l (z, q).1 j g v s w h u * (sg c ψ j g v s w (cls (tg c l) (z, q).1) (z, q).2 * sg c ψ j h 0 0 u (cls (tg c l) (z, q).1) (z, q).2) = ∑ x ∈ range (ng g) ×ˢ range (ng h), yv c ψ (ob g v) s x.1 * (rWr c l z j g v s w h u * (sn (ng g) j x.1 * sn (ng h) j x.2 * (VV (ia g w) (cls (tg c l) z) x.1 q * VV (ia h u) (cls (tg c l) z) x.2 q)) * yv c ψ (ob h 0) 0 x.2)
  rw [sg, sg, sum_mul_sum, sum_product]; simp only [mul_sum]; sumc; ring

end
end Be
end

-- Module Rfl
section
namespace Be
open Finset Numerics
lemma rowErr_eq (c : ℕ) : rowErr c = ∑ s ∈ range (NL c), ∑ q ∈ range 160, ∑ p ∈ range (nl c), (rRow1 c s q p + rRow2 c s q p - RowD c s q p) ^ 2 := rfl

end Be
end

-- Module Crude
section
namespace Be
open Finset Numerics Real QM
noncomputable section

def fm (j L r c s d z : ℕ) : ℝ := ∑ b ∈ range nS, Tx L j r b * ∑ t ∈ range NK, ka t j *
  lmat (smom L b t) (b_dist c cZ) s (b_dist d cZ) z ((b_dist c cZ + b_dist d cZ + L) / 2)
def Zs (j p q : ℕ) : ℝ := ∫ θ, sin ((j + 1 : ℕ) * θ) * (zf q θ * zf p θ) ∂μθ
def FA (N j L r c d : ℕ) (ψ : ℕ × ℕ → ℝ) (y : ℕ × ℕ) : ℝ := ∑ x ∈ sq' N, ψ x * (fm j L r c x.1 d y.1 * Zs j x.2 y.2)
def outV (N j L c d : ℕ) (ψ : ℕ × ℕ → ℝ) (y : ℕ × ℕ) (g r : ℕ) : ℝ :=
  if g = 0 then FA N j L r c d ψ y else ∑ i ∈ range (ng g), sn (ng g) j i * vec (fl g) r d i y * dotc c (vec g r c i) ψ
def qc (N c : ℕ) (ψ : ℕ × ℕ → ℝ) : ℝ :=
  ∑ l ∈ range (2 * LM) with lok c l = 1, ∑ j ∈ range 160, ∑ y ∈ Zc (tg c l), b_wt (l / 2) * ∑ a ∈ Ops j (l / 2), ∑ b ∈ Ops j (l / 2),
    outV N j (l / 2) c (tg c l) ψ y a.1 a.2 * Md l j a.1 a.2 b.1 b.2 * outV N j (l / 2) c (tg c l) ψ y b.1 b.2 +
  ∑ m ∈ range NFam, ∑ r ∈ range (nr (2 * m + 1)), extra m r c ψ

lemma sum_flip2 (j L : ℕ) (G : ((_ : ℕ) × ℕ) → ((_ : ℕ) × ℕ) → ℝ) : ∑ a ∈ Ops j L, ∑ b ∈ Ops j L, G a b = ∑ a ∈ Ops j L, ∑ b ∈ Ops j L, G ⟨fl a.1, a.2⟩ ⟨fl b.1, b.2⟩ := by
  rw [sum_flip]; /-> ⊢ ∑ a ∈ Ops j L, ∑ b ∈ Ops j L, G ⟨fl a.fst, a.snd⟩ b = … -/ exact sum_congr rfl fun _ _ => sum_flip ..

lemma sum_F (j L : ℕ) (G : ℕ → ℝ) : ∑ a ∈ Ops j L, (if a.1 = 0 then G a.2 else 0) = ∑ r ∈ range nF, G r := by
  rw [Ops, sum_sigma, sum_groups]; /-> ⊢ (∑ s ∈ range (cnt j L 0), if ⟨0, s⟩.fst = 0 then G ⟨0, s⟩.snd else 0) + ∑ m ∈ range NFam, ((∑ s ∈ range (cnt j L (2 * m + 1)), if ⟨2 * m + 1, s⟩.fst = 0 then G ⟨2 * m + 1, s⟩.snd else 0) + ∑ s ∈ range (cnt j L (2 * m + 2)), if ⟨2 * m + 2, s⟩.fst = 0 then G ⟨2 * m + 2, s⟩.snd else 0) = ∑ r ∈ range nF, G r -/ simp [cnt, nr]

lemma sum_two (n : ℕ) (G : ℕ → ℝ) : ∑ l ∈ range (2 * n), G l = ∑ L ∈ range n, (G (2 * L) + G (2 * L + 1)) := by
  induction n with
  | zero => simp
  | succ n ih => rw [sum_range_succ _ n, ← ih, Nat.mul_succ, sum_range_succ, sum_range_succ, add_assoc]

lemma qAll_eq {f : ℕ → ℕ → ℕ → Fn} {U : Fn} {N : ℕ} {ψ : ℕ → ℕ × ℕ → ℝ} (h0 : ∀ c < MC, ∀ y ∈ Zc c, cf U c y = ψ c y)
    (h1 : ∀ j L r c y, c + L < MC → (muOp L (f j L r)).o U c y = FA N j L r c (c + L) (ψ c) y ∧ (muOp L (f j L r)).o' U c y = FA N j L r (c + L) c (ψ (c + L)) y) :
    qAll f U = ∑ c ∈ range MC, qc N c (ψ c) := by
  have hd : ∀ c < MC, ∀ v, dotc c v (cf U c) = dotc c v (ψ c) := fun c hc v => sum_congr rfl fun y hy => by rw [h0 c hc y hy]
  simp only [qAll, qc, sum_add_distrib]; congr 1; swap
  --> ⊢ ∑ m ∈ range NFam, ∑ r ∈ range (nr (2 * m + 1)), ∑ c ∈ range MC, extra m r c (cf U c) = ∑ x ∈ range MC, ∑ m ∈ range NFam, ∑ r ∈ range (nr (2 * m + 1)), extra m r x (ψ x)
  · simp only [sum_comm (t := range MC)]; /-> ⊢ ∑ y ∈ range MC, ∑ x ∈ range NFam, ∑ x_1 ∈ range (nr (2 * x + 1)), extra x x_1 y (cf U y) = … -/ exact sum_congr rfl fun c hc => by simp only [extra, hd c (mem_range.1 hc)]
  simp only [sum_filter, ite_sum_zero _ (range 160), sum_comm (t := range 160)]; refine sum_congr rfl fun j _ => ?_
  --> j : ℕ;  x✝ : j ∈ range 160
  --> ⊢ ∑ L ∈ range LM, b_wt L * ∑ a ∈ Ops j L, ∑ b ∈ Ops j L, M0 j L a.fst a.snd b.fst b.snd * cform L (opA f j L a) (opA f j L b) U = ∑ x ∈ range MC, ∑ a ∈ range (2 * LM), if lok x a = 1 then ∑ y ∈ Zc (tg x a), b_wt (a / 2) * ∑ a_1 ∈ Ops j (a / 2), ∑ b ∈ Ops j (a / 2), outV N j (a / 2) x (tg x a) (ψ x) y a_1.fst a_1.snd * Md a j a_1.fst a_1.snd b.fst b.snd * outV N j (a / 2) x (tg x a) (ψ x) y b.fst b.snd else 0
  rw [sum_comm (s := range MC), sum_two]; refine sum_congr rfl fun L _ => ?_
  --> L : ℕ;  x✝ : L ∈ range LM  ⊢ (long)
  have e0 : 2 * L / 2 = L ∧ (2 * L + 1) / 2 = L ∧ 2 * L % 2 = 0 ∧ (2 * L + 1) % 2 = 1 := by omega
  have e1 : {c ∈ range MC | lok c (2 * L) = 1} = range (MC - L) := by ext; simp [lok]; /-> ⊢ a✝ < MC ∧ a✝ + L < MC ↔ a✝ < MC - L -/ omega
  have e2 : {c ∈ range MC | lok c (2 * L + 1) = 1} = Ico L MC := by ext; simp [lok, e0]; /-> ⊢ a✝ < MC ∧ L ≤ a✝ ↔ L ≤ a✝ ∧ a✝ < MC -/ omega
  rw [← sum_filter, ← sum_filter, e1, e2, sum_Ico_eq_sum_range, ← sum_add_distrib]
  simp only [cform, mul_sum (range (MC - L)), sum_comm (t := range (MC - L))]; refine sum_congr rfl fun c hc => ?_
  --> c : ℕ;  hc : c ∈ range (MC - L)  ⊢ (long)
  have hc : c + L < MC := by have := mem_range.1 hc; /-> this : c < MC - L -/ omega
  simp only [tg, Md, e0, if_true, one_ne_zero, if_false, add_comm L c, Nat.add_sub_cancel, ← mul_sum _ _ (b_wt L), ← mul_add]; congr 1
  simp only [mul_sub, sum_sub_distrib, mul_sum, sum_comm (t := Zc _)]; rw [sub_eq_add_neg, ← sum_neg_distrib]
  have o1 : ∀ a y, (opA f j L a).o U c y = outV N j L c (c + L) (ψ c) y a.1 a.2 := fun a y => by
    --> a : (_ : ℕ) × ℕ;  y : ℕ × ℕ  ⊢ (opA f j L a).o U c y = outV N j L c (c + L) (ψ c) y a.fst a.snd
    unfold opA outV; split_ifs; /-> h✝ : a.fst = 0  ⊢ (muOp L (f j L a.snd)).o U c y = FA N j L a.snd c (c + L) (ψ c) y -/ exacts [(h1 _ _ _ _ _ hc).1, by simp only [opE, frOp, hd c (by omega)]]
  have o2 : ∀ a y, (opA f j L a).o' U c y = outV N j L (c + L) c (ψ (c + L)) y (fl a.1) a.2 := fun a y => by
    --> a : (_ : ℕ) × ℕ;  y : ℕ × ℕ
    --> ⊢ (opA f j L a).o' U c y = outV N j L (c + L) c (ψ (c + L)) y (fl a.fst) a.snd
    simp only [opA, outV, fl_spec]; split_ifs; /-> h✝ : a.fst = 0  ⊢ (muOp L (f j L a.snd)).o' U c y = FA N j L a.snd (c + L) c (ψ (c + L)) y -/ exacts [(h1 _ _ _ _ _ hc).2, by simp only [opE, frOp, hd _ hc, fl_fl, ng, fl_spec]]
  congr 1
  --> ⊢ ∑ y ∈ Zc (c + L), ∑ x ∈ Ops j L, ∑ x_1 ∈ Ops j L, M0 j L x.fst x.snd x_1.fst x_1.snd * ((opA f j L x).o U c y * (opA f j L x_1).o U c y) = ∑ i ∈ Zc (c + L), ∑ x ∈ Ops j L, ∑ x_1 ∈ Ops j L, outV N j L c (c + L) (ψ c) i x.fst x.snd * M0 j L x.fst x.snd x_1.fst x_1.snd * outV N j L c (c + L) (ψ c) i x_1.fst x_1.snd
  · sumc; rw [o1, o1]; /-> i✝² : ℕ × ℕ;  a✝² : i✝² ∈ Zc (c + L);  i✝¹ : (_ : ℕ) × ℕ;  a✝¹ : i✝¹ ∈ Ops j L;  i✝ : (_ : ℕ) × ℕ;  a✝ : i✝ ∈ Ops j L  ⊢ M0 j L i✝¹.fst i✝¹.snd i✝.fst i✝.snd * (outV N j L c (c + L) (ψ c) i✝² i✝¹.fst i✝¹.snd * outV N j L c (c + L) (ψ c) i✝² i✝.fst i✝.snd) = outV N j L c (c + L) (ψ c) i✝² i✝¹.fst i✝¹.snd * M0 j L i✝¹.fst i✝¹.snd i✝.fst i✝.snd * outV N j L c (c + L) (ψ c) i✝² i✝.fst i✝.snd -/ ring
  --> ⊢ ∑ x ∈ Zc c, -∑ x_1 ∈ Ops j L, ∑ x_2 ∈ Ops j L, M0 j L x_1.fst x_1.snd x_2.fst x_2.snd * ((opA f j L x_1).o' U c x * (opA f j L x_2).o' U c x) = ∑ i ∈ Zc c, ∑ x ∈ Ops j L, ∑ x_1 ∈ Ops j L, outV N j L (c + L) c (ψ (c + L)) i x.fst x.snd * -M0 j L (fl x.fst) x.snd (fl x_1.fst) x_1.snd * outV N j L (c + L) c (ψ (c + L)) i x_1.fst x_1.snd
  · refine sum_congr rfl fun y _ => ?_
    --> y : ℕ × ℕ;  x✝ : y ∈ Zc c
    --> ⊢ -∑ x ∈ Ops j L, ∑ x_1 ∈ Ops j L, M0 j L x.fst x.snd x_1.fst x_1.snd * ((opA f j L x).o' U c y * (opA f j L x_1).o' U c y) = ∑ x ∈ Ops j L, ∑ x_1 ∈ Ops j L, outV N j L (c + L) c (ψ (c + L)) y x.fst x.snd * … * outV N j L (c + L) c (ψ (c + L)) y x_1.fst x_1.snd
    rw [sum_flip2]; simp only [← sum_neg_distrib, o2, fl_fl]; sumc; /-> i✝¹ : (_ : ℕ) × ℕ;  a✝¹ : i✝¹ ∈ Ops j L;  i✝ : (_ : ℕ) × ℕ;  a✝ : i✝ ∈ Ops j L  ⊢ -(M0 j L (fl i✝¹.fst) i✝¹.snd (fl i✝.fst) i✝.snd * (outV N j L (c + L) c (ψ (c + L)) y i✝¹.fst i✝¹.snd * outV N j L (c + L) c (ψ (c + L)) y i✝.fst i✝.snd)) = outV N j L (c + L) c (ψ (c + L)) y i✝¹.fst i✝¹.snd * -M0 j L (fl i✝¹.fst) i✝¹.snd (fl i✝.fst) i✝.snd * outV N j L (c + L) c (ψ (c + L)) y i✝.fst i✝.snd -/ ring

variable (H : Fr.Facts)
include H

lemma Md_psd {l j : ℕ} (hl : l < 2 * LM) (hj : j < 160) (h : ((_ : ℕ) × ℕ) → ℝ) (h2 : ∀ a, 2 ≤ a.1 → h a = 0) :
    -∑ r ∈ range nF, h ⟨0, r⟩ ^ 2 ≤ ∑ a ∈ Ops j (l / 2), ∑ b ∈ Ops j (l / 2), h a * Md l j a.1 a.2 b.1 b.2 * h b := by
  have P := fun x : ((_ : ℕ) × ℕ) → ℝ => block_psd H hj (L := l / 2) (by omega) (fun a b => x a * x b) fun A p k =>
    (psd_reindex p _ _ k x).trans_eq (by sumc; /-> x : (_ : ℕ) × ℕ → ℝ;  A : ℕ → ℕ → ℝ;  p : psd (NO j (l / 2)) A;  k : ∀ a ∈ Ops j (l / 2), ix a.fst a.snd < NO j (l / 2);  i✝¹ : (_ : ℕ) × ℕ;  a✝¹ : i✝¹ ∈ Ops j (l / 2);  i✝ : (_ : ℕ) × ℕ;  a✝ : i✝ ∈ Ops j (l / 2)  ⊢ x i✝¹ * A (ix i✝¹.fst i✝¹.snd) (ix i✝.fst i✝.snd) * x i✝ = A (ix i✝¹.fst i✝¹.snd) (ix i✝.fst i✝.snd) * (x i✝¹ * x i✝) -/ ring)
  --> P : ∀ (x : (_ : ℕ) × ℕ → ℝ), ∑ a ∈ Ops j (l / 2), ∑ b ∈ Ops j (l / 2), Mx j (l / 2) (ix a.fst a.snd) (ix b.fst b.snd) * (x a * x b) ∈ Set.Icc (-∑ a ∈ Ops j (l / 2), (1 - zE a.fst) * (x a * x a)) (∑ a ∈ Ops j (l / 2), zE a.fst * (x a * x a))
  have e : ∀ x : ((_ : ℕ) × ℕ) → ℝ, (∀ a, 3 ≤ a.1 → x a = 0) → ∑ a ∈ Ops j (l / 2), ∑ b ∈ Ops j (l / 2), x a * M0 j (l / 2) a.1 a.2 b.1 b.2 * x b =
      ∑ a ∈ Ops j (l / 2), ∑ b ∈ Ops j (l / 2), Mx j (l / 2) (ix a.1 a.2) (ix b.1 b.2) * (x a * x b) -
      ∑ a ∈ Ops j (l / 2), ∑ b ∈ Ops j (l / 2), Mx j (l / 2) (ix a.1 a.2) (ix b.1 b.2) * ((if a.1 = 0 then x ⟨0, a.2⟩ else 0) * if b.1 = 0 then x ⟨0, b.2⟩ else 0) := fun x x3 => by
    --> x : (_ : ℕ) × ℕ → ℝ;  x3 : ∀ (a : (_ : ℕ) × ℕ), 3 ≤ a.fst → x a = 0
    --> ⊢ ∑ a ∈ Ops j (l / 2), ∑ b ∈ Ops j (l / 2), x a * M0 j (l / 2) a.fst a.snd b.fst b.snd * x b = ∑ a ∈ Ops j (l / 2), ∑ b ∈ Ops j (l / 2), Mx j (l / 2) (ix a.fst a.snd) (ix b.fst b.snd) * (x a * x b) - ∑ a ∈ Ops j (l / 2), ∑ b ∈ Ops j (l / 2), Mx j (l / 2) (ix a.fst a.snd) (ix b.fst b.snd) * ((if a.fst = 0 then x ⟨0, a.snd⟩ else 0) * if b.fst = 0 then x ⟨0, b.snd⟩ else 0)
    simp only [← sum_sub_distrib]; refine sum_congr rfl fun ⟨g, r⟩ _ => sum_congr rfl fun ⟨k, s⟩ _ => ?_
    --> x✝³ : (_ : ℕ) × ℕ;  g r : ℕ;  x✝² : ⟨g, r⟩ ∈ Ops j (l / 2);  x✝¹ : (_ : ℕ) × ℕ;  k s : ℕ
    --> x✝ : ⟨k, s⟩ ∈ Ops j (l / 2)
    --> ⊢ x ⟨g, r⟩ * M0 j (l / 2) ⟨g, r⟩.fst ⟨g, r⟩.snd ⟨k, s⟩.fst ⟨k, s⟩.snd * x ⟨k, s⟩ = Mx j (l / 2) (ix ⟨g, r⟩.fst ⟨g, r⟩.snd) (ix ⟨k, s⟩.fst ⟨k, s⟩.snd) * (x ⟨g, r⟩ * x ⟨k, s⟩) - Mx j (l / 2) (ix ⟨g, r⟩.fst ⟨g, r⟩.snd) (ix ⟨k, s⟩.fst ⟨k, s⟩.snd) * ((if ⟨g, r⟩.fst = 0 then x ⟨0, ⟨g, r⟩.snd⟩ else 0) * if ⟨k, s⟩.fst = 0 then x ⟨0, ⟨k, s⟩.snd⟩ else 0)
    by_cases g3 : 3 ≤ g; /-> g3 : 3 ≤ g -/ · simp [x3 ⟨g, r⟩ g3, show g ≠ 0 by omega]
    --> g3 : ¬3 ≤ g
    by_cases k3 : 3 ≤ k; /-> k3 : 3 ≤ k -/ · simp [x3 ⟨k, s⟩ k3, show k ≠ 0 by omega]
    --> k3 : ¬3 ≤ k
    simp only [M0, MB, show (g - 1) / 2 = 0 by omega, show (k - 1) / 2 = 0 by omega, betE, if_true]
    --> ⊢ (x ⟨g, r⟩ * if g = 0 ∧ k = 0 then 0 else Mx j (l / 2) (ix g r) (ix k s) + 0 * Mx j (l / 2) (ix g r) (ix (fl k) s) + 0 * (Mx j (l / 2) (ix (fl g) r) (ix k s) + 0 * Mx j (l / 2) (ix (fl g) r) (ix (fl k) s))) * x ⟨k, s⟩ = Mx j (l / 2) (ix g r) (ix k s) * (x ⟨g, r⟩ * x ⟨k, s⟩) - Mx j (l / 2) (ix g r) (ix k s) * ((if g = 0 then x ⟨0, r⟩ else 0) * if k = 0 then x ⟨0, s⟩ else 0)
    by_cases p : g = 0 <;> by_cases q : k = 0 <;> simp [p, q] <;> ring
  have F := P fun a => if a.1 = 0 then h ⟨0, a.2⟩ else 0
  rw [sum_eq_zero (f := fun a : (_ : ℕ) × ℕ => (1 - zE a.1) * _) fun a _ => by split_ifs with k <;> simp [zE, k],
    sum_congr (f := fun a : (_ : ℕ) × ℕ => zE a.1 * _) (g := fun a => if a.1 = 0 then h ⟨0, a.2⟩ ^ 2 else 0) rfl fun a _ => by split_ifs with k <;> simp [zE, k, sq],
    sum_F _ _ fun r => h ⟨0, r⟩ ^ 2] at F
  --> F : ∑ a ∈ Ops j (l / 2), ∑ b ∈ Ops j (l / 2), Mx j (l / 2) (ix a.fst a.snd) (ix b.fst b.snd) * ((if a.fst = 0 then h ⟨0, a.snd⟩ else 0) * if b.fst = 0 then h ⟨0, b.snd⟩ else 0) ∈ Set.Icc (-0) (∑ r ∈ range nF, h ⟨0, r⟩ ^ 2)
  by_cases d : l % 2 = 0
  --> d : l % 2 = 0
  · simp only [Md, d, if_true]; rw [e h fun a k => h2 a (by omega)]
    --> ⊢ -∑ r ∈ range nF, h ⟨0, r⟩ ^ 2 ≤ ∑ a ∈ Ops j (l / 2), ∑ b ∈ Ops j (l / 2), Mx j (l / 2) (ix a.fst a.snd) (ix b.fst b.snd) * (h a * h b) - ∑ a ∈ Ops j (l / 2), ∑ b ∈ Ops j (l / 2), Mx j (l / 2) (ix a.fst a.snd) (ix b.fst b.snd) * ((if a.fst = 0 then h ⟨0, a.snd⟩ else 0) * if b.fst = 0 then h ⟨0, b.snd⟩ else 0)
    have Q := (P h).1
    --> Q : -∑ a ∈ Ops j (l / 2), (1 - zE a.fst) * (h a * h a) ≤ ∑ a ∈ Ops j (l / 2), ∑ b ∈ Ops j (l / 2), Mx j (l / 2) (ix a.fst a.snd) (ix b.fst b.snd) * (h a * h b)
    rw [sum_eq_zero fun a _ => by unfold zE; split_ifs; simp; simp [h2 a (by omega)]] at Q
    --> Q : -0 ≤ ∑ a ∈ Ops j (l / 2), ∑ b ∈ Ops j (l / 2), Mx j (l / 2) (ix a.fst a.snd) (ix b.fst b.snd) * (h a * h b)
    linarith [F.2]
  --> d : ¬l % 2 = 0
  · rw [sum_flip2]; simp only [Md, d, if_false, fl_fl, mul_neg, neg_mul, sum_neg_distrib]; rw [e (fun a => h ⟨fl a.1, a.2⟩) fun a k => h2 _ (by have := fl_spec a.1; simp only; /-> a : (_ : ℕ) × ℕ;  k : 3 ≤ a.fst;  this : (fl a.fst = 0 ↔ a.fst = 0) ∧ (fl a.fst < 3 ↔ a.fst < 3) ∧ (fl a.fst < NG ↔ a.fst < NG)  ⊢ 2 ≤ fl a.fst -/ omega)]
    --> ⊢ -∑ r ∈ range nF, h ⟨0, r⟩ ^ 2 ≤ -(∑ a ∈ Ops j (l / 2), ∑ b ∈ Ops j (l / 2), Mx j (l / 2) (ix a.fst a.snd) (ix b.fst b.snd) * (h ⟨fl a.fst, a.snd⟩ * h ⟨fl b.fst, b.snd⟩) - ∑ a ∈ Ops j (l / 2), ∑ b ∈ Ops j (l / 2), Mx j (l / 2) (ix a.fst a.snd) (ix b.fst b.snd) * ((if a.fst = 0 then h ⟨fl ⟨0, a.snd⟩.fst, ⟨0, a.snd⟩.snd⟩ else 0) * if b.fst = 0 then h ⟨fl ⟨0, b.snd⟩.fst, ⟨0, b.snd⟩.snd⟩ else 0))
    have Q := (P fun a => h ⟨fl a.1, a.2⟩).2
    --> Q : ∑ a ∈ Ops j (l / 2), ∑ b ∈ Ops j (l / 2), Mx j (l / 2) (ix a.fst a.snd) (ix b.fst b.snd) * (h ⟨fl a.fst, a.snd⟩ * h ⟨fl b.fst, b.snd⟩) ≤ ∑ a ∈ Ops j (l / 2), zE a.fst * (h ⟨fl a.fst, a.snd⟩ * h ⟨fl a.fst, a.snd⟩)
    rw [sum_congr (f := fun a : (_ : ℕ) × ℕ => zE a.1 * _) (g := fun a => if a.1 = 0 then h ⟨0, a.2⟩ ^ 2 else 0) rfl fun a _ => by
      --> a : (_ : ℕ) × ℕ;  x✝ : a ∈ Ops j (l / 2)
      --> ⊢ zE a.fst * (h ⟨fl a.fst, a.snd⟩ * h ⟨fl a.fst, a.snd⟩) = if a.fst = 0 then h ⟨0, a.snd⟩ ^ 2 else 0
      by_cases k : a.1 = 0; /-> k : a.fst = 0 -/ simp [k, zE, fl, sq]
      --> k : ¬a.fst = 0
      by_cases o : a.1 % 2 = 1; simp [k, h2 ⟨fl a.1, a.2⟩ (by simp only [fl, o, if_true]; omega)]; simp [zE, k, o], sum_F _ _ fun r => h ⟨0, r⟩ ^ 2] at Q
    --> Q : … ≤ ∑ r ∈ range nF, h ⟨0, r⟩ ^ 2
    simp only [show fl 0 = 0 from rfl]
    --> ⊢ -∑ r ∈ range nF, h ⟨0, r⟩ ^ 2 ≤ -(… - ∑ x ∈ Ops j (l / 2), ∑ x_1 ∈ Ops j (l / 2), Mx j (l / 2) (ix x.fst x.snd) (ix x_1.fst x_1.snd) * ((if x.fst = 0 then h ⟨0, x.snd⟩ else 0) * if x_1.fst = 0 then h ⟨0, x_1.snd⟩ else 0))
    linarith [F.1]

lemma crude_point {l j : ℕ} (hl : l < 2 * LM) (hj : j < 160) (x h : ((_ : ℕ) × ℕ) → ℝ) (k : ℕ → ℝ) (x1 : ∀ a, a.1 = 1 → x a = 0) (h2 : ∀ a, 2 ≤ a.1 → h a = 0) :
    ∑ a ∈ Ops j (l / 2), ∑ b ∈ Ops j (l / 2), (x a + 2 * h a) * MT l j (ix a.1 a.2) (ix b.1 b.2) * x b - b_wt (l / 2) * ∑ r ∈ range nF, (h ⟨0, r⟩ + k r) ^ 2 - epsF * (b_wt (l / 2) * ∑ r ∈ range nF, (k r - thF * (x ⟨0, r⟩ + h ⟨0, r⟩)) ^ 2) ≤
    b_wt (l / 2) * ∑ a ∈ Ops j (l / 2), ∑ b ∈ Ops j (l / 2), (x a + (h a + if a.1 = 0 then k a.2 else 0)) * Md l j a.1 a.2 b.1 b.2 * (x b + (h b + if b.1 = 0 then k b.2 else 0)) := by
  have hε : 0 < epsF := H.1.2.2.2.2.2.2
  let B (x y : ((_ : ℕ) × ℕ) → ℝ) := ∑ a ∈ Ops j (l / 2), ∑ b ∈ Ops j (l / 2), x a * Md l j a.1 a.2 b.1 b.2 * y b
  have sy : ∀ x y, B x y = B y x := fun x y => by
    --> x1 : ∀ (a : (_ : ℕ) × ℕ), a.fst = 1 → x✝ a = 0;  y : (_ : ℕ) × ℕ → ℝ  ⊢ B x y = B y x
    simp only [B]; rw [sum_comm]; refine sum_congr rfl fun a _ => sum_congr rfl fun b _ => ?_
    --> x1 : ∀ (a : (_ : ℕ) × ℕ), a.fst = 1 → x✝² a = 0;  a : (_ : ℕ) × ℕ;  x✝¹ : a ∈ Ops j (l / 2)
    --> b : (_ : ℕ) × ℕ;  x✝ : b ∈ Ops j (l / 2)
    --> ⊢ x b * Md l j b.fst b.snd a.fst a.snd * y a = y a * Md l j a.fst a.snd b.fst b.snd * x b
    rw [show Md l j a.1 a.2 b.1 b.2 = Md l j b.1 b.2 a.1 a.2 by simp only [Md, M0, MB, Mx_symm _ _ (ix _ a.2), and_comm]; split_ifs <;> ring]; /-> ⊢ x b * Md l j b.fst b.snd a.fst a.snd * y a = y a * Md l j b.fst b.snd a.fst a.snd * x b -/ ring
  have ad : ∀ x y z, B (fun a => x a + y a) z = B x z + B y z := fun x y z => by simp only [B, add_mul, sum_add_distrib]
  let m r := ∑ b ∈ Ops j (l / 2), Md l j 0 r b.1 b.2 * x b
  have e1 : ∀ k : ℕ → ℝ, B (fun a => if a.1 = 0 then k a.2 else 0) x = ∑ r ∈ range nF, k r * m r := fun k => by
    --> ⊢ B (fun a => if a.fst = 0 then k a.snd else 0) x = ∑ r ∈ range nF, k r * m r
    rw [← sum_F j (l / 2)]; refine sum_congr rfl fun a _ => ?_
    --> a : (_ : ℕ) × ℕ;  x✝ : a ∈ Ops j (l / 2)
    --> ⊢ ∑ b ∈ Ops j (l / 2), … a * Md l j a.fst a.snd b.fst b.snd * x b = if a.fst = 0 then k a.snd * m a.snd else 0
    by_cases p : a.1 = 0 <;> simp [p, m, mul_sum, mul_assoc]
  have e2 : ∑ a ∈ Ops j (l / 2), ∑ b ∈ Ops j (l / 2), (x a + 2 * h a) * MT l j (ix a.1 a.2) (ix b.1 b.2) * x b = b_wt (l / 2) * (B x x + 2 * B h x + thF * (B (fun a => if a.1 = 0 then x ⟨0, a.2⟩ + 2 * h ⟨0, a.2⟩ else 0) x + B x fun a => if a.1 = 0 then x ⟨0, a.2⟩ else 0) - ∑ r ∈ range nF, m r * m r / epsF) := by
    simp only [m, sum_mul_sum]; simp only [B, sum_div, sum_comm (s := range nF), mul_sum (Ops _ _), ← sum_add_distrib, ← sum_sub_distrib]
    refine sum_congr rfl fun a ha => sum_congr rfl fun b hb => ?_
    --> a : (_ : ℕ) × ℕ;  ha : a ∈ Ops j (l / 2);  b : (_ : ℕ) × ℕ;  hb : b ∈ Ops j (l / 2)
    --> ⊢ … = b_wt (l / 2) * (x a * Md l j a.fst a.snd b.fst b.snd * x b + 2 * (h a * Md l j a.fst a.snd b.fst b.snd * x b) + thF * ((if a.fst = 0 then x ⟨0, a.snd⟩ + 2 * h ⟨0, a.snd⟩ else 0) * Md l j a.fst a.snd b.fst b.snd * x b + x a * Md l j a.fst a.snd b.fst b.snd * if b.fst = 0 then x ⟨0, b.snd⟩ else 0) - ∑ x_1 ∈ range nF, Md l j 0 x_1 a.fst a.snd * x a * (Md l j 0 x_1 b.fst b.snd * x b) / epsF)
    simp only [Ops, mem_sigma, mem_range] at ha hb
    --> ha : a.fst < NG ∧ a.snd < cnt j (l / 2) a.fst;  hb : b.fst < NG ∧ b.snd < cnt j (l / 2) b.fst
    rw [MT_eq H hl hj ha.1 hb.1 ha.2 hb.2]
    --> ⊢ (x a + 2 * h a) * (b_wt (l / 2) * (Md l j a.fst a.snd b.fst b.snd * tsc a.fst b.fst - if 2 ≤ a.fst then (∑ k ∈ range nF, Md l j 0 k a.fst a.snd * Md l j 0 k b.fst b.snd) / epsF else 0)) * x b = …
    simp only [← sum_div, mul_mul_mul_comm _ (x a), ← sum_mul]
    --> ⊢ … = b_wt (l / 2) * (… - (∑ i ∈ range nF, Md l j 0 i a.fst a.snd * Md l j 0 i b.fst b.snd) * (x a * x b) / epsF)
    have z : ∀ r s, Md l j 0 r 0 s = 0 := by simp [Md, M0, fl]
    have x1 : ∀ r, x ⟨1, r⟩ = 0 := fun r => x1 _ rfl
    have h2 : ∀ g r, h ⟨g + 1 + 1, r⟩ = 0 := fun g r => h2 _ (Nat.le_add_left _ _)
    rcases a with ⟨_ | _ | g, r⟩ <;> rcases b with ⟨_ | _ | f, s⟩ <;> simp [tsc, z, x1, h2, -mul_eq_mul_left_iff, -mul_eq_mul_right_iff] <;> ring
  have i1 : _ ≤ B _ _ := Md_psd H hl hj (fun a => h a + if a.1 = 0 then k a.2 else 0) fun a p => by simp [h2 a p, show a.1 ≠ 0 by omega]
  --> i1 : -∑ r ∈ range nF, (h ⟨0, r⟩ + if ⟨0, r⟩.fst = 0 then k ⟨0, r⟩.snd else 0) ^ 2 ≤ B (fun a => h a + if a.fst = 0 then k a.snd else 0) fun b => h b + if b.fst = 0 then k b.snd else 0
  have i2 : 0 ≤ ∑ r ∈ range nF, (m r * m r / epsF + 2 * (k r * m r) - thF * ((x ⟨0, r⟩ + 2 * h ⟨0, r⟩) * m r + x ⟨0, r⟩ * m r) + epsF * (k r - thF * (x ⟨0, r⟩ + h ⟨0, r⟩)) ^ 2) := sum_nonneg fun r _ =>
    (by positivity : 0 ≤ (m r + epsF * (k r - thF * (x ⟨0, r⟩ + h ⟨0, r⟩))) ^ 2 / epsF).trans_eq (by field_simp; /-> r : ℕ;  x✝ : r ∈ range nF  ⊢ (m r + epsF * (k r - thF * (x ⟨0, r⟩ + h ⟨0, r⟩))) ^ 2 = m r * (m r + epsF * k r * 2 - epsF * thF * (x ⟨0, r⟩ + h ⟨0, r⟩ * 2 + x ⟨0, r⟩)) + epsF ^ 2 * … -/ ring)
  simp only [sum_add_distrib, sum_sub_distrib, ← mul_sum, if_true] at i1 i2
  --> i1 : -∑ x ∈ range nF, (h ⟨0, x⟩ + k x) ^ 2 ≤ B … fun a => h a + if a.fst = 0 then k a.snd else 0
  --> i2 : 0 ≤ ∑ x ∈ range nF, m x * m x / epsF + 2 * ∑ i ∈ range nF, k i * m i - thF * (∑ x_1 ∈ range nF, (x ⟨0, x_1⟩ + 2 * h ⟨0, x_1⟩) * m x_1 + ∑ x_1 ∈ range nF, x ⟨0, x_1⟩ * m x_1) + epsF * ∑ i ∈ range nF, (k i - thF * (x ⟨0, i⟩ + h ⟨0, i⟩)) ^ 2
  rw [sy x fun a => if a.1 = 0 then x ⟨0, a.2⟩ else 0, e1 fun r => x ⟨0, r⟩, e1 fun r => x ⟨0, r⟩ + 2 * h ⟨0, r⟩] at e2
  --> e2 : … = b_wt (l / 2) * (B x x + 2 * B h x + thF * (∑ r ∈ range nF, (x ⟨0, r⟩ + 2 * h ⟨0, r⟩) * m r + ∑ r ∈ range nF, x ⟨0, r⟩ * m r) - ∑ r ∈ range nF, m r * m r / epsF)
  rw [e2, mul_left_comm epsF, ← mul_sub, ← mul_sub]; refine mul_le_mul_of_nonneg_left (?_ : _ ≤ B _ _) (wt_pos _).le
  --> ⊢ B x x + 2 * B h x + thF * (∑ r ∈ range nF, (x ⟨0, r⟩ + 2 * h ⟨0, r⟩) * m r + ∑ r ∈ range nF, x ⟨0, r⟩ * m r) - ∑ r ∈ range nF, m r * m r / epsF - … - epsF * … ≤ B (fun a => x a + …) fun b => x b + …
  rw [ad, sy x (fun a => x a + _), sy _ (fun a => x a + _), ad x, ad x, sy x (fun a => h a + _), ad h _ x, e1]
  --> ⊢ … ≤ B x x + (B h x + ∑ r ∈ range nF, k r * m r) + (B h x + ∑ r ∈ range nF, k r * m r + B (fun a => h a + if a.fst = 0 then k a.snd else 0) fun a => h a + if a.fst = 0 then k a.snd else 0)
  linarith

lemma dot_vec {c : ℕ} (hc : c < MC) (g r i : ℕ) (ψ) : dotc c (vec g r c i) ψ = ∑ v ∈ range (nO g), ∑ s ∈ range (ns (ob g v) c), gv g r c v s * yv c ψ (ob g v) s i := by
  simp only [dotc, vec, sum_mul]; rw [sum_comm]; refine sum_congr rfl fun v _ => ?_
  --> v : ℕ;  x✝ : v ∈ range (nO g)
  --> ⊢ ∑ x ∈ Zc c, (if x.1 < ns (ob g v) c then gv g r c v x.1 * VV (ob g v) (cls c x.1) i x.2 else 0) * ψ x = …
  rw [Zc, sum_product, ← sum_lt (f_ns H hc _).2]; refine sum_congr rfl fun s _ => ?_
  --> s : ℕ;  x✝ : s ∈ range (NL c)
  --> ⊢ ∑ y ∈ range 160, (if (s, y).1 < ns (ob g v) c then gv g r c v (s, y).1 * VV (ob g v) (cls c (s, y).1) i (s, y).2 else 0) * ψ (s, y) = if s < ns (ob g v) c then gv g r c v s * yv c ψ (ob g v) s i else 0
  by_cases h : s < ns (ob g v) c <;> simp [h, yv, mul_sum, mul_assoc]

lemma outE {c g : ℕ} (hc : c < MC) (hg : g ≠ 0) (N j l r : ℕ) (ψ y) :
    outV N j (l / 2) c (tg c l) ψ y g r = ∑ v ∈ range (nO g), ∑ s ∈ range (ns (ob g v) c), ∑ w ∈ range (nI g), term c ψ l j g r v s w y.1 y.2 := by
  have : nO (fl g) = nI g := by unfold nO nI fl; /-> ⊢ (if (if g % 2 = 1 then g + 1 else g - 1) = 0 then 2 else if (if g % 2 = 1 then g + 1 else g - 1) = 1 then 4 else 1) = if g = 2 then 4 else 1 -/ split_ifs <;> first | omega | contradiction
  simp only [outV, if_neg hg, dot_vec H hc, mul_sum]; simp only [vec, this, mul_sum, sum_mul, sum_comm (s := range (ng g))]
  --> ⊢ ∑ x ∈ range (nO g), ∑ x_1 ∈ range (ns (ob g x) c), ∑ y_1 ∈ range (nI g), ∑ x_2 ∈ range (ng g), (sn (ng g) j x_2 * if y.1 < ns (ob (fl g) y_1) (tg c l) then gv (fl g) r (tg c l) y_1 y.1 * VV (ob (fl g) y_1) (cls (tg c l) y.1) x_2 y.2 else 0) * (gv g r c x x_1 * yv c ψ (ob g x) x_1 x_2) = …
  sumc; simp only [term, rtc, sg, ia, if_neg hg]; split_ifs
  --> a✝² : i✝² ∈ range (nO g);  a✝¹ : i✝¹ ∈ range (ns (ob g i✝²) c);  a✝ : i✝ ∈ range (nI g)
  --> h✝ : y.1 < ns (ob (fl g) i✝) (tg c l)
  --> ⊢ ∑ x ∈ range (ng g), sn (ng g) j x * (gv (fl g) r (tg c l) i✝ y.1 * VV (ob (fl g) i✝) (cls (tg c l) y.1) x y.2) * (gv g r c i✝² i✝¹ * yv c ψ (ob g i✝²) i✝¹ x) = gv g r c i✝² i✝¹ * gv (fl g) r (tg c l) i✝ y.1 * ∑ x ∈ range (ng g), sn (ng g) j x * yv c ψ (ob g i✝²) i✝¹ x * VV (ob (fl g) i✝) (cls (tg c l) y.1) x y.2
  · rw [mul_sum]; sumc; ring
  --> a✝² : i✝² ∈ range (nO g);  a✝¹ : i✝¹ ∈ range (ns (ob g i✝²) c);  a✝ : i✝ ∈ range (nI g)
  --> h✝ : ¬y.1 < ns (ob (fl g) i✝) (tg c l)
  --> ⊢ ∑ x ∈ range (ng g), sn (ng g) j x * 0 * (gv g r c i✝² i✝¹ * yv c ψ (ob g i✝²) i✝¹ x) = 0
  · simp

lemma outF {c l N : ℕ} (hc : c < MC) (ok : lok c l = 1) (hN : 160 ≤ N) {j : ℕ} (hj : j < 160) (r : ℕ) {v : ℕ} (hv : v < 2) (ψ) {y} (hy : y ∈ Zc (tg c l)) :
    ∑ s ∈ range (ns (3 * v) c), term c ψ l j 0 r v s 0 y.1 y.2 =
      FA N j (l / 2) r c (tg c l) (fun x => if x.1 < ns (3 * v) c then if x.2 < 160 then if qlo (3 * v) (cls c x.1) ≤ x.2 ∧ x.2 < qhi (3 * v) (cls c x.1) then ψ x else 0 else 0 else 0) y := by
  simp only [Zc, mem_product, mem_range] at hy
  --> hy : y.1 < NL (tg c l) ∧ y.2 < 160
  have n := f_ns H hc (3 * v); have := f_NL H hc
  --> n : 0 < ns (3 * v) c ∧ ns (3 * v) c ≤ NL c;  this : 3 ≤ NL c ∧ NL c ≤ 9 ∧ 0 ≤ c
  simp only [FA, sum_product, ite_mul, zero_mul, ← ite_sum_zero, sum_lt hN, sum_lt (by omega : ns (3 * v) c ≤ N)]
  --> ⊢ … = ∑ i ∈ range (ns (3 * v) c), ∑ i_1 ∈ range 160, if qlo (3 * v) (cls c i) ≤ i_1 ∧ i_1 < qhi (3 * v) (cls c i) then ψ (i, i_1) * (fm j (l / 2) r c i (tg c l) y.1 * Zs j i_1 y.2) else 0
  refine sum_congr rfl fun s hs => ?_
  --> s : ℕ;  hs : s ∈ range (ns (3 * v) c)
  --> ⊢ term c ψ l j 0 r v s 0 y.1 y.2 = ∑ i ∈ range 160, if qlo (3 * v) (cls c s) ≤ i ∧ i < qhi (3 * v) (cls c s) then ψ (s, i) * (fm j (l / 2) r c s (tg c l) y.1 * Zs j i y.2) else 0
  have e : rtc c l j 0 v s 0 y.1 r = fm j (l / 2) r c s (tg c l) y.1 := by
    simp only [rtc, rTF, rFJ, rFS, ok, hy, (mem_range.1 hs).trans_le n.2, and_self, if_true]; /-> ⊢ ∑ x ∈ range nS, Tx (l / 2) j r x * ∑ x_1 ∈ range NK, ka x_1 j * ∑ k ∈ range (s + 1), lcT (b_dist c cZ) s k * ∑ e ∈ range (y.1 + 1), lcT (b_dist (tg c l) cZ) y.1 e * smom (l / 2) x x_1 ((b_dist c cZ + b_dist (tg c l) cZ + l / 2) / 2 + k + e) = fm j (l / 2) r c s (tg c l) y.1 -/ rfl
  rw [term, if_pos (by exact hy.1), e]
  --> ⊢ fm j (l / 2) r c s (tg c l) y.1 * sg c ψ j 0 v s 0 (cls (tg c l) y.1) y.2 = …
  simp only [sg, yv, mul_sum, sum_mul]; rw [sum_comm]; refine sum_congr rfl fun q _ => ?_
  --> q : ℕ;  x✝ : q ∈ range 160
  --> ⊢ ∑ x ∈ range (ng 0), fm j (l / 2) r c s (tg c l) y.1 * (sn (ng 0) j x * (VV (ob 0 v) (cls c s) x q * ψ (s, q)) * VV (ia 0 0) (cls (tg c l) y.1) x y.2) = if qlo (3 * v) (cls c s) ≤ q ∧ q < qhi (3 * v) (cls c s) then ψ (s, q) * (fm j (l / 2) r c s (tg c l) y.1 * Zs j q y.2) else 0
  have o : ob 0 v = 3 * v := rfl
  split_ifs with h; swap; /-> h : ¬(qlo (3 * v) (cls c s) ≤ q ∧ q < qhi (3 * v) (cls c s))  ⊢ ∑ x ∈ range (ng 0), fm j (l / 2) r c s (tg c l) y.1 * (sn (ng 0) j x * (VV (ob 0 v) (cls c s) x q * ψ (s, q)) * VV (ia 0 0) (cls (tg c l) y.1) x y.2) = 0 -/ · simp [o, VV_zero _ h]
  --> h : qlo (3 * v) (cls c s) ≤ q ∧ q < qhi (3 * v) (cls c s)
  --> ⊢ ∑ x ∈ range (ng 0), fm j (l / 2) r c s (tg c l) y.1 * (sn (ng 0) j x * (VV (ob 0 v) (cls c s) x q * ψ (s, q)) * VV (ia 0 0) (cls (tg c l) y.1) x y.2) = ψ (s, q) * (fm j (l / 2) r c s (tg c l) y.1 * Zs j q y.2)
  rw [Zs, Xg_exact (n := 320) q (by omega), mul_sum, mul_sum]; refine sum_congr rfl fun i _ => ?_
  --> i : ℕ;  x✝ : i ∈ range 320
  --> ⊢ fm j (l / 2) r c s (tg c l) y.1 * (sn (ng 0) j i * (VV (ob 0 v) (cls c s) i q * ψ (s, q)) * VV (ia 0 0) (cls (tg c l) y.1) i y.2) = ψ (s, q) * (fm j (l / 2) r c s (tg c l) y.1 * (sin (↑(j + 1) * b_th 320 i) * Xg 320 q i * zf y.2 (b_th 320 i)))
  rw [o, VV, if_pos h, if_pos (by omega), show VV (ia 0 0) (cls (tg c l) y.1) i y.2 = zf y.2 (b_th 320 i) from if_pos ⟨Nat.zero_le _, hy.2⟩,
    show XT q i = Xg 320 q i from rfl, show ng 0 = 320 from rfl, sn]; /-> ⊢ fm j (l / 2) r c s (tg c l) y.1 * (sin (↑(j + 1) * b_th 320 i) * (Xg 320 q i * ψ (s, q)) * zf y.2 (b_th 320 i)) = … -/ ring

def Bes (K : ℝ) (N c : ℕ) : Prop := ∀ ψ, ∑ l ∈ range (2 * LM) with lok c l = 1, ∑ j ∈ range 160, ∑ y ∈ Zc (tg c l),
  b_wt (l / 2) * ∑ r ∈ range nF, FA N j (l / 2) r c (tg c l) ψ y ^ 2 ≤ K * ∑ x ∈ sq' N, ψ x ^ 2

lemma comm_bound {c N : ℕ} (hc : c < MC) (hN : 160 ≤ N) {K : ℝ} (hK : Bes K N c) (ψ : ℕ × ℕ → ℝ) :
    ∑ y ∈ Zc c, ∑ p ∈ range (nl c), ψ y * rRow1 c y.1 y.2 p * ψ (0, p) - K * ∑ x ∈ sq' N, (if nl (cls c x.1) ≤ x.2 then ψ x else 0) ^ 2 -
      epsF * (K * ∑ x ∈ sq' N, (if x.1 < NL c ∧ x.2 < 160 then -thF * ψ x else ψ x) ^ 2) + ∑ m ∈ range NFam, ∑ r ∈ range (nr (2 * m + 1)), extra m r c ψ ≤ qc N c ψ := by
  have hε : 0 < epsF := H.1.2.2.2.2.2.2
  refine add_le_add ?_ le_rfl
  --> ⊢ … ≤ ∑ l ∈ range (2 * LM) with lok c l = 1, ∑ j ∈ range 160, ∑ y ∈ Zc (tg c l), b_wt (l / 2) * ∑ a ∈ Ops j (l / 2), ∑ b ∈ Ops j (l / 2), outV N j (l / 2) c (tg c l) ψ y a.fst a.snd * Md l j a.fst a.snd b.fst b.snd * outV N j (l / 2) c (tg c l) ψ y b.fst b.snd
  unfold Bes at hK; grw [← eval_rows H hc, ← hK, ← hK]
  --> hK : ∀ (ψ : ℕ × ℕ → ℝ), ∑ l ∈ range (2 * LM) with lok c l = 1, ∑ j ∈ range 160, ∑ y ∈ Zc (tg c l), b_wt (l / 2) * ∑ r ∈ range nF, FA N j (l / 2) r c (tg c l) ψ y ^ 2 ≤ K * ∑ x ∈ sq' N, ψ x ^ 2
  --> ⊢ (long)
  simp only [mul_sum _ _ epsF, ← sum_sub_distrib]
  refine sum_le_sum fun l hl => sum_le_sum fun j hj => sum_le_sum fun y hy => ?_
  --> l : ℕ;  hl : l ∈ {l ∈ range (2 * LM) | lok c l = 1};  j : ℕ;  hj : j ∈ range 160;  y : ℕ × ℕ
  --> hy : y ∈ Zc (tg c l)
  --> ⊢ ∑ a ∈ Ops j (l / 2), ∑ b ∈ Ops j (l / 2), aV c ψ l j a.fst a.snd y.1 y.2 * MT l j (ix a.fst a.snd) (ix b.fst b.snd) * lV c ψ l j b.fst b.snd y.1 y.2 - b_wt (l / 2) * ∑ r ∈ range nF, FA N j (l / 2) r c (tg c l) (fun x => if nl (cls c x.1) ≤ x.2 then ψ x else 0) y ^ 2 - epsF * (b_wt (l / 2) * ∑ r ∈ range nF, FA N j (l / 2) r c (tg c l) (fun x => if x.1 < NL c ∧ x.2 < 160 then -thF * ψ x else ψ x) y ^ 2) ≤ …
  simp only [mem_filter, mem_range] at hl hj
  --> hl : l < 2 * LM ∧ lok c l = 1;  hj : j < 160
  let h (a : (_ : ℕ) × ℕ) := if a.1 = 0 then ∑ s ∈ range (ns 3 c), term c ψ l j 0 a.2 1 s 0 y.1 y.2 else if a.1 = 1 then outV N j (l / 2) c (tg c l) ψ y 1 a.2 else 0
  let k r := FA N j (l / 2) r c (tg c l) (fun x => if x.1 < NL c ∧ x.2 < 160 then 0 else ψ x) y
  have n0 := f_nl0 H; have n1 := f_nl H c; have n2 := f_NL H hc
  --> n0 : nl 0 = 0;  n1 : nl c ≤ 160;  n2 : 3 ≤ NL c ∧ NL c ≤ 9 ∧ 0 ≤ c
  have e1 : ∀ r, h ⟨0, r⟩ + k r = FA N j (l / 2) r c (tg c l) (fun x => if nl (cls c x.1) ≤ x.2 then ψ x else 0) y := fun r => by
    --> r : ℕ
    --> ⊢ h ⟨0, r⟩ + k r = FA N j (l / 2) r c (tg c l) (fun x => if nl (cls c x.1) ≤ x.2 then ψ x else 0) y
    simp only [h, k, if_true]; rw [outF H hc hl.2 hN hj r (v := 1) (by omega) ψ hy]
    --> ⊢ FA N j (l / 2) r c (tg c l) (fun x => if x.1 < ns (3 * 1) c then if x.2 < 160 then if qlo (3 * 1) (cls c x.1) ≤ x.2 ∧ x.2 < qhi (3 * 1) (cls c x.1) then ψ x else 0 else 0 else 0) y + FA N j (l / 2) r c (tg c l) (fun x => if x.1 < NL c ∧ x.2 < 160 then 0 else ψ x) y = …
    simp only [FA, ← sum_add_distrib, ← add_mul]; refine sum_congr rfl fun x _ => ?_
    --> x : ℕ × ℕ;  x✝ : x ∈ sq' N
    --> ⊢ ((if x.1 < ns (3 * 1) c then … else 0) + …) * (fm j (l / 2) r c x.1 (tg c l) y.1 * Zs j x.2 y.2) = (if nl (cls c x.1) ≤ x.2 then ψ x else 0) * (fm j (l / 2) r c x.1 (tg c l) y.1 * Zs j x.2 y.2)
    congr 1; simp only [ns, qlo, qhi, cls, mul_one, or_true, if_true]; /-> ⊢ ((if x.1 < NL c then if x.2 < 160 then if nl (if x.1 = 0 then c else 0) ≤ x.2 ∧ x.2 < 160 then ψ x else 0 else 0 else 0) + …) = if nl (if x.1 = 0 then c else 0) ≤ x.2 then ψ x else 0 -/ split_ifs <;> first | omega | simp
  have e2 : ∀ r, outV N j (l / 2) c (tg c l) ψ y 0 r = lV c ψ l j 0 r y.1 y.2 + (h ⟨0, r⟩ + k r) := fun r => by
    --> r : ℕ  ⊢ outV N j (l / 2) c (tg c l) ψ y 0 r = lV c ψ l j 0 r y.1 y.2 + (h ⟨0, r⟩ + k r)
    have := outF H hc hl.2 hN hj r (v := 0) (by omega) ψ hy
    --> this : ∑ s ∈ range (ns (3 * 0) c), term c ψ l j 0 r 0 s 0 y.1 y.2 = FA N j (l / 2) r c (tg c l) (fun x => if x.1 < ns (3 * 0) c then if x.2 < 160 then if qlo (3 * 0) (cls c x.1) ≤ x.2 ∧ x.2 < qhi (3 * 0) (cls c x.1) then ψ x else 0 else 0 else 0) y
    rw [show ns (3 * 0) c = 1 from rfl, sum_range_one] at this
    --> this : term c ψ l j 0 r 0 0 0 y.1 y.2 = FA N j (l / 2) r c (tg c l) (fun x => if x.1 < 1 then … else 0) y
    rw [e1, lV, show nC 0 = 1 from rfl, sum_range_one, this]
    --> ⊢ outV N j (l / 2) c (tg c l) ψ y 0 r = FA N j (l / 2) r c (tg c l) (fun x => if x.1 < 1 then if x.2 < 160 then if qlo (3 * 0) (cls c x.1) ≤ x.2 ∧ x.2 < qhi (3 * 0) (cls c x.1) then ψ x else 0 else 0 else 0) y + FA N j (l / 2) r c (tg c l) (fun x => if nl (cls c x.1) ≤ x.2 then ψ x else 0) y
    simp only [outV, if_true, FA, ← sum_add_distrib, ← add_mul]; refine sum_congr rfl fun x _ => ?_
    --> x : ℕ × ℕ;  x✝ : x ∈ sq' N
    --> ⊢ ψ x * (fm j (l / 2) r c x.1 (tg c l) y.1 * Zs j x.2 y.2) = ((if x.1 < 1 then … else 0) + …) * (fm j (l / 2) r c x.1 (tg c l) y.1 * Zs j x.2 y.2)
    congr 1; simp only [show ∀ c, qlo (3 * 0) c = 0 from fun _ => rfl, show ∀ c, qhi (3 * 0) c = nl c from fun _ => rfl, cls]; /-> ⊢ ψ x = (if x.1 < 1 then if x.2 < 160 then if 0 ≤ x.2 ∧ x.2 < nl (if x.1 = 0 then c else 0) then ψ x else 0 else 0 else 0) + if nl (if x.1 = 0 then c else 0) ≤ x.2 then ψ x else 0 -/ split_ifs <;> first | omega | simp
  have e3 : ∀ g r, 2 ≤ g → outV N j (l / 2) c (tg c l) ψ y g r = lV c ψ l j g r y.1 y.2 ∧ aV c ψ l j g r y.1 y.2 = lV c ψ l j g r y.1 y.2 := fun g r hg => by
    --> g r : ℕ;  hg : 2 ≤ g
    --> ⊢ outV N j (l / 2) c (tg c l) ψ y g r = lV c ψ l j g r y.1 y.2 ∧ aV c ψ l j g r y.1 y.2 = lV c ψ l j g r y.1 y.2
    have : ob g 0 = 2 ∨ 7 ≤ ob g 0 := by unfold ob; /-> ⊢ (if g = 0 then 3 * 0 else if g = 1 then 3 + 0 else if g = 2 then 2 else g + 4) = 2 ∨ 7 ≤ if g = 0 then 3 * 0 else if g = 1 then 3 + 0 else if g = 2 then 2 else g + 4 -/ split_ifs <;> omega
    simp [outE H hc (by omega : g ≠ 0), aV, lV, nO, nC, show g ≠ 0 by omega, show g ≠ 1 by omega, show ns (ob g 0) c = 1 from if_neg (by omega), show mult (ob g 0) = 1 from if_neg (by omega)]
  have e4 : ∀ a : (_ : ℕ) × ℕ, lV c ψ l j a.1 a.2 y.1 y.2 + (h a + if a.1 = 0 then k a.2 else 0) = outV N j (l / 2) c (tg c l) ψ y a.1 a.2 ∧
      lV c ψ l j a.1 a.2 y.1 y.2 + 2 * h a = aV c ψ l j a.1 a.2 y.1 y.2 := fun ⟨g, r⟩ => by
    --> x✝ : (_ : ℕ) × ℕ;  g r : ℕ
    --> ⊢ lV c ψ l j ⟨g, r⟩.fst ⟨g, r⟩.snd y.1 y.2 + (h ⟨g, r⟩ + if ⟨g, r⟩.fst = 0 then k ⟨g, r⟩.snd else 0) = outV N j (l / 2) c (tg c l) ψ y ⟨g, r⟩.fst ⟨g, r⟩.snd ∧ lV c ψ l j ⟨g, r⟩.fst ⟨g, r⟩.snd y.1 y.2 + 2 * h ⟨g, r⟩ = aV c ψ l j ⟨g, r⟩.fst ⟨g, r⟩.snd y.1 y.2
    rcases (by omega : g = 0 ∨ g = 1 ∨ 2 ≤ g) with rfl | rfl | p
    --> ⊢ lV c ψ l j ⟨0, r⟩.fst ⟨0, r⟩.snd y.1 y.2 + (h ⟨0, r⟩ + if ⟨0, r⟩.fst = 0 then k ⟨0, r⟩.snd else 0) = outV N j (l / 2) c (tg c l) ψ y ⟨0, r⟩.fst ⟨0, r⟩.snd ∧ lV c ψ l j ⟨0, r⟩.fst ⟨0, r⟩.snd y.1 y.2 + 2 * h ⟨0, r⟩ = aV c ψ l j ⟨0, r⟩.fst ⟨0, r⟩.snd y.1 y.2
    · exact ⟨(e2 r).symm, by simp [lV, aV, h, nC, nI, nO, sum_range_succ, ob, mult, ns, mul_sum]⟩
    --> ⊢ lV c ψ l j ⟨1, r⟩.fst ⟨1, r⟩.snd y.1 y.2 + (h ⟨1, r⟩ + if ⟨1, r⟩.fst = 0 then k ⟨1, r⟩.snd else 0) = outV N j (l / 2) c (tg c l) ψ y ⟨1, r⟩.fst ⟨1, r⟩.snd ∧ lV c ψ l j ⟨1, r⟩.fst ⟨1, r⟩.snd y.1 y.2 + 2 * h ⟨1, r⟩ = aV c ψ l j ⟨1, r⟩.fst ⟨1, r⟩.snd y.1 y.2
    · refine ⟨by simp [lV, nC, h], ?_⟩
      --> ⊢ lV c ψ l j ⟨1, r⟩.fst ⟨1, r⟩.snd y.1 y.2 + 2 * h ⟨1, r⟩ = aV c ψ l j ⟨1, r⟩.fst ⟨1, r⟩.snd y.1 y.2
      simp only [lV, nC, h, if_true, sum_range_zero, zero_add, one_ne_zero, if_false, outE H hc one_ne_zero, aV, mul_sum]
      --> ⊢ ∑ x ∈ range (nO 1), ∑ x_1 ∈ range (ns (ob 1 x) c), ∑ i ∈ range (nI 1), 2 * term c ψ l j 1 r x x_1 i y.1 y.2 = ∑ x ∈ range (nO 1), ∑ x_1 ∈ range (ns (ob 1 x) c), ∑ x_2 ∈ range (nI 1), mult (ob 1 x) * term c ψ l j 1 r x x_1 x_2 y.1 y.2
      refine sum_congr rfl fun v hv => ?_
      --> v : ℕ;  hv : v ∈ range (nO 1)
      --> ⊢ ∑ x ∈ range (ns (ob 1 v) c), ∑ i ∈ range (nI 1), 2 * term c ψ l j 1 r v x i y.1 y.2 = ∑ x ∈ range (ns (ob 1 v) c), ∑ x_1 ∈ range (nI 1), mult (ob 1 v) * term c ψ l j 1 r v x x_1 y.1 y.2
      rw [show mult (ob 1 v) = 2 from if_pos (by simp [ob, nO] at hv ⊢; /-> hv : v < 4  ⊢ 3 + v < 7 -/ omega)]
    --> p : 2 ≤ g
    · simp [e3 g r p, h, show g ≠ 0 by omega, show g ≠ 1 by omega]
  --> e4 : ∀ (a : (_ : ℕ) × ℕ), lV c ψ l j a.fst a.snd y.1 y.2 + (h a + if a.fst = 0 then k a.snd else 0) = outV N j (l / 2) c (tg c l) ψ y a.fst a.snd ∧ lV c ψ l j a.fst a.snd y.1 y.2 + 2 * h a = aV c ψ l j a.fst a.snd y.1 y.2
  have := crude_point H hl.1 hj (fun a => lV c ψ l j a.1 a.2 y.1 y.2) h k (fun a p => by simp [p, lV, nC]) fun a p => by simp [h, show a.1 ≠ 0 by omega, show a.1 ≠ 1 by omega]
  have e5 : ∀ r, k r - thF * (lV c ψ l j 0 r y.1 y.2 + h ⟨0, r⟩) = FA N j (l / 2) r c (tg c l) (fun x => if x.1 < NL c ∧ x.2 < 160 then -thF * ψ x else ψ x) y := fun r => by
    --> r : ℕ  ⊢ k r - thF * (lV c ψ l j 0 r y.1 y.2 + h ⟨0, r⟩) = …
    trans (1 + thF) * k r - thF * outV N j (l / 2) c (tg c l) ψ y 0 r; /-> ⊢ k r - thF * (lV c ψ l j 0 r y.1 y.2 + h ⟨0, r⟩) = (1 + thF) * k r - thF * outV N j (l / 2) c (tg c l) ψ y 0 r -/ · rw [e2]; /-> ⊢ … = (1 + thF) * k r - thF * (lV c ψ l j 0 r y.1 y.2 + (h ⟨0, r⟩ + k r)) -/ ring
    --> ⊢ (1 + thF) * k r - thF * outV N j (l / 2) c (tg c l) ψ y 0 r = …
    simp only [k, outV, if_true, FA, mul_sum, ← sum_sub_distrib]; sumc; /-> a✝ : i✝ ∈ sq' N  ⊢ (1 + thF) * ((if i✝.1 < NL c ∧ i✝.2 < 160 then 0 else ψ i✝) * (fm j (l / 2) r c i✝.1 (tg c l) y.1 * Zs j i✝.2 y.2)) - thF * (ψ i✝ * (fm j (l / 2) r c i✝.1 (tg c l) y.1 * Zs j i✝.2 y.2)) = (if i✝.1 < NL c ∧ i✝.2 < 160 then -thF * ψ i✝ else ψ i✝) * (fm j (l / 2) r c i✝.1 (tg c l) y.1 * Zs j i✝.2 y.2) -/ split_ifs <;> ring
  simp only [e5] at this
  simpa only [e4, e1] using this

omit H in
lemma sum_sq_sum {ι κ : Type*} (s : Finset ι) (t : Finset κ) (w : ι → ℝ) (A : ι → κ → ℝ) (x : κ → ℝ) :
    ∑ i ∈ s, w i * (∑ p ∈ t, A i p * x p) ^ 2 = ∑ p ∈ t, ∑ q ∈ t, x p * (∑ i ∈ s, w i * (A i p * A i q)) * x q := by
  simp only [sq, sum_mul_sum]; simp only [mul_sum, sum_mul]; rw [sum_comm]; sumc; rw [sum_comm]; sumc; /-> i✝² : κ;  a✝² : i✝² ∈ t;  i✝¹ : κ;  a✝¹ : i✝¹ ∈ t;  i✝ : ι;  a✝ : i✝ ∈ s  ⊢ w i✝ * (A i✝ i✝² * x i✝² * (A i✝ i✝¹ * x i✝¹)) = x i✝² * (w i✝ * (A i✝ i✝² * A i✝ i✝¹)) * x i✝¹ -/ ring

omit H in
lemma psd_diag {n : ℕ} {d : ℕ → ℝ} {A : ℕ → ℕ → ℝ} (h : psd n fun p q => (if p = q then d p else 0) - A p q) (x : ℕ → ℝ) :
    ∑ p ∈ range n, ∑ q ∈ range n, x p * A p q * x q ≤ ∑ p ∈ range n, d p * x p ^ 2 :=
  (quad_le h x).trans_eq (sum_congr rfl fun p hp => by simp [mem_range.1 hp]; ring)

lemma ovl_eq {g h : ℕ} (hg : 2 ≤ g) (hh : 2 ≤ h) (r i : ℕ) : ovl g h r i = ∑ c ∈ range MC, gd g r c 0 * gd h r c 0 * ∑ q ∈ range 160, VV (ob g 0) c i q * VV (ob h 0) c i q := by
  refine sum_congr rfl fun c hc => ?_
  --> c : ℕ;  hc : c ∈ range MC  ⊢ dotc c (vec g r c i) (vec h r c i) = …
  have k : ∀ g, 2 ≤ g → ns (ob g 0) c = 1 ∧ nO g = 1 := fun g hg => ⟨if_neg (by unfold ob; split_ifs <;> first | omega | contradiction), by unfold nO; /-> hg✝ : 2 ≤ g✝  ⊢ (if g = 0 then 2 else if g = 1 then 4 else 1) = 1 -/ split_ifs <;> omega⟩
  rw [dotc, Zc, sum_product, sum_eq_single_of_mem 0 (mem_range.2 (by have := f_NL H (mem_range.1 hc); omega)) fun s _ n => by simp [vec, k g hg, n], mul_sum]
  --> ⊢ ∑ y ∈ range 160, vec g r c i (0, y) * vec h r c i (0, y) = ∑ i_1 ∈ range 160, gd g r c 0 * gd h r c 0 * (VV (ob g 0) c i i_1 * VV (ob h 0) c i i_1)
  sumc; simp [vec, k g hg, k h hh, gv, cls]; /-> a✝ : i✝ ∈ range 160  ⊢ gd g r c 0 * VV (ob g 0) c i i✝ * (gd h r c 0 * VV (ob h 0) c i i✝) = gd g r c 0 * gd h r c 0 * (VV (ob g 0) c i i✝ * VV (ob h 0) c i i✝) -/ ring

lemma rho_eq (m r i : ℕ) : ovl (2 * m + 2) (2 * m + 2) r i = rhoE m r i := by rw [ovl_eq H (by omega) (by omega)]; /-> ⊢ ∑ c ∈ range MC, gd (2 * m + 2) r c 0 * gd (2 * m + 2) r c 0 * ∑ q ∈ range 160, VV (ob (2 * m + 2) 0) c i q * VV (ob (2 * m + 2) 0) c i q = rhoE m r i -/ simp only [rhoE, nrm, sq]
lemma ov_eq {m : ℕ} (h : m ≠ 0) (r i : ℕ) : ovl (2 * m + 1) (2 * m + 1) r i = ovE m 0 r i ∧ ovl (2 * m + 1) (2 * m + 2) r i = ovE m 1 r i :=
  ⟨ovl_eq H (by omega) (by omega) r i, ovl_eq H (by omega) (by omega) r i⟩

lemma extra_bound {c : ℕ} (hc : c < MC) (ψ : ℕ × ℕ → ℝ) :
    ∑ y ∈ Zc c, ∑ p ∈ range (nl c), ψ y * rRow2 c y.1 y.2 p * ψ (0, p) - ∑ y ∈ Zc c, Del c y.1 * (if nl (cls c y.1) ≤ y.2 then ψ y else 0) ^ 2 ≤
      ∑ m ∈ range NFam, ∑ r ∈ range (nr (2 * m + 1)), extra m r c ψ := by
  have n2 := f_NL H hc
  --> n2 : 3 ≤ NL c ∧ NL c ≤ 9 ∧ 0 ≤ c
  let a s q := if nl (cls c s) ≤ q then ψ (s, q) else 0
  let d s q := ∑ p ∈ range (nl c), Dm c s q p * ψ (0, p)
  have low : ∀ m, ∑ r ∈ range (nr (2 * (m + 1) + 1)), extra (m + 1) r c ψ = ∑ i ∈ range 64, (yv c ψ (2 * m + 7) 0 i * ∑ p ∈ range (nl c), rEx c m i p * ψ (0, p) + yv c ψ (2 * m + 8) 0 i * ∑ p ∈ range (nl c), rEy c m i * VV (2 * m + 8) c i p * ψ (0, p)) := fun m => by
    --> m : ℕ
    --> ⊢ ∑ r ∈ range (nr (2 * (m + 1) + 1)), extra (m + 1) r c ψ = ∑ i ∈ range 64, (yv c ψ (2 * m + 7) 0 i * ∑ p ∈ range (nl c), rEx c m i p * ψ (0, p) + yv c ψ (2 * m + 8) 0 i * ∑ p ∈ range (nl c), rEy c m i * VV (2 * m + 8) c i p * ψ (0, p))
    have e : ∀ g r i, 3 ≤ g → dotc c (vec g r c i) ψ = gd g r c 0 * yv c ψ (g + 4) 0 i := fun g r i h => by
      --> g r i : ℕ;  h : 3 ≤ g  ⊢ dotc c (vec g r c i) ψ = gd g r c 0 * yv c ψ (g + 4) 0 i
      simp [dot_vec H hc, nO, ob, ns, gv, show g ≠ 0 by omega, show g ≠ 1 by omega, show g ≠ 2 by omega]
    have q : ∀ f, 7 ≤ f → qhi f c ≤ nl c := fun f h => by unfold qhi; /-> f : ℕ;  h : 7 ≤ f  ⊢ (if f = 1 ∨ f = 3 then 160 else if f = 0 then nl c else min (qd f c) (nl c)) ≤ nl c -/ split_ifs <;> omega
    simp only [extra, rho_eq H]
    simp only [show nr (2 * (m + 1) + 1) = nrl by simp [nr], show ng (2 * (m + 1) + 1) = 64 from if_neg (by omega), show jm (2 * (m + 1) + 1) = JL from if_neg (by omega)]
    rw [sum_comm]; refine sum_congr rfl fun i _ => ?_
    --> i : ℕ;  x✝ : i ∈ range 64  ⊢ (long)
    have lin : ∀ a b d : ℝ, ∑ p ∈ range (nl c), a * (b * VV (2 * m + 8) c i p - d * VV (2 * m + 7) c i p) * ψ (0, p) = a * (b * yv c ψ (2 * m + 8) 0 i - d * yv c ψ (2 * m + 7) 0 i) := fun a b d => by
      --> a b d : ℝ
      --> ⊢ ∑ p ∈ range (nl c), a * (b * VV (2 * m + 8) c i p - d * VV (2 * m + 7) c i p) * ψ (0, p) = a * (b * yv c ψ (2 * m + 8) 0 i - d * yv c ψ (2 * m + 7) 0 i)
      rw [yv_low H (q _ (by omega)), yv_low H (q _ (by omega))]; simp only [mul_sum, ← sum_sub_distrib]; sumc; /-> a✝ : i✝ ∈ range (nl c)  ⊢ a * (b * VV (2 * m + 8) c i i✝ - d * VV (2 * m + 7) c i i✝) * ψ (0, i✝) = a * (b * (VV (2 * m + 8) c i i✝ * ψ (0, i✝)) - d * (VV (2 * m + 7) c i i✝ * ψ (0, i✝))) -/ ring
    simp only [mul_assoc (rEy c m i), ← mul_sum _ _ (rEy c m i)]; rw [← yv_low H (q _ (by omega))]
    conv_rhs => simp only [rEx, rEy, sum_mul]; rw [sum_comm (s := range (nl c))]; simp only [lin]; rw [mul_sum, mul_sum, ← sum_add_distrib]
    refine sum_congr rfl fun r _ => ?_
    --> r : ℕ;  x✝ : r ∈ range nrl  ⊢ (long)
    rw [e _ _ _ (by omega), e _ _ _ (by omega), (ov_eq H m.succ_ne_zero r i).1, (ov_eq H m.succ_ne_zero r i).2, show ∑ j ∈ range JL, meanE (m + 1) r j * sn 64 j i = potE m r i from rfl]
    simp only [show 2 * (m + 1) + 1 = 2 * m + 3 from rfl, show 2 * (m + 1) + 2 = 2 * m + 4 from rfl, Nat.succ_eq_add_one]; push_cast; ring
  have dv : ∀ r i, dotc c (vec 1 r c i) ψ = ∑ q ∈ range 160, XT q i * ∑ s ∈ range (NL c), gd 1 r c s * (a s q - d s q) := fun r i => by
    --> r i : ℕ
    --> ⊢ dotc c (vec 1 r c i) ψ = ∑ q ∈ range 160, XT q i * ∑ s ∈ range (NL c), gd 1 r c s * (a s q - d s q)
    have y3 : ∀ s, yv c ψ 3 s i = ∑ q ∈ range 160, XT q i * a s q := fun s => sum_congr rfl fun q hq => by simp [VV, qlo, qhi, a, mem_range.1 hq]
    have y4 : ∀ s < 3, yv c ψ (s + 4) 0 i = -∑ q ∈ range 160, XT q i * d s q := fun s hs => by
      --> s : ℕ;  hs : s < 3  ⊢ yv c ψ (s + 4) 0 i = -∑ q ∈ range 160, XT q i * d s q
      have q : qhi (s + 4) c ≤ nl c := by unfold qhi; /-> ⊢ (if s + 4 = 1 ∨ s + 4 = 3 then 160 else if s + 4 = 0 then nl c else min (qd (s + 4) c) (nl c)) ≤ nl c -/ split_ifs <;> omega
      rw [yv_low H (by omega)]; simp only [d, mul_sum, ← sum_neg_distrib]; rw [sum_comm]; refine sum_congr rfl fun p _ => ?_
      --> p : ℕ;  x✝ : p ∈ range (nl c)
      --> ⊢ VV (s + 4) c i p * ψ (0, p) = ∑ x ∈ range 160, -(XT x i * (Dm c s x p * ψ (0, p)))
      by_cases hp : p < qhi (s + 4) c
      --> hp : p < qhi (s + 4) c
      · rw [VV, if_pos (by simp [qlo, hp]), if_neg (by omega), if_neg (by omega), if_pos (by omega), ← sum_neg_distrib, sum_mul, Nat.add_sub_cancel]; sumc; /-> a✝ : i✝ ∈ range 160  ⊢ -(Dm c s i✝ p * XT i✝ i) * ψ (0, p) = -(XT i✝ i * (Dm c s i✝ p * ψ (0, p))) -/ ring
      --> hp : ¬p < qhi (s + 4) c
      · rw [VV_zero i (by omega)]; /-> ⊢ 0 * ψ (0, p) = ∑ x ∈ range 160, -(XT x i * (Dm c s x p * ψ (0, p))) -/ simp [Dm, hp]
    trans ∑ s ∈ range (NL c), gd 1 r c s * yv c ψ 3 s i - ∑ s ∈ range 3, gd 1 r c s * ∑ q ∈ range 160, XT q i * d s q
    --> ⊢ dotc c (vec 1 r c i) ψ = ∑ s ∈ range (NL c), gd 1 r c s * yv c ψ 3 s i - ∑ s ∈ range 3, gd 1 r c s * ∑ q ∈ range 160, XT q i * d s q
    · rw [dot_vec H hc, show nO 1 = 3 + 1 from rfl, sum_range_succ', add_comm, sub_eq_add_neg, ← sum_neg_distrib]; congr 1
      --> ⊢ ∑ k ∈ range 3, ∑ s ∈ range (ns (ob 1 (k + 1)) c), gv 1 r c (k + 1) s * yv c ψ (ob 1 (k + 1)) s i = ∑ x ∈ range 3, -(gd 1 r c x * ∑ q ∈ range 160, XT q i * d x q)
      refine sum_congr rfl fun s hs => ?_
      --> s : ℕ;  hs : s ∈ range 3
      --> ⊢ ∑ s_1 ∈ range (ns (ob 1 (s + 1)) c), gv 1 r c (s + 1) s_1 * yv c ψ (ob 1 (s + 1)) s_1 i = -(gd 1 r c s * ∑ q ∈ range 160, XT q i * d s q)
      simp [show ob 1 (s + 1) = s + 4 by simp [ob]; omega, ns, gv, y4 s (mem_range.1 hs)]
    --> ⊢ ∑ s ∈ range (NL c), gd 1 r c s * yv c ψ 3 s i - ∑ s ∈ range 3, gd 1 r c s * ∑ q ∈ range 160, XT q i * d s q = …
    · rw [sum_ext n2.1 fun s h _ => by simp [d, Dm, not_lt.2 h]]
      --> ⊢ … - ∑ i_1 ∈ range (NL c), gd 1 r c i_1 * ∑ q ∈ range 160, XT q i * d i_1 q = …
      simp only [y3, mul_sum, ← sum_sub_distrib]; rw [sum_comm]; sumc; /-> a✝¹ : i✝¹ ∈ range 160;  a✝ : i✝ ∈ range (NL c)  ⊢ gd 1 r c i✝ * (XT i✝¹ i * a i✝ i✝¹) - gd 1 r c i✝ * (XT i✝¹ i * d i✝ i✝¹) = XT i✝¹ i * (gd 1 r c i✝ * (a i✝ i✝¹ - d i✝ i✝¹)) -/ ring
  have flat : -∑ s ∈ range (NL c), ∑ q ∈ range 160, Del c s * (a s q - d s q) ^ 2 ≤ ∑ r ∈ range nrf, extra 0 r c ψ := by
    rw [sum_comm]
    --> ⊢ -∑ y ∈ range 160, ∑ x ∈ range (NL c), Del c x * (a x y - d x y) ^ 2 ≤ ∑ r ∈ range nrf, extra 0 r c ψ
    grw [← sum_le_sum fun q (_ : q ∈ range 160) => psd_diag (H.2.2.2.2.2.2.2.2.2.2.2.1 c hc) fun s => a s q - d s q]
    --> ⊢ -∑ i ∈ range 160, ∑ p ∈ range (NL c), ∑ q ∈ range (NL c), ((a p i - d p i) * ∑ r ∈ range nrf, 0.5001 * rbar r * (gd 1 r c p * gd 1 r c q)) * (a q i - d q i) ≤ ∑ r ∈ range nrf, extra 0 r c ψ
    simp only [← sum_sq_sum (range nrf) _ _ fun r s => gd 1 r c s]
    --> ⊢ -∑ x ∈ range 160, ∑ i ∈ range nrf, 0.5001 * rbar i * (∑ p ∈ range (NL c), gd 1 i c p * (a p x - d p x)) ^ 2 ≤ ∑ r ∈ range nrf, extra 0 r c ψ
    rw [sum_comm, ← sum_neg_distrib]; refine sum_le_sum fun r hr => ?_
    --> r : ℕ;  hr : r ∈ range nrf
    --> ⊢ -∑ x ∈ range 160, 0.5001 * rbar r * (∑ p ∈ range (NL c), gd 1 r c p * (a p x - d p x)) ^ 2 ≤ extra 0 r c ψ
    have R := H.2.2.2.2.2.2.2.2.2.2.1 r (mem_range.1 hr)
    --> R : ∀ i < 320, rhoE 0 r i ≤ rbar r
    have R0 : 0 ≤ rbar r := le_trans (by unfold rhoE nrm; positivity) (R 0 (by omega))
    have X := psd_diag H.2.2.2.2.1 fun q => ∑ s ∈ range (NL c), gd 1 r c s * (a s q - d s q)
    --> X : ∑ p ∈ range 160, ∑ q ∈ range 160, (∑ s ∈ range (NL c), gd 1 r c s * (a s p - d s p)) * (160 * ∑ i ∈ range 320, XT p i * XT q i) * ∑ s ∈ range (NL c), gd 1 r c s * (a s q - d s q) ≤ ∑ p ∈ range 160, 0.5001 * (∑ s ∈ range (NL c), gd 1 r c s * (a s p - d s p)) ^ 2
    simp only [mul_sum _ _ (160:ℝ)] at X; rw [← sum_sq_sum (range 320) _ _ fun i q => XT q i] at X
    --> X : ∑ i ∈ range 320, 160 * (∑ p ∈ range 160, XT p i * ∑ s ∈ range (NL c), gd 1 r c s * (a s p - d s p)) ^ 2 ≤ …
    simp only [extra, rho_eq H]; simp only [meanE, betE, isQ, true_or, add_zero, sub_zero, one_mul, zero_pow two_ne_zero, if_true, zero_mul, sum_const_zero, mul_zero, zero_sub, zero_add, sum_neg_distrib, neg_le_neg_iff, show ng 1 = 320 from rfl, ← sq, dv]
    --> ⊢ ∑ x ∈ range 320, ↑320 / 2 * (rhoE 0 r x * (∑ q ∈ range 160, XT q x * ∑ s ∈ range (NL c), gd 1 r c s * (a s q - d s q)) ^ 2) ≤ …
    refine le_trans ?_ ((mul_le_mul_of_nonneg_left X R0).trans_eq ?_) <;> rw [mul_sum]
    --> ⊢ … ≤ ∑ i ∈ range 320, rbar r * (160 * (∑ p ∈ range 160, XT p i * ∑ s ∈ range (NL c), gd 1 r c s * (a s p - d s p)) ^ 2)
    · exact sum_le_sum fun i hi => by grw [R i (mem_range.1 hi)]; /-> i : ℕ;  hi : i ∈ range 320  ⊢ ↑320 / 2 * (rbar r * (∑ q ∈ range 160, XT q i * …) ^ 2) ≤ … -/ exact le_of_eq (by push_cast; /-> ⊢ 320 / 2 * … = rbar r * (160 * (∑ q ∈ range 160, XT q i * ∑ s ∈ range (NL c), gd 1 r c s * (a s q - d s q)) ^ 2) -/ ring)
    --> ⊢ ∑ i ∈ range 160, rbar r * (0.5001 * (∑ s ∈ range (NL c), gd 1 r c s * (a s i - d s i)) ^ 2) = …
    · sumc; /-> a✝ : i✝ ∈ range 160  ⊢ rbar r * (0.5001 * (∑ s ∈ range (NL c), gd 1 r c s * (a s i✝ - d s i✝)) ^ 2) = 0.5001 * rbar r * (∑ p ∈ range (NL c), gd 1 r c p * (a p i✝ - d p i✝)) ^ 2 -/ ring
  rw [NFam, sum_range_succ']; simp only [low]
  --> ⊢ … ≤ ∑ x ∈ range (iv 8), ∑ i ∈ range 64, (yv c ψ (2 * x + 7) 0 i * ∑ p ∈ range (nl c), rEx c x i p * ψ (0, p) + yv c ψ (2 * x + 8) 0 i * ∑ p ∈ range (nl c), rEy c x i * VV (2 * x + 8) c i p * ψ (0, p)) + ∑ r ∈ range (nr (2 * 0 + 1)), extra 0 r c ψ
  refine le_trans (le_of_eq ?_) (add_le_add le_rfl flat)
  --> ⊢ … = … + -∑ s ∈ range (NL c), ∑ q ∈ range 160, Del c s * (a s q - d s q) ^ 2
  have t1 : ∑ m ∈ range (iv 8), ∑ i ∈ range 64, (yv c ψ (2 * m + 7) 0 i * ∑ p ∈ range (nl c), rEx c m i p * ψ (0, p) + yv c ψ (2 * m + 8) 0 i * ∑ p ∈ range (nl c), rEy c m i * VV (2 * m + 8) c i p * ψ (0, p)) =
      ∑ q ∈ range 160, ∑ p ∈ range (nl c), ψ (0, q) * (∑ m ∈ range (iv 8), ∑ i ∈ range 64, (VV (2 * m + 7) c i q * rEx c m i p + VV (2 * m + 8) c i q * (rEy c m i * VV (2 * m + 8) c i p))) * ψ (0, p) := by
    simp only [yv, sum_mul_sum, ← sum_add_distrib]; simp only [sum_comm (t := range 160), sum_comm (t := range (nl c)) (s := range 64), sum_comm (t := range (nl c)) (s := range (iv 8)), mul_sum, sum_mul, cls, if_true]; sumc; /-> a✝³ : i✝³ ∈ range 160;  a✝² : i✝² ∈ range (nl c);  a✝¹ : i✝¹ ∈ range (iv 8);  a✝ : i✝ ∈ range 64  ⊢ VV (2 * i✝¹ + 7) c i✝ i✝³ * ψ (0, i✝³) * (rEx c i✝¹ i✝ i✝² * ψ (0, i✝²)) + VV (2 * i✝¹ + 8) c i✝ i✝³ * ψ (0, i✝³) * (rEy c i✝¹ i✝ * VV (2 * i✝¹ + 8) c i✝ i✝² * ψ (0, i✝²)) = ψ (0, i✝³) * (VV (2 * i✝¹ + 7) c i✝ i✝³ * rEx c i✝¹ i✝ i✝² + VV (2 * i✝¹ + 8) c i✝ i✝³ * (rEy c i✝¹ i✝ * VV (2 * i✝¹ + 8) c i✝ i✝²)) * ψ (0, i✝²) -/ ring
  have t2 : ∑ s ∈ range (NL c), ∑ q ∈ range 160, Del c s * d s q ^ 2 = ∑ q ∈ range 160, ∑ p ∈ range (nl c),
      ψ (0, q) * (if q < nl c then ∑ z ∈ range (NL c), Del c z * ∑ k ∈ range 160, Dm c z k q * Dm c z k p else 0) * ψ (0, p) := by
    simp only [mul_ite, ite_mul, mul_zero, zero_mul, ← ite_sum_zero, sum_lt (f_nl H c), mul_sum _ _ (Del c _)]
    --> ⊢ … = ∑ i ∈ range (nl c), ∑ x ∈ range (nl c), (ψ (0, i) * ∑ x_1 ∈ range (NL c), ∑ i_1 ∈ range 160, Del c x_1 * (Dm c x_1 i_1 i * Dm c x_1 i_1 x)) * ψ (0, x)
    rw [← sum_product', sum_sq_sum]; /-> ⊢ ∑ p ∈ range (nl c), ∑ q ∈ range (nl c), (ψ (0, p) * ∑ i ∈ range (NL c) ×ˢ range 160, Del c i.1 * (Dm c i.1 i.2 p * Dm c i.1 i.2 q)) * ψ (0, q) = … -/ simp only [sum_product]
  have t3 : ∀ s q, Del c s * (a s q - d s q) ^ 2 = Del c s * a s q ^ 2 + Del c s * d s q ^ 2 - ∑ p ∈ range (nl c), ψ (s, q) * (if nl (cls c s) ≤ q then 2 * Del c s * Dm c s q p else 0) * ψ (0, p) := fun s q => by
    --> s q : ℕ
    --> ⊢ Del c s * (a s q - d s q) ^ 2 = Del c s * a s q ^ 2 + Del c s * d s q ^ 2 - ∑ p ∈ range (nl c), (ψ (s, q) * if nl (cls c s) ≤ q then 2 * Del c s * Dm c s q p else 0) * ψ (0, p)
    rw [show ∑ p ∈ range (nl c), ψ (s, q) * (if nl (cls c s) ≤ q then 2 * Del c s * Dm c s q p else 0) * ψ (0, p) = 2 * Del c s * a s q * d s q by
      simp only [a, d, mul_sum]; sumc; split_ifs <;> ring]; /-> ⊢ Del c s * (a s q - d s q) ^ 2 = Del c s * a s q ^ 2 + Del c s * d s q ^ 2 - 2 * Del c s * a s q * d s q -/ ring
  rw [t1]; simp only [t3, sum_add_distrib, sum_sub_distrib, t2, Zc, sum_product, rRow2, mul_add, add_mul]
  rw [sum_eq_single_of_mem 0 (mem_range.2 (by omega : 0 < NL c)) fun s _ h => by simp [h]]
  simp only [if_true, mul_sub, sub_mul, mul_add, add_mul, sum_add_distrib, sum_sub_distrib, a]; ring

lemma qc_bound {c N : ℕ} (hc : c < MC) (hN : 160 ≤ N) {K : ℝ} (hK : Bes K N c) (ψ : ℕ × ℕ → ℝ) :
    ∑ y ∈ Zc c, ∑ p ∈ range (nl c), ψ y * RowD c y.1 y.2 p * ψ (0, p) -
      ∑ x ∈ sq' N, (if x.1 < NL c ∧ x.2 < 160 then rv 2 + epsF * thF ^ 2 * K + (if nl (cls c x.1) ≤ x.2 then Del c x.1 + K else 0) else (1 + epsF) * K) * ψ x ^ 2 ≤ qc N c ψ := by
  have n0 := f_nl0 H; have n1 := f_nl H c; have n2 := f_NL H hc
  --> n0 : nl 0 = 0;  n1 : nl c ≤ 160;  n2 : 3 ≤ NL c ∧ NL c ≤ 9 ∧ 0 ≤ c
  obtain ⟨r0, r1⟩ := H.2.2.2.2.2.2.2.2.2.2.2.2.1
  --> r0 : 0 ≤ rv 2;  r1 : ∀ c < MC, c < cZ ∨ rowErr c ≤ rv 2 ^ 2
  have E : ∑ x ∈ Zc c ×ˢ range (nl c), (rRow1 c x.1.1 x.1.2 x.2 + rRow2 c x.1.1 x.1.2 x.2 - RowD c x.1.1 x.1.2 x.2) ^ 2 ≤ rv 2 ^ 2 := by
    rcases r1 c hc with h | h
    --> h : c < cZ
    · simp [nl, h, sq_nonneg]
    --> h : rowErr c ≤ rv 2 ^ 2
    · simp only [Zc, sum_product]; /-> ⊢ ∑ x ∈ range (NL c), ∑ x_1 ∈ range 160, ∑ x_2 ∈ range (nl c), (rRow1 c x x_1 x_2 + rRow2 c x x_1 x_2 - RowD c x x_1 x_2) ^ 2 ≤ rv 2 ^ 2 -/ exact (rowErr_eq c).ge.trans h
  have P : ∑ x ∈ Zc c ×ˢ range (nl c), (ψ x.1 * ψ (0, x.2)) ^ 2 ≤ (∑ y ∈ Zc c, ψ y ^ 2) ^ 2 := by
    simp only [sum_product (Zc c), mul_pow]; rw [← sum_mul_sum, sq (∑ y ∈ Zc c, _)]; gcongr _ * ?_
    --> ⊢ ∑ j ∈ range (nl c), ψ (0, j) ^ 2 ≤ ∑ y ∈ Zc c, ψ y ^ 2
    rw [Zc, sum_product]
    --> ⊢ ∑ j ∈ range (nl c), ψ (0, j) ^ 2 ≤ ∑ x ∈ range (NL c), ∑ y ∈ range 160, ψ (x, y) ^ 2
    exact (sum_le_sum_of_subset_of_nonneg (range_mono n1) fun _ _ _ => sq_nonneg _).trans
      (single_le_sum (f := fun s => ∑ q ∈ range 160, ψ (s, q) ^ 2) (fun _ _ => by positivity) (mem_range.2 (by omega : 0 < NL c)))
  have CS := (abs_le.1 (abs_le_of_sq_le_sq (((sum_mul_sq_le_sq_mul_sq _ _ _).trans (mul_le_mul E P (by positivity) (by positivity))).trans_eq (mul_pow ..).symm) (by positivity))).1
  --> CS : -(rv 2 * ∑ y ∈ Zc c, ψ y ^ 2) ≤ ∑ i ∈ Zc c ×ˢ range (nl c), (rRow1 c i.1.1 i.1.2 i.2 + rRow2 c i.1.1 i.1.2 i.2 - RowD c i.1.1 i.1.2 i.2) * (ψ i.1 * ψ (0, i.2))
  have e : ∀ a b d x y : ℝ, (a + b - d) * (x * y) = x * a * y + x * b * y - x * d * y := by intros; /-> ⊢ (a✝ + b✝ - d✝) * (x✝ * y✝) = x✝ * a✝ * y✝ + x✝ * b✝ * y✝ - x✝ * d✝ * y✝ -/ ring
  simp only [e, sum_product (Zc c), sum_add_distrib, sum_sub_distrib] at CS
  --> CS : -(rv 2 * ∑ y ∈ Zc c, ψ y ^ 2) ≤ ∑ x ∈ Zc c, ∑ x_1 ∈ range (nl c), ψ x * rRow1 c x.1 x.2 x_1 * ψ (0, x_1) + ∑ x ∈ Zc c, ∑ x_1 ∈ range (nl c), ψ x * rRow2 c x.1 x.2 x_1 * ψ (0, x_1) - ∑ x ∈ Zc c, ∑ x_1 ∈ range (nl c), ψ x * RowD c x.1 x.2 x_1 * ψ (0, x_1)
  have Z : ∀ G : ℕ × ℕ → ℝ, ∑ y ∈ Zc c, G y = ∑ x ∈ sq' N, if x.1 < NL c ∧ x.2 < 160 then G x else 0 := fun G => by
    --> G : ℕ × ℕ → ℝ  ⊢ ∑ y ∈ Zc c, G y = ∑ x ∈ sq' N, if x.1 < NL c ∧ x.2 < 160 then G x else 0
    rw [← sum_filter]; congr 1; ext; simp [Zc]; /-> a✝ : ℕ × ℕ  ⊢ a✝.1 < NL c → a✝.2 < 160 → a✝.1 < N ∧ a✝.2 < N -/ omega
  have : ∑ x ∈ sq' N, (if x.1 < NL c ∧ x.2 < 160 then rv 2 + epsF * thF ^ 2 * K + (if nl (cls c x.1) ≤ x.2 then Del c x.1 + K else 0) else (1 + epsF) * K) * ψ x ^ 2 =
      rv 2 * ∑ y ∈ Zc c, ψ y ^ 2 + ∑ y ∈ Zc c, Del c y.1 * (if nl (cls c y.1) ≤ y.2 then ψ y else 0) ^ 2 + K * ∑ x ∈ sq' N, (if nl (cls c x.1) ≤ x.2 then ψ x else 0) ^ 2 +
      epsF * (K * ∑ x ∈ sq' N, (if x.1 < NL c ∧ x.2 < 160 then -thF * ψ x else ψ x) ^ 2) := by
    simp only [Z, mul_sum, ← sum_add_distrib, cls]; sumc; /-> i✝ : ℕ × ℕ;  a✝ : i✝ ∈ sq' N  ⊢ (long) -/ split_ifs <;> first | omega | ring
  linarith [comm_bound H hc hN hK ψ, extra_bound H hc ψ]

end
end Be
end

-- Module Ker
section
namespace Be
open Finset Numerics Real QM
open Complex (normSq)
open scoped ComplexConjugate
noncomputable section

lemma gauss_features {ι : Type*} (s : Finset ι) (a : ι → ℝ) (z : ι → ℂ) {b : ℝ} (hb : 0 ≤ b) (M K : ℕ) :
    ∑ L ∈ range M, b_wt L * ∑ k ∈ range K, ‖∑ n ∈ s, a n * (z n ^ L * (b_fc b L k * normSq (z n) ^ k * exp (-(b * normSq (z n))) : ℝ))‖ ^ 2 ≤
      (∑ n ∈ s, ∑ m ∈ s, a n * a m * exp (-(b * normSq (z n - z m)))) / 2 := by
  let w n : ℝ := a n * exp (-(b * normSq (z n)))
  let X (p : ℕ × ℕ) : ℝ := b ^ p.1 / p.1.factorial * (b ^ p.2 / p.2.factorial) * ‖∑ n ∈ s, w n * (z n ^ p.1 * conj (z n) ^ p.2)‖ ^ 2
  have E : ∀ x : ℂ, HasSum (fun n : ℕ => x ^ n / n.factorial) (Complex.exp x) := fun x => Complex.exp_eq_exp_ℂ ▸ NormedSpace.expSeries_div_hasSum_exp x
  have h : HasSum X (∑ n ∈ s, ∑ m ∈ s, a n * a m * exp (-(b * normSq (z n - z m)))) := by
    rw [← Complex.hasSum_ofReal]
    --> ⊢ HasSum (fun x => ↑(X x)) ↑(∑ n ∈ s, ∑ m ∈ s, a n * a m * rexp (-(b * normSq (z n - z m))))
    have E2 : ∀ x y : ℂ, HasSum (fun p : ℕ × ℕ => x ^ p.1 / p.1.factorial * (y ^ p.2 / p.2.factorial)) (Complex.exp x * Complex.exp y) := fun x y => by
      --> x y : ℂ
      --> ⊢ HasSum (fun p => x ^ p.1 / ↑p.1.factorial * (y ^ p.2 / ↑p.2.factorial)) (Complex.exp x * Complex.exp y)
      have a := NormedSpace.norm_expSeries_div_summable x
      --> a : Summable fun n => ‖x ^ n / ↑n.factorial‖
      have b := NormedSpace.norm_expSeries_div_summable y
      --> hb : 0 ≤ b✝;  b : Summable fun n => ‖y ^ n / ↑n.factorial‖
      have c := summable_mul_of_summable_norm a b
      --> c : Summable fun x_1 => x ^ x_1.1 / ↑x_1.1.factorial * (y ^ x_1.2 / ↑x_1.2.factorial)
      have d := (E x).mul (E y) c
      --> d : HasSum (fun x_1 => x ^ x_1.1 / ↑x_1.1.factorial * (y ^ x_1.2 / ↑x_1.2.factorial)) (Complex.exp x * Complex.exp y)
      exact d
    have k := hasSum_sum (s := s) fun n _ => hasSum_sum (s := s) fun m _ => (E2 (b * (z n * conj (z m))) (b * (conj (z n) * z m))).mul_left ((w n : ℂ) * w m)
    --> k : HasSum (fun b_1 => ∑ i ∈ s, ∑ i_1 ∈ s, ↑(w i) * ↑(w i_1) * ((↑b * (z i * (starRingEnd ℂ) (z i_1))) ^ b_1.1 / ↑b_1.1.factorial * ((↑b * ((starRingEnd ℂ) (z i) * z i_1)) ^ b_1.2 / ↑b_1.2.factorial))) (∑ i ∈ s, ∑ i_1 ∈ s, ↑(w i) * ↑(w i_1) * (Complex.exp (↑b * (z i * (starRingEnd ℂ) (z i_1))) * Complex.exp (↑b * ((starRingEnd ℂ) (z i) * z i_1))))
    refine (congrArg₂ (HasSum · ·) ?_ ?_).mpr k
    --> ⊢ (fun x => ↑(X x)) = fun b_1 => ∑ i ∈ s, ∑ i_1 ∈ s, ↑(w i) * ↑(w i_1) * ((↑b * (z i * (starRingEnd ℂ) (z i_1))) ^ b_1.1 / ↑b_1.1.factorial * ((↑b * ((starRingEnd ℂ) (z i) * z i_1)) ^ b_1.2 / ↑b_1.2.factorial))
    · ext p; simp only [X]; push_cast; rw [← Complex.mul_conj', map_sum, sum_mul_sum]; simp only [mul_sum]; sumc
      --> p : ℕ × ℕ;  i✝¹ : ι;  a✝¹ : i✝¹ ∈ s;  i✝ : ι;  a✝ : i✝ ∈ s
      --> ⊢ ↑b ^ p.1 / ↑p.1.factorial * (↑b ^ p.2 / ↑p.2.factorial) * (↑(w i✝¹) * (z i✝¹ ^ p.1 * (starRingEnd ℂ) (z i✝¹) ^ p.2) * (starRingEnd ℂ) (↑(w i✝) * (z i✝ ^ p.1 * (starRingEnd ℂ) (z i✝) ^ p.2))) = ↑(w i✝¹) * ↑(w i✝) * ((↑b * (z i✝¹ * (starRingEnd ℂ) (z i✝))) ^ p.1 / ↑p.1.factorial * ((↑b * ((starRingEnd ℂ) (z i✝¹) * z i✝)) ^ p.2 / ↑p.2.factorial))
      simp only [map_mul, map_pow, Complex.conj_ofReal, Complex.conj_conj]; /-> ⊢ … * (… * (↑(w i✝) * ((starRingEnd ℂ) (z i✝) ^ p.1 * z i✝ ^ p.2))) = … -/ ring
    --> ⊢ … = ∑ i ∈ s, ∑ i_1 ∈ s, ↑(w i) * ↑(w i_1) * (Complex.exp (↑b * (z i * (starRingEnd ℂ) (z i_1))) * Complex.exp (↑b * ((starRingEnd ℂ) (z i) * z i_1)))
    · simp only [w]; push_cast; sumc
      --> i✝¹ : ι;  a✝¹ : i✝¹ ∈ s;  i✝ : ι;  a✝ : i✝ ∈ s
      --> ⊢ ↑(a i✝¹) * ↑(a i✝) * Complex.exp (-(↑b * ↑(normSq (z i✝¹ - z i✝)))) = ↑(a i✝¹) * Complex.exp (-(↑b * ↑(normSq (z i✝¹)))) * (↑(a i✝) * Complex.exp (-(↑b * ↑(normSq (z i✝))))) * (Complex.exp (↑b * (z i✝¹ * (starRingEnd ℂ) (z i✝))) * Complex.exp (↑b * ((starRingEnd ℂ) (z i✝¹) * z i✝)))
      rw [show ∀ a b x y u v : ℂ, a * x.exp * (b * y.exp) * (u.exp * v.exp) = a * b * (x + y + u + v).exp by intros; simp only [Complex.exp_add]; /-> a✝ b✝ x✝ y✝ u✝ v✝ : ℂ  ⊢ a✝ * Complex.exp x✝ * (b✝ * Complex.exp y✝) * (Complex.exp u✝ * Complex.exp v✝) = a✝ * b✝ * (Complex.exp x✝ * Complex.exp y✝ * Complex.exp u✝ * Complex.exp v✝) -/ ring]
      --> ⊢ … = ↑(a i✝¹) * ↑(a i✝) * Complex.exp (-(↑b * ↑(normSq (z i✝¹))) + -(↑b * ↑(normSq (z i✝))) + ↑b * (z i✝¹ * (starRingEnd ℂ) (z i✝)) + ↑b * ((starRingEnd ℂ) (z i✝¹) * z i✝))
      simp only [← Complex.mul_conj, map_sub]; /-> ⊢ ↑(a i✝¹) * ↑(a i✝) * Complex.exp (-(↑b * ((z i✝¹ - z i✝) * ((starRingEnd ℂ) (z i✝¹) - (starRingEnd ℂ) (z i✝))))) = ↑(a i✝¹) * ↑(a i✝) * Complex.exp (-(↑b * (z i✝¹ * (starRingEnd ℂ) (z i✝¹))) + -(↑b * (z i✝ * (starRingEnd ℂ) (z i✝))) + … + …) -/ ring_nf
  have sy : ∀ i j, X (i, j) = X (j, i) := fun i j => by
    --> i j : ℕ  ⊢ X (i, j) = X (j, i)
    simp only [X]; rw [← Complex.norm_conj, mul_comm (b ^ i / _)]; /-> ⊢ b ^ j / ↑j.factorial * (b ^ i / ↑i.factorial) * ‖(starRingEnd ℂ) (∑ x ∈ s, ↑(w x) * (z x ^ i * (starRingEnd ℂ) (z x) ^ j))‖ ^ 2 = b ^ j / ↑j.factorial * (b ^ i / ↑i.factorial) * ‖∑ x ∈ s, ↑(w x) * (z x ^ j * (starRingEnd ℂ) (z x) ^ i)‖ ^ 2 -/ simp [mul_comm]
  have := sum_le_hasSum ((Ioo (-M : ℤ) M ×ˢ range K).image fun p => (p.2 + p.1.toNat, p.2 + (-p.1).toNat)) (fun p _ => by simp only [X]; positivity) h
  --> this : ∑ i ∈ image (fun p => (p.2 + p.1.toNat, p.2 + (-p.1).toNat)) (Ioo (-↑M) ↑M ×ˢ range K), X i ≤ ∑ n ∈ s, ∑ m ∈ s, a n * a m * rexp (-(b * normSq (z n - z m)))
  rw [sum_image fun p _ q _ e => by simp only [Prod.ext_iff] at e ⊢; omega, sum_product, ← sum_pm] at this
  --> this : ∑ L ∈ range M, b_wt L * (∑ y ∈ range K, X ((↑L, y).2 + (↑L, y).1.toNat, (↑L, y).2 + (-(↑L, y).1).toNat) + ∑ y ∈ range K, X ((-↑L, y).2 + (-↑L, y).1.toNat, (-↑L, y).2 + (-(-↑L, y).1).toNat)) ≤ …
  grw [← this]; rw [sum_div]; refine sum_le_sum fun L _ => ?_
  --> L : ℕ;  x✝ : L ∈ range M
  --> ⊢ … ≤ b_wt L * (∑ y ∈ range K, X ((↑L, y).2 + (↑L, y).1.toNat, (↑L, y).2 + (-(↑L, y).1).toNat) + ∑ y ∈ range K, X ((-↑L, y).2 + (-↑L, y).1.toNat, (-↑L, y).2 + (-(-↑L, y).1).toNat)) / 2
  simp only [neg_neg, Int.toNat_natCast, Int.toNat_neg_natCast, add_zero, fun k => sy k (k + L)]
  --> ⊢ … ≤ b_wt L * (∑ x ∈ range K, X (x + L, x) + ∑ x ∈ range K, X (x + L, x)) / 2
  rw [mul_div_assoc, add_self_div_two]; refine le_of_eq (congrArg _ (sum_congr rfl fun k _ => ?_))
  --> k : ℕ;  x✝ : k ∈ range K  ⊢ … = X (k + L, k)
  trans ‖(b_fc b L k : ℂ) * ∑ n ∈ s, w n * (z n ^ (k + L) * conj (z n) ^ k)‖ ^ 2
  --> ⊢ … = ‖↑(b_fc b L k) * ∑ n ∈ s, ↑(w n) * (z n ^ (k + L) * (starRingEnd ℂ) (z n) ^ k)‖ ^ 2
  · rw [mul_sum]; congr 2; sumc; simp only [w, Complex.ofReal_mul, Complex.ofReal_pow, ← Complex.mul_conj]; /-> i✝ : ι;  a✝ : i✝ ∈ s  ⊢ ↑(a i✝) * (z i✝ ^ L * (↑(b_fc b L k) * (z i✝ * (starRingEnd ℂ) (z i✝)) ^ k * ↑(rexp (-(b * normSq (z i✝)))))) = ↑(b_fc b L k) * (↑(a i✝) * ↑(rexp (-(b * normSq (z i✝)))) * (z i✝ ^ (k + L) * (starRingEnd ℂ) (z i✝) ^ k)) -/ ring
  --> ⊢ ‖↑(b_fc b L k) * ∑ n ∈ s, ↑(w n) * (z n ^ (k + L) * (starRingEnd ℂ) (z n) ^ k)‖ ^ 2 = X (k + L, k)
  · rw [norm_mul, mul_pow, Complex.norm_real, norm_eq_abs, sq_abs, b_fc, sq_sqrt (by positivity)]

def stair (z : ℕ) (u : ℝ) : ℝ := (∑ i ∈ range (kn z), if u ≤ kS z i then 1 else 0 : ℝ) / kn z
@[fun_prop] lemma meas_stair (z : ℕ) : Measurable (stair z) := (Finset.measurable_sum _ fun _ _ => Measurable.ite measurableSet_Iic measurable_const measurable_const).div_const _
lemma stair_nonneg (z u) : 0 ≤ stair z u := by unfold stair; /-> ⊢ 0 ≤ (∑ i ∈ range (kn z), if u ≤ kS z i then 1 else 0) / ↑(kn z) -/ positivity
lemma stair_le (z u) : stair z u ≤ 1 := div_le_one_of_le₀ ((sum_le_card_nsmul _ _ 1 fun _ _ => by split_ifs <;> simp).trans_eq (by simp)) (by positivity)
lemma stair_zero {z u} (h : ∀ i ∈ range (kn z), kS z i < u) : stair z u = 0 := by rw [stair, sum_eq_zero fun i hi => if_neg (h i hi).not_ge, zero_div]
def Steps (z : ℕ) : Prop := ∀ i < kn z, 0 ≤ kS z i ∧ ∀ k < i, kS z i ≤ kS z k
lemma mom_stair {β : ℝ} (hβ : 0 ≤ β) {z p : ℕ} (h : Steps z) (hp : p ≠ 0) :
    Mom (fun u => stair z u ^ p * exp (-(β * u))) fun n => ∑ i ∈ range (kn z), kw z p i * b_mom (1 + β) (kS z i) n := fun n => by
  --> ⊢ HasI μu (fun u => (fun u => stair z u ^ p * rexp (-(β * u))) u * (u ^ n * rexp (-u))) ((fun n => ∑ i ∈ range (kn z), kw z p i * b_mom (1 + β) (kS z i) n) n)
  refine (HasI.sum _ fun i hi => (mom_cut hβ (h i (mem_range.1 hi)).1 n).mul _).congr (fun u => ?_) rfl
  --> u : ℝ
  --> ⊢ ∑ i ∈ range (kn z), kw z p i * ((fun u => if u ≤ kS z i then rexp (-(β * u)) else 0) u * (u ^ n * rexp (-u))) = …
  have : ∀ m ≤ kn z, ((∑ i ∈ range m, if u ≤ kS z i then 1 else 0 : ℝ) / kn z) ^ p = ∑ i ∈ range m, if u ≤ kS z i then kw z p i else 0 := fun m hm => by
    --> m : ℕ;  hm : m ≤ kn z
    --> ⊢ ((∑ i ∈ range m, if u ≤ kS z i then 1 else 0) / ↑(kn z)) ^ p = ∑ i ∈ range m, if u ≤ kS z i then kw z p i else 0
    induction m with
    --> hm : 0 ≤ kn z
    --> ⊢ ((∑ i ∈ range 0, if u ≤ kS z i then 1 else 0) / ↑(kn z)) ^ p = ∑ i ∈ range 0, if u ≤ kS z i then kw z p i else 0
    | zero => simp [hp]
    | succ m ih =>
      --> ih : m ≤ kn z → ((∑ i ∈ range m, if u ≤ kS z i then 1 else 0) / ↑(kn z)) ^ p = ∑ i ∈ range m, if u ≤ kS z i then kw z p i else 0
      --> hm : m + 1 ≤ kn z
      --> ⊢ ((∑ i ∈ range (m + 1), if u ≤ kS z i then 1 else 0) / ↑(kn z)) ^ p = ∑ i ∈ range (m + 1), if u ≤ kS z i then kw z p i else 0
      by_cases k : u ≤ kS z m
      --> k : u ≤ kS z m
      · have a : ∀ i ∈ range (m + 1), u ≤ kS z i := fun i hi => (Nat.lt_succ_iff_lt_or_eq.1 (mem_range.1 hi)).elim (fun l => k.trans ((h m hm).2 i l)) (· ▸ k)
        rw [sum_ite_of_true a, sum_ite_of_true a]; unfold kw; rw [sum_range_sub fun i : ℕ => ((i:ℝ) / kn z) ^ p]; /-> ⊢ ((∑ x ∈ range (m + 1), 1) / ↑(kn z)) ^ p = (↑(m + 1) / ↑(kn z)) ^ p - (↑0 / ↑(kn z)) ^ p -/ simp [hp]
      --> k : ¬u ≤ kS z m
      · rw [sum_range_succ, sum_range_succ, if_neg k, if_neg k, add_zero, add_zero, ih (by omega)]
  simp only [stair, this _ le_rfl, sum_mul]; sumc; /-> a✝ : i✝ ∈ range (kn z)  ⊢ kw z p i✝ * ((if u ≤ kS z i✝ then rexp (-(β * u)) else 0) * (u ^ n * rexp (-u))) = (if u ≤ kS z i✝ then kw z p i✝ else 0) * rexp (-(β * u)) * (u ^ n * rexp (-u)) -/ split_ifs <;> ring
def fr (t L k : ℕ) (u : ℝ) : ℝ := kfc L t k * u ^ k * (stair (kcl t) u * exp (-(kt t ^ 2 / 750 * u)))
def ft (j L t k : ℕ) (p : ℂ × ℝ) : ℂ := p.1 ^ L * (fr t L k (normSq p.1) * sin ((j + 1 : ℕ) * p.2) : ℝ)
def mix (j L r t k : ℕ) : ℝ := ∑ b ∈ range nS, Tx L j r b * Sx L b t k
def fF (j L r : ℕ) (p : ℂ × ℝ) : ℂ := ∑ t ∈ range NK, ∑ k ∈ range KF, (ka t j * mix j L r t k : ℝ) * ft j L t k p
def Wf (j L r : ℕ) (p : ℝ × ℝ) : ℝ := √p.1 ^ L * (∑ t ∈ range NK, ∑ k ∈ range KF, ka t j * mix j L r t k * fr t L k p.1) * sin ((j + 1 : ℕ) * p.2)
lemma meas_Wf (j L r : ℕ) : Measurable (Wf j L r) := by unfold Wf fr; /-> ⊢ Measurable fun p => (√p.1 ^ L * ∑ t ∈ range NK, ∑ k ∈ range KF, ka t j * mix j L r t k * (kfc L t k * p.1 ^ k * (stair (kcl t) p.1 * rexp (-(kt t ^ 2 / 750 * p.1))))) * sin (↑(j + 1) * p.2) -/ fun_prop

lemma fF_ph (j L r : ℕ) (p : ℂ × ℝ) (h : p.1 ≠ 0) : fF j L r p = ph L p.1 * Wf j L r (normSq p.1, p.2) := by
  simp only [fF, ft, Wf, pow_ph h, mul_sum, sum_mul, Complex.ofReal_sum, Complex.ofReal_mul]; sumc; /-> a✝¹ : i✝¹ ∈ range NK;  a✝ : i✝ ∈ range KF  ⊢ ↑(ka i✝¹ j) * ↑(mix j L r i✝¹ i✝) * (ph (↑L) p.1 * ↑(√(normSq p.1) ^ L) * (↑(fr i✝¹ L i✝ (normSq p.1)) * ↑(sin (↑(j + 1) * p.2)))) = ph (↑L) p.1 * (↑(√(normSq p.1) ^ L) * (↑(ka i✝¹ j) * ↑(mix j L r i✝¹ i✝) * ↑(fr i✝¹ L i✝ (normSq p.1))) * ↑(sin (↑(j + 1) * p.2))) -/ ring

lemma Wf_abs (j L r : ℕ) {p : ℝ × ℝ} (h : 0 < p.1) : |Wf j L r p| = ‖fF j L r ((√p.1 : ℝ), p.2)‖ := by
  have : √p.1 ≠ 0 := by positivity
  rw [fF_ph _ _ _ _ (by simpa)]; /-> ⊢ |Wf j L r p| = ‖ph ↑L (↑√p.1, p.2).1 * ↑(Wf j L r (normSq (↑√p.1, p.2).1, (↑√p.1, p.2).2))‖ -/ simp [ph, this, mul_self_sqrt h.le]

lemma bd_fF (j L r : ℕ) : Bd (fF j L r) := by
  have : ∀ t k, ∃ C, ∀ p, ‖ft j L t k p‖ ≤ C := fun t k => by
    --> t k : ℕ  ⊢ ∃ C, ∀ (p : ℂ × ℝ), ‖ft j L t k p‖ ≤ C
    obtain ⟨C, h⟩ := (isCompact_closedBall (0:ℂ) √(∑ i ∈ range (kn (kcl t)), |kS (kcl t) i|)).exists_bound_of_continuousOn
      (f := fun z => z ^ L * (kfc L t k * normSq z ^ k * exp (-(kt t ^ 2 / 750 * normSq z)) : ℝ)) (by fun_prop)
    --> C : ℝ
    --> h : ∀ x ∈ Metric.closedBall 0 √(∑ i ∈ range (kn (kcl t)), |kS (kcl t) i|), ‖x ^ L * ↑(kfc L t k * normSq x ^ k * rexp (-(kt t ^ 2 / 750 * normSq x)))‖ ≤ C
    refine ⟨|C|, fun p => ?_⟩
    --> p : ℂ × ℝ  ⊢ ‖ft j L t k p‖ ≤ |C|
    unfold ft fr; by_cases q : normSq p.1 ≤ ∑ i ∈ range (kn (kcl t)), |kS (kcl t) i|
    --> q : normSq p.1 ≤ ∑ i ∈ range (kn (kcl t)), |kS (kcl t) i|
    --> ⊢ ‖p.1 ^ L * ↑(kfc L t k * normSq p.1 ^ k * (stair (kcl t) (normSq p.1) * rexp (-(kt t ^ 2 / 750 * normSq p.1))) * sin (↑(j + 1) * p.2))‖ ≤ |C|
    · rw [show ∀ a s e x : ℝ, a * (s * e) * x = a * e * (s * x) by intros; ring, Complex.ofReal_mul, ← mul_assoc, norm_mul, Complex.norm_real, norm_mul (stair _ _), norm_of_nonneg (stair_nonneg ..)]
      --> ⊢ ‖p.1 ^ L * ↑(kfc L t k * normSq p.1 ^ k * …)‖ * (stair (kcl t) (normSq p.1) * ‖sin (↑(j + 1) * p.2)‖) ≤ |C|
      exact (mul_le_of_le_one_right (norm_nonneg _) (mul_le_one₀ (stair_le ..) (abs_nonneg _) (abs_sin_le_one _))).trans ((h _ (by rw [mem_closedBall_zero_iff, Complex.norm_def]; exact sqrt_le_sqrt q)).trans (le_abs_self _))
    --> q : ¬normSq p.1 ≤ ∑ i ∈ range (kn (kcl t)), |kS (kcl t) i|
    --> ⊢ ‖p.1 ^ L * ↑(kfc L t k * normSq p.1 ^ k * (stair (kcl t) (normSq p.1) * rexp (-(kt t ^ 2 / 750 * normSq p.1))) * sin (↑(j + 1) * p.2))‖ ≤ |C|
    · simp [stair_zero fun i hi => ((le_abs_self _).trans (single_le_sum (f := fun i => |kS (kcl t) i|) (fun _ _ => abs_nonneg _) hi)).trans_lt (not_le.1 q)]
  choose C h using this
  --> C : ℕ → ℕ → ℝ;  h : ∀ (t k : ℕ) (p : ℂ × ℝ), ‖ft j L t k p‖ ≤ C t k
  exact ⟨by unfold fF ft fr; fun_prop, _, fun p => norm_sum_le_of_le _ fun t _ => norm_sum_le_of_le _ fun k _ => norm_mul_le_of_le le_rfl (h t k p)⟩

def Kf (p q : ℂ × ℝ) : ℝ := ∑ t ∈ range NK, stair (kcl t) (normSq p.1) * stair (kcl t) (normSq q.1) * exp (-(kt t ^ 2 / 750 * normSq (p.1 - q.1))) *
  ∑ j ∈ range JB, ka t j * (sin ((j + 1 : ℕ) * p.2) * sin ((j + 1 : ℕ) * q.2))
def kerr : ℝ := ∑ t ∈ range NK, kc t * |2 * b_err (kt t ^ 2 / kap ^ 2) (JB + 1) + b_img (kt t ^ 2 / kap ^ 2)|

lemma Wf_mat (H : Fr.Facts) (j L r : ℕ) {c d : ℕ} (h : d = c + L ∨ c = d + L) (x y : ℕ × ℕ) :
    mat (Wf j L r) (b_dist c cZ) (b_dist d cZ) x y = fm j L r c x.1 d y.1 * Zs j x.2 y.2 := by
  refine (((HasI.sum (range nS) fun b _ => (HasI.sum (range NK) fun t ht =>
    (((mom_stair (β := kt t ^ 2 / 750) (by positivity) (H.2.2.1 t (mem_range.1 ht)).2.2 one_ne_zero).poly KF fun k => Sx L b t k * kfc L t k).mat (α := b_dist c cZ) (α' := b_dist d cZ) (L := L)
      (N := (b_dist c cZ + b_dist d cZ + L) / 2) (by unfold b_dist; omega) x.1 y.1).mul (ka t j)).mul (Tx L j r b)).prod
    (HasI.of (integ_θ (f := fun θ => sin ((j + 1 : ℕ) * θ) * (zf y.2 θ * zf x.2 θ)) (by fun_prop)))).congr (fun p => ?_) rfl).2
  --> p : ℝ × ℝ
  --> ⊢ (∑ i ∈ range nS, Tx L j r i * ∑ i_1 ∈ range NK, ka i_1 j * (√p.1 ^ L * ((∑ k ∈ range KF, Sx L i i_1 k * kfc L i_1 k * p.1 ^ k) * (stair (kcl i_1) p.1 ^ 1 * rexp (-(kt i_1 ^ 2 / 750 * p.1)))) * (rf (b_dist c cZ) x.1 p.1 * rf (b_dist d cZ) y.1 p.1))) * (sin (↑(j + 1) * p.2) * (zf y.2 p.2 * zf x.2 p.2)) = Wf j L r p * (bf (b_dist c cZ) x p * bf (b_dist d cZ) y p)
  simp only [Wf, mix, fr, bf, mul_sum, sum_mul, sum_comm (s := range nS)]; sumc; ring

variable (H : Fr.Facts)
include H

lemma ka_nonneg {t : ℕ} (h : t ∈ range NK) (j : ℕ) : 0 ≤ ka t j :=
  mul_nonneg (H.2.2.1 t (mem_range.1 h)).2.1.le (mul_nonneg zero_le_two (lam_nonneg _ _))

lemma Kf_le {p q : ℂ × ℝ} (hp : p.2 ∈ Set.Ioc 0 π) (hq : q.2 ∈ Set.Ioc 0 π) :
    Kf p q ≤ ∑ t ∈ range NK, kc t * exp (-kt t ^ 2 * (normSq (p.1 - q.1) / 750 + (p.2 - q.2) ^ 2 / kap ^ 2)) + kerr := by
  rw [kerr, ← sum_add_distrib]; refine sum_le_sum fun t ht => ?_
  --> t : ℕ;  ht : t ∈ range NK
  --> ⊢ stair (kcl t) (normSq p.1) * stair (kcl t) (normSq q.1) * rexp (-(kt t ^ 2 / 750 * normSq (p.1 - q.1))) * ∑ j ∈ range JB, ka t j * (sin (↑(j + 1) * p.2) * sin (↑(j + 1) * q.2)) ≤ … + kc t * |2 * b_err (kt t ^ 2 / kap ^ 2) (JB + 1) + b_img (kt t ^ 2 / kap ^ 2)|
  obtain ⟨a, b, -⟩ := H.2.2.1 t (mem_range.1 ht)
  --> a : 0 < kt t;  b : 0 < kc t
  have : 0 < kap := κ₀_pos
  rw [mul_assoc]; refine le_trans (mul_le_mul_of_nonneg_left ?_ (mul_nonneg (stair_nonneg ..) (stair_nonneg ..)))
    (mul_le_of_le_one_left (by positivity) (mul_le_one₀ (stair_le ..) (stair_nonneg ..) (stair_le ..)))
  --> ⊢ rexp (-(kt t ^ 2 / 750 * normSq (p.1 - q.1))) * ∑ j ∈ range JB, ka t j * (sin (↑(j + 1) * p.2) * sin (↑(j + 1) * q.2)) ≤ kc t * rexp (-kt t ^ 2 * (normSq (p.1 - q.1) / 750 + (p.2 - q.2) ^ 2 / kap ^ 2)) + kc t * |2 * b_err (kt t ^ 2 / kap ^ 2) (JB + 1) + b_img (kt t ^ 2 / kap ^ 2)|
  simp only [ka, mul_assoc (kc t), ← mul_sum]
  --> ⊢ … * (kc t * ∑ i ∈ range JB, 2 * b_lam (kt t ^ 2 / kap ^ 2) (i + 1) * (sin (↑(i + 1) * p.2) * sin (↑(i + 1) * q.2))) ≤ …
  grw [dirichlet (by positivity) JB hp hq]; rw [mul_left_comm, ← mul_add, mul_add (exp _), ← exp_add]; gcongr _ * (exp ?_ + ?_)
  --> ⊢ -… + -(kt t ^ 2 / kap ^ 2 * (p.2 - q.2) ^ 2) ≤ -kt t ^ 2 * …
  · exact le_of_eq (by ring)
  --> ⊢ … * (… + b_img (kt t ^ 2 / kap ^ 2)) ≤ |2 * b_err (kt t ^ 2 / kap ^ 2) (JB + 1) + b_img (kt t ^ 2 / kap ^ 2)|
  · exact (mul_le_mul_of_nonneg_left (le_abs_self _) (exp_pos _).le).trans
      (mul_le_of_le_one_left (abs_nonneg _) (exp_le_one_iff.2 (neg_nonpos.2 (mul_nonneg (by positivity) (Complex.normSq_nonneg _)))))

lemma features_le {ι : Type*} (s : Finset ι) (p : ι → ℂ × ℝ) :
    ∑ j ∈ range 160, ∑ L ∈ range LM, b_wt L * ∑ t ∈ range NK, ∑ k ∈ range KF, ka t j * ‖∑ n ∈ s, ft j L t k (p n)‖ ^ 2 ≤ (∑ n ∈ s, ∑ m ∈ s, Kf (p n) (p m)) / 2 := by
  refine (sum_le_sum_of_subset_of_nonneg (range_mono H.1.2.2.1) fun j _ _ => sum_nonneg fun L _ => mul_nonneg (wt_pos L).le <|
    sum_nonneg fun t ht => sum_nonneg fun k _ => mul_nonneg (ka_nonneg H ht j) (sq_nonneg _)).trans ?_
  --> ⊢ ∑ i ∈ range JB, ∑ i_1 ∈ range LM, b_wt i_1 * ∑ i_2 ∈ range NK, ∑ i_3 ∈ range KF, ka i_2 i * ‖∑ n ∈ s, ft i i_1 i_2 i_3 (p n)‖ ^ 2 ≤ …
  refine le_trans (le_of_eq ?_) ((sum_le_sum fun j (_ : j ∈ range JB) => sum_le_sum fun t ht => mul_le_mul_of_nonneg_left
    (gauss_features s (fun n => stair (kcl t) (normSq (p n).1) * sin ((j + 1 : ℕ) * (p n).2)) (fun n => (p n).1) (b := kt t ^ 2 / 750) (by positivity) LM KF) (ka_nonneg H ht j)).trans_eq ?_)
  --> ⊢ … = ∑ i ∈ range JB, ∑ i_1 ∈ range NK, ka i_1 i * ∑ L ∈ range LM, b_wt L * ∑ k ∈ range KF, ‖∑ n ∈ s, ↑(stair (kcl i_1) (normSq (p n).1) * sin (↑(i + 1) * (p n).2)) * ((p n).1 ^ L * ↑(b_fc (kt i_1 ^ 2 / 750) L k * normSq (p n).1 ^ k * rexp (-(kt i_1 ^ 2 / 750 * normSq (p n).1))))‖ ^ 2
  · simp only [mul_sum, sum_comm (s := range LM) (t := range NK)]; sumc; rw [mul_left_comm]; congr 4; sumc
    --> i✝⁴ : ℕ;  a✝⁴ : i✝⁴ ∈ range JB;  i✝³ : ℕ;  a✝³ : i✝³ ∈ range NK;  i✝² : ℕ;  a✝² : i✝² ∈ range LM
    --> i✝¹ : ℕ;  a✝¹ : i✝¹ ∈ range KF;  i✝ : ι;  a✝ : i✝ ∈ s
    --> ⊢ ft i✝⁴ i✝² i✝³ i✝¹ (p i✝) = ↑(stair (kcl i✝³) (normSq (p i✝).1) * sin (↑(i✝⁴ + 1) * (p i✝).2)) * ((p i✝).1 ^ i✝² * ↑(b_fc (kt i✝³ ^ 2 / 750) i✝² i✝¹ * normSq (p i✝).1 ^ i✝¹ * rexp (-(kt i✝³ ^ 2 / 750 * normSq (p i✝).1))))
    simp only [ft, fr, kfc, Complex.ofReal_mul]; /-> ⊢ (p i✝).1 ^ i✝² * (↑(b_fc (kt i✝³ ^ 2 / 750) i✝² i✝¹) * ↑(normSq (p i✝).1 ^ i✝¹) * (↑(stair (kcl i✝³) (normSq (p i✝).1)) * ↑(rexp …)) * ↑(sin (↑(i✝⁴ + 1) * (p i✝).2))) = ↑(stair (kcl i✝³) (normSq (p i✝).1)) * ↑(sin (↑(i✝⁴ + 1) * (p i✝).2)) * ((p i✝).1 ^ i✝² * (↑(b_fc (kt i✝³ ^ 2 / 750) i✝² i✝¹) * ↑(normSq (p i✝).1 ^ i✝¹) * ↑(rexp (-(kt i✝³ ^ 2 / 750 * normSq (p i✝).1))))) -/ ring
  --> ⊢ ∑ i ∈ range JB, ∑ i_1 ∈ range NK, ka i_1 i * ((∑ n ∈ s, ∑ m ∈ s, stair (kcl i_1) (normSq (p n).1) * sin (↑(i + 1) * (p n).2) * (stair (kcl i_1) (normSq (p m).1) * sin (↑(i + 1) * (p m).2)) * rexp (-(kt i_1 ^ 2 / 750 * normSq ((p n).1 - (p m).1)))) / 2) = …
  · simp only [Kf, mul_sum, sum_div, sum_comm (s := s) (t := range _), sum_comm (s := range NK) (t := range JB)]; sumc; /-> i✝³ : ℕ;  a✝³ : i✝³ ∈ range JB;  i✝² : ℕ;  a✝² : i✝² ∈ range NK;  i✝¹ : ι;  a✝¹ : i✝¹ ∈ s;  i✝ : ι;  a✝ : i✝ ∈ s  ⊢ (long) -/ ring

lemma mix_le {j L : ℕ} (hj : j < 160) (hL : L < LM) (X : ℕ → ℕ → ℂ) :
    ∑ r ∈ range nF, ‖∑ t ∈ range NK, ∑ k ∈ range KF, (ka t j * mix j L r t k : ℝ) * X t k‖ ^ 2 ≤ ∑ t ∈ range NK, ∑ k ∈ range KF, ka t j * ‖X t k‖ ^ 2 := by
  have key : ∀ x : ℕ → ℕ → ℝ, ∑ r ∈ range nF, (∑ t ∈ range NK, ∑ k ∈ range KF, ka t j * mix j L r t k * x t k) ^ 2 ≤ ∑ t ∈ range NK, ∑ k ∈ range KF, ka t j * x t k ^ 2 := fun x => by
    --> x : ℕ → ℕ → ℝ
    --> ⊢ ∑ r ∈ range nF, (∑ t ∈ range NK, ∑ k ∈ range KF, ka t j * mix j L r t k * x t k) ^ 2 ≤ ∑ t ∈ range NK, ∑ k ∈ range KF, ka t j * x t k ^ 2
    simp only [← sum_product' (range NK)]
    --> ⊢ ∑ x_1 ∈ range nF, (∑ x_2 ∈ range NK ×ˢ range KF, ka x_2.1 j * mix j L x_1 x_2.1 x_2.2 * x x_2.1 x_2.2) ^ 2 ≤ ∑ x_1 ∈ range NK ×ˢ range KF, ka x_1.1 j * x x_1.1 x_1.2 ^ 2
    obtain ⟨y, hy⟩ : ∃ y : ℕ → ℝ, ∀ r, ∑ i ∈ range NK ×ˢ range KF, ka i.1 j * mix j L r i.1 i.2 * x i.1 i.2 = y r := ⟨_, fun _ => rfl⟩
    have a : ∑ i ∈ range NK ×ˢ range KF, ka i.1 j * (∑ r ∈ range nF, mix j L r i.1 i.2 * y r) ^ 2 ≤ ∑ r ∈ range nF, 1 * y r ^ 2 := by
      rw [sum_sq_sum]; refine le_trans (le_of_eq ?_) (psd_diag (H.2.2.2.1 j hj L hL) y)
      --> ⊢ ∑ p ∈ range nF, ∑ q ∈ range nF, (y p * ∑ i ∈ range NK ×ˢ range KF, ka i.1 j * (mix j L p i.1 i.2 * mix j L q i.1 i.2)) * y q = ∑ p ∈ range nF, ∑ q ∈ range nF, (y p * ∑ b ∈ range nS, ∑ e ∈ range nS, Tx L j p b * SJ L j b e * Tx L j q e) * y q
      sumc; congr 2; simp only [mix, sum_mul_sum]
      --> a✝¹ : i✝¹ ∈ range nF;  a✝ : i✝ ∈ range nF
      --> ⊢ ∑ x ∈ range NK ×ˢ range KF, ka x.1 j * ∑ i ∈ range nS, ∑ j_1 ∈ range nS, Tx L j i✝¹ i * Sx L i x.1 x.2 * (Tx L j i✝ j_1 * Sx L j_1 x.1 x.2) = ∑ b ∈ range nS, ∑ e ∈ range nS, Tx L j i✝¹ b * SJ L j b e * Tx L j i✝ e
      simp only [SJ, SG, sum_product, mul_sum, sum_mul, sum_comm (s := range KF) (t := range nS), sum_comm (s := range NK) (t := range nS)]; sumc; /-> a✝⁵ : i✝⁵ ∈ range nF;  a✝⁴ : i✝⁴ ∈ range nF;  a✝³ : i✝³ ∈ range nS;  a✝² : i✝² ∈ range nS;  a✝¹ : i✝¹ ∈ range NK;  a✝ : i✝ ∈ range KF  ⊢ ka i✝¹ j * (Tx L j i✝⁵ i✝³ * Sx L i✝³ i✝¹ i✝ * (Tx L j i✝⁴ i✝² * Sx L i✝² i✝¹ i✝)) = Tx L j i✝⁵ i✝³ * (ka i✝¹ j * (Sx L i✝³ i✝¹ i✝ * Sx L i✝² i✝¹ i✝)) * Tx L j i✝⁴ i✝² -/ ring
    have b : ∑ i ∈ range NK ×ˢ range KF, ka i.1 j * (2 * x i.1 i.2 * ∑ r ∈ range nF, mix j L r i.1 i.2 * y r) = 2 * ∑ r ∈ range nF, y r ^ 2 := by
      simp only [mul_sum]; rw [sum_comm]; refine sum_congr rfl fun r _ => ?_
      --> r : ℕ;  x✝ : r ∈ range nF
      --> ⊢ ∑ x_1 ∈ range NK ×ˢ range KF, ka x_1.1 j * (2 * x x_1.1 x_1.2 * (mix j L r x_1.1 x_1.2 * y r)) = 2 * y r ^ 2
      conv_rhs => rw [sq]; enter [2, 2]; rw [← hy]
      --> ⊢ … = 2 * (y r * ∑ i ∈ range NK ×ˢ range KF, ka i.1 j * mix j L r i.1 i.2 * x i.1 i.2)
      simp only [mul_sum]; sumc; /-> i✝ : ℕ × ℕ;  a✝ : i✝ ∈ range NK ×ˢ range KF  ⊢ ka i✝.1 j * (2 * x i✝.1 i✝.2 * (mix j L r i✝.1 i✝.2 * y r)) = 2 * (y r * (ka i✝.1 j * mix j L r i✝.1 i✝.2 * x i✝.1 i✝.2)) -/ ring
    have := sum_nonneg (s := range NK ×ˢ range KF) fun i hi => mul_nonneg (ka_nonneg H (mem_product.1 hi).1 j) (sq_nonneg (x i.1 i.2 - ∑ r ∈ range nF, mix j L r i.1 i.2 * y r))
    --> this : 0 ≤ ∑ i ∈ range NK ×ˢ range KF, ka i.1 j * (x i.1 i.2 - ∑ r ∈ range nF, mix j L r i.1 i.2 * y r) ^ 2
    simp only [sub_sq, mul_add, mul_sub, sum_add_distrib, sum_sub_distrib, one_mul, hy] at this a ⊢
    --> this : 0 ≤ ∑ x_1 ∈ range NK ×ˢ range KF, ka x_1.1 j * x x_1.1 x_1.2 ^ 2 - ∑ x_1 ∈ range NK ×ˢ range KF, ka x_1.1 j * (2 * x x_1.1 x_1.2 * ∑ r ∈ range nF, mix j L r x_1.1 x_1.2 * y r) + ∑ x ∈ range NK ×ˢ range KF, ka x.1 j * (∑ r ∈ range nF, mix j L r x.1 x.2 * y r) ^ 2
    --> a : ∑ i ∈ range NK ×ˢ range KF, ka i.1 j * (∑ r ∈ range nF, mix j L r i.1 i.2 * y r) ^ 2 ≤ ∑ x ∈ range nF, y x ^ 2
    --> ⊢ ∑ x ∈ range nF, y x ^ 2 ≤ ∑ x_1 ∈ range NK ×ˢ range KF, ka x_1.1 j * x x_1.1 x_1.2 ^ 2
    linarith
  simpa only [Complex.sq_norm, Complex.normSq_apply, ← sq, Complex.re_sum, Complex.im_sum, Complex.re_ofReal_mul, Complex.im_ofReal_mul, mul_add, sum_add_distrib] using
    add_le_add (key fun t k => (X t k).re) (key fun t k => (X t k).im)

lemma bes (N c : ℕ) : Bes (∑ t ∈ range NK, kc t + kerr) N c := fun ψ => by
  --> ⊢ ∑ l ∈ range (2 * LM) with lok c l = 1, ∑ j ∈ range 160, ∑ y ∈ Zc (tg c l), b_wt (l / 2) * ∑ r ∈ range nF, FA N j (l / 2) r c (tg c l) ψ y ^ 2 ≤ (∑ t ∈ range NK, kc t + kerr) * ∑ x ∈ sq' N, ψ x ^ 2
  let F p := ∑ x ∈ sq' N, ψ x * bf (b_dist c cZ) x p
  have mF : MemLp F 2 ρ := memLp_finsetSum _ fun x _ => (memLp_bf _ x).const_mul _
  have bW : ∀ j L r, ∃ C, ∀ᵐ p ∂ρ, |Wf j L r p| ≤ C := fun j L r => (bd_fF j L r).2.imp fun C h => ae_ρ.mono fun p hp => by rw [Wf_abs _ _ _ hp.1]; /-> j L r : ℕ;  C : ℝ;  h : ∀ (z : ℂ × ℝ), ‖fF j L r z‖ ≤ C;  p : ℝ × ℝ;  hp : 0 < p.1 ∧ p.2 ∈ Set.Ioc 0 π  ⊢ ‖fF j L r (↑√p.1, p.2)‖ ≤ C -/ exact h _
  have mW : ∀ j L r, MemLp (fun p => Wf j L r p * F p) 2 ρ := fun j L r => by
    --> j L r : ℕ  ⊢ MemLp (fun p => Wf j L r p * F p) 2 ρ
    obtain ⟨C, h⟩ := bW j L r
    --> C : ℝ;  h : ∀ᵐ (p : ℝ × ℝ) ∂ρ, |Wf j L r p| ≤ C
    exact mF.of_le_mul (c := C) ((meas_Wf j L r).aestronglyMeasurable.mul mF.1) (h.mono fun p hp => by rw [norm_mul]; gcongr; /-> p : ℝ × ℝ;  hp : |Wf j L r p| ≤ C  ⊢ ‖Wf j L r p‖ ≤ C -/ exact hp)
  have nF' : HasI ρ (fun p => F p ^ 2) (∑ x ∈ sq' N, ψ x ^ 2) :=
    (HasI.bil (W := fun _ => 1) (fun x y => by simpa only [one_mul] using bf_on (b_dist c cZ) x y) (sq' N) (sq' N) ψ ψ).congr (by simp [F, sq])
      (sum_congr rfl fun x hx => by simp only [mul_ite, ite_mul, mul_zero, zero_mul, sum_ite_eq, hx, if_true]; /-> x : ℕ × ℕ;  hx : x ∈ sq' N  ⊢ ψ x * 1 * ψ x = ψ x ^ 2 -/ ring)
  refine le_trans ?_ ((HasI.sum (range (2 * LM)) fun l _ => HasI.sum (range 160) fun j _ => (HasI.sum (range nF) fun r _ => HasI.of (mW j (l / 2) r).integrable_sq).mul (b_wt (l / 2))).le
    (nF'.mul _) (ae_ρ.mono fun p hp => ?_))
  --> ⊢ … ≤ ∑ i ∈ range (2 * LM), ∑ i_1 ∈ range 160, b_wt (i / 2) * ∑ i_2 ∈ range nF, ∫ (x : ℝ × ℝ), (Wf i_1 (i / 2) i_2 x * F x) ^ 2 ∂ρ
  · rw [sum_filter]; refine sum_le_sum fun l _ => ?_
    --> l : ℕ;  x✝ : l ∈ range (2 * LM)
    --> ⊢ (if lok c l = 1 then … else 0) ≤ ∑ i ∈ range 160, b_wt (l / 2) * ∑ i_1 ∈ range nF, ∫ (x : ℝ × ℝ), (Wf i (l / 2) i_1 x * F x) ^ 2 ∂ρ
    have := wt_pos (l / 2)
    --> this : 0 < b_wt (l / 2)
    split_ifs with ok; swap; /-> ok : ¬lok c l = 1  ⊢ 0 ≤ ∑ i ∈ range 160, b_wt (l / 2) * ∑ i_1 ∈ range nF, ∫ (x : ℝ × ℝ), (Wf i (l / 2) i_1 x * F x) ^ 2 ∂ρ -/ positivity
    --> ok : lok c l = 1
    --> ⊢ ∑ j ∈ range 160, ∑ y ∈ Zc (tg c l), b_wt (l / 2) * ∑ r ∈ range nF, FA N j (l / 2) r c (tg c l) ψ y ^ 2 ≤ ∑ i ∈ range 160, b_wt (l / 2) * ∑ i_1 ∈ range nF, ∫ (x : ℝ × ℝ), (Wf i (l / 2) i_1 x * F x) ^ 2 ∂ρ
    refine sum_le_sum fun j _ => ?_
    --> j : ℕ;  x✝ : j ∈ range 160
    --> ⊢ … ≤ b_wt (l / 2) * ∑ i ∈ range nF, ∫ (x : ℝ × ℝ), (Wf j (l / 2) i x * F x) ^ 2 ∂ρ
    rw [← mul_sum, sum_comm]; gcongr _ * ∑ r ∈ _, ?_ with r
    --> r : ℕ;  a✝ : r ∈ range nF
    --> ⊢ ∑ x ∈ Zc (tg c l), FA N j (l / 2) r c (tg c l) ψ x ^ 2 ≤ ∫ (x : ℝ × ℝ), (Wf j (l / 2) r x * F x) ^ 2 ∂ρ
    refine le_trans (sum_le_sum fun y _ => le_of_eq ?_) (bessel (Zc (tg c l)) (fun y _ => memLp_bf (b_dist (tg c l) cZ) y) (fun x _ y _ => (bf_on _ x y).2) (mW j (l / 2) r))
    --> y : ℕ × ℕ;  x✝ : y ∈ Zc (tg c l)
    --> ⊢ FA N j (l / 2) r c (tg c l) ψ y ^ 2 = (∫ (x : ℝ × ℝ), bf (b_dist (tg c l) cZ) y x * (Wf j (l / 2) r x * F x) ∂ρ) ^ 2
    obtain ⟨C, h⟩ := bW j (l / 2) r
    --> C : ℝ;  h : ∀ᵐ (p : ℝ × ℝ) ∂ρ, |Wf j (l / 2) r p| ≤ C
    congr 1; symm
    --> ⊢ ∫ (x : ℝ × ℝ), bf (b_dist (tg c l) cZ) y x * (Wf j (l / 2) r x * F x) ∂ρ = FA N j (l / 2) r c (tg c l) ψ y
    refine ((HasI.sum (sq' N) fun x _ => (hasI_mat (meas_Wf ..) h (b_dist c cZ) (b_dist (tg c l) cZ) x y).mul (ψ x)).congr (fun p => ?_) ?_).2
    --> p : ℝ × ℝ
    --> ⊢ ∑ i ∈ sq' N, ψ i * (Wf j (l / 2) r p * (bf (b_dist c cZ) i p * bf (b_dist (tg c l) cZ) y p)) = bf (b_dist (tg c l) cZ) y p * (Wf j (l / 2) r p * F p)
    · simp only [F, mul_sum]; sumc; /-> a✝ : i✝ ∈ sq' N  ⊢ ψ i✝ * (Wf j (l / 2) r p * (bf (b_dist c cZ) i✝ p * bf (b_dist (tg c l) cZ) y p)) = bf (b_dist (tg c l) cZ) y p * (Wf j (l / 2) r p * (ψ i✝ * bf (b_dist c cZ) i✝ p)) -/ ring
    --> ⊢ ∑ i ∈ sq' N, ψ i * mat (Wf j (l / 2) r) (b_dist c cZ) (b_dist (tg c l) cZ) i y = FA N j (l / 2) r c (tg c l) ψ y
    · exact sum_congr rfl fun x _ => by rw [Wf_mat H _ _ _ (by unfold lok at ok; unfold tg; /-> ok : (if l % 2 = 0 ∧ c + l / 2 < MC ∨ l % 2 = 1 ∧ l / 2 ≤ c then 1 else 0) = 1;  x : ℕ × ℕ;  x✝ : x ∈ sq' N  ⊢ (if l % 2 = 0 then c + l / 2 else c - l / 2) = c + l / 2 ∨ c = (if l % 2 = 0 then c + l / 2 else c - l / 2) + l / 2 -/ split_ifs at ok ⊢ <;> omega)]
  --> p : ℝ × ℝ;  hp : 0 < p.1 ∧ p.2 ∈ Set.Ioc 0 π
  --> ⊢ ∑ i ∈ range (2 * LM), ∑ i_1 ∈ range 160, b_wt (i / 2) * ∑ i_2 ∈ range nF, (Wf i_1 (i / 2) i_2 p * F p) ^ 2 ≤ (∑ t ∈ range NK, kc t + kerr) * F p ^ 2
  · simp only [mul_pow, ← sum_mul, ← mul_assoc]; gcongr ?_ * _
    --> ⊢ ∑ i ∈ range (2 * LM), ∑ i_1 ∈ range 160, b_wt (i / 2) * ∑ i_2 ∈ range nF, Wf i_1 (i / 2) i_2 p ^ 2 ≤ ∑ t ∈ range NK, kc t + kerr
    have a := features_le H {0} fun _ : ℕ => ((√p.1 : ℝ), p.2)
    --> a : ∑ j ∈ range 160, ∑ L ∈ range LM, b_wt L * ∑ t ∈ range NK, ∑ k ∈ range KF, ka t j * ‖∑ n ∈ {0}, ft j L t k (↑√p.1, p.2)‖ ^ 2 ≤ (∑ n ∈ {0}, ∑ m ∈ {0}, Kf (↑√p.1, p.2) (↑√p.1, p.2)) / 2
    have b := Kf_le H (p := ((√p.1 : ℝ), p.2)) (q := ((√p.1 : ℝ), p.2)) hp.2 hp.2
    --> b : Kf (↑√p.1, p.2) (↑√p.1, p.2) ≤ ∑ t ∈ range NK, kc t * rexp (-kt t ^ 2 * (normSq ((↑√p.1, p.2).1 - (↑√p.1, p.2).1) / 750 + ((↑√p.1, p.2).2 - (↑√p.1, p.2).2) ^ 2 / kap ^ 2)) + kerr
    simp only [sum_singleton, sub_self, map_zero, zero_div, zero_add, ne_eq, OfNat.ofNat_ne_zero, not_false_eq_true, zero_pow, mul_zero, exp_zero, mul_one] at a b
    --> a : ∑ x ∈ range 160, ∑ x_1 ∈ range LM, b_wt x_1 * ∑ x_2 ∈ range NK, ∑ x_3 ∈ range KF, ka x_2 x * ‖ft x x_1 x_2 x_3 (↑√p.1, p.2)‖ ^ 2 ≤ Kf (↑√p.1, p.2) (↑√p.1, p.2) / 2
    --> b : Kf (↑√p.1, p.2) (↑√p.1, p.2) ≤ ∑ x ∈ range NK, kc x + kerr
    have d : ∑ j ∈ range 160, ∑ L ∈ range LM, b_wt L * ∑ r ∈ range nF, Wf j L r p ^ 2 ≤ _ := le_trans (sum_le_sum fun j hj => sum_le_sum fun L hL =>
      mul_le_mul_of_nonneg_left (by simp only [← sq_abs (Wf ..), Wf_abs _ _ _ hp.1]; exact mix_le H (mem_range.1 hj) (mem_range.1 hL) _) (wt_pos L).le) a
    --> d : ∑ j ∈ range 160, ∑ L ∈ range LM, b_wt L * ∑ r ∈ range nF, Wf j L r p ^ 2 ≤ Kf (↑√p.1, p.2) (↑√p.1, p.2) / 2
    rw [sum_comm]; simp only [sum_two, show ∀ L, 2 * L / 2 = L by omega, show ∀ L, (2 * L + 1) / 2 = L by omega, sum_add_distrib]
    --> ⊢ ∑ x ∈ range 160, ∑ x_1 ∈ range LM, b_wt x_1 * ∑ x_2 ∈ range nF, Wf x x_1 x_2 p ^ 2 + ∑ x ∈ range 160, ∑ x_1 ∈ range LM, b_wt x_1 * ∑ x_2 ∈ range nF, Wf x x_1 x_2 p ^ 2 ≤ ∑ t ∈ range NK, kc t + kerr
    linarith

omit H in
lemma cf_expan {N c : ℕ} (h : c + cZ ≤ N) (a : Ix → ℂ) {y} (hy : y ∈ sq' N) : cf (expan N a) c y = (a ((c:ℤ) - cZ, y)).re := by
  rw [cf, eb, ip_expan (good_Eb _)]; simp only [Eb_on, mul_ite, mul_one, mul_zero, sum_ite_eq]
  --> ⊢ (if (↑c - ↑cZ, y) ∈ cube N then a (↑c - ↑cZ, y) else 0).re = (a (↑c - ↑cZ, y)).re
  rw [if_pos (by exact mem_product.2 ⟨by simp only [mem_Icc]; omega, hy⟩)]

omit H in
lemma natAbs_dist (c : ℕ) : ((c:ℤ) - cZ).natAbs = b_dist c cZ := by unfold b_dist; /-> ⊢ (↑c - ↑cZ).natAbs = c - cZ + (cZ - c) -/ omega

lemma qAll_expan {N : ℕ} (hN : MC + cZ + 160 ≤ N) (a : Ix → ℂ) : qAll fF (expan N a) = ∑ c ∈ range MC, qc N c fun y => (a ((c:ℤ) - cZ, y)).re := by
  have key : ∀ (j L r c d : ℕ) (y) (K : ℤ) {f : Fn}, Bd f → (∀ p, p.1 ≠ 0 → f p = ph K p.1 * Wf j L r (normSq p.1, p.2)) → c < MC → (c:ℤ) = d + K → (d = c + L ∨ c = d + L) →
      (ip (fun p => f p * eb d y p) (expan N a)).re = FA N j L r c d (fun y => (a ((c:ℤ) - cZ, y)).re) y := fun j L r c d y K f hf e hc k h => by
    --> j L r c d : ℕ;  y : ℕ × ℕ;  K : ℤ;  f : ℂ × ℝ → ℂ;  hf : Bd f
    --> e : ∀ (p : ℂ × ℝ), p.1 ≠ 0 → f p = ph K p.1 * ↑(Wf j L r (normSq p.1, p.2));  hc : c < MC
    --> k : ↑c = ↑d + K;  h : d = c + L ∨ c = d + L
    --> ⊢ (ip (fun p => f p * eb d y p) (expan N a)).re = FA N j L r c d (fun y => (a (↑c - ↑cZ, y)).re) y
    rw [eb, ip_expan ((good_Eb _).mul hf), cube, sum_product, sum_eq_single_of_mem ((c:ℤ) - cZ) (by simp only [mem_Icc]; /-> ⊢ -↑N ≤ ↑c - ↑cZ ∧ ↑c - ↑cZ ≤ ↑N -/ omega)
      fun m _ n => sum_eq_zero fun x _ => by rw [ip_mat (meas_Wf j L r) K e, if_neg (by simp only; omega)]; simp, Complex.re_sum]
    --> ⊢ ∑ i ∈ range N ×ˢ range N, (a (↑c - ↑cZ, i) * ip (fun z => f z * Eb (↑d - ↑cZ, y) z) (Eb (↑c - ↑cZ, i))).re = …
    refine sum_congr rfl fun x _ => ?_
    --> x : ℕ × ℕ;  x✝ : x ∈ sq' N
    --> ⊢ (a (↑c - ↑cZ, x) * ip (fun z => f z * Eb (↑d - ↑cZ, y) z) (Eb (↑c - ↑cZ, x))).re = (fun y => (a (↑c - ↑cZ, y)).re) x * (fm j L r c x.1 d y.1 * Zs j x.2 y.2)
    rw [ip_mat (meas_Wf j L r) K e, if_pos (by simp only; omega), Complex.re_mul_ofReal, ← Wf_mat H j L r h]
    --> ⊢ (a (↑c - ↑cZ, x)).re * mat (Wf j L r) (↑d - ↑cZ, y).1.natAbs (↑c - ↑cZ, x).1.natAbs (↑d - ↑cZ, y).2 (↑c - ↑cZ, x).2 = (fun y => (a (↑c - ↑cZ, y)).re) x * mat (Wf j L r) (b_dist c cZ) (b_dist d cZ) x y
    simp only [natAbs_dist, mat, mul_comm (bf _ y _)]
  refine qAll_eq (fun c hc y hy => cf_expan (by omega) a (by have := f_NL H hc; simp [Zc] at hy ⊢; omega)) fun j L r c y hc => ⟨?_, ?_⟩
  --> j L r c : ℕ;  y : ℕ × ℕ;  hc : c + L < MC
  --> ⊢ (muOp L (fF j L r)).o (expan N a) c y = FA N j L r c (c + L) (fun y => (a (↑c - ↑cZ, y)).re) y
  · exact key j L r c (c + L) y (-L) (bd_fF j L r).star (fun p h => by simp [fF_ph _ _ _ p h, ph_conj]) (by omega) (by omega) (.inl rfl)
  --> j L r c : ℕ;  y : ℕ × ℕ;  hc : c + L < MC
  --> ⊢ (muOp L (fF j L r)).o' (expan N a) c y = FA N j L r (c + L) c (fun y => (a (↑(c + L) - ↑cZ, y)).re) y
  · exact key j L r (c + L) c y L (bd_fF j L r) (fF_ph j L r) hc (by omega) (.inr rfl)

end
end Be
end

-- Module Ob
def Ob.Facts : Prop :=
  ((∀ «n» : ℕ, «n» < (Numerics.«NN» + (1 : ℕ)) → (((0 : ℝ) < (Numerics.«nut» «n»)) ∧ (((0 : ℝ) < (Numerics.«nuc» «n»)) ∧ ((0 : ℕ) < (Numerics.«nuJ» «n»))))) ∧ ((∀ «h» : ℕ, «h» < Numerics.«NH» → ((Numerics.«hT» «h») < Numerics.«NK»)) ∧ (∀ «t» : ℕ, «t» < Numerics.«NK» → … (the rest restates the numerics in Lean)
section
namespace Be
open Finset Numerics Real QM
noncomputable section

def FS (α : ℕ) (S : Finset (ℕ × ℕ)) (ψ : ℕ × ℕ → ℝ) (p : ℝ × ℝ) : ℝ := ∑ x ∈ S, ψ x * bf α x p
def QQ (M : ℕ × ℕ → ℕ × ℕ → ℝ) (S T : Finset (ℕ × ℕ)) (ψ : ℕ × ℕ → ℝ) : ℝ := ∑ x ∈ S, ∑ y ∈ T, ψ x * M x y * ψ y
def HasM (α : ℕ) (W : ℝ × ℝ → ℝ) (M : ℕ × ℕ → ℕ × ℕ → ℝ) : Prop := ∀ x y, HasI ρ (fun p => W p * (bf α x p * bf α y p)) (M x y)
lemma HasM.qq {α W M} (h : HasM α W M) (S T ψ) : HasI ρ (fun p => W p * (FS α S ψ p * FS α T ψ p)) (QQ M S T ψ) := HasI.bil h ..

lemma norm_FS (α S ψ) : HasI ρ (fun p => FS α S ψ p ^ 2) (∑ x ∈ S, ψ x ^ 2) :=
  (HasI.bil (W := fun _ => 1) (fun x y => by simpa only [one_mul] using bf_on α x y) S S ψ ψ).congr (by simp [FS, sq])
    (sum_congr rfl fun x hx => by simp only [mul_ite, ite_mul, mul_zero, zero_mul, sum_ite_eq, hx, if_true]; /-> ⊢ ψ x * 1 * ψ x = ψ x ^ 2 -/ ring)

lemma hasM_tens {g v : ℝ → ℝ} {μ c : ℕ → ℝ} (h : Mom g μ) (hv : Continuous v) (hc : ∀ l : ℕ, ∫ θ, v θ * cos (l * θ) ∂μθ = c l) (α : ℕ) :
    HasM α (fun p => g p.1 * v p.2) fun x y => lmat μ α x.1 α y.1 α * toep c x.2 y.2 := fun x y =>
  ((h.mat0 α x.1 y.1).prod ⟨integ_θ (by fun_prop), av_toep hv x.2 y.2⟩).congr (fun p => by simp only [bf]; ring) (by simp only [hc])

lemma hardy2 (α : ℕ) {N : ℕ} {R : Finset (ℕ × ℕ)} (hR : R ⊆ sq' N) (ψ) {Z η : ℝ} (hZ : 0 ≤ Z) (hη : 0 < η) (C : ℝ) :
    ∃ A, HasI ρ (fun p => (C + Z / √p.1) * FS α R ψ p ^ 2) A ∧ A ≤ ∑ x ∈ R, (C + hcost Z η α x.1) * ψ x ^ 2 := by
  let φ x := if x ∈ R then ψ x else 0
  have m : Mom (fun u => 1 / √u) (b_half 1) := by simpa using mom_half le_rfl
  have M : HasM α (fun p => 1 / √p.1) fun x y => lmat (b_half 1) α x.1 α y.1 α * if x.2 = y.2 then 1 else 0 := fun x y =>
    ((m.mat0 α x.1 y.1).prod ⟨integ_θ (by fun_prop), zf_on x.2 y.2⟩).congr fun p => by simp only [bf]; /-> x y : ℕ × ℕ;  p : ℝ × ℝ  ⊢ 1 / √p.1 * (rf α x.1 p.1 * rf α y.1 p.1) * (zf x.2 p.2 * zf y.2 p.2) = 1 / √p.1 * (rf α x.1 p.1 * zf x.2 p.2 * (rf α y.1 p.1 * zf y.2 p.2)) -/ ring
  have e : FS α (sq' N) φ = FS α R ψ := by ext p; /-> p : ℝ × ℝ  ⊢ FS α (sq' N) φ p = FS α R ψ p -/ simp only [FS, φ, ite_mul, zero_mul, sum_ite_mem, inter_eq_right.2 hR]
  refine ⟨_, (((norm_FS α R ψ).mul C).add ((M.qq (sq' N) (sq' N) φ).mul Z)).congr (fun p => by rw [e]; ring) rfl, ?_⟩
  --> ⊢ C * ∑ x ∈ R, ψ x ^ 2 + Z * QQ (fun x y => lmat (b_half 1) α x.1 α y.1 α * if x.2 = y.2 then 1 else 0) (sq' N) (sq' N) φ ≤ …
  have := sum_le_sum fun q (_ : q ∈ range N) => hardy_rad α (range N) (fun d => φ (d, q)) hη (HasI.bil (m.mat0 α) ..)
  --> this : ∑ i ∈ range N, ∑ i_1 ∈ range N, ∑ j ∈ range N, φ (i_1, i) * lmat (b_half 1) α i_1 α j α * φ (j, i) ≤ ∑ i ∈ range N, ∑ d ∈ range N, (1 + (η * (↑d + 1 / 2) + 1 / η) / (↑α + 1 / 2)) * φ (d, i) ^ 2
  refine le_trans (le_of_eq ?_) ((add_le_add (le_refl (C * ∑ x ∈ R, ψ x ^ 2)) (mul_le_mul_of_nonneg_left this hZ)).trans_eq ?_)
  --> ⊢ … = C * ∑ x ∈ R, ψ x ^ 2 + Z * ∑ i ∈ range N, ∑ i_1 ∈ range N, ∑ j ∈ range N, φ (i_1, i) * lmat (b_half 1) α i_1 α j α * φ (j, i)
  · congr 2; rw [QQ, sum_product_right]; refine sum_congr rfl fun q hq => sum_congr rfl fun d _ => ?_
    --> q : ℕ;  hq : q ∈ range N;  d : ℕ;  x✝ : d ∈ range N
    --> ⊢ ∑ y ∈ sq' N, φ (d, q) * (lmat (b_half 1) α (d, q).1 α y.1 α * if (d, q).2 = y.2 then 1 else 0) * φ y = ∑ j ∈ range N, φ (d, q) * lmat (b_half 1) α d α j α * φ (j, q)
    simp only [sum_product, mul_ite, ite_mul, mul_zero, zero_mul, mul_one, sum_ite_eq, hq, if_true]
  --> ⊢ C * ∑ x ∈ R, ψ x ^ 2 + Z * ∑ i ∈ range N, ∑ d ∈ range N, (1 + (η * (↑d + 1 / 2) + 1 / η) / (↑α + 1 / 2)) * φ (d, i) ^ 2 = …
  · rw [← sum_product_right (range N) (range N) fun x => (1 + (η * (x.1 + 1 / 2) + 1 / η) / (α + 1 / 2)) * φ x ^ 2, ← sum_subset hR fun x _ h => by simp [φ, h]]
    --> ⊢ C * ∑ x ∈ R, ψ x ^ 2 + Z * ∑ x ∈ R, (1 + (η * (↑x.1 + 1 / 2) + 1 / η) / (↑α + 1 / 2)) * φ x ^ 2 = …
    simp only [mul_sum, ← sum_add_distrib]; /-> ⊢ ∑ x ∈ R, (C * ψ x ^ 2 + Z * (… * φ x ^ 2)) = … -/ exact sum_congr rfl fun x h => by simp only [φ, h, if_true, hcost]; /-> x : ℕ × ℕ;  h : x ∈ R  ⊢ C * ψ x ^ 2 + Z * (… * ψ x ^ 2) = (C + Z * (1 + (η * (↑x.1 + 1 / 2) + 1 / η) / (↑α + 1 / 2))) * ψ x ^ 2 -/ ring

lemma leak {α V M M2} (h : HasM α V M) (h2 : HasM α (fun p => V p ^ 2) M2) {P S : Finset (ℕ × ℕ)} (hP : P ⊆ S) (ψ) {w : ℝ} (hw : 0 < w) :
    -(w * QQ M2 P P ψ) + ∑ i ∈ P, w * (∑ x ∈ P, M x i * ψ x) ^ 2 - 1 / w * ∑ x ∈ S \ P, ψ x ^ 2 ≤ 2 * QQ M P (S \ P) ψ := by
  obtain ⟨y, hy⟩ : ∃ y : ℕ × ℕ → ℝ, ∀ i, ∑ x ∈ P, M x i * ψ x = y i := ⟨_, fun _ => rfl⟩
  have e : ∀ (T) (z : ℕ × ℕ → ℝ), ∑ x ∈ P, ∑ i ∈ T, ψ x * M x i * z i = ∑ i ∈ T, y i * z i := fun T z => by rw [sum_comm]; simp only [← hy, sum_mul]; sumc; /-> T : Finset (ℕ × ℕ);  z : ℕ × ℕ → ℝ;  i✝¹ : ℕ × ℕ;  a✝¹ : i✝¹ ∈ T;  i✝ : ℕ × ℕ;  a✝ : i✝ ∈ P  ⊢ ψ i✝ * M i✝ i✝¹ * z i✝¹ = M i✝ i✝¹ * ψ i✝ * z i✝¹ -/ ring
  have a := (((h2.qq P P ψ).sub ((HasI.bil h P S ψ y).mul 2)).add (norm_FS α S y)).nonneg (.of_forall fun p =>
    (sq_nonneg (V p * FS α P ψ p - FS α S y p)).trans_eq (by simp only [FS]; /-> p : ℝ × ℝ  ⊢ (V p * ∑ x ∈ P, ψ x * bf α x p - ∑ x ∈ S, y x * bf α x p) ^ 2 = V p ^ 2 * ((∑ x ∈ P, ψ x * bf α x p) * ∑ x ∈ P, ψ x * bf α x p) - 2 * (V p * ((∑ x ∈ P, ψ x * bf α x p) * ∑ x ∈ S, y x * bf α x p)) + (∑ x ∈ S, y x * bf α x p) ^ 2 -/ ring))
  --> a : 0 ≤ QQ M2 P P ψ - 2 * ∑ i ∈ P, ∑ j ∈ S, ψ i * M i j * y j + ∑ x ∈ S, y x ^ 2
  have b : 0 ≤ ∑ x ∈ S \ P, (w * y x ^ 2 + 2 * (y x * ψ x) + 1 / w * ψ x ^ 2) := sum_nonneg fun x _ =>
    (by positivity : 0 ≤ (w * y x + ψ x) ^ 2 / w).trans_eq (by field_simp; /-> x : ℕ × ℕ;  x✝ : x ∈ S \ P  ⊢ (w * y x + ψ x) ^ 2 = w * y x * (w * y x + ψ x * 2) + ψ x ^ 2 -/ ring)
  rw [e] at a; simp only [← sq] at a; rw [← sum_sdiff hP] at a
  --> a : 0 ≤ QQ M2 P P ψ - 2 * (∑ x ∈ S \ P, y x ^ 2 + ∑ x ∈ P, y x ^ 2) + (∑ x ∈ S \ P, y x ^ 2 + ∑ x ∈ P, y x ^ 2)
  rw [show QQ M P (S \ P) ψ = _ from e _ _]; simp only [hy, sum_add_distrib, ← mul_sum] at b ⊢
  --> b : 0 ≤ w * ∑ i ∈ S \ P, y i ^ 2 + 2 * ∑ i ∈ S \ P, y i * ψ i + 1 / w * ∑ i ∈ S \ P, ψ i ^ 2
  --> ⊢ -(w * QQ M2 P P ψ) + w * ∑ i ∈ P, y i ^ 2 - 1 / w * ∑ x ∈ S \ P, ψ x ^ 2 ≤ 2 * ∑ i ∈ S \ P, y i * ψ i
  nlinarith [mul_nonneg hw.le a]

def gR (t : ℕ) (u : ℝ) : ℝ := if t < NN then exp (-(gb t * u)) else (∑ k ∈ range (gK t), gA t k * u ^ k) * (stair (gZ t) u ^ gP t * exp (-(gb t * u)))
def vS (t : ℕ) := ser (vph t) (vJ t) (va t)
def Vt (t : ℕ) (p : ℝ × ℝ) : ℝ := gR t p.1 * vS t p.2
def Vr (p : ℝ × ℝ) : ℝ := exp (-(nut NN ^ 2 / 750 * p.1)) / √p.1 * vS NT p.2
def Vf (p : ℝ × ℝ) : ℝ := ∑ t ∈ range NT, Vt t p - Vr p - muE

lemma gb_nonneg (t : ℕ) : 0 ≤ gb t := by unfold gb; /-> ⊢ 0 ≤ if t < NN then nut t ^ 2 / 750 else if t < NN + NH then kt (hT (t - NN)) ^ 2 / 750 else 0 -/ positivity
lemma vS_eq (t : ℕ) (θ : ℝ) : vS t θ = ∑ k ∈ range (vJ t), va0 t k * tr (vph t) (k * θ) := by
  unfold vS ser; /-> ⊢ ∑ k ∈ range (vJ t), va t k * tr (vph t) (↑k * θ) = ∑ k ∈ range (vJ t), va0 t k * tr (vph t) (↑k * θ) -/ exact sum_congr rfl fun k hk => by rw [va, if_pos (mem_range.1 hk)]
lemma sum_NT (G : ℕ → ℝ) : ∑ t ∈ range NT, G t = ∑ t ∈ range NN, G t + ∑ t ∈ range (NH + NU), G (NN + t) := by rw [NT, add_assoc, sum_range_add]

lemma gP_ne (t : ℕ) : gP t ≠ 0 := by unfold gP; /-> ⊢ (if t < NN + NH then 1 else 2) ≠ 0 -/ split_ifs <;> omega
lemma stair_far {t : ℕ} (h : Steps (gZ t)) {u : ℝ} (k : gU t < u) : stair (gZ t) u ^ gP t = 0 := by
  rw [stair_zero fun i hi => (Nat.eq_zero_or_pos i).elim (· ▸ k) fun p => ((h i (mem_range.1 hi)).2 0 p).trans_lt k, zero_pow (gP_ne t)]
lemma mom_g1 {t : ℕ} (h : Steps (gZ t)) : Mom (gR t) (gm1 t) := by
  unfold gR gm1 gc1; split_ifs; /-> h✝ : t < NN  ⊢ Mom (fun u => rexp (-(gb t * u))) fun n => ↑n.factorial / (1 + gb t) ^ (n + 1) -/ exacts [mom_exp (gb_nonneg t), (mom_stair (gb_nonneg t) h (gP_ne t)).poly _ _]
lemma mom_g2 {t : ℕ} (h : Steps (gZ t)) : Mom (fun u => gR t u ^ 2) (gm2 t) := fun n => by
  --> ⊢ HasI μu (fun u => (fun u => gR t u ^ 2) u * (u ^ n * rexp (-u))) (gm2 t n)
  have b := mul_nonneg zero_le_two (gb_nonneg t)
  --> b : 0 ≤ 2 * gb t
  have e : ∀ u, exp (-(2 * gb t * u)) = exp (-(gb t * u)) ^ 2 := fun u => by rw [sq, ← exp_add]; /-> u : ℝ  ⊢ rexp (-(2 * gb t * u)) = rexp (-(gb t * u) + -(gb t * u)) -/ ring_nf
  unfold gR gm2 gc2; split_ifs
  --> h✝ : t < NN
  --> ⊢ HasI μu (fun u => (fun u => rexp (-(gb t * u)) ^ 2) u * (u ^ n * rexp (-u))) (↑n.factorial / (1 + 2 * gb t) ^ (n + 1))
  · exact (mom_exp b n).congr fun u => by simp only [e]
  --> h✝ : ¬t < NN
  --> ⊢ HasI μu (fun u => (fun u => ((∑ k ∈ range (gK t), gA t k * u ^ k) * (stair (gZ t) u ^ gP t * rexp (-(gb t * u)))) ^ 2) u * (u ^ n * rexp (-u))) (∑ x ∈ range (gK t), gA t x * ∑ x_1 ∈ range (gK t), gA t x_1 * ∑ i ∈ range (kn (gZ t)), kw (gZ t) (2 * gP t) i * (↑(n + x + x_1).factorial / (1 + 2 * gb t) ^ (n + x + x_1 + 1) * (1 - rexp (-((1 + 2 * gb t) * kS (gZ t) i)) * ∑ k ∈ range (n + x + x_1 + 1), gpw 1 t i k)))
  · exact (((mom_stair b h (mul_ne_zero two_ne_zero (gP_ne t))).poly (gK t) (gA t)).poly (gK t) (gA t) n).congr fun u => by simp only [e]; /-> u : ℝ  ⊢ … * ((∑ k ∈ range (gK t), gA t k * u ^ k) * (stair (gZ t) u ^ (2 * gP t) * rexp (-(gb t * u)) ^ 2)) * (u ^ n * rexp (-u)) = ((∑ k ∈ range (gK t), gA t k * u ^ k) * …) ^ 2 * (u ^ n * rexp (-u)) -/ ring

lemma nva_eq (n : ℕ) (θ : ℝ) : ∑ a ∈ range 10, 4 * nuc n * ∑ k ∈ range (nuJ n), 2 * (b_wt k * b_lam (nut n ^ 2 / kap ^ 2) k + if k = 0 then b_err (nut n ^ 2 / kap ^ 2) (nuJ n) else 0) *
    cos (k * (kap * b_z a + π / 2)) * cos (k * θ) = ∑ k ∈ range (nuJ n), nva n k * cos (k * θ) := by
  simp only [mul_sum]; rw [sum_comm]; refine sum_congr rfl fun k _ => ?_
  --> k : ℕ;  x✝ : k ∈ range (nuJ n)
  --> ⊢ ∑ x ∈ range 10, 4 * nuc n * (… * cos (↑k * (kap * b_z x + π / 2)) * cos (↑k * θ)) = nva n k * cos (↑k * θ)
  simp only [← mul_sum, ← sum_mul]; rw [nva]
  --> ⊢ 4 * nuc n * ((… * ∑ i ∈ range 10, cos (↑k * (kap * b_z i + π / 2))) * cos (↑k * θ)) = (if k % 2 = 1 then 0 else 4 * nuc n * (2 * (b_wt k * b_lam (nut n ^ 2 / kap ^ 2) k + if k = 0 then b_err (nut n ^ 2 / kap ^ 2) (nuJ n) else 0) * ∑ a ∈ range 10, cos (↑k * (kap * b_z a + π / 2)))) * cos (↑k * θ)
  by_cases o : k % 2 = 1; swap; /-> o : ¬k % 2 = 1 -/ · rw [if_neg o]; /-> ⊢ … = … * cos (↑k * θ) -/ ring
  --> o : k % 2 = 1
  have := sum_range_reflect (fun a => cos (k * (kap * b_z a + π / 2))) 10
  --> this : ∑ j ∈ range 10, cos (↑k * (kap * b_z (10 - 1 - j) + π / 2)) = ∑ j ∈ range 10, cos (↑k * (kap * b_z j + π / 2))
  rw [sum_congr (g := fun a => -cos (k * (kap * b_z a + π / 2))) rfl fun a ha => by
    --> a : ℕ;  ha : a ∈ range 10
    --> ⊢ cos (↑k * (kap * b_z (10 - 1 - a) + π / 2)) = -cos (↑k * (kap * b_z a + π / 2))
    rw [show (k:ℝ) * (kap * b_z (10 - 1 - a) + π / 2) = k * π - k * (kap * b_z a + π / 2) by
      unfold b_z; rw [Nat.cast_sub (by have := mem_range.1 ha; omega)]; norm_num; ring, cos_nat_mul_pi_sub, (Nat.odd_iff.2 o).neg_one_pow]; ring, sum_neg_distrib] at this
  --> this : -∑ x ∈ range 10, cos (↑k * (kap * b_z x + π / 2)) = ∑ j ∈ range 10, cos (↑k * (kap * b_z j + π / 2))
  rw [if_pos o, neg_eq_self.1 this]; /-> ⊢ 4 * nuc n * (… * 0 * cos (↑k * θ)) = 0 * cos (↑k * θ) -/ simp

lemma nva_ge {n : ℕ} (h : 0 < nut n ∧ 0 < nuc n ∧ 0 < nuJ n) {θ : ℝ} (hθ : θ ∈ Set.Ioc 0 π) :
    ∑ a ∈ range 10, 4 * nuc n * exp (-(nut n ^ 2 / kap ^ 2 * (θ - (kap * b_z a + π / 2)) ^ 2)) ≤ ∑ k ∈ range (nuJ n), nva n k * cos (k * θ) := by
  obtain ⟨h1, h2, h3⟩ := h
  --> h1 : 0 < nut n;  h2 : 0 < nuc n;  h3 : 0 < nuJ n
  have : 0 < kap := κ₀_pos
  refine (sum_le_sum fun a ha => mul_le_mul_of_nonneg_left (neumann (by positivity) h3 hθ ?_) (by positivity)).trans_eq ?_
  --> a : ℕ;  ha : a ∈ range 10  ⊢ kap * b_z a + π / 2 ∈ Set.Ioc 0 π
  · have a0 : (0:ℝ) ≤ a := a.cast_nonneg
    have a1 : (a:ℝ) ≤ 10 := by exact_mod_cast (mem_range.1 ha).le
    rw [show kap * b_z a + π / 2 = π * ((14 * a + 47) / 220) by unfold kap b_z; norm_num; /-> ⊢ π / (22 / 5) * (7 / 25 * ↑a - 63 / 50) + π / 2 = π * ((14 * ↑a + 47) / 220) -/ ring]
    --> ⊢ π * ((14 * ↑a + 47) / 220) ∈ Set.Ioc 0 π
    exact ⟨by positivity, mul_le_of_le_one_right pi_pos.le (by linarith)⟩
  --> ⊢ ∑ i ∈ range 10, 4 * nuc n * ∑ k ∈ range (nuJ n), 2 * (b_wt k * b_lam (nut n ^ 2 / kap ^ 2) k + if k = 0 then b_err (nut n ^ 2 / kap ^ 2) (nuJ n) else 0) * cos (↑k * (kap * b_z i + π / 2)) * cos (↑k * θ) = …
  exact nva_eq n θ

lemma nva_abs {n : ℕ} (h : 0 < nut n ∧ 0 < nuc n ∧ 0 < nuJ n) (x : ℝ) : |∑ k ∈ range (nuJ n), nva n k * cos (k * x)| ≤ nsup n := by
  obtain ⟨h1, h2, h3⟩ := h
  --> h1 : 0 < nut n;  h2 : 0 < nuc n;  h3 : 0 < nuJ n
  obtain ⟨θ, t0, t1, e⟩ : ∃ θ, 0 ≤ θ ∧ θ ≤ π ∧ ∀ k : ℕ, cos (k * x) = cos (k * θ) := ⟨arccos (cos x), arccos_nonneg _, arccos_le_pi _, fun k => by
    --> k : ℕ  ⊢ cos (↑k * x) = cos (↑k * arccos (cos x))
    have a := Polynomial.Chebyshev.T_real_cos (arccos (cos x)) k
    --> a : Polynomial.eval (cos (arccos (cos x))) (Polynomial.Chebyshev.T ℝ ↑k) = cos (↑↑k * arccos (cos x))
    rwa [cos_arccos (neg_one_le_cos x) (cos_le_one x), Polynomial.Chebyshev.T_real_cos, Int.cast_natCast] at a⟩
  have hβ : 0 < nut n ^ 2 / kap ^ 2 := div_pos (pow_pos h1 2) (pow_pos κ₀_pos 2)
  simp only [e]; rw [← nva_eq, ← mul_sum, abs_mul, abs_of_pos (by positivity : 0 < 4 * nuc n), nsup]; gcongr _ * ?_
  --> ⊢ |∑ i ∈ range 10, ∑ k ∈ range (nuJ n), 2 * (b_wt k * b_lam (nut n ^ 2 / kap ^ 2) k + if k = 0 then b_err (nut n ^ 2 / kap ^ 2) (nuJ n) else 0) * cos (↑k * (kap * b_z i + π / 2)) * cos (↑k * θ)| ≤ 1 + 20 * (rexp (-(nut n ^ 2 / kap ^ 2 * (7 * π / 220) ^ 2)) + 2 * b_err (nut n ^ 2 / kap ^ 2) (nuJ n) + b_img (nut n ^ 2 / kap ^ 2))
  generalize nut n ^ 2 / kap ^ 2 = β at *; generalize nuJ n = J at *; clear e
  --> β : ℝ;  hβ : 0 < β;  J : ℕ;  h3 : 0 < J
  --> ⊢ |∑ i ∈ range 10, ∑ k ∈ range J, 2 * (b_wt k * b_lam β k + if k = 0 then b_err β J else 0) * cos (↑k * (kap * b_z i + π / 2)) * cos (↑k * θ)| ≤ 1 + 20 * (rexp (-(β * (7 * π / 220) ^ 2)) + 2 * b_err β J + b_img β)
  have e : ∀ y, ∑ k ∈ range J, 2 * (b_wt k * b_lam β k + if k = 0 then b_err β J else 0) * cos (k * y) * cos (k * θ) = tau β J (θ - y) + tau β J (θ + y) + 2 * b_err β J := fun y => by
    --> y : ℝ
    --> ⊢ ∑ k ∈ range J, … * cos (↑k * y) * cos (↑k * θ) = tau β J (θ - y) + tau β J (θ + y) + 2 * b_err β J
    rw [← sum_ite_eq_of_mem' (range J) 0 (fun _ => 2 * b_err β J) (mem_range.2 h3)]
    --> ⊢ … = tau β J (θ - y) + tau β J (θ + y) + ∑ x ∈ range J, if x = 0 then 2 * b_err β J else 0
    simp only [tau, ← sum_add_distrib]; refine sum_congr rfl fun k _ => ?_
    --> k : ℕ;  x✝ : k ∈ range J
    --> ⊢ … = b_wt k * b_lam β k * cos (↑k * (θ - y)) + b_wt k * b_lam β k * cos (↑k * (θ + y)) + if k = 0 then 2 * b_err β J else 0
    split_ifs with h
    --> h : k = 0  ⊢ 2 * (b_wt k * b_lam β k + b_err β J) * cos (↑k * y) * cos (↑k * θ) = … + 2 * b_err β J
    · simp [h]; /-> ⊢ 2 * (b_wt 0 * b_lam β 0 + b_err β J) = b_wt 0 * b_lam β 0 + b_wt 0 * b_lam β 0 + 2 * b_err β J -/ ring
    --> h : ¬k = 0  ⊢ 2 * (b_wt k * b_lam β k + 0) * cos (↑k * y) * cos (↑k * θ) = … + 0
    · rw [mul_sub, mul_add (k:ℝ), cos_sub, cos_add]; /-> ⊢ … = b_wt k * b_lam β k * (cos (↑k * θ) * cos (↑k * y) + sin (↑k * θ) * sin (↑k * y)) + b_wt k * b_lam β k * (cos (↑k * θ) * cos (↑k * y) - sin (↑k * θ) * sin (↑k * y)) + 0 -/ ring
  have p := pi_pos
  --> p : 0 < π
  obtain ⟨z, rfl⟩ : ∃ z, θ = π * ((14 * z + 40) / 220) := ⟨(220 * θ / π - 40) / 14, by field_simp; /-> ⊢ θ * 220 = θ * 220 - π * 40 + π * 40 -/ ring⟩
  --> ⊢ |∑ i ∈ range 10, ∑ k ∈ range J, … * cos (↑k * (π * ((14 * z + 40) / 220)))| ≤ …
  have far : ∀ y, 7 * π / 220 ≤ |y| → exp (-(β * y ^ 2)) ≤ exp (-(β * (7 * π / 220) ^ 2)) := fun y h => by rw [← sq_abs y]; /-> y : ℝ;  h : 7 * π / 220 ≤ |y|  ⊢ rexp (-(β * |y| ^ 2)) ≤ rexp (-(β * (7 * π / 220) ^ 2)) -/ gcongr
  have E0 := exp_pos (-(β * (7 * π / 220) ^ 2))
  --> E0 : 0 < rexp (-(β * (7 * π / 220) ^ 2))
  generalize exp (-(β * (7 * π / 220) ^ 2)) = E at *
  --> E : ℝ;  far : ∀ (y : ℝ), 7 * π / 220 ≤ |y| → rexp (-(β * y ^ 2)) ≤ E;  E0 : 0 < E
  --> ⊢ … ≤ 1 + 20 * (E + 2 * b_err β J + b_img β)
  simp only [e]; refine (abs_sum_le_sum_abs _ _).trans ((sum_le_sum (g := fun a => (if a = ⌊z⌋₊ then 1 else 0) + 2 * (E + 2 * b_err β J + b_img β)) fun a ha => ?_).trans ?_); swap
  --> ⊢ ∑ i ∈ range 10, ((if i = ⌊z⌋₊ then 1 else 0) + 2 * (E + 2 * b_err β J + b_img β)) ≤ …
  · rw [sum_add_distrib, sum_ite_eq', sum_const, card_range, nsmul_eq_mul]; push_cast; /-> ⊢ (if ⌊z⌋₊ ∈ range 10 then 1 else 0) + 10 * (2 * (E + 2 * b_err β J + b_img β)) ≤ … -/ split_ifs <;> linarith
  --> a : ℕ;  ha : a ∈ range 10
  --> ⊢ |tau β J (π * ((14 * z + 40) / 220) - (kap * b_z a + π / 2)) + tau β J (π * ((14 * z + 40) / 220) + (kap * b_z a + π / 2)) + 2 * b_err β J| ≤ (if a = ⌊z⌋₊ then 1 else 0) + 2 * (E + 2 * b_err β J + b_img β)
  have a0 : 0 ≤ π * a := by positivity
  have a1 : π * a ≤ π * 9 := by gcongr; /-> ⊢ ↑a ≤ 9 -/ exact_mod_cast Nat.le_of_lt_succ (mem_range.1 ha)
  rw [show kap * b_z a + π / 2 = π * ((14 * a + 47) / 220) by unfold kap b_z; norm_num; ring]
  --> ⊢ |tau β J (π * ((14 * z + 40) / 220) - π * ((14 * ↑a + 47) / 220)) + tau β J (π * ((14 * z + 40) / 220) + π * ((14 * ↑a + 47) / 220)) + 2 * b_err β J| ≤ …
  have near : exp (-(β * (π * ((14 * z + 40) / 220) - π * ((14 * a + 47) / 220)) ^ 2)) ≤ (if a = ⌊z⌋₊ then 1 else 0) + E := by
    split_ifs with k
    --> k : a = ⌊z⌋₊  ⊢ rexp (-(β * (π * ((14 * z + 40) / 220) - π * ((14 * ↑a + 47) / 220)) ^ 2)) ≤ 1 + E
    · exact (exp_le_one_iff.2 (neg_nonpos.2 (by positivity))).trans (by linarith)
    --> k : ¬a = ⌊z⌋₊  ⊢ rexp (-(β * (π * ((14 * z + 40) / 220) - π * ((14 * ↑a + 47) / 220)) ^ 2)) ≤ 0 + E
    rw [zero_add]; refine far _ (le_abs.2 ((lt_or_gt_of_ne k).imp (fun k => ?_) fun k => ?_))
    --> k : a < ⌊z⌋₊  ⊢ 7 * π / 220 ≤ π * ((14 * z + 40) / 220) - π * ((14 * ↑a + 47) / 220)
    · have := (Nat.le_floor_iff' (Nat.succ_ne_zero a)).1 k; push_cast at this; /-> this : ↑a + 1 ≤ z -/ linarith [mul_le_mul_of_nonneg_left this p.le]
    --> k : ⌊z⌋₊ < a  ⊢ 7 * π / 220 ≤ -(π * ((14 * z + 40) / 220) - π * ((14 * ↑a + 47) / 220))
    · linarith [mul_le_mul_of_nonneg_left (Nat.lt_of_floor_lt k).le p.le]
  generalize π * ((14 * z + 40) / 220) = θ at *
  --> t0 : 0 ≤ θ;  t1 : θ ≤ π
  --> e : ∀ (y : ℝ), ∑ k ∈ range J, … * cos (↑k * θ) = tau β J (θ - y) + tau β J (θ + y) + 2 * b_err β J
  --> near : rexp (-(β * (θ - π * ((14 * ↑a + 47) / 220)) ^ 2)) ≤ (if a = ⌊z⌋₊ then 1 else 0) + E
  --> ⊢ |tau β J (θ - π * ((14 * ↑a + 47) / 220)) + tau β J (θ + π * ((14 * ↑a + 47) / 220)) + 2 * b_err β J| ≤ …
  generalize hy : π * ((14 * a + 47) / 220) = y at *
  --> y : ℝ;  hy : π * ((14 * ↑a + 47) / 220) = y
  --> near : rexp (-(β * (θ - y) ^ 2)) ≤ (if a = ⌊z⌋₊ then 1 else 0) + E
  --> ⊢ |tau β J (θ - y) + tau β J (θ + y) + 2 * b_err β J| ≤ …
  have b := tau_bounds (x := θ - y) hβ h3 (abs_le.2 ⟨by linarith, by linarith⟩)
  --> b : rexp (-(β * (θ - y) ^ 2)) ≤ tau β J (θ - y) + b_err β J ∧ tau β J (θ - y) ≤ rexp (-(β * (θ - y) ^ 2)) + b_err β J + b_img β
  have c := tau_nonneg (x := θ + y) hβ h3 (by linarith) (by linarith)
  --> c : 0 ≤ tau β J (θ + y) + b_err β J
  have d : tau β J (θ + y) ≤ E + b_err β J + b_img β := by
    rcases le_total (θ + y) π with k | k
    --> k : θ + y ≤ π
    · grw [(tau_bounds hβ h3 (abs_le.2 ⟨by linarith, k⟩)).2, far _ (le_abs.2 (.inl (by linarith)))]
    --> k : π ≤ θ + y
    · rw [← tau_reflect]; /-> ⊢ tau β J (2 * π - (θ + y)) ≤ E + b_err β J + b_img β -/ grw [(tau_bounds (x := 2 * π - (θ + y)) hβ h3 (abs_le.2 ⟨by linarith, by linarith⟩)).2, far _ (le_abs.2 (.inl (by linarith)))]
  rw [abs_of_nonneg (by linarith [b.1, exp_pos (-(β * (θ - y) ^ 2))])]; /-> ⊢ tau β J (θ - y) + tau β J (θ + y) + 2 * b_err β J ≤ (if a = ⌊z⌋₊ then 1 else 0) + 2 * (E + 2 * b_err β J + b_img β) -/ linarith [b.2]

lemma abs_vS (t : ℕ) (θ : ℝ) : |vS t θ| ≤ vl1 t := by
  have l : |vS t θ| ≤ vl0 t := abs_ser ..
  unfold vl1; split_ifs with h; swap; /-> h : ¬((t < NN ∨ t = NT) ∧ 0 < nut (min t NN) ∧ 0 < nuc (min t NN) ∧ 0 < nuJ (min t NN))  ⊢ |vS t θ| ≤ vl0 t -/ exact l
  --> h : (t < NN ∨ t = NT) ∧ 0 < nut (min t NN) ∧ 0 < nuc (min t NN) ∧ 0 < nuJ (min t NN)
  --> ⊢ |vS t θ| ≤ min (vl0 t) (nsup (min t NN))
  refine le_min l (le_trans (le_of_eq ?_) (nva_abs h.2 θ))
  --> ⊢ |vS t θ| = |∑ k ∈ range (nuJ (min t NN)), nva (min t NN) k * cos (↑k * θ)|
  rcases h.1 with k | rfl
  --> k : t < NN
  · simp [vS_eq, vJ, va0, vph, tr, k, not_le.2 k, k.le]
  --> l : |vS NT θ| ≤ vl0 NT
  --> h : (NT < NN ∨ NT = NT) ∧ 0 < nut (min NT NN) ∧ 0 < nuc (min NT NN) ∧ 0 < nuJ (min NT NN)
  --> ⊢ |vS NT θ| = |∑ k ∈ range (nuJ (min NT NN)), nva (min NT NN) k * cos (↑k * θ)|
  · have a : ¬NT < NN := by unfold NT; /-> ⊢ ¬NN + NH + NU < NN -/ omega
    have b : ¬NT < NN + NH := by unfold NT; /-> ⊢ ¬NN + NH + NU < NN + NH -/ omega
    simp [vS_eq, vJ, va0, vph, tr, a, b, not_lt.1 a]
lemma vl1_nonneg (t : ℕ) : 0 ≤ vl1 t := (abs_nonneg _).trans (abs_vS t 0)

lemma Vr_eq (p : ℝ × ℝ) : Vr p = exp (-(nut NN ^ 2 / 750 * p.1)) / √p.1 * ∑ k ∈ range (nuJ NN), nva NN k * cos (k * p.2) := by
  have a : ¬NT < NN := by unfold NT; omega
  have b : ¬NT < NN + NH := by unfold NT; omega
  simp [Vr, vS_eq, vJ, va0, vph, tr, a, b]

variable (H : Fr.Facts) (O : Ob.Facts)
include H O

lemma Vr_nonneg {p : ℝ × ℝ} (h : p.2 ∈ Set.Ioc 0 π) : 0 ≤ Vr p := by
  have k := O.1.1 NN (by omega); have := k.2.1
  --> k : 0 < nut NN ∧ 0 < nuc NN ∧ 0 < nuJ NN;  this : 0 < nuc NN
  rw [Vr_eq]; /-> ⊢ 0 ≤ rexp (-(nut NN ^ 2 / 750 * p.1)) / √p.1 * ∑ k ∈ range (nuJ NN), nva NN k * cos (↑k * p.2) -/ exact mul_nonneg (by positivity) (le_trans (by positivity) (nva_ge k h))

lemma abs_Vt {t : ℕ} {p : ℝ × ℝ} (hu : 0 ≤ p.1) : |Vt (NN + t) p| ≤ gsup (NN + t) * vl1 (NN + t) ∨ ¬t < NH + NU := by
  refine or_iff_not_imp_right.2 fun ht => ?_
  --> ht : ¬¬t < NH + NU  ⊢ |Vt (NN + t) p| ≤ gsup (NN + t) * vl1 (NN + t)
  have U := (O.2.1 (NN + t) (by unfold NT; omega)).1
  --> U : 0 ≤ gU (NN + t)
  have b := gb_nonneg (NN + t)
  --> b : 0 ≤ gb (NN + t)
  have : |gR (NN + t) p.1| ≤ gsup (NN + t) := by
    rw [gR, if_neg (by omega), sum_mul]; refine (abs_sum_le_sum_abs _ _).trans (sum_le_sum fun k hk => ?_)
    --> k : ℕ;  hk : k ∈ range (gK (NN + t))
    --> ⊢ |gA (NN + t) k * p.1 ^ k * (stair (gZ (NN + t)) p.1 ^ gP (NN + t) * rexp (-(gb (NN + t) * p.1)))| ≤ |gA (NN + t) k| * if k = 0 then 1 else min (gU (NN + t) ^ k) ((↑k / gb (NN + t) * rexp (-1)) ^ k)
    rw [mul_assoc, abs_mul]; gcongr
    --> ⊢ |p.1 ^ k * …| ≤ …
    have e1 := exp_le_one_iff.2 (neg_nonpos.2 (mul_nonneg b hu))
    --> e1 : rexp (-(gb (NN + t) * p.1)) ≤ 1
    by_cases c : p.1 ≤ gU (NN + t); swap; /-> c : ¬p.1 ≤ gU (NN + t) -/ · rw [stair_far (O.2.1 (NN + t) (by unfold NT; omega)).2.2 (not_le.1 c), zero_mul, mul_zero, abs_zero]; /-> ⊢ 0 ≤ if k = 0 then 1 else min (gU (NN + t) ^ k) ((↑k / gb (NN + t) * rexp (-1)) ^ k) -/ positivity
    --> c : p.1 ≤ gU (NN + t)
    have s0 := stair_nonneg (gZ (NN + t)) p.1
    --> s0 : 0 ≤ stair (gZ (NN + t)) p.1
    rw [abs_of_nonneg (by positivity)]; grw [pow_le_one₀ s0 (stair_le ..), one_mul]; split_ifs with k0
    --> k0 : k = 0  ⊢ p.1 ^ k * rexp (-(gb (NN + t) * p.1)) ≤ 1
    · simpa [k0] using e1
    --> k0 : ¬k = 0
    --> ⊢ p.1 ^ k * rexp (-(gb (NN + t) * p.1)) ≤ min (gU (NN + t) ^ k) ((↑k / gb (NN + t) * rexp (-1)) ^ k)
    refine le_min (by grw [e1, c, mul_one]) ?_
    --> ⊢ p.1 ^ k * rexp (-(gb (NN + t) * p.1)) ≤ (↑k / gb (NN + t) * rexp (-1)) ^ k
    have th : t < NH := by simp only [gK, mem_range] at hk; /-> hk : k < if NN + t < NN + NH then KF else 1 -/ split_ifs at hk <;> omega
    have b : 0 < gb (NN + t) := by have := (H.2.2.1 _ (O.1.2.1 t th)).1; simp [gb, th]; /-> this : 0 < kt (hT t)  ⊢ 0 < kt (hT t) ^ 2 -/ positivity
    have k1 : (0:ℝ) < k := by exact_mod_cast Nat.pos_of_ne_zero k0
    rw [show -(gb (NN + t) * p.1) = k * -(gb (NN + t) * p.1 / k) by field_simp, exp_nat_mul, ← mul_pow]; gcongr ?_ ^ _
    --> ⊢ p.1 * rexp (-(gb (NN + t) * p.1 / ↑k)) ≤ ↑k / gb (NN + t) * rexp (-1)
    calc _ = k / gb (NN + t) * ((gb (NN + t) * p.1 / k - 1 + 1) * exp (-(gb (NN + t) * p.1 / k))) := by field_simp; /-> ⊢ p.1 * gb (NN + t) = p.1 * gb (NN + t) - ↑k + ↑k -/ ring
      _ ≤ _ := by grw [add_one_le_exp, ← exp_add]; ring_nf; /-> ⊢ ↑k * (gb (NN + t))⁻¹ * rexp (-1) ≤ ↑k * (gb (NN + t))⁻¹ * rexp (-1) -/ rfl
  rw [Vt, abs_mul]; /-> ⊢ |gR (NN + t) p.1| * |vS (NN + t) p.2| ≤ gsup (NN + t) * vl1 (NN + t) -/ exact mul_le_mul this (abs_vS ..) (abs_nonneg _) ((abs_nonneg _).trans this)

lemma abs_rest {p : ℝ × ℝ} (hu : 0 ≤ p.1) : |∑ t ∈ range (NH + NU), Vt (NN + t) p| ≤ Ccr - rv 7 := by
  rw [Ccr, add_sub_cancel_left]; /-> ⊢ |∑ t ∈ range (NH + NU), Vt (NN + t) p| ≤ ∑ t ∈ range (NH + NU), gsup (NN + t) * vl1 (NN + t) -/ exact (abs_sum_le_sum_abs _ _).trans (sum_le_sum fun t ht => (abs_Vt H O hu).resolve_right (by simpa using ht))

omit H O in
lemma abs_nuc (p : ℝ × ℝ) {u : ℝ} (h : u ≤ p.1) : |∑ t ∈ range NN, Vt t p| ≤ ∑ t ∈ range NN, vl1 t * exp (-(gb t * u)) :=
  (abs_sum_le_sum_abs _ _).trans (sum_le_sum fun t ht => by
    --> ⊢ |Vt t p| ≤ vl1 t * rexp (-(gb t * u))
    have := gb_nonneg t; have := vl1_nonneg t
    --> this✝ : 0 ≤ gb t;  this : 0 ≤ vl1 t
    rw [Vt, gR, if_pos (mem_range.1 ht), mul_comm, abs_mul, abs_exp]; gcongr; /-> ⊢ |vS t p.2| ≤ vl1 t -/ exact abs_vS ..)

omit H O in
lemma Vr_le (p : ℝ × ℝ) {u : ℝ} (h : u ≤ p.1) : Vr p ≤ vl1 NT * exp (-(nut NN ^ 2 / 750 * u)) / √p.1 := by
  have := vl1_nonneg NT
  --> this : 0 ≤ vl1 NT
  rw [Vr, mul_comm, mul_div_assoc']; gcongr; /-> ⊢ vS NT p.2 ≤ vl1 NT -/ exact (le_abs_self _).trans (abs_vS ..)

lemma V_crude {p : ℝ × ℝ} (h : 0 < p.1) : -(Ccr + Zcr / √p.1) ≤ ∑ t ∈ range NT, Vt t p - 5 / 4 * Vr p := by
  obtain ⟨-, z, m0, m1, ck⟩ := O.2.2.1
  --> z : 0 ≤ rv 8;  m0 : mesh 0 0 = 0;  m1 : mesh 0 12000 = 0
  --> ck : ∀ i < 12000, -rv 7 ≤ cellC (mesh 0 i) (mesh 0 (i + 1)) 0 + ∑ k ∈ range 3, min 0 (cellC (mesh 0 i) (mesh 0 (i + 1)) (k + 1))
  have a := Minorant.le (g := mesh 0) (n := 3) ((minorant_poles 0 (rv 8) (.inr ⟨rfl, z⟩)).add (.sum fun t (_ : t < NN) => minorant_gaussian (-vl1 t) (gb_nonneg t))) ck
    (by norm_num) m0.ge (sqrt_pos.2 h) (m0.trans_le (sqrt_nonneg _)) (.inl m1)
  --> a : -rv 7 ≤ 0 / √p.1 ^ 2 + rv 8 / √p.1 + ∑ j ∈ range NN, -vl1 j * rexp (-gb j * √p.1 ^ 2)
  simp only [sq_sqrt h.le, neg_mul, sum_neg_distrib, zero_div] at a
  --> a : -rv 7 ≤ 0 + rv 8 / √p.1 + -∑ x ∈ range NN, vl1 x * rexp (-(gb x * p.1))
  have b := Vr_le p h.le; simp only [mul_zero, neg_zero, exp_zero, mul_one] at b
  --> b : Vr p ≤ vl1 NT / √p.1
  rw [sum_NT, Zcr, add_div, mul_div_assoc]; norm_num1
  --> ⊢ -(Ccr + (rv 8 / √p.1 + 5 / 4 * (vl1 NT / √p.1))) ≤ ∑ t ∈ range NN, Vt t p + ∑ t ∈ range (NH + NU), Vt (NN + t) p - 5 / 4 * Vr p
  linarith [(abs_le.1 (abs_nuc p le_rfl)).1, (abs_le.1 (abs_rest H O h.le)).1]

lemma Zcr_nonneg : 0 ≤ Zcr := by have := O.2.2.1.2.1; have := vl1_nonneg NT; unfold Zcr; /-> this✝ : 0 ≤ rv 8;  this : 0 ≤ vl1 NT  ⊢ 0 ≤ rv 8 + 1.25 * vl1 NT -/ positivity

def Pc (c : ℕ) := range (N1 c) ×ˢ range (2 * nh1 (ccl c))
def fill (c : ℕ) (ψ : ℕ × ℕ → ℝ) : ℝ := ∑ e ∈ range 2, ∑ k ∈ range (gn c e), (∑ y ∈ range (N1 c) ×ˢ range (nh1 (ccl c)), gvd (go c e + k) y.1 y.2 * ψ (y.1, 2 * y.2 + e)) ^ 2

omit H O in
lemma sum_par (c : ℕ) (G : ℕ × ℕ → ℝ) : ∑ x ∈ Pc c, G x = ∑ e ∈ range 2, ∑ y ∈ range (N1 c) ×ˢ range (nh1 (ccl c)), G (y.1, 2 * y.2 + e) := by
  simp [Pc, sum_product, sum_two, sum_range_succ, sum_add_distrib]

lemma toep_odd {c q p : ℕ} (hc : c < Mt) (hq : q < 2 * nh1 (ccl c)) (hp : p < 2 * nh1 (ccl c)) (h : q % 2 ≠ p % 2) {t : ℕ} (ht : t ≤ NT) :
    toep (vc1 t) q p = 0 ∧ (t < NT → toep (vc2 · t) q p = 0) := by
  obtain ⟨a, b⟩ := O.2.2.2.2.1
  --> a : ∀ t < NT + 1, ∀ l < iv 24, vc1 t (2 * l + 1) = 0 ∧ (t = NT ∨ vc2 (2 * l + 1) t = 0)
  --> b : ∀ c < Mt, 2 * nh1 (ccl c) ≤ iv 24
  have b := b c hc
  --> b : 2 * nh1 (ccl c) ≤ iv 24
  have a1 := a t (by omega) ((q + p) / 2) (by omega)
  --> a1 : vc1 t (2 * ((q + p) / 2) + 1) = 0 ∧ (t = NT ∨ vc2 (2 * ((q + p) / 2) + 1) t = 0)
  have a2 := a t (by omega) (b_dist q p / 2) (by unfold b_dist; /-> ⊢ (q - p + (p - q)) / 2 < iv 24 -/ omega)
  --> a2 : vc1 t (2 * (b_dist q p / 2) + 1) = 0 ∧ (t = NT ∨ vc2 (2 * (b_dist q p / 2) + 1) t = 0)
  rw [show 2 * ((q + p) / 2) + 1 = q + p by omega] at a1
  --> a1 : vc1 t (q + p) = 0 ∧ (t = NT ∨ vc2 (q + p) t = 0)
  rw [show 2 * (b_dist q p / 2) + 1 = b_dist q p by unfold b_dist; omega] at a2
  --> a2 : vc1 t (b_dist q p) = 0 ∧ (t = NT ∨ vc2 (b_dist q p) t = 0)
  exact ⟨by simp [toep, a1.1, a2.1], fun k => by simp [toep, a1.2.resolve_left k.ne, a2.2.resolve_left k.ne]⟩

def MM (c : ℕ) (μ v : ℕ → ℝ) (x y : ℕ × ℕ) : ℝ := lmat μ (b_dist c cZ) x.1 (b_dist c cZ) y.1 (b_dist c cZ) * toep v x.2 y.2

lemma HV_eq {c : ℕ} (hc : c < Mt) {x y} (hx : x ∈ Pc c) (hy : y ∈ Pc c) : HV c x.1 x.2 y.1 y.2 =
    ∑ t ∈ range NT, (MM c (gm1 t) (vc1 t) x y - wT c t * MM c (gm2 t) (vc2 · t) x y +
      ∑ i ∈ Pc c, (if keep c t = 1 then wT c t else 0) * (MM c (gm1 t) (vc1 t) x i * MM c (gm1 t) (vc1 t) y i)) - 5 * MM c gm3 (vc1 NT) x y := by
  simp only [Pc, mem_product, mem_range] at hx hy
  --> hx : x.1 < N1 c ∧ x.2 < 2 * nh1 (ccl c);  hy : y.1 < N1 c ∧ y.2 < 2 * nh1 (ccl c)
  have X := (O.2.2.2.1 c hc).1
  --> X : ∀ s < N1 c, xdec (ro c + s) 0 = c ∧ xdec (ro c + s) 1 = s
  have g1 : ∀ s < N1 c, ∀ z < N1 c, ∀ t, G1 (ro c + s) z t = lmat (gm1 t) (b_dist c cZ) s (b_dist c cZ) z (b_dist c cZ) := fun s hs z hz t => by
    --> s : ℕ;  hs : s < N1 c;  z : ℕ;  hz : z < N1 c;  t : ℕ
    --> ⊢ G1 (ro c + s) z t = lmat (gm1 t) (b_dist c cZ) s (b_dist c cZ) z (b_dist c cZ)
    simp only [G1, lcX, X s hs, X z hz, hz, if_true, lmat]
  have zz : ∀ t, ZZ (ccl c) x.2 y.2 t = ∑ k ∈ range (2 * nh1 (ccl c)), toep (vc1 t) x.2 k * toep (vc1 t) y.2 k ∨ ¬t < NT := fun t => or_iff_not_imp_right.2 fun ht => by
    --> t : ℕ;  ht : ¬¬t < NT
    --> ⊢ ZZ (ccl c) x.2 y.2 t = ∑ k ∈ range (2 * nh1 (ccl c)), toep (vc1 t) x.2 k * toep (vc1 t) y.2 k
    rw [sum_two, ZZ, ite_sum_zero]; refine sum_congr rfl fun k hk => ?_
    --> k : ℕ;  hk : k ∈ range (nh1 (ccl c))
    --> ⊢ (if x.2 < 2 * nh1 (ccl c) ∧ y.2 < 2 * nh1 (ccl c) ∧ x.2 % 2 = y.2 % 2 then Z1 t x.2 (2 * k + x.2 % 2) * Z1 t y.2 (2 * k + x.2 % 2) else 0) = toep (vc1 t) x.2 (2 * k) * toep (vc1 t) y.2 (2 * k) + toep (vc1 t) x.2 (2 * k + 1) * toep (vc1 t) y.2 (2 * k + 1)
    have hk := mem_range.1 hk
    --> hk : k < nh1 (ccl c)
    have z : ∀ q < 2 * nh1 (ccl c), (q % 2 = 0 ∧ toep (vc1 t) q (2 * k + 1) = 0) ∨ (q % 2 = 1 ∧ toep (vc1 t) q (2 * k) = 0) := fun q hq =>
      (Nat.mod_two_eq_zero_or_one q).imp (fun h => ⟨h, (toep_odd H O hc hq (by omega) (by omega) (by omega)).1⟩) fun h => ⟨h, (toep_odd H O hc hq (by omega) (by omega) (by omega)).1⟩
    rcases z _ hx.2 with a | a <;> rcases z _ hy.2 with b | b <;> simp [a, b, hx, hy, show Z1 t = toep (vc1 t) from rfl]
  rw [HV, sum_add_distrib, add_sub_right_comm]; congr 1
  --> ⊢ nqq x.2 y.2 * (TH (ro c + x.1) y.1 (x.2 + y.2) + TH (ro c + x.1) y.1 (b_dist x.2 y.2)) = ∑ x_1 ∈ range NT, (MM c (gm1 x_1) (vc1 x_1) x y - wT c x_1 * MM c (gm2 x_1) (fun x => vc2 x x_1) x y) - 5 * MM c gm3 (vc1 NT) x y
  · simp only [TH, g1 _ hx.1 _ hy.1, G2, G3, lcX, X _ hx.1, X _ hy.1, hy.1, if_true, ← lmat.eq_def]
    rw [sub_add_sub_comm, mul_sub, ← sum_add_distrib, mul_sum]; simp only [MM, toep, nqq]; congr 1
    · sumc; /-> a✝ : i✝ ∈ range NT  ⊢ (long) -/ ring
    --> ⊢ b_nq x.2 * b_nq y.2 / 2 * (5 * (lmat gm3 (b_dist c cZ) x.1 (b_dist c cZ) y.1 (b_dist c cZ) * vc1 NT (x.2 + y.2)) + 5 * (lmat gm3 (b_dist c cZ) x.1 (b_dist c cZ) y.1 (b_dist c cZ) * vc1 NT (b_dist x.2 y.2))) = 5 * (lmat gm3 (b_dist c cZ) x.1 (b_dist c cZ) y.1 (b_dist c cZ) * (b_nq x.2 * b_nq y.2 / 2 * (vc1 NT (x.2 + y.2) + vc1 NT (b_dist x.2 y.2))))
    · ring
  --> ⊢ (∑ t ∈ range NT, if keep c t = 1 then GG (ro c + x.1) y.1 t * ZZ (ccl c) x.2 y.2 t else 0) = ∑ x_1 ∈ range NT, ∑ i ∈ Pc c, (if keep c x_1 = 1 then wT c x_1 else 0) * (MM c (gm1 x_1) (vc1 x_1) x i * MM c (gm1 x_1) (vc1 x_1) y i)
  · refine sum_congr rfl fun t ht => ?_
    --> t : ℕ;  ht : t ∈ range NT
    --> ⊢ (if keep c t = 1 then … else 0) = ∑ i ∈ Pc c, (if keep c t = 1 then wT c t else 0) * (MM c (gm1 t) (vc1 t) x i * MM c (gm1 t) (vc1 t) y i)
    split_ifs; swap; /-> h✝ : ¬keep c t = 1  ⊢ 0 = ∑ x_1 ∈ Pc c, 0 * (MM c (gm1 t) (vc1 t) x x_1 * MM c (gm1 t) (vc1 t) y x_1) -/ simp
    --> h✝ : keep c t = 1
    --> ⊢ … = ∑ x_1 ∈ Pc c, wT c t * (MM c (gm1 t) (vc1 t) x x_1 * MM c (gm1 t) (vc1 t) y x_1)
    simp only [GG, X _ hx.1, hy.1, if_true]
    --> ⊢ (wT c t * ∑ x_1 ∈ range (N1 c), G1 (ro c + x.1) x_1 t * G1 (ro c + y.1) x_1 t) * ZZ (ccl c) x.2 y.2 t = …
    rw [(zz t).resolve_right (by simpa using ht), mul_assoc, sum_mul_sum, Pc, sum_product]; simp only [mul_sum]
    --> ⊢ ∑ x_1 ∈ range (N1 c), ∑ i ∈ range (2 * nh1 (ccl c)), wT c t * (… * (toep (vc1 t) x.2 i * toep (vc1 t) y.2 i)) = ∑ x_1 ∈ range (N1 c), ∑ y_1 ∈ range (2 * nh1 (ccl c)), wT c t * (MM c (gm1 t) (vc1 t) x (x_1, y_1) * MM c (gm1 t) (vc1 t) y (x_1, y_1))
    refine sum_congr rfl fun k hk => sum_congr rfl fun _ _ => ?_
    --> k : ℕ;  hk : k ∈ range (N1 c);  x✝ : x✝¹ ∈ range (2 * nh1 (ccl c))
    --> ⊢ wT c t * (G1 (ro c + x.1) k t * G1 (ro c + y.1) k t * (toep (vc1 t) x.2 x✝¹ * toep (vc1 t) y.2 x✝¹)) = wT c t * (MM c (gm1 t) (vc1 t) x (k, x✝¹) * MM c (gm1 t) (vc1 t) y (k, x✝¹))
    rw [g1 _ hx.1 _ (mem_range.1 hk), g1 _ hy.1 _ (mem_range.1 hk)]; simp only [MM]; /-> ⊢ wT c t * (lmat (gm1 t) (b_dist c cZ) x.1 (b_dist c cZ) k (b_dist c cZ) * lmat (gm1 t) (b_dist c cZ) y.1 (b_dist c cZ) k (b_dist c cZ) * …) = wT c t * (lmat (gm1 t) (b_dist c cZ) x.1 (b_dist c cZ) k (b_dist c cZ) * toep (vc1 t) x.2 x✝¹ * (lmat (gm1 t) (b_dist c cZ) y.1 (b_dist c cZ) k (b_dist c cZ) * toep (vc1 t) y.2 x✝¹)) -/ ring

lemma HH_psd {c : ℕ} (hc : c < Mt) (ψ : ℕ × ℕ → ℝ) : 0 ≤ ∑ x ∈ Pc c, (ener (κ₀ ^ 2 / 2) (c - cZ) x - muE - pen c x.1 x.2) * ψ x ^ 2 +
    QQ (fun x y => HV c x.1 x.2 y.1 y.2 + HR c x.1 x.2 y.1 y.2) (Pc c) (Pc c) ψ + fill c ψ := by
  rw [QQ, sum_par, sum_par, fill, ← sum_add_distrib, ← sum_add_distrib]; refine sum_nonneg fun e he => ?_
  --> e : ℕ;  he : e ∈ range 2  ⊢ (long)
  have he2 := mem_range.1 he
  --> he2 : e < 2  ⊢ (long)
  have p : psd (N1 c * nh1 (ccl c)) fun i j => HH c e (i / nh1 (ccl c)) (i % nh1 (ccl c)) (j / nh1 (ccl c)) (j % nh1 (ccl c)) := by
    rcases O.2.2.2.2.2.2.2.2.1 c hc with rfl | h
    --> hc : cZ < Mt
    --> ⊢ psd (N1 cZ * nh1 (ccl cZ)) fun i j => HH cZ e (i / nh1 (ccl cZ)) (i % nh1 (ccl cZ)) (j / nh1 (ccl cZ)) (j % nh1 (ccl cZ))
    exacts [O.2.2.2.2.2.2.2.1 e he2, h e he2]
  have p := p fun i => ψ (i / nh1 (ccl c), 2 * (i % nh1 (ccl c)) + e)
  --> p : 0 ≤ ∑ i ∈ range (N1 c * nh1 (ccl c)), ∑ j ∈ range (N1 c * nh1 (ccl c)), ψ (i / nh1 (ccl c), 2 * (i % nh1 (ccl c)) + e) * (fun i j => …) i j * ψ (j / nh1 (ccl c), 2 * (j % nh1 (ccl c)) + e)
  --> ⊢ (long)
  have dm : ∀ G : ℕ × ℕ → ℝ, ∑ y ∈ range (N1 c) ×ˢ range (nh1 (ccl c)), G y = ∑ i ∈ range (N1 c * nh1 (ccl c)), G (i / nh1 (ccl c), i % nh1 (ccl c)) := fun G => by
    --> G : ℕ × ℕ → ℝ
    --> ⊢ ∑ y ∈ range (N1 c) ×ˢ range (nh1 (ccl c)), G y = ∑ i ∈ range (N1 c * nh1 (ccl c)), G (i / nh1 (ccl c), i % nh1 (ccl c))
    rw [sum_product, sum_range_div_mod _ _ fun a b => G (a, b)]
  have p : 0 ≤ ∑ x ∈ range (N1 c) ×ˢ range (nh1 (ccl c)), ∑ y ∈ range (N1 c) ×ˢ range (nh1 (ccl c)), ψ (x.1, 2 * x.2 + e) * HH c e x.1 x.2 y.1 y.2 * ψ (y.1, 2 * y.2 + e) := by
    simpa only [dm] using p
  have sq := sum_sq_sum (range (gn c e)) (range (N1 c) ×ˢ range (nh1 (ccl c))) (fun _ => 1) (fun k y => gvd (go c e + k) y.1 y.2) fun y => ψ (y.1, 2 * y.2 + e)
  --> sq : ∑ i ∈ range (gn c e), 1 * (∑ p ∈ range (N1 c) ×ˢ range (nh1 (ccl c)), gvd (go c e + i) p.1 p.2 * ψ (p.1, 2 * p.2 + e)) ^ 2 = ∑ p ∈ range (N1 c) ×ˢ range (nh1 (ccl c)), ∑ q ∈ range (N1 c) ×ˢ range (nh1 (ccl c)), (ψ (p.1, 2 * p.2 + e) * ∑ i ∈ range (gn c e), 1 * (gvd (go c e + i) p.1 p.2 * gvd (go c e + i) q.1 q.2)) * ψ (q.1, 2 * q.2 + e)
  --> ⊢ (long)
  simp only [one_mul] at sq
  --> sq : ∑ x ∈ range (gn c e), (∑ p ∈ range (N1 c) ×ˢ range (nh1 (ccl c)), gvd (go c e + x) p.1 p.2 * ψ (p.1, 2 * p.2 + e)) ^ 2 = ∑ x ∈ range (N1 c) ×ˢ range (nh1 (ccl c)), ∑ x_1 ∈ range (N1 c) ×ˢ range (nh1 (ccl c)), (ψ (x.1, 2 * x.2 + e) * ∑ x_2 ∈ range (gn c e), gvd (go c e + x_2) x.1 x.2 * gvd (go c e + x_2) x_1.1 x_1.2) * ψ (x_1.1, 2 * x_1.2 + e)
  --> ⊢ (long)
  rw [sq, ← sum_add_distrib, ← sum_add_distrib]; refine p.trans_eq (sum_congr rfl fun x hx => ?_)
  --> x : ℕ × ℕ;  hx : x ∈ range (N1 c) ×ˢ range (nh1 (ccl c))  ⊢ (long)
  rw [sum_par, sum_eq_single_of_mem e he fun d hd n => sum_eq_zero fun y hy => ?_]
  · rw [← sum_ite_eq_of_mem _ x (fun y => (ener (κ₀ ^ 2 / 2) (c - cZ) (x.1, 2 * x.2 + e) - muE - pen c x.1 (2 * x.2 + e)) * ψ (x.1, 2 * x.2 + e) ^ 2) hx,
      ← sum_add_distrib, ← sum_add_distrib]
    refine sum_congr rfl fun y _ => ?_
    --> y : ℕ × ℕ;  x✝ : y ∈ range (N1 c) ×ˢ range (nh1 (ccl c))  ⊢ (long)
    simp only [HH, ← Prod.ext_iff, ener, show (-((c:ℤ) - cZ)).toNat = cZ - c by omega, show κ₀ = kap from rfl]
    split_ifs with h; subst h; ring; /-> h : ¬x = y  ⊢ (long) -/ ring
  --> d : ℕ;  hd : d ∈ range 2;  n : d ≠ e;  y : ℕ × ℕ;  hy : y ∈ range (N1 c) ×ˢ range (nh1 (ccl c))
  --> ⊢ ψ (x.1, 2 * x.2 + e) * (HV c (x.1, 2 * x.2 + e).1 (x.1, 2 * x.2 + e).2 (y.1, 2 * y.2 + d).1 (y.1, 2 * y.2 + d).2 + HR c (x.1, 2 * x.2 + e).1 (x.1, 2 * x.2 + e).2 (y.1, 2 * y.2 + d).1 (y.1, 2 * y.2 + d).2) * ψ (y.1, 2 * y.2 + d) = 0
  · simp only [mem_product, mem_range] at hx hy hd
    --> hx : x.1 < N1 c ∧ x.2 < nh1 (ccl c);  hy : y.1 < N1 c ∧ y.2 < nh1 (ccl c);  hd : d < 2
    have z := fun t => toep_odd H O hc (q := 2 * x.2 + e) (p := 2 * y.2 + d) (by omega) (by omega) (by omega) (t := t)
    --> z : ∀ t ≤ NT, toep (vc1 t) (2 * x.2 + e) (2 * y.2 + d) = 0 ∧ (t < NT → toep (fun x => vc2 x t) (2 * x.2 + e) (2 * y.2 + d) = 0)
    rw [HV_eq H O hc (by simp [Pc]; omega) (by simp [Pc]; omega), sum_eq_zero fun t ht => ?_]
    --> ⊢ ψ (x.1, 2 * x.2 + e) * (0 - 5 * MM c gm3 (vc1 NT) (x.1, 2 * x.2 + e) (y.1, 2 * y.2 + d) + …) * ψ (y.1, 2 * y.2 + d) = 0
    · simp [MM, (z _ le_rfl).1, HR, RowD, show ¬(2 * y.2 + d + (2 * x.2 + e)) % 2 = 0 by omega]
    --> t : ℕ;  ht : t ∈ range NT
    --> ⊢ MM c (gm1 t) (vc1 t) (x.1, 2 * x.2 + e) (y.1, 2 * y.2 + d) - wT c t * MM c (gm2 t) (fun x => vc2 x t) (x.1, 2 * x.2 + e) (y.1, 2 * y.2 + d) + ∑ i ∈ Pc c, (if keep c t = 1 then wT c t else 0) * (MM c (gm1 t) (vc1 t) (x.1, 2 * x.2 + e) i * MM c (gm1 t) (vc1 t) (y.1, 2 * y.2 + d) i) = 0
    have ht := mem_range.1 ht
    --> ht : t < NT
    rw [sum_eq_zero fun i hi => ?_]; /-> ⊢ MM c (gm1 t) (vc1 t) (x.1, 2 * x.2 + e) (y.1, 2 * y.2 + d) - wT c t * MM c (gm2 t) (fun x => vc2 x t) (x.1, 2 * x.2 + e) (y.1, 2 * y.2 + d) + 0 = 0 -/ · simp [MM, (z t ht.le).1, (z t ht.le).2 ht]
    --> i : ℕ × ℕ;  hi : i ∈ Pc c
    have hi := mem_range.1 (mem_product.1 hi).2
    --> hi : i.2 < 2 * nh1 (ccl c)
    by_cases k : i.2 % 2 = e
    --> k : i.2 % 2 = e
    · simp [MM, (toep_odd H O hc (q := 2 * y.2 + d) (by omega) hi (by omega) ht.le).1]
    --> k : ¬i.2 % 2 = e
    · simp [MM, (toep_odd H O hc (q := 2 * x.2 + e) (by omega) hi (by omega) ht.le).1]

variable {W : ℝ × ℝ → ℝ} (hW : Measurable W) {C : ℝ} (hC : ∀ p, |W p| ≤ C) (hV : ∀ p, 0 < p.1 → p.2 ∈ Set.Ioc 0 π → Vf p ≤ W p)
include hW hC hV

lemma chan_main {c N : ℕ} (hc : c < Mt) (hN : N1 c + 2 * nh1 (ccl c) + 160 ≤ N) (ψ : ℕ × ℕ → ℝ) :
    0 ≤ chan (κ₀ ^ 2 / 2) W N (c - cZ) ψ + (if c < MC then qc N c ψ else 0) + fill c ψ := by
  have hP : Pc c ⊆ sq' N := product_subset_product (range_mono (by omega)) (range_mono (by omega))
  obtain ⟨-, hw, hη⟩ := O.2.2.2.1 c hc
  --> hw : ∀ t < NT, 0 < wT c t;  hη : 0 < eta c
  obtain ⟨-, hL, hg⟩ := O.2.2.2.2.2.1
  --> hL : ∀ c < MC, NL c ≤ N1 c ∧ 80 ≤ nh1 (ccl c)
  --> hg : ∀ c < Mt, Zcr * eta c / (↑(b_dist c cZ) + 1 / 2) ≤ 1500 ∧ 0 ≤ gap c (N1 c) 0 ∧ 0 ≤ gap c 0 (2 * nh1 (ccl c))
  have M1 : ∀ t ∈ range NT, HasM (b_dist c cZ) (Vt t) (MM c (gm1 t) (vc1 t)) := fun t ht =>
    hasM_tens (mom_g1 (O.2.1 t (mem_range.1 ht)).2.2) (cont_ser ..) (ser_co1 _ _ _) _
  have M2 : ∀ t ∈ range NT, HasM (b_dist c cZ) (fun p => Vt t p ^ 2) (MM c (gm2 t) (vc2 · t)) := fun t ht => by
    --> t : ℕ;  ht : t ∈ range NT  ⊢ HasM (b_dist c cZ) (fun p => Vt t p ^ 2) (MM c (gm2 t) fun x => vc2 x t)
    simp only [Vt, mul_pow]; /-> ⊢ HasM (b_dist c cZ) (fun p => gR t p.1 ^ 2 * vS t p.2 ^ 2) (MM c (gm2 t) fun x => vc2 x t) -/ exact hasM_tens (v := fun θ => vS t θ ^ 2) (mom_g2 (O.2.1 t (mem_range.1 ht)).2.2) ((cont_ser ..).pow 2) (ser_co2 _ _ _) _
  have M3 : HasM (b_dist c cZ) Vr (MM c gm3 (vc1 NT)) := hasM_tens (mom_half (by positivity)) (cont_ser ..) (ser_co1 _ _ _) _
  obtain ⟨A, hA, lA⟩ := hardy2 (b_dist c cZ) (sdiff_subset (s := sq' N) (t := Pc c)) ψ (Zcr_nonneg H O) hη Ccr
  --> A : ℝ;  hA : HasI ρ (fun p => (Ccr + Zcr / √p.1) * FS (b_dist c cZ) (sq' N \ Pc c) ψ p ^ 2) A
  --> lA : A ≤ ∑ x ∈ sq' N \ Pc c, (Ccr + hcost Zcr (eta c) (b_dist c cZ) x.1) * ψ x ^ 2
  have s1 := ((((HasI.sum _ fun t ht => ((M1 t ht).qq (Pc c) (Pc c) ψ).add (((M1 t ht).qq (Pc c) (sq' N \ Pc c) ψ).mul 2)).sub ((M3.qq (Pc c) (Pc c) ψ).mul 5)).sub hA).sub
    ((norm_FS (b_dist c cZ) (sq' N) ψ).mul muE)).le (HasM.qq (hasI_mat hW (.of_forall hC) (b_dist c cZ) (b_dist c cZ)) (sq' N) (sq' N) ψ) (ae_ρ.mono fun p hp => by
      --> p : ℝ × ℝ;  hp : 0 < p.1 ∧ p.2 ∈ Set.Ioc 0 π
      --> ⊢ ∑ i ∈ range NT, (Vt i p * (FS (b_dist c cZ) (Pc c) ψ p * FS (b_dist c cZ) (Pc c) ψ p) + 2 * (Vt i p * (FS (b_dist c cZ) (Pc c) ψ p * FS (b_dist c cZ) (sq' N \ Pc c) ψ p))) - 5 * (Vr p * (FS (b_dist c cZ) (Pc c) ψ p * FS (b_dist c cZ) (Pc c) ψ p)) - (Ccr + Zcr / √p.1) * FS (b_dist c cZ) (sq' N \ Pc c) ψ p ^ 2 - muE * FS (b_dist c cZ) (sq' N) ψ p ^ 2 ≤ W p * (FS (b_dist c cZ) (sq' N) ψ p * FS (b_dist c cZ) (sq' N) ψ p)
      rw [show FS (b_dist c cZ) (sq' N) ψ p = FS (b_dist c cZ) (sq' N \ Pc c) ψ p + FS (b_dist c cZ) (Pc c) ψ p from (sum_sdiff hP).symm]
      --> ⊢ … - muE * (FS (b_dist c cZ) (sq' N \ Pc c) ψ p + FS (b_dist c cZ) (Pc c) ψ p) ^ 2 ≤ W p * ((FS (b_dist c cZ) (sq' N \ Pc c) ψ p + FS (b_dist c cZ) (Pc c) ψ p) * (FS (b_dist c cZ) (sq' N \ Pc c) ψ p + FS (b_dist c cZ) (Pc c) ψ p))
      generalize FS (b_dist c cZ) (sq' N \ Pc c) ψ p = r; generalize FS (b_dist c cZ) (Pc c) ψ p = q
      --> r q : ℝ
      --> ⊢ ∑ i ∈ range NT, (Vt i p * (q * q) + 2 * (Vt i p * (q * r))) - 5 * (Vr p * (q * q)) - (Ccr + Zcr / √p.1) * r ^ 2 - muE * (r + q) ^ 2 ≤ W p * ((r + q) * (r + q))
      simp only [sum_add_distrib, ← mul_sum, ← sum_mul]
      --> ⊢ (∑ i ∈ range NT, Vt i p) * (q * q) + 2 * ((∑ i ∈ range NT, Vt i p) * (q * r)) - 5 * (Vr p * (q * q)) - (Ccr + Zcr / √p.1) * r ^ 2 - muE * (r + q) ^ 2 ≤ W p * ((r + q) * (r + q))
      have := mul_le_mul_of_nonneg_right (hV p hp.1 hp.2) (mul_self_nonneg (r + q)); unfold Vf at this
      --> this : (∑ t ∈ range NT, Vt t p - Vr p - muE) * ((r + q) * (r + q)) ≤ W p * ((r + q) * (r + q))
      linarith [mul_le_mul_of_nonneg_right (V_crude H O hp.1) (sq_nonneg r), mul_nonneg (Vr_nonneg H O hp.2) (sq_nonneg (2 * q - r / 2))])
  --> s1 : ∑ i ∈ range NT, (QQ (MM c (gm1 i) (vc1 i)) (Pc c) (Pc c) ψ + 2 * QQ (MM c (gm1 i) (vc1 i)) (Pc c) (sq' N \ Pc c) ψ) - 5 * QQ (MM c gm3 (vc1 NT)) (Pc c) (Pc c) ψ - A - muE * ∑ x ∈ sq' N, ψ x ^ 2 ≤ QQ (mat W (b_dist c cZ) (b_dist c cZ)) (sq' N) (sq' N) ψ
  have s2 : QQ (fun x y => HV c x.1 x.2 y.1 y.2) (Pc c) (Pc c) ψ = ∑ t ∈ range NT, (QQ (MM c (gm1 t) (vc1 t)) (Pc c) (Pc c) ψ - wT c t * QQ (MM c (gm2 t) (vc2 · t)) (Pc c) (Pc c) ψ +
      ∑ i ∈ Pc c, (if keep c t = 1 then wT c t else 0) * (∑ x ∈ Pc c, MM c (gm1 t) (vc1 t) x i * ψ x) ^ 2) - 5 * QQ (MM c gm3 (vc1 NT)) (Pc c) (Pc c) ψ := by
    simp only [sum_sq_sum]; simp only [QQ, mul_sum _ _ (wT _ _), mul_sum _ _ (5:ℝ), ← sum_sub_distrib, ← sum_add_distrib, sum_comm (s := range NT)]
    --> ⊢ ∑ x ∈ Pc c, ∑ x_1 ∈ Pc c, ψ x * HV c x.1 x.2 x_1.1 x_1.2 * ψ x_1 = ∑ x ∈ Pc c, ∑ x_1 ∈ Pc c, (∑ x_2 ∈ range NT, (ψ x * MM c (gm1 x_2) (vc1 x_2) x x_1 * ψ x_1 - wT c x_2 * (ψ x * MM c (gm2 x_2) (fun x => vc2 x x_2) x x_1 * ψ x_1) + (ψ x * ∑ i ∈ Pc c, (if keep c x_2 = 1 then wT c x_2 else 0) * (MM c (gm1 x_2) (vc1 x_2) x i * MM c (gm1 x_2) (vc1 x_2) x_1 i)) * ψ x_1) - 5 * (ψ x * MM c gm3 (vc1 NT) x x_1 * ψ x_1))
    refine sum_congr rfl fun x hx => sum_congr rfl fun y hy => ?_
    --> x : ℕ × ℕ;  hx : x ∈ Pc c;  y : ℕ × ℕ;  hy : y ∈ Pc c
    --> ⊢ ψ x * HV c x.1 x.2 y.1 y.2 * ψ y = ∑ x_1 ∈ range NT, (ψ x * MM c (gm1 x_1) (vc1 x_1) x y * ψ y - wT c x_1 * (ψ x * MM c (gm2 x_1) (fun x => vc2 x x_1) x y * ψ y) + (ψ x * ∑ i ∈ Pc c, (if keep c x_1 = 1 then wT c x_1 else 0) * (MM c (gm1 x_1) (vc1 x_1) x i * MM c (gm1 x_1) (vc1 x_1) y i)) * ψ y) - 5 * (ψ x * MM c gm3 (vc1 NT) x y * ψ y)
    rw [HV_eq H O hc hx hy, mul_sub, sub_mul, mul_sum, sum_mul]; congr 1; sumc; ring; /-> ⊢ ψ x * (5 * MM c gm3 (vc1 NT) x y) * ψ y = 5 * (ψ x * MM c gm3 (vc1 NT) x y * ψ y) -/ ring
  have s3 : ∑ t ∈ range NT, (QQ (MM c (gm1 t) (vc1 t)) (Pc c) (Pc c) ψ - wT c t * QQ (MM c (gm2 t) (vc2 · t)) (Pc c) (Pc c) ψ +
      ∑ i ∈ Pc c, (if keep c t = 1 then wT c t else 0) * (∑ x ∈ Pc c, MM c (gm1 t) (vc1 t) x i * ψ x) ^ 2) - (∑ t ∈ range NT, 1 / wT c t) * ∑ x ∈ sq' N \ Pc c, ψ x ^ 2 ≤
      ∑ t ∈ range NT, (QQ (MM c (gm1 t) (vc1 t)) (Pc c) (Pc c) ψ + 2 * QQ (MM c (gm1 t) (vc1 t)) (Pc c) (sq' N \ Pc c) ψ) := by
    rw [sum_mul, ← sum_sub_distrib]; refine sum_le_sum fun t ht => ?_
    --> t : ℕ;  ht : t ∈ range NT  ⊢ … + … - 1 / wT c t * ∑ x ∈ sq' N \ Pc c, ψ x ^ 2 ≤ … + …
    have w0 := hw t (mem_range.1 ht)
    --> w0 : 0 < wT c t
    grw [show (if keep c t = 1 then wT c t else 0) ≤ wT c t by split_ifs <;> linarith]
    --> ⊢ … + ∑ i ∈ Pc c, wT c t * … - … ≤ …
    linarith [leak (M1 t ht) (M2 t ht) hP ψ w0]
  have s4 : QQ (fun x y => HR c x.1 x.2 y.1 y.2) (Pc c) (Pc c) ψ - ∑ x ∈ sq' N, pen c x.1 x.2 * ψ x ^ 2 ≤ if c < MC then qc N c ψ else 0 := by
    split_ifs with m; swap; /-> m : ¬c < MC  ⊢ QQ (fun x y => HR c x.1 x.2 y.1 y.2) (Pc c) (Pc c) ψ - ∑ x ∈ sq' N, pen c x.1 x.2 * ψ x ^ 2 ≤ 0 -/ · simp [QQ, HR, pen, m]
    --> m : c < MC
    --> ⊢ QQ (fun x y => HR c x.1 x.2 y.1 y.2) (Pc c) (Pc c) ψ - ∑ x ∈ sq' N, pen c x.1 x.2 * ψ x ^ 2 ≤ qc N c ψ
    refine le_trans (le_of_eq ?_) (qc_bound H m (by omega) (bes H N c) ψ)
    --> ⊢ … = ∑ y ∈ Zc c, ∑ p ∈ range (nl c), ψ y * RowD c y.1 y.2 p * ψ (0, p) - ∑ x ∈ sq' N, (if x.1 < NL c ∧ x.2 < 160 then rv 2 + epsF * thF ^ 2 * (∑ t ∈ range NK, kc t + kerr) + if nl (cls c x.1) ≤ x.2 then Del c x.1 + (∑ t ∈ range NK, kc t + kerr) else 0 else (1 + epsF) * (∑ t ∈ range NK, kc t + kerr)) * ψ x ^ 2
    have := hL c m; have := f_NL H m; have := f_nl H c
    --> this✝¹ : NL c ≤ N1 c ∧ 80 ≤ nh1 (ccl c);  this✝ : 3 ≤ NL c ∧ NL c ≤ 9 ∧ 0 ≤ c;  this : nl c ≤ 160
    congr 1; swap; /-> ⊢ ∑ x ∈ sq' N, pen c x.1 x.2 * ψ x ^ 2 = ∑ x ∈ sq' N, (if x.1 < NL c ∧ x.2 < 160 then rv 2 + epsF * thF ^ 2 * (∑ t ∈ range NK, kc t + kerr) + if nl (cls c x.1) ≤ x.2 then Del c x.1 + (∑ t ∈ range NK, kc t + kerr) else 0 else (1 + epsF) * (∑ t ∈ range NK, kc t + kerr)) * ψ x ^ 2 -/ · simp only [pen, m, if_true]; /-> ⊢ ∑ x ∈ sq' N, (if x.1 < NL c ∧ x.2 < 160 then rv 2 + epsF * thF ^ 2 * K0 + if nl (cls c x.1) ≤ x.2 then Del c x.1 + K0 else 0 else (1 + epsF) * K0) * ψ x ^ 2 = … -/ rfl
    --> ⊢ QQ (fun x y => HR c x.1 x.2 y.1 y.2) (Pc c) (Pc c) ψ = ∑ y ∈ Zc c, ∑ p ∈ range (nl c), ψ y * RowD c y.1 y.2 p * ψ (0, p)
    rw [QQ, show Zc c = {x ∈ Pc c | x.1 < NL c ∧ x.2 < 160} by ext; simp [Zc, Pc]; omega, sum_filter]; refine sum_congr rfl fun x _ => ?_
    --> x : ℕ × ℕ;  x✝ : x ∈ Pc c
    --> ⊢ ∑ y ∈ Pc c, ψ x * HR c x.1 x.2 y.1 y.2 * ψ y = if x.1 < NL c ∧ x.2 < 160 then ∑ p ∈ range (nl c), ψ x * RowD c x.1 x.2 p * ψ (0, p) else 0
    split_ifs with h; swap; /-> h : ¬(x.1 < NL c ∧ x.2 < 160)  ⊢ ∑ y ∈ Pc c, ψ x * HR c x.1 x.2 y.1 y.2 * ψ y = 0 -/ · exact sum_eq_zero fun y _ => by rw [HR, if_neg (by omega)]; /-> y : ℕ × ℕ;  x✝ : y ∈ Pc c  ⊢ ψ x * 0 * ψ y = 0 -/ simp
    --> h : x.1 < NL c ∧ x.2 < 160
    --> ⊢ ∑ y ∈ Pc c, ψ x * HR c x.1 x.2 y.1 y.2 * ψ y = ∑ p ∈ range (nl c), ψ x * RowD c x.1 x.2 p * ψ (0, p)
    rw [Pc, sum_product, sum_eq_single_of_mem 0 (mem_range.2 (by omega)) fun s _ h => by simp [HR, h], ← sum_lt (by omega : nl c ≤ 2 * nh1 (ccl c))]
    --> ⊢ ∑ y ∈ range (2 * nh1 (ccl c)), ψ x * HR c x.1 x.2 (0, y).1 (0, y).2 * ψ (0, y) = ∑ i ∈ range (2 * nh1 (ccl c)), if i < nl c then ψ x * RowD c x.1 x.2 i * ψ (0, i) else 0
    simp [HR, h, m]
  have s5 : 0 ≤ ∑ x ∈ sq' N \ Pc c, (ener (κ₀ ^ 2 / 2) (c - cZ) x - muE - (∑ t ∈ range NT, 1 / wT c t) - (Ccr + hcost Zcr (eta c) (b_dist c cZ) x.1) - pen c x.1 x.2) * ψ x ^ 2 := by
    refine sum_nonneg fun x hx => mul_nonneg ?_ (sq_nonneg _)
    --> x : ℕ × ℕ;  hx : x ∈ sq' N \ Pc c  ⊢ 0 ≤ … - pen c x.1 x.2
    have hx : N1 c ≤ x.1 ∨ 2 * nh1 (ccl c) ≤ x.2 := by simp [Pc] at hx; /-> hx : (x.1 < N ∧ x.2 < N) ∧ (x.1 < N1 c → 2 * nh1 (ccl c) ≤ x.2) -/ omega
    obtain ⟨a, b, d⟩ := hg c hc
    --> a : Zcr * eta c / (↑(b_dist c cZ) + 1 / 2) ≤ 1500;  b : 0 ≤ gap c (N1 c) 0
    --> d : 0 ≤ gap c 0 (2 * nh1 (ccl c))
    have mono : ∀ s q : ℕ, s ≤ x.1 → q ≤ x.2 → gap c s q ≤ gap c x.1 x.2 := fun s q h k => by
      --> s q : ℕ;  h : s ≤ x.1;  k : q ≤ x.2  ⊢ gap c s q ≤ gap c x.1 x.2
      have : kap ^ 2 / 2 * (q:ℝ) ^ 2 ≤ kap ^ 2 / 2 * (x.2 : ℝ) ^ 2 := by gcongr
      have := mul_nonneg (sub_nonneg.2 a) (sub_nonneg.2 (Nat.cast_le (α := ℝ).2 h))
      --> this : 0 ≤ (1500 - Zcr * eta c / (↑(b_dist c cZ) + 1 / 2)) * (↑x.1 - ↑s)
      simp only [gap, hcost, Nat.cast_add, div_eq_mul_inv _ (_ + _)] at this ⊢; /-> this : 0 ≤ (1500 - Zcr * eta c * (↑(b_dist c cZ) + 1 / 2)⁻¹) * (↑x.1 - ↑s)  ⊢ (long) -/ linarith
    refine le_trans (hx.elim (fun h => b.trans (mono _ _ h (by omega))) fun h => d.trans (mono _ _ (by omega) h)) (le_of_eq ?_)
    --> ⊢ gap c x.1 x.2 = …
    rw [show pen c x.1 x.2 = if c < MC then (1 + epsF) * K0 else 0 from ite_congr rfl (fun m => if_neg (by have := hL c m; omega)) fun _ => rfl]
    --> ⊢ gap c x.1 x.2 = … - if c < MC then (1 + epsF) * K0 else 0
    simp only [gap, ener, show (-((c:ℤ) - cZ)).toNat = cZ - c by omega, show κ₀ = kap from rfl]; /-> ⊢ (1500 * ↑(x.1 + (cZ - c)) + kap ^ 2 / 2 * ↑x.2 ^ 2 - muE - ∑ t ∈ range NT, 1 / wT c t - Ccr - hcost Zcr (eta c) (b_dist c cZ) x.1 - …) = 1500 * ↑(x.1 + (cZ - c)) + kap ^ 2 / 2 * ↑x.2 ^ 2 - muE - ∑ t ∈ range NT, 1 / wT c t - (Ccr + hcost Zcr (eta c) (b_dist c cZ) x.1) - if c < MC then (1 + epsF) * K0 else 0 -/ ring
  have s6 := HH_psd H O hc ψ
  --> s6 : 0 ≤ ∑ x ∈ Pc c, (ener (κ₀ ^ 2 / 2) (↑c - ↑cZ) x - muE - pen c x.1 x.2) * ψ x ^ 2 + QQ (fun x y => HV c x.1 x.2 y.1 y.2 + HR c x.1 x.2 y.1 y.2) (Pc c) (Pc c) ψ + fill c ψ
  rw [show QQ (fun x y => HV c x.1 x.2 y.1 y.2 + HR c x.1 x.2 y.1 y.2) (Pc c) (Pc c) ψ = QQ (fun x y => HV c x.1 x.2 y.1 y.2) (Pc c) (Pc c) ψ + QQ (fun x y => HR c x.1 x.2 y.1 y.2) (Pc c) (Pc c) ψ by
    simp only [QQ, mul_add, add_mul, sum_add_distrib]] at s6
  --> s6 : 0 ≤ … + (QQ (fun x y => HV c x.1 x.2 y.1 y.2) (Pc c) (Pc c) ψ + QQ (fun x y => HR c x.1 x.2 y.1 y.2) (Pc c) (Pc c) ψ) + fill c ψ
  simp only [sub_mul, sum_sub_distrib, ← mul_sum] at s5 s6
  --> s5 : 0 ≤ ∑ x ∈ sq' N \ Pc c, ener (κ₀ ^ 2 / 2) (↑c - ↑cZ) x * ψ x ^ 2 - muE * ∑ i ∈ sq' N \ Pc c, ψ i ^ 2 - (∑ t ∈ range NT, 1 / wT c t) * ∑ i ∈ sq' N \ Pc c, ψ i ^ 2 - ∑ x ∈ sq' N \ Pc c, … * ψ x ^ 2 - ∑ x ∈ sq' N \ Pc c, pen c x.1 x.2 * ψ x ^ 2
  --> s6 : 0 ≤ ∑ x ∈ Pc c, ener (κ₀ ^ 2 / 2) (↑c - ↑cZ) x * ψ x ^ 2 - muE * ∑ i ∈ Pc c, ψ i ^ 2 - ∑ x ∈ Pc c, pen c x.1 x.2 * ψ x ^ 2 + … + fill c ψ
  rw [chan, natAbs_dist, ← QQ, ← sum_sdiff hP]; rw [← sum_sdiff hP] at s4 s1
  --> s1 : … - muE * (∑ x ∈ sq' N \ Pc c, ψ x ^ 2 + ∑ x ∈ Pc c, ψ x ^ 2) ≤ …
  --> s4 : … - (∑ x ∈ sq' N \ Pc c, pen c x.1 x.2 * ψ x ^ 2 + ∑ x ∈ Pc c, pen c x.1 x.2 * ψ x ^ 2) ≤ if c < MC then qc N c ψ else 0
  --> ⊢ 0 ≤ (∑ x ∈ sq' N \ Pc c, ener (κ₀ ^ 2 / 2) (↑c - ↑cZ) x * ψ x ^ 2 + ∑ x ∈ Pc c, ener (κ₀ ^ 2 / 2) (↑c - ↑cZ) x * ψ x ^ 2 + QQ (mat W (b_dist c cZ) (b_dist c cZ)) (sq' N) (sq' N) ψ + if c < MC then qc N c ψ else 0) + fill c ψ
  linarith

lemma chan_tail {m : ℤ} (hm : m < -cZ ∨ Mt - cZ ≤ m) (N : ℕ) (ψ : ℕ × ℕ → ℝ) : 0 ≤ chan (κ₀ ^ 2 / 2) W N m ψ := by
  obtain ⟨u1, d0, b0, far, C0, Z1, neg, pos, sm⟩ := O.2.2.2.2.2.2.1
  --> u1 : 1 ≤ rv 9;  d0 : 0 ≤ rv 10;  b0 : 0 ≤ rv 11
  --> far : rv 10 + ∑ t ∈ range NN, vl1 t * rexp (-(gb t * rv 9)) + vl1 NT * rexp (-(nut NN ^ 2 / 750 * rv 9)) ≤ -muE
  --> C0 : 0 ≤ Ccr;  Z1 : 1.25 * Zcr ≤ 750;  neg : Ccr + hcost Zcr 1 0 0 ≤ 1500 * ↑(cZ + 1)
  --> pos : 1.25 * Ccr + hcost (1.25 * Zcr) 1 (Mt - cZ) 1 ≤ 1500
  --> sm : 5 * ((Ccr * √(rv 9) + Zcr) * rexp (rv 11 * rv 9)) * (b_half (1 + rv 11) (Mt - cZ) / ↑(Mt - cZ).factorial) ≤ rv 10
  have Z0 := Zcr_nonneg H O
  --> Z0 : 0 ≤ Zcr
  have l0 := vl1_nonneg
  --> l0 : ∀ (t : ℕ), 0 ≤ vl1 t
  norm_num1 at Z1 pos
  --> Z1 : 5 / 4 * Zcr ≤ 750;  pos : 5 / 4 * Ccr + hcost (5 / 4 * Zcr) 1 (Mt - cZ) 1 ≤ 1500
  have mu : rv 10 ≤ -muE := le_trans (by rw [add_assoc]; exact le_add_of_nonneg_right (add_nonneg (sum_nonneg fun t _ => mul_nonneg (l0 t) (exp_pos _).le) (mul_nonneg (l0 _) (exp_pos _).le))) far
  have Q := HasM.qq (hasI_mat hW (.of_forall hC) m.natAbs m.natAbs) (sq' N) (sq' N) ψ
  --> Q : HasI ρ (fun p => W p * (FS m.natAbs (sq' N) ψ p * FS m.natAbs (sq' N) ψ p)) (QQ (mat W m.natAbs m.natAbs) (sq' N) (sq' N) ψ)
  have hc : ∀ {Z : ℝ} {a d e : ℕ}, 0 ≤ Z → Z ≤ 750 → a ≤ m.natAbs → d ≤ e → hcost Z 1 m.natAbs e ≤ hcost Z 1 a d + 1500 * (e - d) := fun {Z a d e} h1 h2 h3 h4 => by
    --> Z : ℝ;  a d e : ℕ;  h1 : 0 ≤ Z;  h2 : Z ≤ 750;  h3 : a ≤ m.natAbs;  h4 : d ≤ e
    --> ⊢ hcost Z 1 m.natAbs e ≤ hcost Z 1 a d + 1500 * (↑e - ↑d)
    have : (0:ℝ) ≤ e - d := sub_nonneg.2 (Nat.cast_le.2 h4)
    calc _ ≤ hcost Z 1 a e := by unfold hcost; /-> ⊢ Z * (1 + (1 * (↑e + 1 / 2) + 1 / 1) / (↑m.natAbs + 1 / 2)) ≤ Z * (1 + (1 * (↑e + 1 / 2) + 1 / 1) / (↑a + 1 / 2)) -/ gcongr
      _ = hcost Z 1 a d + Z / (a + 1 / 2) * (e - d) := by unfold hcost; /-> ⊢ Z * (1 + (1 * (↑e + 1 / 2) + 1 / 1) / (↑a + 1 / 2)) = Z * (1 + (1 * (↑d + 1 / 2) + 1 / 1) / (↑a + 1 / 2)) + Z / (↑a + 1 / 2) * (↑e - ↑d) -/ ring
      _ ≤ _ := by gcongr; rw [div_le_iff₀ (by positivity)]; /-> ⊢ Z ≤ 1500 * (↑a + 1 / 2) -/ linarith [a.cast_nonneg (α := ℝ)]
  have en : ∀ x : ℕ × ℕ, 1500 * (x.1 + ((-m).toNat : ℝ)) ≤ ener (κ₀ ^ 2 / 2) m x := fun x => by rw [ener, Nat.cast_add]; /-> x : ℕ × ℕ  ⊢ 1500 * (↑x.1 + ↑(-m).toNat) ≤ 1500 * (↑x.1 + ↑(-m).toNat) + κ₀ ^ 2 / 2 * ↑x.2 ^ 2 -/ exact le_add_of_nonneg_right (by positivity)
  rw [chan, ← QQ]
  --> ⊢ 0 ≤ ∑ x ∈ sq' N, ener (κ₀ ^ 2 / 2) m x * ψ x ^ 2 + QQ (mat W m.natAbs m.natAbs) (sq' N) (sq' N) ψ
  rcases hm with hm | hm
  --> hm : m < -↑cZ
  · obtain ⟨A, hA, lA⟩ := hardy2 m.natAbs (subset_refl (sq' N)) ψ Z0 one_pos Ccr
    --> A : ℝ;  hA : HasI ρ (fun p => (Ccr + Zcr / √p.1) * FS m.natAbs (sq' N) ψ p ^ 2) A
    --> lA : A ≤ ∑ x ∈ sq' N, (Ccr + hcost Zcr 1 m.natAbs x.1) * ψ x ^ 2
    have := (hA.add Q).nonneg (ae_ρ.mono fun p hp => by
      --> p : ℝ × ℝ;  hp : 0 < p.1 ∧ p.2 ∈ Set.Ioc 0 π
      --> ⊢ 0 ≤ (Ccr + Zcr / √p.1) * FS m.natAbs (sq' N) ψ p ^ 2 + W p * (FS m.natAbs (sq' N) ψ p * FS m.natAbs (sq' N) ψ p)
      rw [← sq, ← add_mul]; refine mul_nonneg ?_ (sq_nonneg _)
      --> ⊢ 0 ≤ Ccr + Zcr / √p.1 + W p
      have := hV p hp.1 hp.2; unfold Vf at this; /-> this : ∑ t ∈ range NT, Vt t p - Vr p - muE ≤ W p -/ linarith [V_crude H O hp.1, Vr_nonneg H O hp.2])
    --> this : 0 ≤ A + QQ (mat W m.natAbs m.natAbs) (sq' N) (sq' N) ψ
    refine this.trans (add_le_add (lA.trans (sum_le_sum fun x _ => mul_le_mul_of_nonneg_right ?_ (sq_nonneg _))) le_rfl)
    --> x : ℕ × ℕ;  x✝ : x ∈ sq' N  ⊢ Ccr + hcost Zcr 1 m.natAbs x.1 ≤ ener (κ₀ ^ 2 / 2) m x
    have a := hc Z0 (by linarith) (Nat.zero_le _) (Nat.zero_le x.1)
    --> a : hcost Zcr 1 m.natAbs x.1 ≤ hcost Zcr 1 0 0 + 1500 * (↑x.1 - ↑0)
    have b : ((cZ + 1 : ℕ) : ℝ) ≤ (-m).toNat := Nat.cast_le.2 (by omega)
    push_cast at a b neg; /-> a : hcost Zcr 1 m.natAbs x.1 ≤ hcost Zcr 1 0 0 + 1500 * (↑x.1 - 0);  b : ↑cZ + 1 ≤ ↑(-m).toNat;  neg : Ccr + hcost Zcr 1 0 0 ≤ 1500 * (↑cZ + 1) -/ linarith [en x]
  --> hm : ↑Mt - ↑cZ ≤ m
  have hα : Mt - cZ ≤ m.natAbs := by omega
  let P := {x ∈ sq' N | x.1 = 0}
  have hP : P ⊆ sq' N := filter_subset _ _
  obtain ⟨A, hA, lA⟩ := hardy2 m.natAbs (sdiff_subset (s := sq' N) (t := P)) ψ (Z := 5 / 4 * Zcr) (by positivity) one_pos (5 / 4 * Ccr)
  --> A : ℝ;  hA : HasI ρ (fun p => (5 / 4 * Ccr + 5 / 4 * Zcr / √p.1) * FS m.natAbs (sq' N \ P) ψ p ^ 2) A
  --> lA : A ≤ ∑ x ∈ sq' N \ P, (5 / 4 * Ccr + hcost (5 / 4 * Zcr) 1 m.natAbs x.1) * ψ x ^ 2
  have M : HasM m.natAbs (fun p => exp (-(rv 11 * p.1)) / √p.1) fun x y => lmat (b_half (1 + rv 11)) m.natAbs x.1 m.natAbs y.1 m.natAbs * if x.2 = y.2 then 1 else 0 := fun x y =>
    (((mom_half b0).mat0 m.natAbs x.1 y.1).prod ⟨integ_θ (by fun_prop), zf_on x.2 y.2⟩).congr fun p => by simp only [bf]; /-> x y : ℕ × ℕ;  p : ℝ × ℝ  ⊢ rexp (-(rv 11 * p.1)) / √p.1 * (rf m.natAbs x.1 p.1 * rf m.natAbs y.1 p.1) * (zf x.2 p.2 * zf y.2 p.2) = rexp (-(rv 11 * p.1)) / √p.1 * (rf m.natAbs x.1 p.1 * zf x.2 p.2 * (rf m.natAbs y.1 p.1 * zf y.2 p.2)) -/ ring
  have B := (M.qq P P ψ).congr (fun _ => rfl) (b := b_half (1 + rv 11) m.natAbs / m.natAbs.factorial * ∑ x ∈ P, ψ x ^ 2) (by
    --> ⊢ QQ (fun x y => lmat (b_half (1 + rv 11)) m.natAbs x.1 m.natAbs y.1 m.natAbs * if x.2 = y.2 then 1 else 0) P P ψ = b_half (1 + rv 11) m.natAbs / ↑m.natAbs.factorial * ∑ x ∈ P, ψ x ^ 2
    rw [mul_sum]; refine sum_congr rfl fun x hx => ?_
    --> x : ℕ × ℕ;  hx : x ∈ P  ⊢ ∑ y ∈ P, ψ x * … x y * ψ y = … * ψ x ^ 2
    have x0 := (mem_filter.1 hx).2
    --> x0 : x.1 = 0
    rw [sum_eq_single_of_mem x hx fun y hy n => by simp [show x.2 ≠ y.2 from fun h => n (Prod.ext ((mem_filter.1 hy).2.trans x0.symm) h.symm)]]
    --> ⊢ ψ x * … x x * ψ x = …
    simp [x0, lmat, b_lc]; field_simp; /-> ⊢ ψ x ^ 2 * √↑m.natAbs.factorial ^ 2 * b_half (1 + rv 11) m.natAbs = ψ x ^ 2 * ↑m.natAbs.factorial * b_half (1 + rv 11) m.natAbs -/ rw [sq_sqrt (by positivity)])
  --> B : HasI ρ (fun x => rexp (-(rv 11 * x.1)) / √x.1 * (FS m.natAbs P ψ x * FS m.natAbs P ψ x)) (b_half (1 + rv 11) m.natAbs / ↑m.natAbs.factorial * ∑ x ∈ P, ψ x ^ 2)
  have an : Antitone fun n => b_half (1 + rv 11) n / n.factorial := antitone_nat_of_succ_le fun n =>
    calc _ = b_half (1 + rv 11) n / n.factorial * ((n + 1 / 2) / ((1 + rv 11) * (n + 1))) := by
          rw [b_half, prod_range_succ, ← mul_assoc, ← b_half, Nat.factorial_succ]; push_cast; /-> ⊢ b_half (1 + rv 11) n * ((↑n + 1 / 2) / (1 + rv 11)) / ((↑n + 1) * ↑n.factorial) = … -/ field_simp
      _ ≤ _ := mul_le_of_le_one_right (by unfold b_half; positivity) (div_le_one_of_le₀ (by nlinarith [n.cast_nonneg (α := ℝ)]) (by positivity))
  have s1 := (((B.mul (5 * ((Ccr * √(rv 9) + Zcr) * exp (rv 11 * rv 9)))).add hA).add Q).sub ((norm_FS m.natAbs (sq' N) ψ).mul (rv 10)) |>.nonneg (ae_ρ.mono fun p hp => by
    --> p : ℝ × ℝ;  hp : 0 < p.1 ∧ p.2 ∈ Set.Ioc 0 π
    --> ⊢ 0 ≤ 5 * ((Ccr * √(rv 9) + Zcr) * rexp (rv 11 * rv 9)) * (rexp (-(rv 11 * p.1)) / √p.1 * (FS m.natAbs P ψ p * FS m.natAbs P ψ p)) + (5 / 4 * Ccr + 5 / 4 * Zcr / √p.1) * FS m.natAbs (sq' N \ P) ψ p ^ 2 + W p * (FS m.natAbs (sq' N) ψ p * FS m.natAbs (sq' N) ψ p) - rv 10 * FS m.natAbs (sq' N) ψ p ^ 2
    rw [show FS m.natAbs (sq' N) ψ p = FS m.natAbs (sq' N \ P) ψ p + FS m.natAbs P ψ p from (sum_sdiff hP).symm]
    --> ⊢ 0 ≤ … + W p * ((FS m.natAbs (sq' N \ P) ψ p + FS m.natAbs P ψ p) * (FS m.natAbs (sq' N \ P) ψ p + FS m.natAbs P ψ p)) - rv 10 * (FS m.natAbs (sq' N \ P) ψ p + FS m.natAbs P ψ p) ^ 2
    generalize FS m.natAbs (sq' N \ P) ψ p = r; generalize FS m.natAbs P ψ p = q
    --> r q : ℝ
    --> ⊢ 0 ≤ … * (rexp (-(rv 11 * p.1)) / √p.1 * (q * q)) + (5 / 4 * Ccr + 5 / 4 * Zcr / √p.1) * r ^ 2 + W p * ((r + q) * (r + q)) - rv 10 * (r + q) ^ 2
    have v := hV p hp.1 hp.2; unfold Vf at v
    --> v : ∑ t ∈ range NT, Vt t p - Vr p - muE ≤ W p
    have u0 := hp.1
    --> u0 : 0 < p.1
    rcases le_or_gt p.1 (rv 9) with h | h
    --> h : p.1 ≤ rv 9
    · have a : Ccr + Zcr / √p.1 ≤ (Ccr * √(rv 9) + Zcr) * exp (rv 11 * rv 9) * (exp (-(rv 11 * p.1)) / √p.1) :=
        calc _ = (Ccr * √p.1 + Zcr) * exp (rv 11 * p.1) * (exp (-(rv 11 * p.1)) / √p.1) := by rw [exp_neg]; /-> ⊢ Ccr + Zcr / √p.1 = (Ccr * √p.1 + Zcr) * rexp (rv 11 * p.1) * ((rexp (rv 11 * p.1))⁻¹ / √p.1) -/ field_simp
          _ ≤ _ := by gcongr
      have b : rv 10 - (Ccr + Zcr / √p.1) ≤ W p := by linarith [V_crude H O hp.1, Vr_nonneg H O hp.2]
      rw [mul_div_assoc]
      --> ⊢ 0 ≤ … + (5 / 4 * Ccr + 5 / 4 * (Zcr / √p.1)) * r ^ 2 + W p * ((r + q) * (r + q)) - rv 10 * (r + q) ^ 2
      linarith [mul_le_mul_of_nonneg_right a (sq_nonneg q), mul_le_mul_of_nonneg_right b (sq_nonneg (r + q)), (by positivity : 0 ≤ (Ccr + Zcr / √p.1) * (2 * q - r / 2) ^ 2)]
    --> h : rv 9 < p.1
    · rw [sum_NT, sum_eq_zero (s := range (NH + NU)) fun t ht => by
        --> v : ∑ t ∈ range NN, Vt t p + ∑ t ∈ range (NH + NU), Vt (NN + t) p - Vr p - muE ≤ W p;  t : ℕ
        --> ht : t ∈ range (NH + NU)  ⊢ Vt (NN + t) p = 0
        have k := (O.2.1 (NN + t) (by have := mem_range.1 ht; unfold NT; omega)).2
        --> k : gU (NN + t) ≤ rv 9 ∧ ∀ i < kn (gZ (NN + t)), 0 ≤ kS (gZ (NN + t)) i ∧ ∀ k < i, kS (gZ (NN + t)) i ≤ kS (gZ (NN + t)) k
        simp only [Vt, gR, stair_far k.2 (k.1.trans_lt h)]; simp] at v
      --> v : ∑ t ∈ range NN, Vt t p + 0 - Vr p - muE ≤ W p
      have a := (Vr_le p h.le).trans (div_le_self (mul_nonneg (l0 _) (exp_pos _).le) (one_le_sqrt.2 (by linarith)))
      --> a : Vr p ≤ vl1 NT * rexp (-(nut NN ^ 2 / 750 * rv 9))
      have b : rv 10 ≤ W p := by linarith [(abs_le.1 (abs_nuc p h.le)).1]
      simp only [← sq]; grw [b]; rw [add_sub_cancel_right]; /-> ⊢ 0 ≤ … * (rexp (-(rv 11 * p.1)) / √p.1 * q ^ 2) + … -/ positivity)
  --> s1 : 0 ≤ 5 * ((Ccr * √(rv 9) + Zcr) * rexp (rv 11 * rv 9)) * (b_half (1 + rv 11) m.natAbs / ↑m.natAbs.factorial * ∑ x ∈ P, ψ x ^ 2) + A + QQ (mat W m.natAbs m.natAbs) (sq' N) (sq' N) ψ - rv 10 * ∑ x ∈ sq' N, ψ x ^ 2
  have s2 := mul_le_mul_of_nonneg_right ((mul_le_mul_of_nonneg_left (an hα) (by positivity)).trans sm) (by positivity : 0 ≤ ∑ x ∈ P, ψ x ^ 2)
  --> s2 : 5 * ((Ccr * √(rv 9) + Zcr) * rexp (rv 11 * rv 9)) * (fun n => b_half (1 + rv 11) n / ↑n.factorial) m.natAbs * ∑ x ∈ P, ψ x ^ 2 ≤ rv 10 * ∑ x ∈ P, ψ x ^ 2
  have s3 := mul_le_mul_of_nonneg_left (sum_le_sum_of_subset_of_nonneg hP fun x _ _ => sq_nonneg (ψ x)) d0
  --> s3 : rv 10 * ∑ i ∈ P, ψ i ^ 2 ≤ rv 10 * ∑ i ∈ sq' N, ψ i ^ 2
  have s4 : A ≤ ∑ x ∈ sq' N, ener (κ₀ ^ 2 / 2) m x * ψ x ^ 2 := by
    refine lA.trans (le_trans (sum_le_sum fun x hx => mul_le_mul_of_nonneg_right ?_ (sq_nonneg _)) (sum_le_sum_of_subset_of_nonneg sdiff_subset fun _ _ _ => by unfold ener; /-> x✝² : ℕ × ℕ;  x✝¹ : x✝² ∈ sq' N;  x✝ : x✝² ∉ sq' N \ P  ⊢ 0 ≤ (1500 * ↑(x✝².1 + (-m).toNat) + κ₀ ^ 2 / 2 * ↑x✝².2 ^ 2) * ψ x✝² ^ 2 -/ positivity))
    --> x : ℕ × ℕ;  hx : x ∈ sq' N \ P
    --> ⊢ 5 / 4 * Ccr + hcost (5 / 4 * Zcr) 1 m.natAbs x.1 ≤ ener (κ₀ ^ 2 / 2) m x
    have a := hc (Z := 5 / 4 * Zcr) (by positivity) Z1 hα (show 1 ≤ x.1 by simp [P] at hx; /-> hx : (x.1 < N ∧ x.2 < N) ∧ (x.1 < N → x.2 < N → ¬x.1 = 0) -/ omega)
    --> a : hcost (5 / 4 * Zcr) 1 m.natAbs x.1 ≤ hcost (5 / 4 * Zcr) 1 (Mt - cZ) 1 + 1500 * (↑x.1 - ↑1)
    push_cast at a; /-> a : hcost (5 / 4 * Zcr) 1 m.natAbs x.1 ≤ hcost (5 / 4 * Zcr) 1 (Mt - cZ) 1 + 1500 * (↑x.1 - 1) -/ linarith [en x, (-m).toNat.cast_nonneg (α := ℝ)]
  beta_reduce at s2; /-> s2 : … * (b_half (1 + rv 11) m.natAbs / ↑m.natAbs.factorial) * ∑ x ∈ P, ψ x ^ 2 ≤ rv 10 * ∑ x ∈ P, ψ x ^ 2 -/ linarith

end
end Be
end

-- Module Nuc
section
namespace Be
open Finset Numerics Real QM
noncomputable section

def Rn (a : ℕ) : Space := !₂[0, 0, b_z a]

lemma nuclei_eq : nuclei = nucleiOf 10 (fun _ => 4) fun a k => if k = 2 then b_z a else 0 := by
  simp [nuclei, nucleiOf, List.range_succ, b_z]; norm_num

lemma rep_eq : nuclearRepulsion nuclei = 486100 / 441 := by
  rw [nuclei_eq, nuclearRepulsion_nucleiOf]
  --> ⊢ ∑ a ∈ range 10, ∑ b ∈ range a, 4 * 4 / √(∑ k ∈ range 3, ((if k = 2 then b_z a else 0) - if k = 2 then b_z b else 0) ^ 2) = 486100 / 441
  simp only [sum_range_succ (n := 2), sum_range_succ (n := 1), sum_range_one]
  --> ⊢ ∑ x ∈ range 10, ∑ x_1 ∈ range x, 4 * 4 / √(((if 0 = 2 then b_z x else 0) - if 0 = 2 then b_z x_1 else 0) ^ 2 + ((if 1 = 2 then b_z x else 0) - if 1 = 2 then b_z x_1 else 0) ^ 2 + ((if True then b_z x else 0) - if True then b_z x_1 else 0) ^ 2) = 486100 / 441
  simp [sqrt_sq_eq_abs]; /-> ⊢ ∑ x ∈ range 10, ∑ x_1 ∈ range x, 4 * 4 / |b_z x - b_z x_1| = 486100 / 441 -/ norm_num [sum_range_succ, b_z]

lemma pot_eq (x : Config 40) : (molecule 40 0 nuclei).potential x =
    ∑ i, ∑ j ∈ Iio i, 1 / ‖x i - x j‖ - ∑ i, ∑ a ∈ range 10, 4 / ‖x i - Rn a‖ + 486100 / 441 := by
  simp only [molecule, rep_eq, coulomb, sum_sub_distrib]; simp only [nuclei_eq, sum_nucleiOf]; /-> ⊢ ∑ x_1, ∑ j < x_1, 1 / ‖x x_1 - x j‖ - ∑ x_1, ∑ x_2 ∈ range 10, 4 / ‖x x_1 - !₂[if 0 = 2 then b_z x_2 else 0, if 1 = 2 then b_z x_2 else 0, if True then b_z x_2 else 0]‖ + 486100 / 441 = ∑ x_1, ∑ j < x_1, 1 / ‖x x_1 - x j‖ - … + 486100 / 441 -/ rfl

lemma co_Rn (κ : ℝ) (a : ℕ) : co κ (Rn a) = (0, κ * b_z a + π / 2) := by simp [co, Rn]

def energy (ψ : Config 40 → ℂ) : ℝ := ∫ x, ((∑ i, ∑ k, ‖fderiv ℝ ψ x (Pi.single i (EuclideanSpace.single k 1)) +
  Complex.I * (vecA (x i) k : ℝ) * ψ x‖ ^ 2 / 2) + (molecule 40 0 nuclei).potential x * ‖ψ x‖ ^ 2)

def Es : Set ℝ := {E | ∃ ψ : Config 40 → ℂ, ContDiff ℝ (⊤ : ℕ∞) ψ ∧ HasCompactSupport ψ ∧ Pauli 0 (fun x => (ψ x).re) ∧ Pauli 0 (fun x => (ψ x).im) ∧
  (∫ x, ‖ψ x‖ ^ 2) = 1 ∧ E = energy ψ}

lemma quantity_eq : quantity = sInf Es - 30000 := by
  simp only [quantity, energyInField, Particles.magneticEnergy, show ∀ i, (molecule 40 0 nuclei).mass i = 1 from fun _ => rfl, mul_one]
  rw [sub_eq_add_neg (sInf Es)]; congr 1; /-> ⊢ 1500 * (↑0 - ↑40 / 2) = -30000 -/ norm_num

lemma sum_pairs {N : ℕ} (K : Fin N → Fin N → ℝ) (h : ∀ i j, K i j = K j i) : ∑ i, ∑ j, K i j = 2 * ∑ i, ∑ j ∈ Iio i, K i j + ∑ i, K i i := …  -- left out, as it's proved elsewhere

lemma count_pairs (c : ℝ) : ∑ i : Fin 40, ∑ _j ∈ Iio i, c = 780 * c := …  -- left out, as it's much like another proof

end
end Be
end

-- Module Lower
section
namespace Be
open Finset Numerics Real QM Filter
open Complex (normSq)
open scoped RealInnerProductSpace
noncomputable section

def Vee (p : ℂ × ℝ) : ℝ := ∑ t ∈ range (NH + NU), Vt (NN + t) (normSq p.1, p.2)
def dF (j L r : ℕ) : ℝ := ∑ t ∈ range NK, ∑ k ∈ range KF, ka t j * mix j L r t k * if L = 0 then hD j t k else 0

variable (H : Fr.Facts) (O : Ob.Facts)
include H O

lemma Vee_eq (p : ℂ × ℝ) : Vee p = ∑ j ∈ range 160, ∑ t ∈ range NK, ∑ k ∈ range KF, ka t j * (hD j t k * (ft j 0 t k p).re) - Kf p p / 2 := by
  rw [Vee, sum_range_add, sub_eq_add_neg]; congr 1
  --> ⊢ ∑ x ∈ range NH, Vt (NN + x) (normSq p.1, p.2) = …
  · simp only [hD, sum_mul, mul_sum, sum_comm (t := range NH)]; refine sum_congr rfl fun h hh => ?_
    --> h : ℕ;  hh : h ∈ range NH
    --> ⊢ Vt (NN + h) (normSq p.1, p.2) = ∑ x ∈ range 160, ∑ x_1 ∈ range NK, ∑ x_2 ∈ range KF, ka x_1 x * ((if hT h = x_1 then hA h x_2 * hB h x else 0) * (ft x 0 x_1 x_2 p).re)
    have hh := mem_range.1 hh
    --> hh : h < NH
    simp only [ite_mul, mul_ite, zero_mul, mul_zero, ← ite_sum_zero, sum_ite_eq, mem_range, O.1.2.1 h hh, if_true, ft, pow_zero, one_mul, Complex.ofReal_re]
    --> ⊢ Vt (NN + h) (normSq p.1, p.2) = ∑ x ∈ range 160, ∑ x_1 ∈ range KF, ka (hT h) x * (hA h x_1 * hB h x * (fr (hT h) 0 x_1 (normSq p.1) * sin (↑(x + 1) * p.2)))
    simp only [Vt, gR, vS_eq, vJ, va0, vph, gK, gA, gb, gZ, gP, add_lt_iff_neg_left, not_lt_zero, if_false, add_lt_add_iff_left, hh, if_true, Nat.add_sub_cancel_left, Nat.le_add_right, and_self, tr, one_ne_zero]
    --> ⊢ (∑ x ∈ range KF, hA h x * kfc 0 (hT h) x * normSq p.1 ^ x) * (stair (kcl (hT h)) (normSq p.1) ^ 1 * rexp (-(kt (hT h) ^ 2 / 750 * normSq p.1))) * ∑ x ∈ range 161, (if x = 0 then 0 else ka (hT h) (x - 1) * hB h (x - 1)) * sin (↑x * p.2) = …
    rw [sum_range_succ' _ 160]; simp only [if_true, zero_mul, add_zero, Nat.add_one_ne_zero, if_false, Nat.add_sub_cancel]
    --> ⊢ … * ∑ x ∈ range 160, ka (hT h) x * hB h x * sin (↑(x + 1) * p.2) = …
    rw [mul_sum]; simp only [sum_mul, fr]; sumc; /-> a✝¹ : i✝¹ ∈ range 160;  a✝ : i✝ ∈ range KF  ⊢ hA h i✝ * kfc 0 (hT h) i✝ * normSq p.1 ^ i✝ * … * (ka (hT h) i✝¹ * hB h i✝¹ * sin (↑(i✝¹ + 1) * p.2)) = ka (hT h) i✝¹ * (hA h i✝ * hB h i✝¹ * (kfc 0 (hT h) i✝ * normSq p.1 ^ i✝ * (stair (kcl (hT h)) (normSq p.1) * rexp (-(kt (hT h) ^ 2 / 750 * normSq p.1))) * sin (↑(i✝¹ + 1) * p.2))) -/ ring
  --> ⊢ ∑ x ∈ range NU, Vt (NN + (NH + x)) (normSq p.1, p.2) = -(Kf p p / 2)
  · have s : ∀ t, ∑ k ∈ range (2 * JB + 1), sva t k * cos (k * p.2) = -(∑ j ∈ range JB, ka t j * (sin ((j + 1 : ℕ) * p.2) * sin ((j + 1 : ℕ) * p.2))) / 2 := fun t => by
      --> t : ℕ
      --> ⊢ ∑ k ∈ range (2 * JB + 1), sva t k * cos (↑k * p.2) = (-∑ j ∈ range JB, ka t j * (sin (↑(j + 1) * p.2) * sin (↑(j + 1) * p.2))) / 2
      rw [sum_range_succ', sum_two]
      --> ⊢ ∑ L ∈ range JB, (sva t (2 * L + 1) * cos (↑(2 * L + 1) * p.2) + sva t (2 * L + 1 + 1) * cos (↑(2 * L + 1 + 1) * p.2)) + sva t 0 * cos (↑0 * p.2) = …
      simp only [sva, if_true, Nat.add_one_ne_zero, if_false, show ∀ j, (2 * j + 1) % 2 ≠ 0 by omega, show ∀ j, (2 * j + 1 + 1) % 2 = 0 by omega, show ∀ j, (2 * j + 1 + 1) / 2 - 1 = j by omega,
        ← sum_neg_distrib, sum_div, sum_mul, ← sum_add_distrib]
      --> ⊢ ∑ x ∈ range JB, (0 * cos (↑(2 * x + 1) * p.2) + ka t x / 4 * cos (↑(2 * x + 1 + 1) * p.2) + -ka t x / 4 * cos (↑0 * p.2)) = ∑ i ∈ range JB, -(ka t i * (sin (↑(i + 1) * p.2) * sin (↑(i + 1) * p.2))) / 2
      refine sum_congr rfl fun j _ => ?_
      --> j : ℕ;  x✝ : j ∈ range JB
      --> ⊢ 0 * cos (↑(2 * j + 1) * p.2) + ka t j / 4 * cos (↑(2 * j + 1 + 1) * p.2) + -ka t j / 4 * cos (↑0 * p.2) = -(ka t j * (sin (↑(j + 1) * p.2) * sin (↑(j + 1) * p.2))) / 2
      rw [show ((2 * j + 1 + 1 : ℕ) : ℝ) * p.2 = 2 * ((j + 1 : ℕ) * p.2) by push_cast; ring, cos_two_mul, cos_sq']; simp; /-> ⊢ ka t j / 4 * (2 * (1 - sin ((↑j + 1) * p.2) ^ 2) - 1) + -ka t j / 4 = -(ka t j * (sin ((↑j + 1) * p.2) * sin ((↑j + 1) * p.2))) / 2 -/ ring
    trans ∑ z ∈ range NU, ∑ t ∈ range NK, if kcl t = z then stair z (normSq p.1) ^ 2 * ∑ k ∈ range (2 * JB + 1), sva t k * cos (k * p.2) else 0
    --> ⊢ … = ∑ z ∈ range NU, ∑ t ∈ range NK, if kcl t = z then stair z (normSq p.1) ^ 2 * ∑ k ∈ range (2 * JB + 1), sva t k * cos (↑k * p.2) else 0
    · refine sum_congr rfl fun z hz => ?_
      --> z : ℕ;  hz : z ∈ range NU  ⊢ Vt (NN + (NH + z)) (normSq p.1, p.2) = …
      simp only [Vt, gR, vS_eq, vJ, va0, vph, gK, gA, gb, gZ, gP, add_lt_iff_neg_left, not_lt_zero, if_false, add_lt_add_iff_left, and_false, tr, if_true,
        show NN + (NH + z) < NT by have := mem_range.1 hz; unfold NT; omega, show NN + (NH + z) - (NN + NH) = z by omega, sum_range_one, pow_zero, one_mul]
      --> ⊢ stair z (normSq p.1) ^ 2 * rexp (-(0 * normSq p.1)) * ∑ x ∈ range (2 * JB + 1), (∑ x_1 ∈ range NK, if kcl x_1 = z then sva x_1 x else 0) * cos (↑x * p.2) = …
      simp only [sum_mul, mul_sum, ite_sum_zero]; rw [sum_comm]; sumc; /-> a✝¹ : i✝¹ ∈ range NK;  a✝ : i✝ ∈ range (2 * JB + 1)  ⊢ … * ((if kcl i✝¹ = z then sva i✝¹ i✝ else 0) * cos (↑i✝ * p.2)) = if kcl i✝¹ = z then stair z (normSq p.1) ^ 2 * (sva i✝¹ i✝ * cos (↑i✝ * p.2)) else 0 -/ split_ifs <;> simp
    --> ⊢ (∑ z ∈ range NU, ∑ t ∈ range NK, if kcl t = z then stair z (normSq p.1) ^ 2 * ∑ k ∈ range (2 * JB + 1), sva t k * cos (↑k * p.2) else 0) = -(Kf p p / 2)
    · rw [sum_comm, Kf, sum_div, ← sum_neg_distrib]; refine sum_congr rfl fun t ht => ?_
      --> t : ℕ;  ht : t ∈ range NK
      --> ⊢ (∑ x ∈ range NU, if kcl t = x then stair x (normSq p.1) ^ 2 * … else 0) = -((stair (kcl t) (normSq p.1) * stair (kcl t) (normSq p.1) * rexp (-(kt t ^ 2 / 750 * normSq (p.1 - p.1))) * ∑ j ∈ range JB, ka t j * (sin (↑(j + 1) * p.2) * sin (↑(j + 1) * p.2))) / 2)
      rw [sum_ite_eq, if_pos (mem_range.2 (O.1.2.2 t (mem_range.1 ht))), s]; simp; /-> ⊢ stair (kcl t) (normSq p.1) ^ 2 * ((-∑ x ∈ range JB, ka t x * (sin ((↑x + 1) * p.2) * sin ((↑x + 1) * p.2))) / 2) = -((… * ∑ x ∈ range JB, ka t x * (sin ((↑x + 1) * p.2) * sin ((↑x + 1) * p.2))) / 2) -/ ring

lemma pair_le {x : Config 40} (hx : ∀ i j, i ≠ j → x i ≠ x j) :
    ∑ j ∈ range 160, ∑ L ∈ range LM, b_wt L * ∑ r ∈ range nF, ‖∑ i, box κ₀ (fF j L r) (x i) - dF j L r‖ ^ 2 + ∑ i, box κ₀ Vee (x i) - eHart - 780 * (rv 4 + kerr) +
      ∑ i, ∑ j ∈ Iio i, softCoulomb 1 ‖x i - x j‖ ≤ ∑ i, ∑ j ∈ Iio i, 1 / ‖x i - x j‖ := by
  let s : Finset (Fin 40) := {i | (co κ₀ (x i)).2 ∈ Set.Ioc 0 π}
  let K i j := box κ₀ (fun p => box κ₀ (Kf p) (x j)) (x i)
  have k0 : ∀ t ∈ range NK, 0 ≤ kc t := fun t ht => (H.2.2.1 t (mem_range.1 ht)).2.1.le
  have a1 : ∑ i, ∑ j ∈ Iio i, (K i j + softCoulomb 1 ‖x i - x j‖) ≤ ∑ i, ∑ j ∈ Iio i, (1 / ‖x i - x j‖ + (rv 4 + kerr)) := sum_le_sum fun i _ => sum_le_sum fun j hj => by
    --> i : Fin 40;  x✝ : i ∈ univ;  j : Fin 40;  hj : j ∈ Iio i
    --> ⊢ K i j + softCoulomb 1 ‖x i - x j‖ ≤ 1 / ‖x i - x j‖ + (rv 4 + kerr)
    obtain ⟨-, m0, m1, ck⟩ := O.2.2.2.2.2.2.2.2.2.1
    --> m0 : mesh 1 0 = 0;  m1 : mesh 1 12000 = 0
    --> ck : ∀ i < 12000, -rv 4 ≤ cellK (mesh 1 i) (mesh 1 (i + 1)) 0 + ∑ k ∈ range 5, min 0 (cellK (mesh 1 i) (mesh 1 (i + 1)) (k + 1))
    have a := Minorant.le (g := mesh 1) (n := 5) (((minorant_poles 0 1 (by simp)).add (minorant_soft (-1) 1)).add (.sum fun t (_ : t < NK) => minorant_gaussian (-kc t) (sq_nonneg (kt t)))) ck
      (by norm_num) m0.ge (norm_sub_pos_iff.2 (hx i j (mem_Iio.1 hj).ne')) (m0.trans_le (norm_nonneg _)) (.inl m1)
    --> a : -rv 4 ≤ 0 / ‖x i - x j‖ ^ 2 + 1 / ‖x i - x j‖ + -1 * softCoulomb 1 ‖x i - x j‖ + ∑ j_1 ∈ range NK, -kc j_1 * rexp (-kt j_1 ^ 2 * ‖x i - x j‖ ^ 2)
    have b : K i j ≤ ∑ t ∈ range NK, kc t * exp (-kt t ^ 2 * ‖x i - x j‖ ^ 2) + kerr := by
      simp only [K, box]; split_ifs with p q
      --> p : (co κ₀ (x i)).2 ∈ Set.Ioc 0 π;  q : (co κ₀ (x j)).2 ∈ Set.Ioc 0 π
      --> ⊢ Kf (co κ₀ (x i)) (co κ₀ (x j)) ≤ ∑ t ∈ range NK, kc t * rexp (-kt t ^ 2 * ‖x i - x j‖ ^ 2) + kerr
      · rw [dist_co κ₀_pos]; /-> ⊢ Kf (co κ₀ (x i)) (co κ₀ (x j)) ≤ ∑ t ∈ range NK, kc t * rexp (-kt t ^ 2 * (normSq ((co κ₀ (x i)).1 - (co κ₀ (x j)).1) / 750 + ((co κ₀ (x i)).2 - (co κ₀ (x j)).2) ^ 2 / κ₀ ^ 2)) + kerr -/ exact Kf_le H p q
      --> p : (co κ₀ (x i)).2 ∈ Set.Ioc 0 π;  q : (co κ₀ (x j)).2 ∉ Set.Ioc 0 π
      --> ⊢ 0 ≤ ∑ t ∈ range NK, kc t * rexp (-kt t ^ 2 * ‖x i - x j‖ ^ 2) + kerr
      all_goals exact add_nonneg (sum_nonneg fun t ht => mul_nonneg (k0 t ht) (exp_pos _).le) (sum_nonneg fun t ht => mul_nonneg (k0 t ht) (abs_nonneg _))
    simp only [neg_mul, sum_neg_distrib, zero_div] at a b; /-> a : -rv 4 ≤ 0 + 1 / ‖x i - x j‖ + -(1 * softCoulomb 1 ‖x i - x j‖) + -∑ x_1 ∈ range NK, kc x_1 * rexp (-(kt x_1 ^ 2 * ‖x i - x j‖ ^ 2));  b : K i j ≤ ∑ x_1 ∈ range NK, kc x_1 * rexp (-(kt x_1 ^ 2 * ‖x i - x j‖ ^ 2)) + kerr -/ linarith
  simp only [sum_add_distrib, count_pairs] at a1
  --> a1 : ∑ x, ∑ x_1 < x, K x x_1 + ∑ x_1, ∑ x_2 < x_1, softCoulomb 1 ‖x x_1 - x x_2‖ ≤ ∑ x_1, ∑ x_2 < x_1, 1 / ‖x x_1 - x x_2‖ + (780 * rv 4 + 780 * kerr)
  have a2 := sum_pairs K fun i j => by
    --> i j : Fin 40  ⊢ K i j = K j i
    simp only [K, box]; split_ifs <;> try rfl
    --> h✝¹ : (co κ₀ (x i)).2 ∈ Set.Ioc 0 π;  h✝ : (co κ₀ (x j)).2 ∈ Set.Ioc 0 π
    --> ⊢ Kf (co κ₀ (x i)) (co κ₀ (x j)) = Kf (co κ₀ (x j)) (co κ₀ (x i))
    simp only [Kf, mul_comm (sin (_ * (co κ₀ (x i)).2)), mul_comm (stair _ (normSq (co κ₀ (x i)).1)) (stair _ _), ← Complex.normSq_neg (_ - (co κ₀ (x i)).1), neg_sub]
  --> a2 : ∑ i, ∑ j, K i j = 2 * ∑ i, ∑ j < i, K i j + ∑ i, K i i
  have a3 := features_le H s fun i => co κ₀ (x i)
  --> a3 : ∑ j ∈ range 160, ∑ L ∈ range LM, b_wt L * ∑ t ∈ range NK, ∑ k ∈ range KF, ka t j * ‖∑ n ∈ s, ft j L t k (co κ₀ (x n))‖ ^ 2 ≤ (∑ n ∈ s, ∑ m ∈ s, Kf (co κ₀ (x n)) (co κ₀ (x m))) / 2
  rw [show ∑ n ∈ s, ∑ m ∈ s, Kf (co κ₀ (x n)) (co κ₀ (x m)) = ∑ i, ∑ j, K i j by simp only [s, K, box, sum_filter, ite_sum_zero]] at a3
  --> a3 : … ≤ (∑ i, ∑ j, K i j) / 2
  have a4 : ∑ i, box κ₀ Vee (x i) = ∑ j ∈ range 160, ∑ t ∈ range NK, ∑ k ∈ range KF, ka t j * (hD j t k * (∑ n ∈ s, ft j 0 t k (co κ₀ (x n))).re) - (∑ i, K i i) / 2 := by
    simp +contextual only [K, box, if_true]; /-> ⊢ (∑ i, if (co κ₀ (x i)).2 ∈ Set.Ioc 0 π then Vee (co κ₀ (x i)) else 0) = … - (∑ i, if (co κ₀ (x i)).2 ∈ Set.Ioc 0 π then Kf (co κ₀ (x i)) (co κ₀ (x i)) else 0) / 2 -/ simp only [← sum_filter, Vee_eq H O, sum_sub_distrib, sum_div, Complex.re_sum, mul_sum, sum_comm (s := Finset.filter _ _), s]
  have a5 : ∑ j ∈ range 160, ∑ L ∈ range LM, b_wt L * ∑ r ∈ range nF, ‖∑ i, box κ₀ (fF j L r) (x i) - dF j L r‖ ^ 2 ≤
      ∑ j ∈ range 160, ∑ L ∈ range LM, (b_wt L * ∑ t ∈ range NK, ∑ k ∈ range KF, ka t j * ‖∑ n ∈ s, ft j L t k (co κ₀ (x n))‖ ^ 2 +
        if L = 0 then (∑ t ∈ range NK, ∑ k ∈ range KF, ka t j * hD j t k ^ 2) / 2 - ∑ t ∈ range NK, ∑ k ∈ range KF, ka t j * (hD j t k * (∑ n ∈ s, ft j L t k (co κ₀ (x n))).re) else 0) := by
    refine sum_le_sum fun j hj => sum_le_sum fun L hL => le_trans (le_of_eq ?_) ((mul_le_mul_of_nonneg_left (mix_le H (mem_range.1 hj) (mem_range.1 hL)
      fun t k => ∑ n ∈ s, ft j L t k (co κ₀ (x n)) - (if L = 0 then hD j t k else 0 : ℝ)) (wt_pos L).le).trans_eq ?_)
    --> j : ℕ;  hj : j ∈ range 160;  L : ℕ;  hL : L ∈ range LM
    --> ⊢ … = b_wt L * ∑ r ∈ range nF, ‖∑ t ∈ range NK, ∑ k ∈ range KF, ↑(ka t j * mix j L r t k) * (∑ n ∈ s, ft j L t k (co κ₀ (x n)) - ↑(if L = 0 then hD j t k else 0))‖ ^ 2
    · simp only [box, ← sum_filter]; /-> ⊢ b_wt L * ∑ x_1 ∈ range nF, ‖∑ a with (co κ₀ (x a)).2 ∈ Set.Ioc 0 π, fF j L x_1 (co κ₀ (x a)) - ↑(dF j L x_1)‖ ^ 2 = … -/ simp only [fF, dF, mul_sub, sum_sub_distrib, mul_sum (Finset.filter _ _), sum_comm (s := Finset.filter _ _), s, Complex.ofReal_sum, Complex.ofReal_mul]
    --> j : ℕ;  hj : j ∈ range 160;  L : ℕ;  hL : L ∈ range LM
    --> ⊢ b_wt L * ∑ t ∈ range NK, ∑ k ∈ range KF, ka t j * ‖∑ n ∈ s, ft j L t k (co κ₀ (x n)) - ↑(if L = 0 then hD j t k else 0)‖ ^ 2 = … + …
    · by_cases h : L = 0; swap; /-> h : ¬L = 0 -/ · simp only [h, if_false, Complex.ofReal_zero, sub_zero, add_zero]
      --> h : L = 0
      simp only [h, if_true, b_wt, mul_sum (range _), sum_div, ← sum_sub_distrib, ← sum_add_distrib]; sumc
      --> a✝¹ : i✝¹ ∈ range NK;  a✝ : i✝ ∈ range KF
      --> ⊢ 1 / 2 * (ka i✝¹ j * ‖∑ x_1 ∈ s, ft j 0 i✝¹ i✝ (co κ₀ (x x_1)) - ↑(hD j i✝¹ i✝)‖ ^ 2) = 1 / 2 * (ka i✝¹ j * ‖∑ x_1 ∈ s, ft j 0 i✝¹ i✝ (co κ₀ (x x_1))‖ ^ 2) + (ka i✝¹ j * hD j i✝¹ i✝ ^ 2 / 2 - ka i✝¹ j * (hD j i✝¹ i✝ * (∑ x_1 ∈ s, ft j 0 i✝¹ i✝ (co κ₀ (x x_1))).re))
      simp only [Complex.sq_norm, Complex.normSq_apply, Complex.sub_re, Complex.sub_im, Complex.ofReal_re, Complex.ofReal_im]; ring
  simp only [sum_add_distrib, sum_ite_eq', mem_range, H.1.2.2.2.2.2.1, if_true, sum_sub_distrib, ← sum_div] at a5
  --> a5 : … ≤ ∑ x_1 ∈ range 160, ∑ x_2 ∈ range LM, b_wt x_2 * ∑ t ∈ range NK, ∑ k ∈ range KF, ka t x_1 * ‖∑ n ∈ s, ft x_1 x_2 t k (co κ₀ (x n))‖ ^ 2 + ((∑ i ∈ range 160, ∑ t ∈ range NK, ∑ k ∈ range KF, ka t i * hD i t k ^ 2) / 2 - ∑ x_1 ∈ range 160, ∑ t ∈ range NK, ∑ k ∈ range KF, ka t x_1 * (hD x_1 t k * (∑ n ∈ s, ft x_1 0 t k (co κ₀ (x n))).re))
  unfold eHart; /-> ⊢ … - (∑ j ∈ range 160, ∑ t ∈ range NK, ∑ k ∈ range KF, ka t j * hD j t k ^ 2) / 2 - 780 * (rv 4 + kerr) + … ≤ ∑ i, ∑ j < i, 1 / ‖x i - x j‖ -/ linarith

lemma nuc_far {r : ℝ} (h : mesh 2 0 ≤ r) : 1 / r - softCoulomb 1 r - rv 5 ≤ ∑ t ∈ range NN, nuc t * exp (-nut t ^ 2 * r ^ 2) := by
  obtain ⟨-, m0, -, -, m1, ck⟩ := O.2.2.2.2.2.2.2.2.2.2.1
  --> m0 : 0 < mesh 2 0;  m1 : mesh 2 12000 = 0
  --> ck : ∀ i < 12000, -rv 5 ≤ cellN (mesh 2 i) (mesh 2 (i + 1)) 0 + ∑ k ∈ range 5, min 0 (cellN (mesh 2 i) (mesh 2 (i + 1)) (k + 1))
  have a := Minorant.le (g := mesh 2) (n := 5) (((minorant_power (-1) 1 m0).add (minorant_soft 1 1)).add (.sum fun t (_ : t < NN) => minorant_gaussian (nuc t) (sq_nonneg (nut t)))) ck
    (by norm_num) m0.le (m0.trans_le h) h (.inl m1)
  --> a : -rv 5 ≤ -1 / r ^ 1 + 1 * softCoulomb 1 r + ∑ j ∈ range NN, nuc j * rexp (-nut j ^ 2 * r ^ 2)
  simp only [pow_one, neg_div] at a; /-> a : -rv 5 ≤ -(1 / r) + 1 * softCoulomb 1 r + ∑ j ∈ range NN, nuc j * rexp (-nut j ^ 2 * r ^ 2) -/ linarith

lemma exists_W {ε : ℝ} (hε : 0 < ε) : ∃ W : ℝ × ℝ → ℝ, Measurable W ∧ (∃ C, ∀ p, |W p| ≤ C) ∧ (∀ p, 0 < p.1 → p.2 ∈ Set.Ioc 0 π → Vf p ≤ W p) ∧
    ∀ y, box κ₀ (fun p => W (normSq p.1, p.2)) y + muE ≤ box κ₀ Vee y - ∑ a ∈ range 10, 4 * (1 / ‖y - Rn a‖ - softCoulomb 1 ‖y - Rn a‖ - rv 5) + ε * ∑ a ∈ range 10, (1 / ‖y - Rn a‖) ^ 2 := by
  obtain ⟨d0, m0, m1, cr, -⟩ := O.2.2.2.2.2.2.2.2.2.2.1
  --> d0 : 0 ≤ rv 5;  m0 : 0 < mesh 2 0;  m1 : mesh 2 0 < 0.9
  --> cr : √750 * rexp (nut NN ^ 2 * mesh 2 0 ^ 2) ≤ nuc NN
  let R := -(Ccr - rv 7) - muE - 10 * (4 / ε)
  have n0 : ∀ t ∈ range NN, 0 ≤ nuc t := fun t ht => (O.1.1 t (by have := mem_range.1 ht; omega)).2.1.le
  refine ⟨fun p => if 0 < p.1 ∧ p.2 ∈ Set.Ioc 0 π then max (Vf p) R else R, ?_, ⟨|R| + |∑ t ∈ range NN, vl1 t * exp (-(gb t * 0)) + (Ccr - rv 7) - muE|, fun p => ?_⟩, fun p a b => by simp only [a, b, and_self, if_true, le_max_left], fun y => ?_⟩
  --> ⊢ Measurable fun p => if 0 < p.1 ∧ p.2 ∈ Set.Ioc 0 π then max (Vf p) R else R
  · have : ∀ t, Measurable (gR t) := fun t => by unfold gR; /-> t : ℕ  ⊢ Measurable fun u => if t < NN then rexp (-(gb t * u)) else (∑ k ∈ range (gK t), gA t k * u ^ k) * (stair (gZ t) u ^ gP t * rexp (-(gb t * u))) -/ split_ifs <;> fun_prop
    exact Measurable.ite (measurableSet_Ioi.prod measurableSet_Ioc) (by unfold Vf Vt Vr vS; fun_prop) measurable_const
  --> p : ℝ × ℝ
  --> ⊢ |(fun p => if 0 < p.1 ∧ p.2 ∈ Set.Ioc 0 π then max (Vf p) R else R) p| ≤ |R| + |∑ t ∈ range NN, vl1 t * rexp (-(gb t * 0)) + (Ccr - rv 7) - muE|
  · beta_reduce; split_ifs with h; swap; /-> h : ¬(0 < p.1 ∧ p.2 ∈ Set.Ioc 0 π)  ⊢ |R| ≤ |R| + |∑ t ∈ range NN, vl1 t * rexp (-(gb t * 0)) + (Ccr - rv 7) - muE| -/ simp
    --> h : 0 < p.1 ∧ p.2 ∈ Set.Ioc 0 π
    --> ⊢ |max (Vf p) R| ≤ |R| + |∑ t ∈ range NN, vl1 t * rexp (-(gb t * 0)) + (Ccr - rv 7) - muE|
    have : Vf p ≤ ∑ t ∈ range NN, vl1 t * exp (-(gb t * 0)) + (Ccr - rv 7) - muE := by
      rw [Vf, sum_NT]; /-> ⊢ ∑ t ∈ range NN, Vt t p + ∑ t ∈ range (NH + NU), Vt (NN + t) p - Vr p - muE ≤ … -/ linarith [(abs_le.1 (abs_nuc p h.1.le)).2, (abs_le.1 (abs_rest H O h.1.le)).2, Vr_nonneg H O h.2]
    generalize _ + (Ccr - rv 7) - muE = B at *
    --> B : ℝ;  this : Vf p ≤ B  ⊢ |max (Vf p) R| ≤ |R| + |B|
    exact abs_le.2 ⟨le_max_of_le_right (by linarith [neg_abs_le R, abs_nonneg B]), max_le (by linarith [le_abs_self B, abs_nonneg R]) (by linarith [le_abs_self R, abs_nonneg B])⟩
  --> y : Space
  --> ⊢ box κ₀ (fun p => (fun p => if 0 < p.1 ∧ p.2 ∈ Set.Ioc 0 π then max (Vf p) R else R) (normSq p.1, p.2)) y + muE ≤ …
  have e0 : 0 ≤ ε * ∑ a ∈ range 10, (1 / ‖y - Rn a‖) ^ 2 := by positivity
  by_cases b : (co κ₀ y).2 ∈ Set.Ioc 0 π; swap
  --> b : (co κ₀ y).2 ∉ Set.Ioc 0 π
  · simp only [box, b, if_false]
    --> ⊢ 0 + muE ≤ 0 - … + …
    obtain ⟨e, he, z⟩ : ∃ e < 2, 11 / 5 ≤ -((-1) ^ e * y 2) := by
      simp only [co, κ₀, Set.mem_Ioc, not_and_or, not_lt, not_le] at b; norm_num1 at b
      --> b : π / (22 / 5) * y.ofLp 2 + π / 2 ≤ 0 ∨ π < π / (22 / 5) * y.ofLp 2 + π / 2
      rcases b with b | b
      --> b : π / (22 / 5) * y.ofLp 2 + π / 2 ≤ 0
      exacts [⟨0, by omega, by nlinarith [pi_pos]⟩, ⟨1, by omega, by nlinarith [pi_pos]⟩]
    have : ∑ a ∈ range 10, 4 * (1 / ‖y - Rn a‖ - softCoulomb 1 ‖y - Rn a‖ - rv 5) ≤ -muE := le_trans (sum_le_sum fun a ha => by
      --> a : ℕ;  ha : a ∈ range 10
      --> ⊢ … ≤ 4 * ∑ t ∈ range NN, nuc t * rexp (-nut t ^ 2 * (2.2 + (-1) ^ e * b_z a) ^ 2)
      have a0 : (0:ℝ) ≤ a := a.cast_nonneg
      have a1 : (a:ℝ) ≤ 9 := by exact_mod_cast Nat.le_of_lt_succ (mem_range.1 ha)
      have n := abs_le.1 (show |y 2 - b_z a| ≤ ‖y - Rn a‖ from PiLp.norm_apply_le (y - Rn a) 2)
      --> n : -‖y - Rn a‖ ≤ y.ofLp 2 - b_z a ∧ y.ofLp 2 - b_z a ≤ ‖y - Rn a‖
      obtain ⟨l1, l2⟩ : mesh 2 0 ≤ 2.2 + (-1) ^ e * b_z a ∧ 2.2 + (-1) ^ e * b_z a ≤ ‖y - Rn a‖ := by
        unfold b_z at *; /-> n : -‖y - Rn a‖ ≤ y.ofLp 2 - (0.28 * ↑a - 1.26) ∧ y.ofLp 2 - (0.28 * ↑a - 1.26) ≤ ‖y - Rn a‖  ⊢ mesh 2 0 ≤ 2.2 + (-1) ^ e * (0.28 * ↑a - 1.26) ∧ 2.2 + (-1) ^ e * (0.28 * ↑a - 1.26) ≤ ‖y - Rn a‖ -/ interval_cases e <;> norm_num1 at m1 n z ⊢ <;> constructor <;> linarith [n.1, n.2]
      have := m0.le.trans l1
      --> this : 0 ≤ 2.2 + (-1) ^ e * b_z a
      grw [nuc_far H O (l1.trans l2)]; simp only [neg_mul]; gcongr with t ht; exact n0 t ht) (O.2.2.2.2.2.2.2.2.2.2.2.1 e he)
    linarith
  --> b : (co κ₀ y).2 ∈ Set.Ioc 0 π
  simp only [box, b, if_true, and_true]
  --> ⊢ (if 0 < normSq (co κ₀ y).1 then max (Vf (normSq (co κ₀ y).1, (co κ₀ y).2)) R else R) + muE ≤ Vee (co κ₀ y) - … + …
  have lR : R + muE ≤ Vee (co κ₀ y) - ∑ a ∈ range 10, 4 * (1 / ‖y - Rn a‖ - softCoulomb 1 ‖y - Rn a‖ - rv 5) + ε * ∑ a ∈ range 10, (1 / ‖y - Rn a‖) ^ 2 := by
    have : ∑ a ∈ range 10, 4 * (1 / ‖y - Rn a‖ - softCoulomb 1 ‖y - Rn a‖ - rv 5) ≤ ∑ a ∈ range 10, (4 / ε + ε * (1 / ‖y - Rn a‖) ^ 2) := sum_le_sum fun a _ => by
      --> a : ℕ;  x✝ : a ∈ range 10
      --> ⊢ 4 * (1 / ‖y - Rn a‖ - softCoulomb 1 ‖y - Rn a‖ - rv 5) ≤ 4 / ε + ε * (1 / ‖y - Rn a‖) ^ 2
      generalize 1 / ‖y - Rn a‖ = t
      --> t : ℝ  ⊢ 4 * (t - softCoulomb 1 ‖y - Rn a‖ - rv 5) ≤ 4 / ε + ε * t ^ 2
      have : 0 ≤ 4 / ε + ε * t ^ 2 - 4 * t := (by positivity : 0 ≤ (ε * t - 2) ^ 2 / ε).trans_eq (by field_simp; /-> ⊢ (ε * t - 2) ^ 2 = 4 + ε ^ 2 * t ^ 2 - ε * t * 4 -/ ring)
      linarith [softCoulomb_nonneg zero_le_one ‖y - Rn a‖]
    rw [sum_add_distrib, ← mul_sum _ _ ε, sum_const, card_range, nsmul_eq_mul] at this; push_cast at this
    --> this : … ≤ 10 * (4 / ε) + ε * ∑ i ∈ range 10, (1 / ‖y - Rn i‖) ^ 2
    simp only [R, Vee]; /-> ⊢ -(Ccr - rv 7) - muE - 10 * (4 / ε) + muE ≤ ∑ t ∈ range (NH + NU), Vt (NN + t) (normSq (co κ₀ y).1, (co κ₀ y).2) - … + … -/ linarith [(abs_le.1 (abs_rest H O (p := (normSq (co κ₀ y).1, (co κ₀ y).2)) (Complex.normSq_nonneg _))).1]
  split_ifs with u; swap; /-> u : ¬0 < normSq (co κ₀ y).1  ⊢ R + muE ≤ … -/ exact lR
  --> u : 0 < normSq (co κ₀ y).1
  --> ⊢ max (Vf (normSq (co κ₀ y).1, (co κ₀ y).2)) R + muE ≤ Vee (co κ₀ y) - ∑ a ∈ range 10, 4 * (1 / ‖y - Rn a‖ - softCoulomb 1 ‖y - Rn a‖ - rv 5) + ε * ∑ a ∈ range 10, (1 / ‖y - Rn a‖) ^ 2
  rw [← max_add_add_right]; refine max_le ?_ lR
  --> ⊢ Vf (normSq (co κ₀ y).1, (co κ₀ y).2) + muE ≤ …
  have ds : ∀ a, ‖y - Rn a‖ ^ 2 = normSq (co κ₀ y).1 / 750 + ((co κ₀ y).2 - (kap * b_z a + π / 2)) ^ 2 / kap ^ 2 := fun a => by rw [dist_co κ₀_pos, co_Rn, sub_zero]; /-> a : ℕ  ⊢ normSq (co κ₀ y).1 / 750 + ((co κ₀ y).2 - (0, κ₀ * b_z a + π / 2).2) ^ 2 / κ₀ ^ 2 = normSq (co κ₀ y).1 / 750 + ((co κ₀ y).2 - (kap * b_z a + π / 2)) ^ 2 / kap ^ 2 -/ rfl
  have G : ∀ n < NN + 1, ∑ a ∈ range 10, 4 * (nuc n * exp (-nut n ^ 2 * ‖y - Rn a‖ ^ 2)) ≤ exp (-(nut n ^ 2 / 750 * normSq (co κ₀ y).1)) * ∑ k ∈ range (nuJ n), nva n k * cos (k * (co κ₀ y).2) := fun n hn => by
    --> n : ℕ;  hn : n < NN + 1
    --> ⊢ ∑ a ∈ range 10, 4 * (nuc n * rexp (-nut n ^ 2 * ‖y - Rn a‖ ^ 2)) ≤ rexp (-(nut n ^ 2 / 750 * normSq (co κ₀ y).1)) * ∑ k ∈ range (nuJ n), nva n k * cos (↑k * (co κ₀ y).2)
    grw [← nva_ge (O.1.1 n hn) b]; rw [mul_sum]; refine sum_le_sum fun a _ => le_of_eq ?_
    --> a : ℕ;  x✝ : a ∈ range 10
    --> ⊢ … = … * (4 * nuc n * rexp (-(nut n ^ 2 / kap ^ 2 * ((co κ₀ y).2 - (kap * b_z a + π / 2)) ^ 2)))
    rw [mul_left_comm (exp _), ← exp_add, ds]; /-> ⊢ 4 * (nuc n * rexp (-nut n ^ 2 * (normSq (co κ₀ y).1 / 750 + … / kap ^ 2))) = 4 * nuc n * rexp (-(nut n ^ 2 / 750 * normSq (co κ₀ y).1) + -(nut n ^ 2 / kap ^ 2 * ((co κ₀ y).2 - (kap * b_z a + π / 2)) ^ 2)) -/ ring_nf
  have : ∑ a ∈ range 10, 4 * (1 / ‖y - Rn a‖ - softCoulomb 1 ‖y - Rn a‖ - rv 5) ≤ ∑ t ∈ range NN, -Vt t (normSq (co κ₀ y).1, (co κ₀ y).2) + Vr (normSq (co κ₀ y).1, (co κ₀ y).2) :=
    calc _ ≤ ∑ a ∈ range 10, 4 * (∑ t ∈ range NN, nuc t * exp (-nut t ^ 2 * ‖y - Rn a‖ ^ 2) + nuc NN * exp (-nut NN ^ 2 * ‖y - Rn a‖ ^ 2) / √(normSq (co κ₀ y).1)) := by
          have := (O.1.1 NN (by omega)).2.1
          --> this : 0 < nuc NN
          refine sum_le_sum fun a _ => mul_le_mul_of_nonneg_left ?_ (by norm_num)
          --> a : ℕ;  x✝ : a ∈ range 10  ⊢ … - rv 5 ≤ … + …
          rcases le_total (mesh 2 0) ‖y - Rn a‖ with h | h
          --> h : mesh 2 0 ≤ ‖y - Rn a‖
          · exact (nuc_far H O h).trans (le_add_of_nonneg_right (by positivity))
          --> h : ‖y - Rn a‖ ≤ mesh 2 0
          have : 1 / ‖y - Rn a‖ ≤ nuc NN * exp (-nut NN ^ 2 * ‖y - Rn a‖ ^ 2) / √(normSq (co κ₀ y).1) :=
            calc _ ≤ 1 / √(normSq (co κ₀ y).1 / 750) := by gcongr; rw [sqrt_le_left (norm_nonneg _), ds]; /-> ⊢ normSq (co κ₀ y).1 / 750 ≤ normSq (co κ₀ y).1 / 750 + ((co κ₀ y).2 - (kap * b_z a + π / 2)) ^ 2 / kap ^ 2 -/ exact le_add_of_nonneg_right (by positivity)
              _ = √750 * exp (nut NN ^ 2 * ‖y - Rn a‖ ^ 2) * exp (-nut NN ^ 2 * ‖y - Rn a‖ ^ 2) / √(normSq (co κ₀ y).1) := by rw [sqrt_div u.le, neg_mul, exp_neg]; /-> ⊢ 1 / (√(normSq (co κ₀ y).1) / √750) = … * (rexp (nut NN ^ 2 * ‖y - Rn a‖ ^ 2))⁻¹ / √(normSq (co κ₀ y).1) -/ field_simp
              _ ≤ _ := by grw [← cr]; /-> ⊢ … ≤ √750 * rexp (nut NN ^ 2 * mesh 2 0 ^ 2) * rexp (-nut NN ^ 2 * ‖y - Rn a‖ ^ 2) / √(normSq (co κ₀ y).1) -/ gcongr
          linarith [softCoulomb_nonneg zero_le_one ‖y - Rn a‖, sum_nonneg fun t ht => mul_nonneg (n0 t ht) (exp_pos (-nut t ^ 2 * ‖y - Rn a‖ ^ 2)).le]
      _ ≤ _ := by
          simp only [mul_add, sum_add_distrib, mul_sum]; rw [sum_comm]; refine add_le_add (sum_le_sum fun t ht => ?_) ?_
          --> t : ℕ;  ht : t ∈ range NN
          --> ⊢ ∑ x ∈ range 10, 4 * (nuc t * rexp (-nut t ^ 2 * ‖y - Rn x‖ ^ 2)) ≤ -Vt t (normSq (co κ₀ y).1, (co κ₀ y).2)
          · have ht := mem_range.1 ht
            --> ht : t < NN
            exact (G t (by omega)).trans_eq (by simp [Vt, gR, vS_eq, vJ, va0, vph, tr, gb, ht, not_le.2 ht])
          --> ⊢ ∑ x ∈ range 10, 4 * (nuc NN * rexp (-nut NN ^ 2 * ‖y - Rn x‖ ^ 2) / √(normSq (co κ₀ y).1)) ≤ …
          · simp only [mul_div_assoc', ← sum_div]; grw [G NN (by omega)]; rw [Vr_eq]; /-> ⊢ (rexp (-(nut NN ^ 2 / 750 * normSq (co κ₀ y).1)) * ∑ k ∈ range (nuJ NN), nva NN k * cos (↑k * (co κ₀ y).2)) / √(normSq (co κ₀ y).1) ≤ rexp (-(nut NN ^ 2 / 750 * (normSq (co κ₀ y).1, (co κ₀ y).2).1)) / √(normSq (co κ₀ y).1, (co κ₀ y).2).1 * ∑ k ∈ range (nuJ NN), nva NN k * cos (↑k * (normSq (co κ₀ y).1, (co κ₀ y).2).2) -/ exact le_of_eq (by ring)
  rw [sum_neg_distrib] at this; rw [Vf, sum_NT, Vee]; /-> this : … ≤ -∑ x ∈ range NN, Vt x (normSq (co κ₀ y).1, (co κ₀ y).2) + …  ⊢ ∑ t ∈ range NN, Vt t (normSq (co κ₀ y).1, (co κ₀ y).2) + ∑ t ∈ range (NH + NU), Vt (NN + t) (normSq (co κ₀ y).1, (co κ₀ y).2) - Vr (normSq (co κ₀ y).1, (co κ₀ y).2) - muE + muE ≤ ∑ t ∈ range (NH + NU), Vt (NN + t) (normSq (co κ₀ y).1, (co κ₀ y).2) - … + … -/ linarith

omit H O in
lemma rep_fill (S : St) : ∃ Q, S.Rep (fun U => ∑ c ∈ range Mt, fill c (cf U c)) Q ∧ Q ≤ eFill := by
  let A c e k := ∑ y ∈ range (N1 c) ×ˢ range (nh1 (ccl c)), gvd (go c e + k) y.1 y.2 • An (eb c (y.1, 2 * y.2 + e)) S.Ψ
  have L : ∀ c e k, S.Lin _ (A c e k) := fun c e k => .sum S _ fun y _ => .mul _ (.gen (good_Eb _))
  --> L : ∀ (c e k : ℕ), S.Lin (fun U => ∑ i ∈ range (N1 c) ×ˢ range (nh1 (ccl c)), gvd (go c e + k) i.1 i.2 * (ip (eb c (i.1, 2 * i.2 + e)) U).re) (A c e k)
  refine ⟨∑ c ∈ range Mt, ∑ e ∈ range 2, ∑ k ∈ range (gn c e), ⟪A c e k, A c e k⟫, .sum _ fun c _ => .sum _ fun e _ => .sum _ fun k _ => ((L c e k).rep (L c e k)).congr fun U => (sq _).symm,
    sum_le_sum fun c _ => sum_le_sum fun e _ => sum_le_sum fun k _ => ?_⟩
  --> c : ℕ;  x✝² : c ∈ range Mt;  e : ℕ;  x✝¹ : e ∈ range 2;  k : ℕ;  x✝ : k ∈ range (gn c e)
  --> ⊢ ⟪A c e k, A c e k⟫ ≤ ∑ s ∈ range (N1 c), ∑ q ∈ range (nh1 (ccl c)), gvd (go c e + k) s q ^ 2
  refine (le_add_of_nonneg_right (real_inner_self_nonneg (x := ∑ y ∈ range (N1 c) ×ˢ range (nh1 (ccl c)), gvd (go c e + k) y.1 y.2 • Cr (eb c (y.1, 2 * y.2 + e)) S.Ψ))).trans_eq ?_
  --> ⊢ ⟪A c e k, A c e k⟫ + ⟪∑ y ∈ range (N1 c) ×ˢ range (nh1 (ccl c)), gvd (go c e + k) y.1 y.2 • (Cr (eb c (y.1, 2 * y.2 + e))) S.Ψ, ∑ y ∈ range (N1 c) ×ˢ range (nh1 (ccl c)), gvd (go c e + k) y.1 y.2 • (Cr (eb c (y.1, 2 * y.2 + e))) S.Ψ⟫ = …
  simp only [A, sum_inner_sum, ← sum_add_distrib]; rw [← sum_product' (range (N1 c))]; refine sum_congr rfl fun x hx => ?_
  --> x : ℕ × ℕ;  hx : x ∈ range (N1 c) ×ˢ range (nh1 (ccl c))
  --> ⊢ ∑ x_1 ∈ range (N1 c) ×ˢ range (nh1 (ccl c)), (gvd (go c e + k) x.1 x.2 * ⟪(An (eb c (x.1, 2 * x.2 + e))) S.Ψ, (An (eb c (x_1.1, 2 * x_1.2 + e))) S.Ψ⟫ * gvd (go c e + k) x_1.1 x_1.2 + gvd (go c e + k) x.1 x.2 * ⟪(Cr (eb c (x.1, 2 * x.2 + e))) S.Ψ, (Cr (eb c (x_1.1, 2 * x_1.2 + e))) S.Ψ⟫ * gvd (go c e + k) x_1.1 x_1.2) = gvd (go c e + k) x.1 x.2 ^ 2
  rw [← sum_ite_eq_of_mem _ x (fun y => gvd (go c e + k) y.1 y.2 ^ 2) hx]; refine sum_congr rfl fun y _ => ?_
  --> y : ℕ × ℕ;  x✝ : y ∈ range (N1 c) ×ˢ range (nh1 (ccl c))
  --> ⊢ gvd (go c e + k) x.1 x.2 * ⟪(An (eb c (x.1, 2 * x.2 + e))) S.Ψ, (An (eb c (y.1, 2 * y.2 + e))) S.Ψ⟫ * gvd (go c e + k) y.1 y.2 + gvd (go c e + k) x.1 x.2 * ⟪(Cr (eb c (x.1, 2 * x.2 + e))) S.Ψ, (Cr (eb c (y.1, 2 * y.2 + e))) S.Ψ⟫ * gvd (go c e + k) y.1 y.2 = if x = y then gvd (go c e + k) y.1 y.2 ^ 2 else 0
  rw [inner_Cr, eb, eb, An_Cr (good_Eb _) (good_Eb _) (r := if x = y then 1 else 0) (by rw [Eb_on]; simp [Prod.ext_iff, apply_ite ((↑) : ℝ → ℂ)]), inner_sub_right, real_inner_smul_right,
    real_inner_self_eq_norm_sq, S.norm_Ψ, real_inner_comm (Cr _ _), inner_Cr]
  --> ⊢ gvd (go c e + k) x.1 x.2 * ⟪(An (Eb (↑c - ↑cZ, x.1, 2 * x.2 + e))) S.Ψ, (An (Eb (↑c - ↑cZ, y.1, 2 * y.2 + e))) S.Ψ⟫ * gvd (go c e + k) y.1 y.2 + gvd (go c e + k) x.1 x.2 * ((if x = y then 1 else 0) * 1 - ⟪(An (Eb (↑c - ↑cZ, x.1, 2 * x.2 + e))) S.Ψ, (An (Eb (↑c - ↑cZ, y.1, 2 * y.2 + e))) S.Ψ⟫) * gvd (go c e + k) y.1 y.2 = …
  split_ifs with h; subst h; ring; /-> h : ¬x = y  ⊢ … + gvd (go c e + k) x.1 x.2 * (0 * 1 - …) * gvd (go c e + k) y.1 y.2 = 0 -/ ring

lemma lower_st (S : St) : 30000 + 486100 / 441 + eLow ≤ energy S.ψ := by
  have r := S.rapid_sq
  --> r : Rapid fun x => ‖S.ψ x‖ ^ 2
  have I : Integrable fun x : Config 40 => (∑ i, ∑ a ∈ range 10, (1 / ‖x i - Rn a‖) ^ 2) * ‖S.ψ x‖ ^ 2 := (Weight.mul_rapid (by fun_prop) r).integrable
  have V : Integrable fun x => (molecule 40 0 nuclei).potential x * ‖S.ψ x‖ ^ 2 := ((regular_molecule 40 0 nuclei).weight.mul_rapid r).integrable
  refine ge_of_tendsto (x := nhdsWithin (0:ℝ) (Set.Ioi 0)) (f := fun ε => energy S.ψ + ε * ∫ x : Config 40, (∑ i, ∑ a ∈ range 10, (1 / ‖x i - Rn a‖) ^ 2) * ‖S.ψ x‖ ^ 2)
    (tendsto_nhdsWithin_of_tendsto_nhds (Continuous.tendsto' (by fun_prop) _ _ (by simp))) (eventually_nhdsWithin_of_forall fun ε hε => ?_)
  --> ε : ℝ;  hε : ε ∈ Set.Ioi 0
  --> ⊢ 30000 + 486100 / 441 + eLow ≤ energy S.ψ + ε * ∫ (x : Config 40), (∑ i, ∑ a ∈ range 10, (1 / ‖x i - Rn a‖) ^ 2) * ‖S.ψ x‖ ^ 2
  obtain ⟨W, hW, ⟨C, hC⟩, hV, hp⟩ := exists_W H O hε
  --> W : ℝ × ℝ → ℝ;  hW : Measurable W;  C : ℝ;  hC : ∀ (p : ℝ × ℝ), |W p| ≤ C
  --> hV : ∀ (p : ℝ × ℝ), 0 < p.1 → p.2 ∈ Set.Ioc 0 π → Vf p ≤ W p
  --> hp : ∀ (y : Space), box κ₀ (fun p => W (normSq p.1, p.2)) y + muE ≤ box κ₀ Vee y - ∑ a ∈ range 10, 4 * (1 / ‖y - Rn a‖ - softCoulomb 1 ‖y - Rn a‖ - rv 5) + ε * ∑ a ∈ range 10, (1 / ‖y - Rn a‖) ^ 2
  obtain ⟨Q, hQ, lQ⟩ := many_body S H bd_fF dF
  --> Q : ℝ;  hQ : S.Rep (qAll fF) Q
  --> lQ : Q ≤ ∑ j ∈ range 160, ∑ L ∈ range LM, b_wt L * ∑ r ∈ range nF, ‖(Mu (fF j L r) 1) S.Ψ - dF j L r • S.Ψ‖ ^ 2 + ∑ m ∈ range NFam, ∑ r ∈ range (nr (2 * m + 1)), ecst m r
  obtain ⟨F, hF, lF⟩ := rep_fill S
  --> F : ℝ;  hF : S.Rep (fun U => ∑ c ∈ range Mt, fill c (cf U c)) F;  lF : F ≤ eFill
  obtain ⟨E, lE, hE⟩ := (hQ.add hF).lift hW hC (by
    --> ⊢ ∀ᶠ (N : ℕ) in atTop, ∀ (c : Ix → ℂ), 0 ≤ (∑ m ∈ Icc (-↑N) ↑N, chan (κ₀ ^ 2 / 2) W N m fun x => (c (m, x)).re) + (qAll fF (expan N c) + ∑ c_1 ∈ range Mt, fill c_1 (cf (expan N c) c_1))
    filter_upwards [eventually_ge_atTop (MC + cZ + 160 + Mt), (eventually_all_finset (range Mt)).2 fun c _ => eventually_ge_atTop (N1 c + 2 * nh1 (ccl c) + 160)] with N h1 h2 a
    --> N : ℕ;  h1 : MC + cZ + 160 + Mt ≤ N;  h2 : ∀ i ∈ range Mt, N1 i + 2 * nh1 (ccl i) + 160 ≤ N
    --> a : Ix → ℂ
    --> ⊢ 0 ≤ (∑ m ∈ Icc (-↑N) ↑N, chan (κ₀ ^ 2 / 2) W N m fun x => (a (m, x)).re) + (qAll fF (expan N a) + ∑ c ∈ range Mt, fill c (cf (expan N a) c))
    grw [← sum_le_sum_of_subset_of_nonneg (s := (range Mt).image fun c : ℕ => (c:ℤ) - cZ) (t := Icc _ _) (image_subset_iff.2 fun c hc => by simp only [mem_Icc, mem_range] at *; /-> c : ℕ;  h2 : ∀ i < Mt, N1 i + 2 * nh1 (ccl i) + 160 ≤ N;  hc : c < Mt  ⊢ -↑N ≤ ↑c - ↑cZ ∧ ↑c - ↑cZ ≤ ↑N -/ omega)
      fun m _ h => chan_tail H O hW hC hV (by by_contra k; exact h (mem_image.2 ⟨(m + cZ).toNat, mem_range.2 (by omega), by omega⟩)) _ _]
    --> ⊢ 0 ≤ (∑ i ∈ image (fun c => ↑c - ↑cZ) (range Mt), chan (κ₀ ^ 2 / 2) W N i fun x => (a (i, x)).re) + …
    rw [sum_image fun _ _ _ _ h => by simpa using h, qAll_expan H (by omega), ← sum_lt O.2.2.2.2.2.1.1, ← add_assoc, ← sum_add_distrib, ← sum_add_distrib]
    --> ⊢ 0 ≤ ∑ x ∈ range Mt, (((chan (κ₀ ^ 2 / 2) W N (↑x - ↑cZ) fun x_1 => (a (↑x - ↑cZ, x_1)).re) + if x < MC then qc N x fun y => (a (↑x - ↑cZ, y)).re else 0) + fill x (cf (expan N a) x))
    refine sum_nonneg fun c hc => (chan_main H O hW hC hV (mem_range.1 hc) (h2 c hc) fun y => (a ((c:ℤ) - cZ, y)).re).trans_eq (congrArg _ ?_)
    --> c : ℕ;  hc : c ∈ range Mt  ⊢ (fill c fun y => (a (↑c - ↑cZ, y)).re) = fill c (cf (expan N a) c)
    refine sum_congr rfl fun e he => sum_congr rfl fun k _ => congrArg (· ^ 2) (sum_congr rfl fun y hy => ?_)
    --> e : ℕ;  he : e ∈ range 2;  k : ℕ;  x✝ : k ∈ range (gn c e);  y : ℕ × ℕ
    --> hy : y ∈ range (N1 c) ×ˢ range (nh1 (ccl c))
    --> ⊢ gvd (go c e + k) y.1 y.2 * (fun y => (a (↑c - ↑cZ, y)).re) (y.1, 2 * y.2 + e) = gvd (go c e + k) y.1 y.2 * cf (expan N a) c (y.1, 2 * y.2 + e)
    have := h2 c hc; simp only [mem_product, mem_range] at hc he hy
    --> this : N1 c + 2 * nh1 (ccl c) + 160 ≤ N;  hc : c < Mt;  he : e < 2
    --> hy : y.1 < N1 c ∧ y.2 < nh1 (ccl c)
    rw [cf_expan (by omega) _ (by simp; /-> ⊢ y.1 < N ∧ 2 * y.2 + e < N -/ omega)])
  --> E : ℝ;  lE : 0 ≤ E + (Q + F)
  --> hE : HasI volume (fun x => ∑ i, (S.kin i x - 750 * ‖S.ψ x‖ ^ 2 + box κ₀ (fun p => W (normSq p.1, p.2)) (x i) * ‖S.ψ x‖ ^ 2)) E
  have hB : HasI volume (fun x => ∑ i, box κ₀ (fun p => W (normSq p.1, p.2)) (x i) * ‖S.ψ x‖ ^ 2) _ := HasI.sum _ fun i _ => .of
    (r.slow_mul (.of_bounded ((meas_box (by fun_prop)).comp (measurable_pi_apply i)) C fun x => by
      --> i : Fin 40;  x✝ : i ∈ univ;  x : Config 40
      --> ⊢ |((box κ₀ fun p => W (normSq p.1, p.2)) ∘ fun f => f i) x| ≤ C
      simp only [Function.comp, box]; split_ifs; exacts [hC _, abs_zero.trans_le ((abs_nonneg _).trans (hC 0))])).integrable
  --> hB : HasI volume (fun x => ∑ i, box κ₀ (fun p => W (normSq p.1, p.2)) (x i) * ‖S.ψ x‖ ^ 2) (∑ i, ∫ (x : Config 40), box κ₀ (fun p => W (normSq p.1, p.2)) (x i) * ‖S.ψ x‖ ^ 2)
  have one : HasI volume (fun x => ‖S.ψ x‖ ^ 2) 1 := ⟨r.integrable, S.one⟩
  have hT : HasI volume (fun x => ∑ i, S.kin i x + (molecule 40 0 nuclei).potential x * ‖S.ψ x‖ ^ 2) (energy S.ψ) :=
    ⟨((((hE.sub hB).add (one.mul 30000)).add (.of V)).congr (fun x => by simp [sum_add_distrib]; ring) rfl).1, rfl⟩
  have := ((hE.add (HasI.sum (range 160) fun j _ => HasI.sum (range LM) fun L _ => (HasI.sum (range nF) fun r _ => S.Mu_norm (bd_fF j L r) (dF j L r)).mul (b_wt L))).add
    (one.mul (30000 + 486100 / 441 + eLow + eMean + eFill))).le (hT.add ((HasI.of I).mul ε)) (ae_distinct.mono fun x hx => by
      --> x : Config 40;  hx : ∀ (i j : Fin 40), i ≠ j → x i ≠ x j
      --> ⊢ ∑ i, (S.kin i x - 750 * ‖S.ψ x‖ ^ 2 + box κ₀ (fun p => W (normSq p.1, p.2)) (x i) * ‖S.ψ x‖ ^ 2) + ∑ i ∈ range 160, ∑ i_1 ∈ range LM, b_wt i_1 * ∑ i_2 ∈ range nF, ‖∑ i_3, box κ₀ (fF i i_1 i_2) (x i_3) - ↑(dF i i_1 i_2)‖ ^ 2 * ‖S.ψ x‖ ^ 2 + (30000 + 486100 / 441 + eLow + eMean + eFill) * ‖S.ψ x‖ ^ 2 ≤ ∑ i, S.kin i x + (molecule 40 0 nuclei).potential x * ‖S.ψ x‖ ^ 2 + ε * (… * ‖S.ψ x‖ ^ 2)
      have a := pair_le H O hx
      --> a : ∑ j ∈ range 160, ∑ L ∈ range LM, b_wt L * ∑ r ∈ range nF, ‖∑ i, box κ₀ (fF j L r) (x i) - ↑(dF j L r)‖ ^ 2 + ∑ i, box κ₀ Vee (x i) - eHart - 780 * (rv 4 + kerr) + ∑ i, ∑ j < i, softCoulomb 1 ‖x i - x j‖ ≤ ∑ i, ∑ j < i, 1 / ‖x i - x j‖
      have b := sum_le_sum fun i (_ : i ∈ univ) => hp (x i)
      --> b : ∑ i, (box κ₀ (fun p => W (normSq p.1, p.2)) (x i) + muE) ≤ ∑ i, (box κ₀ Vee (x i) - ∑ a ∈ range 10, 4 * (1 / ‖x i - Rn a‖ - softCoulomb 1 ‖x i - Rn a‖ - rv 5) + ε * ∑ a ∈ range 10, (1 / ‖x i - Rn a‖) ^ 2)
      have c := (posKernel_softCoulomb zero_le_one).onsager x (range 10) (fun _ => 4) Rn
      --> c : ∑ i, (∑ a ∈ range 10, 4 * softCoulomb 1 ‖x i - Rn a‖ - softCoulomb 1 ‖x i - x i‖ / 2) - (∑ a ∈ range 10, ∑ b ∈ range 10, 4 * softCoulomb 1 ‖Rn a - Rn b‖ * 4) / 2 ≤ ∑ i, ∑ j < i, softCoulomb 1 ‖x i - x j‖
      have e : eSoft = (∑ a ∈ range 10, ∑ b ∈ range 10, 4 * softCoulomb 1 ‖Rn a - Rn b‖ * 4) / 2 + 20 * softCoulomb 1 0 := by
        rw [eSoft, softCoulomb_zero]; congr 1; swap; /-> ⊢ 40 / √π = 20 * (2 * 1 / √π) -/ ring
        --> ⊢ (∑ a ∈ range 10, ∑ b ∈ range 10, 4 * (2 * 1 / √π * boys 0 ((b_z a - b_z b) ^ 2)) * 4) / 2 = …
        simp only [softCoulomb_eq_boys, EuclideanSpace.real_norm_sq_eq]; /-> ⊢ … = (∑ x ∈ range 10, ∑ x_1 ∈ range 10, 4 * (2 * 1 / √π * boys 0 (1 ^ 2 * ∑ x_2, (Rn x - Rn x_1).ofLp x_2 ^ 2)) * 4) / 2 -/ simp [Rn, Fin.sum_univ_three]
      have k : K0 = ∑ t ∈ range NK, kc t + kerr := rfl
      simp only [mul_sub, mul_one_div, sum_add_distrib, sum_sub_distrib, sub_self, norm_zero, sum_const, card_univ, Fintype.card_fin, card_range, nsmul_eq_mul, ← mul_sum _ _ ε, Nat.cast_ofNat] at b c
      --> b : ∑ x_1, box κ₀ (fun p => W (normSq p.1, p.2)) (x x_1) + 40 * muE ≤ ∑ x_1, box κ₀ Vee (x x_1) - (∑ x_1, ∑ x_2 ∈ range 10, 4 / ‖x x_1 - Rn x_2‖ - ∑ x_1, ∑ x_2 ∈ range 10, 4 * softCoulomb 1 ‖x x_1 - Rn x_2‖ - 40 * (10 * (4 * rv 5))) + ε * ∑ i, …
      --> c : ∑ x_1, ∑ a ∈ range 10, 4 * softCoulomb 1 ‖x x_1 - Rn a‖ - 40 * (softCoulomb 1 0 / 2) - … ≤ …
      have : ∑ i, box κ₀ (fun p => W (normSq p.1, p.2)) (x i) + ∑ j ∈ range 160, ∑ L ∈ range LM, b_wt L * ∑ r ∈ range nF, ‖∑ i, box κ₀ (fF j L r) (x i) - dF j L r‖ ^ 2 +
          (486100 / 441 + eLow + eMean + eFill) ≤ (molecule 40 0 nuclei).potential x + ε * ∑ i, ∑ a ∈ range 10, (1 / ‖x i - Rn a‖) ^ 2 := by
        rw [pot_eq, eLow]; /-> ⊢ … + (486100 / 441 + (40 * muE - eSoft - eHart - eMean - eFill - 1600 * rv 5 - 780 * (rv 4 + K0 - ∑ t ∈ range NK, kc t)) + eMean + eFill) ≤ ∑ i, ∑ j < i, 1 / ‖x i - x j‖ - ∑ i, ∑ a ∈ range 10, 4 / ‖x i - Rn a‖ + 486100 / 441 + … -/ linarith
      simp only [sum_add_distrib, sum_sub_distrib, sum_const, card_univ, Fintype.card_fin, nsmul_eq_mul, ← sum_mul, ← mul_assoc, Nat.cast_ofNat]
      --> ⊢ ∑ x_1, S.kin x_1 x - 40 * 750 * ‖S.ψ x‖ ^ 2 + (∑ i, …) * ‖S.ψ x‖ ^ 2 + (∑ i ∈ range 160, ∑ i_1 ∈ range LM, b_wt i_1 * ∑ i_2 ∈ range nF, …) * ‖S.ψ x‖ ^ 2 + … ≤ ∑ x_1, S.kin x_1 x + … + (ε * ∑ i, …) * ‖S.ψ x‖ ^ 2
      linarith [mul_le_mul_of_nonneg_right this (sq_nonneg ‖S.ψ x‖)])
  --> this : E + ∑ i ∈ range 160, ∑ i_1 ∈ range LM, b_wt i_1 * ∑ i_2 ∈ range nF, ‖(Mu (fF i i_1 i_2) 1) S.Ψ - dF i i_1 i_2 • S.Ψ‖ ^ 2 + (30000 + 486100 / 441 + eLow + eMean + eFill) * 1 ≤ energy S.ψ + ε * ∫ (x : Config 40), (∑ i, ∑ a ∈ range 10, (1 / ‖x i - Rn a‖) ^ 2) * ‖S.ψ x‖ ^ 2
  rw [show ∑ m ∈ range NFam, ∑ r ∈ range (nr (2 * m + 1)), ecst m r = eMean from sum_congr rfl fun m _ => sum_congr rfl fun r _ => by
    --> m : ℕ;  x✝¹ : m ∈ range NFam;  r : ℕ;  x✝ : r ∈ range (nr (2 * m + 1))
    --> ⊢ ecst m r = ∑ j ∈ range (jm (2 * m + 1)), meanE m r j ^ 2 + ∑ i ∈ range (ng (2 * m + 1)), ↑(ng (2 * m + 1)) / 2 * (isQ m * (ovE m 0 r i * rhoE m r i - ovE m 1 r i ^ 2))
    by_cases h : m = 0; simp [ecst, isQ, h]; simp only [ecst, rho_eq H, ov_eq H h]] at lQ
  --> lQ : Q ≤ … + eMean
  linarith

lemma lower : ∀ E ∈ Es, 30000 + 486100 / 441 + eLow ≤ E := fun _ ⟨ψ, a, b, c, d, e, f⟩ => f ▸ lower_st H O ⟨ψ, a, b, c, d, e⟩

end
end Be
end

-- Module Wave
section
namespace Be
open Finset Numerics Real QM Filter
open Complex (normSq)
open scoped ComplexConjugate
noncomputable section

def HasC {X : Type*} [MeasurableSpace X] (m : Measure X) (f : X → ℂ) (a : ℂ) : Prop := Integrable f m ∧ ∫ x, f x ∂m = a

section
variable {X ι : Type*} [MeasurableSpace X] {m : Measure X} {f g : X → ℂ} {a b : ℂ}
lemma HasC.mul (h : HasC m f a) (c : ℂ) : HasC m (fun x => c * f x) (c * a) := ⟨h.1.const_mul c, by rw [integral_const_mul, h.2]⟩
lemma HasC.add (h : HasC m f a) (k : HasC m g b) : HasC m (fun x => f x + g x) (a + b) := ⟨h.1.add k.1, by rw [integral_add h.1 k.1, h.2, k.2]⟩
lemma HasC.sum (s : Finset ι) {f : ι → X → ℂ} {a : ι → ℂ} (h : ∀ i ∈ s, HasC m (f i) (a i)) :
    HasC m (fun x => ∑ i ∈ s, f i x) (∑ i ∈ s, a i) :=
  ⟨integrable_finsetSum _ fun i hi => (h i hi).1, by rw [integral_finsetSum _ fun i hi => (h i hi).1]; exact sum_congr rfl fun i hi => (h i hi).2⟩
lemma HasC.congr (h : HasC m f a) (e : ∀ x, f x = g x) (e' : a = b := by rfl) : HasC m g b := funext e ▸ e' ▸ h
lemma HasC.prod {Y : Type*} [MeasurableSpace Y] {n : Measure Y} [SFinite m] [SFinite n] {g : Y → ℂ} (h : HasC m f a) (k : HasC n g b) :
    HasC (m.prod n) (fun p => f p.1 * g p.2) (a * b) := ⟨h.1.mul_prod k.1, by rw [integral_prod_mul, h.2, k.2]⟩
lemma HasI.cx {f : X → ℝ} {a : ℝ} (h : HasI m f a) : HasC m (fun x => f x) a := ⟨h.1.ofReal, by rw [integral_complex_ofReal, h.2]⟩
lemma HasC.re {f : X → ℝ} {a : ℝ} (h : HasC m (fun x => f x) a) : HasI m f a := ⟨h.1.re, Complex.ofReal_injective (integral_complex_ofReal.symm.trans h.2)⟩
end

lemma HasC.cons {n : ℕ} {f : Space → ℂ} {g : Config n → ℂ} {a b : ℂ} (h : HasC volume f a) (k : HasC volume g b) :
    HasC volume (fun x : Config (n + 1) => f (x 0) * g (Fin.tail x)) (a * b) := by
  have m := volume_preserving_piFinSuccAbove (fun _ : Fin (n + 1) => Space) 0
  --> m : MeasurePreserving (⇑(MeasurableEquiv.piFinSuccAbove (fun x => Space) 0)) volume volume
  exact ⟨m.integrable_comp_of_integrable (h.prod k).1, (m.integral_comp' fun p => f p.1 * g p.2).trans (h.prod k).2⟩

lemma HasC.cons2 {n : ℕ} {f f' : Space → ℂ} {g : Config n → ℂ} {b : ℂ} (h : Integrable f) (h' : Integrable f') (k : HasC volume g b)
    {w : Space → Space → ℝ} (hw : Continuous (Function.uncurry w)) {C : ℝ} (hC : ∀ x y, |w x y| ≤ C) :
    HasC volume (fun x : Config (n + 2) => f (x 0) * (f' (x 1) * g (Fin.tail (Fin.tail x))) * w (x 0) (x 1)) ((∫ x, f x * ∫ y, f' y * w x y) * b) := by
  have I := (HasC.cons ⟨h, rfl⟩ (HasC.cons ⟨h', rfl⟩ k)).1.mul_bdd (g := fun x => (w (x 0) (x 1) : ℂ)) (c := C) (Continuous.aestronglyMeasurable (by fun_prop)) (.of_forall fun x => by simpa using hC _ _)
  --> I : Integrable (fun x => f (x 0) * (f' (Fin.tail x 0) * g (Fin.tail (Fin.tail x))) * ↑(w (x 0) (x 1))) volume
  refine ⟨I, ?_⟩
  --> ⊢ ∫ (x : Config (n + 2)), … x = … * b
  have m := (volume_preserving_piFinSuccAbove (fun _ : Fin (n + 2) => Space) 0).symm
  --> m : MeasurePreserving (⇑(MeasurableEquiv.piFinSuccAbove (fun x => Space) 0).symm) volume volume
  rw [← m.integral_comp']; refine (integral_prod _ (m.integrable_comp_of_integrable I)).trans ?_
  --> ⊢ ∫ (x : Space) (y : Fin (n + 1) → Space), ((fun x => f (x 0) * (f' (Fin.tail x 0) * g (Fin.tail (Fin.tail x))) * ↑(w (x 0) (x 1))) ∘ ⇑(MeasurableEquiv.piFinSuccAbove (fun x => Space) 0).symm) (x, y) = …
  rw [← integral_mul_const]; congr 1; ext x
  --> x : Space  ⊢ ∫ (y : Fin (n + 1) → Space), … = (f x * ∫ (y : Space), f' y * ↑(w x y)) * b
  rw [mul_assoc, ← ((HasC.cons ⟨h'.mul_bdd (g := fun y => (w x y : ℂ)) (c := C) (Continuous.aestronglyMeasurable (by fun_prop)) (.of_forall fun x => by simpa using hC _ _), rfl⟩ k).mul (f x)).2]
  --> ⊢ … = ∫ (x_1 : Config (n + 1)), (fun x_2 => f x * (f' (x_2 0) * ↑(w x (x_2 0)) * g (Fin.tail x_2))) x_1
  congr 1; ext y; simp [MeasurableEquiv.piFinSuccAbove, Fin.consEquiv]; /-> y : Fin (n + 1) → Space  ⊢ f x * (f' (y 0) * g (Fin.tail y)) * ↑(w x (y 0)) = f x * (f' (y 0) * ↑(w x (y 0)) * g (Fin.tail y)) -/ ring

lemma HasI.perm {n : ℕ} {f : Config n → ℝ} {a : ℝ} (h : HasI volume f a) (s : Equiv.Perm (Fin n)) : HasI volume (fun x => f (x ∘ s)) a := by
  have m := (volume_measurePreserving_piCongrLeft (fun _ : Fin n => Space) s).symm
  exact ⟨m.integrable_comp_of_integrable h.1, (m.integral_comp' f).trans h.2⟩

variable (M : ℕ) (φ : ℕ → Space → ℂ)
def wave : (n : ℕ) → CI.Vec → Config n → ℂ
  | 0, v, _ => v ∅
  | n + 1, v, x => ∑ p ∈ range M, φ p (x 0) * wave n (CI.ann p v) (Fin.tail x)

lemma wave_neg (n : ℕ) (v : CI.Vec) (x : Config n) : wave M φ n (-v) x = -wave M φ n v x := by
  induction n generalizing v with
  --> x : Config 0  ⊢ wave M φ 0 (-v) x = -wave M φ 0 v x
  | zero => simp [wave]
  --> ih : ∀ (v : CI.Vec) (x : Config n), wave M φ n (-v) x = -wave M φ n v x;  x : Config (n + 1)
  --> ⊢ wave M φ (n + 1) (-v) x = -wave M φ (n + 1) v x
  | succ n ih => simp [wave, ih]

lemma wave_adj (n : ℕ) (i : Fin n) (v : CI.Vec) (x : Config (n + 1)) : wave M φ (n + 1) v (x ∘ Equiv.swap i.castSucc i.succ) = -wave M φ (n + 1) v x := by
  induction n generalizing v with
  --> i : Fin 0;  x : Config (0 + 1)
  --> ⊢ wave M φ (0 + 1) v (x ∘ ⇑(Equiv.swap i.castSucc i.succ)) = -wave M φ (0 + 1) v x
  | zero => exact i.elim0
  | succ n ih =>
    --> ih : ∀ (i : Fin n) (v : CI.Vec) (x : Config (n + 1)), wave M φ (n + 1) v (x ∘ ⇑(Equiv.swap i.castSucc i.succ)) = -wave M φ (n + 1) v x
    --> i : Fin (n + 1);  x : Config (n + 1 + 1)
    --> ⊢ wave M φ (n + 1 + 1) v (x ∘ ⇑(Equiv.swap i.castSucc i.succ)) = -wave M φ (n + 1 + 1) v x
    cases i using Fin.cases with
    | zero =>
      --> ⊢ wave M φ (n + 1 + 1) v (x ∘ ⇑(Equiv.swap (Fin.castSucc 0) (Fin.succ 0))) = -wave M φ (n + 1 + 1) v x
      have e : Fin.tail (Fin.tail (x ∘ Equiv.swap (0 : Fin (n + 1)).castSucc (0 : Fin (n + 1)).succ)) = Fin.tail (Fin.tail x) :=
        funext fun j => congrArg x (Equiv.swap_apply_of_ne_of_ne (Fin.succ_ne_zero _) (Fin.succ_succ_ne_one _))
      simp only [wave, e, mul_sum, ← sum_neg_distrib]; rw [sum_comm]; refine sum_congr rfl fun p _ => sum_congr rfl fun q _ => ?_
      --> p : ℕ;  x✝¹ : p ∈ range M;  q : ℕ;  x✝ : q ∈ range M
      --> ⊢ φ q (… 0) * (φ p (Fin.tail (x ∘ ⇑(Equiv.swap (Fin.castSucc 0) (Fin.succ 0))) 0) * wave M φ n ((CI.ann p) ((CI.ann q) v)) (Fin.tail (Fin.tail x))) = -(φ p (x 0) * (φ q (Fin.tail x 0) * wave M φ n ((CI.ann q) ((CI.ann p) v)) (Fin.tail (Fin.tail x))))
      rw [CI.ann_ann, wave_neg]; simp [Fin.tail]; /-> ⊢ φ q (x 1) * (φ p (x 0) * …) = φ p (x 0) * (φ q (x 1) * wave M φ n ((CI.ann q) ((CI.ann p) v)) (Fin.tail (Fin.tail x))) -/ ring
    | succ i =>
      --> i : Fin n
      --> ⊢ wave M φ (n + 1 + 1) v (x ∘ ⇑(Equiv.swap i.succ.castSucc i.succ.succ)) = -wave M φ (n + 1 + 1) v x
      have e : Fin.tail (x ∘ Equiv.swap i.succ.castSucc i.succ.succ) = Fin.tail x ∘ Equiv.swap i.castSucc i.succ :=
        funext fun j => congrArg x ((Fin.succ_injective _).swap_apply i.castSucc i.succ j)
      rw [wave, wave, e, ← sum_neg_distrib]; refine sum_congr rfl fun p _ => ?_
      --> p : ℕ;  x✝ : p ∈ range M
      --> ⊢ φ p (… 0) * wave M φ (n + 1) ((CI.ann p) v) (Fin.tail x ∘ ⇑(Equiv.swap i.castSucc i.succ)) = -(φ p (x 0) * wave M φ (n + 1) ((CI.ann p) v) (Fin.tail x))
      rw [ih, Function.comp, Equiv.swap_apply_of_ne_of_ne (by exact (Fin.succ_ne_zero i.castSucc).symm) (Fin.succ_ne_zero _).symm]; /-> ⊢ φ p (x 0) * -… = -(φ p (x 0) * wave M φ (n + 1) ((CI.ann p) v) (Fin.tail x)) -/ ring

lemma wave_perm (n : ℕ) (s : Equiv.Perm (Fin (n + 1))) (v : CI.Vec) (x : Config (n + 1)) : wave M φ (n + 1) v (x ∘ s) = (s.sign : ℤ) * wave M φ (n + 1) v x := by
  induction s using Submonoid.dense_induction _ (Equiv.Perm.mclosure_swap_castSucc_succ n) generalizing x with
  --> h : s ∈ Set.range fun i => Equiv.swap i.castSucc i.succ
  | mem s h => obtain ⟨i, rfl⟩ := h; rw [wave_adj, Equiv.Perm.sign_swap (Fin.castSucc_lt_succ).ne]; /-> i : Fin n  ⊢ -wave M φ (n + 1) v x = ↑↑(-1) * wave M φ (n + 1) v x -/ simp
  --> ⊢ wave M φ (n + 1) v (x ∘ ⇑1) = ↑↑(Equiv.Perm.sign 1) * wave M φ (n + 1) v x
  | one => simp
  --> t : Equiv.Perm (Fin (n + 1))
  --> a : ∀ (x : Config (n + 1)), wave M φ (n + 1) v (x ∘ ⇑s) = ↑↑(Equiv.Perm.sign s) * wave M φ (n + 1) v x
  --> b : ∀ (x : Config (n + 1)), wave M φ (n + 1) v (x ∘ ⇑t) = ↑↑(Equiv.Perm.sign t) * wave M φ (n + 1) v x
  --> ⊢ wave M φ (n + 1) v (x ∘ ⇑(s * t)) = ↑↑(Equiv.Perm.sign (s * t)) * wave M φ (n + 1) v x
  | mul s t a b => rw [Equiv.Perm.coe_mul, ← Function.comp_assoc, b, a]; simp; /-> ⊢ ↑↑(Equiv.Perm.sign t) * (↑↑(Equiv.Perm.sign s) * wave M φ (n + 1) v x) = ↑↑(Equiv.Perm.sign s) * ↑↑(Equiv.Perm.sign t) * wave M φ (n + 1) v x -/ ring

lemma norm_wave (n : ℕ) (s : Equiv.Perm (Fin (n + 1))) (v : CI.Vec) (x : Config (n + 1)) : ‖wave M φ (n + 1) v (x ∘ s)‖ = ‖wave M φ (n + 1) v x‖ := by
  rw [wave_perm]; /-> ⊢ ‖↑↑(Equiv.Perm.sign s) * wave M φ (n + 1) v x‖ = ‖wave M φ (n + 1) v x‖ -/ rcases Int.units_eq_one_or s.sign with h | h <;> simp [h]

def Num (n : ℕ) (v : CI.Vec) : Prop := ∀ A, A.card ≠ n → v A = 0
lemma Num.ann {n v} (h : Num (n + 1) v) (p : ℕ) : Num n (CI.ann p v) := fun A k => by
  --> ⊢ (CI.ann p) v A = 0
  rw [CI.ann_apply]; split_ifs with m; rfl; /-> m : p ∉ A  ⊢ CI.phase p A * v (insert p A) = 0 -/ rw [h _ (by simpa [m]), mul_zero]
lemma Num.cre {n v} (h : Num n v) (p : ℕ) : Num (n + 1) (CI.cre p v) := fun A k => by
  --> ⊢ (CI.cre p) v A = 0
  rw [CI.cre_apply]; split_ifs with m; swap; rfl; /-> m : p ∈ A  ⊢ CI.phase p A * v (A.erase p) = 0 -/ rw [h _ (by have := card_erase_add_one m; omega), mul_zero]

def CTr {E : Type*} [NormedAddCommGroup E] [NormedSpace ℝ E] (f : E → ℂ) : Prop := Trial (fun x => (f x).re) ∧ Trial fun x => (f x).im

variable {M φ}
lemma trial_wave (h : ∀ p, CTr (φ p)) (n : ℕ) (v : CI.Vec) : CTr (wave M φ n v) := by
  induction n generalizing v with
  --> ⊢ CTr (wave M φ 0 v)
  | zero => exact ⟨Test.trial ⟨contDiff_const, .of_compactSpace _⟩, Test.trial ⟨contDiff_const, .of_compactSpace _⟩⟩
  | succ n ih =>
    --> ih : ∀ (v : CI.Vec), CTr (wave M φ n v)  ⊢ CTr (wave M φ (n + 1) v)
    have P : Proper fun x : Config (n + 1) => (x 0, Fin.tail x) := ⟨.of_lipschitz (Fin.consEquivL ℝ fun _ : Fin (n + 1) => Space).symm.lipschitz, 1, fun x => by
      --> x : Config (n + 1)  ⊢ ‖x‖ ≤ 1 * (1 + ‖(x 0, Fin.tail x)‖)
      have : ‖x‖ ≤ ‖(x 0, Fin.tail x)‖ := (pi_norm_le_iff_of_nonneg (norm_nonneg _)).2 (Fin.cases (norm_fst_le (x 0, Fin.tail x)) fun i => (norm_le_pi_norm (Fin.tail x) i).trans (norm_snd_le (x 0, Fin.tail x)))
      linarith⟩
    have T : ∀ {f : Space → ℝ} {g : Config n → ℝ}, Trial f → Trial g → Trial fun x : Config (n + 1) => f (x 0) * g (Fin.tail x) := fun a b => (a.tensor b).comp P
    simp only [CTr, wave, Complex.re_sum, Complex.im_sum, Complex.mul_re, Complex.mul_im]
    --> ⊢ (Trial fun x => ∑ x_1 ∈ range M, ((φ x_1 (x 0)).re * (wave M φ n ((CI.ann x_1) v) (Fin.tail x)).re - (φ x_1 (x 0)).im * (wave M φ n ((CI.ann x_1) v) (Fin.tail x)).im)) ∧ Trial fun x => ∑ x_1 ∈ range M, ((φ x_1 (x 0)).re * (wave M φ n ((CI.ann x_1) v) (Fin.tail x)).im + (φ x_1 (x 0)).im * (wave M φ n ((CI.ann x_1) v) (Fin.tail x)).re)
    exact ⟨.sum _ fun p _ => (T (h p).1 (ih _).1).sub (T (h p).2 (ih _).2), .sum _ fun p _ => (T (h p).1 (ih _).2).add (T (h p).2 (ih _).1)⟩

section
variable (on : ∀ p ∈ range M, ∀ q ∈ range M, HasC volume (fun x => conj (φ p x) * φ q x) (if p = q then 1 else 0))
include on

lemma wave_on {n : ℕ} {u v : CI.Vec} (hu : Num n u) (hv : Num n v) : HasC volume (fun x => conj (wave M φ n u x) * wave M φ n v x) (n.factorial * CI.dot M u v : ℝ) := by
  induction n generalizing u v with
  | zero =>
    --> hu : Num 0 u;  hv : Num 0 v
    --> ⊢ HasC volume (fun x => (starRingEnd ℂ) (wave M φ 0 u x) * wave M φ 0 v x) ↑(↑(Nat.factorial 0) * ((CI.dot M) u) v)
    rw [CI.dot_apply, sum_eq_single_of_mem ∅ (by simp) fun A _ h => by rw [hu A (by simpa), zero_mul], HasC, volume_pi, Measure.pi_of_empty]
    --> ⊢ Integrable … (Measure.dirac fun a => isEmptyElim a) ∧ (∫ (x : Config 0), (starRingEnd ℂ) (wave M φ 0 u x) * wave M φ 0 v x ∂Measure.dirac fun a => isEmptyElim a) = ↑(↑(Nat.factorial 0) * (u ∅ * v ∅))
    simp [wave]
  | succ n ih =>
    --> ih : ∀ {u v : CI.Vec}, Num n u → Num n v → HasC volume (fun x => (starRingEnd ℂ) (wave M φ n u x) * wave M φ n v x) ↑(↑n.factorial * ((CI.dot M) u) v)
    --> hu : Num (n + 1) u;  hv : Num (n + 1) v
    --> ⊢ HasC volume (fun x => (starRingEnd ℂ) (wave M φ (n + 1) u x) * wave M φ (n + 1) v x) ↑(↑(n + 1).factorial * ((CI.dot M) u) v)
    refine (HasC.sum _ fun p hp => HasC.sum _ fun q hq => (on p hp q hq).cons (ih (hu.ann p) (hv.ann q))).congr (fun x => ?_) ?_
    --> x : Config (n + 1)
    --> ⊢ ∑ i ∈ range M, ∑ i_1 ∈ range M, (starRingEnd ℂ) (φ i (x 0)) * φ i_1 (x 0) * ((starRingEnd ℂ) (wave M φ n ((CI.ann i) u) (Fin.tail x)) * wave M φ n ((CI.ann i_1) v) (Fin.tail x)) = …
    · rw [wave, wave, map_sum, sum_mul_sum]; /-> ⊢ … = ∑ i ∈ range M, ∑ j ∈ range M, (starRingEnd ℂ) (φ i (x 0) * wave M φ n ((CI.ann i) u) (Fin.tail x)) * (φ j (x 0) * wave M φ n ((CI.ann j) v) (Fin.tail x)) -/ exact sum_congr rfl fun _ _ => sum_congr rfl fun _ _ => by rw [map_mul]; /-> x✝² : x✝³ ∈ range M;  x✝ : x✝¹ ∈ range M  ⊢ (starRingEnd ℂ) (φ x✝³ (x 0)) * φ x✝¹ (x 0) * ((starRingEnd ℂ) (wave M φ n ((CI.ann x✝³) u) (Fin.tail x)) * wave M φ n ((CI.ann x✝¹) v) (Fin.tail x)) = (starRingEnd ℂ) (φ x✝³ (x 0)) * (starRingEnd ℂ) (wave M φ n ((CI.ann x✝³) u) (Fin.tail x)) * (φ x✝¹ (x 0) * wave M φ n ((CI.ann x✝¹) v) (Fin.tail x)) -/ ring
    --> ⊢ ∑ i ∈ range M, ∑ i_1 ∈ range M, (if i = i_1 then 1 else 0) * ↑(↑n.factorial * ((CI.dot M) ((CI.ann i) u)) ((CI.ann i_1) v)) = …
    have : ∑ p ∈ range M, CI.dot M (CI.ann p u) (CI.ann p v) = (n + 1) * CI.dot M u v := by
      rw [sum_congr rfl fun p hp => (CI.dot_cre (mem_range.1 hp) _ _).symm]; simp only [CI.dot_apply]; rw [sum_comm, mul_sum]
      --> ⊢ ∑ y ∈ (range M).powerset, ∑ x ∈ range M, (CI.cre x) ((CI.ann x) u) y * v y = ∑ i ∈ (range M).powerset, (↑n + 1) * (u i * v i)
      refine sum_congr rfl fun A hA => ?_
      --> A : Finset ℕ;  hA : A ∈ (range M).powerset
      --> ⊢ ∑ x ∈ range M, (CI.cre x) ((CI.ann x) u) A * v A = (↑n + 1) * (u A * v A)
      have : ∀ p, CI.cre p (CI.ann p u) A = if p ∈ A then u A else 0 := fun p => by
        --> p : ℕ  ⊢ (CI.cre p) ((CI.ann p) u) A = if p ∈ A then u A else 0
        split_ifs with m; swap; /-> m : p ∉ A  ⊢ (CI.cre p) ((CI.ann p) u) A = 0 -/ simp [CI.cre_apply, m]
        --> m : p ∈ A  ⊢ (CI.cre p) ((CI.ann p) u) A = u A
        have := congrFun (CI.ann_cre p p u) A
        --> this : (CI.ann p) ((CI.cre p) u) A = ((if p = p then u else 0) - (CI.cre p) ((CI.ann p) u)) A
        rw [CI.ann_apply, if_pos m, if_pos rfl] at this; /-> this : 0 = (u - (CI.cre p) ((CI.ann p) u)) A -/ exact (sub_eq_zero.1 this.symm).symm
      simp only [this]; by_cases k : A.card = n + 1
      --> k : #A = n + 1  ⊢ ∑ x ∈ range M, (if x ∈ A then u A else 0) * v A = (↑n + 1) * (u A * v A)
      · simp [inter_eq_right.2 (mem_powerset.1 hA), k]
      --> k : ¬#A = n + 1  ⊢ ∑ x ∈ range M, (if x ∈ A then u A else 0) * v A = (↑n + 1) * (u A * v A)
      · simp [hu A k]
    simp only [ite_mul, zero_mul, one_mul, sum_ite_eq, sum_ite_mem, inter_self, ← Complex.ofReal_sum, ← mul_sum, this, Nat.factorial_succ]; push_cast; /-> ⊢ ↑n.factorial * ((↑n + 1) * ↑(((CI.dot M) u) v)) = (↑n + 1) * ↑n.factorial * ↑(((CI.dot M) u) v) -/ ring

lemma wave_one {n : ℕ} {v : CI.Vec} (hv : Num (n + 1) v) {ι : Type} (s : Finset ι) (W : Space → ℝ) (D : ι → ℕ → Space → ℂ) {h : ℕ → ℕ → ℝ}
    (hh : ∀ p ∈ range M, ∀ q ∈ range M, HasC volume (fun x => ∑ k ∈ s, W x * (conj (D k p x) * D k q x)) (h p q)) :
    HasI volume (fun x : Config (n + 1) => ∑ k ∈ s, W (x 0) * ‖∑ p ∈ range M, D k p (x 0) * wave M φ n (CI.ann p v) (Fin.tail x)‖ ^ 2)
      (n.factorial * ∑ p ∈ range M, ∑ q ∈ range M, h p q * CI.dot M (CI.ann p v) (CI.ann q v)) := by
  refine HasC.re ((HasC.sum _ fun p hp => HasC.sum _ fun q hq => (hh p hp q hq).cons (wave_on on (hv.ann p) (hv.ann q))).congr (fun x => ?_) ?_)
  --> x : Config (n + 1)
  --> ⊢ ∑ i ∈ range M, ∑ i_1 ∈ range M, (∑ k ∈ s, ↑(W (x 0)) * ((starRingEnd ℂ) (D k i (x 0)) * D k i_1 (x 0))) * ((starRingEnd ℂ) (wave M φ n ((CI.ann i) v) (Fin.tail x)) * wave M φ n ((CI.ann i_1) v) (Fin.tail x)) = ↑(∑ k ∈ s, …)
  · push_cast; simp only [← Complex.conj_mul', map_sum, sum_mul_sum]; simp only [sum_mul, mul_sum, sum_comm (s := s), map_mul]
    exact sum_congr rfl fun _ _ => sum_congr rfl fun _ _ => sum_congr rfl fun _ _ => by ring
  --> ⊢ ∑ i ∈ range M, ∑ i_1 ∈ range M, ↑(h i i_1) * ↑(↑n.factorial * ((CI.dot M) ((CI.ann i) v)) ((CI.ann i_1) v)) = ↑…
  · push_cast; simp only [mul_sum]; /-> ⊢ ∑ x ∈ range M, ∑ x_1 ∈ range M, ↑(h x x_1) * (↑n.factorial * ↑(((CI.dot M) ((CI.ann x) v)) ((CI.ann x_1) v))) = ∑ x ∈ range M, ∑ i ∈ range M, ↑n.factorial * (↑(h x i) * ↑(((CI.dot M) ((CI.ann x) v)) ((CI.ann i) v))) -/ exact sum_congr rfl fun _ _ => sum_congr rfl fun _ _ => by ring

def eri (φ : ℕ → Space → ℂ) (w : Space → Space → ℝ) (p q r s : ℕ) : ℂ := ∫ x, conj (φ p x) * φ q x * ∫ y, conj (φ r y) * φ s y * w x y

lemma wave_two {n : ℕ} {v : CI.Vec} (hv : Num (n + 2) v) {w : Space → Space → ℝ} (hw : Continuous (Function.uncurry w)) {C : ℝ} (hC : ∀ x y, |w x y| ≤ C) :
    HasI volume (fun x : Config (n + 2) => w (x 0) (x 1) * ‖wave M φ (n + 2) v x‖ ^ 2) (n.factorial * ∑ p ∈ range M, ∑ q ∈ range M, ∑ r ∈ range M, ∑ s ∈ range M,
      (eri φ w p q r s).re * CI.dot M (CI.ann r (CI.ann p v)) (CI.ann s (CI.ann q v))) := by
  have := (HasC.sum _ fun p hp => HasC.sum _ fun q hq => HasC.sum _ fun r hr => HasC.sum _ fun s hs =>
    HasC.cons2 (on p hp q hq).1 (on r hr s hs).1 (wave_on on ((hv.ann p).ann r) ((hv.ann q).ann s)) hw hC).congr (g := fun x => ((w (x 0) (x 1) * ‖wave M φ (n + 2) v x‖ ^ 2 : ℝ) : ℂ)) (fun x => by
      --> x : Config (n + 2)
      --> ⊢ ∑ i ∈ range M, ∑ i_1 ∈ range M, ∑ i_2 ∈ range M, ∑ i_3 ∈ range M, (starRingEnd ℂ) (φ i (x 0)) * φ i_1 (x 0) * ((starRingEnd ℂ) (φ i_2 (x 1)) * φ i_3 (x 1) * ((starRingEnd ℂ) (wave M φ n ((CI.ann i_2) ((CI.ann i) v)) (Fin.tail (Fin.tail x))) * wave M φ n ((CI.ann i_3) ((CI.ann i_1) v)) (Fin.tail (Fin.tail x)))) * ↑(w (x 0) (x 1)) = ↑(w (x 0) (x 1) * ‖wave M φ (n + 2) v x‖ ^ 2)
      push_cast; rw [← Complex.conj_mul', wave, map_sum, sum_mul_sum]; simp only [mul_sum _ _ (w _ _ : ℂ)]; refine sum_congr rfl fun p _ => sum_congr rfl fun q _ => ?_
      --> p : ℕ;  x✝¹ : p ∈ range M;  q : ℕ;  x✝ : q ∈ range M  ⊢ (long)
      rw [map_mul, mul_mul_mul_comm (conj _), wave, wave, map_sum, sum_mul_sum]; simp only [mul_sum, map_mul, show Fin.tail x 0 = x 1 from rfl]
      exact sum_congr rfl fun _ _ => sum_congr rfl fun _ _ => by ring) rfl
  --> this : HasC volume (fun x => ↑(w (x 0) (x 1) * ‖wave M φ (n + 2) v x‖ ^ 2)) (∑ i ∈ range M, ∑ i_1 ∈ range M, ∑ i_2 ∈ range M, ∑ i_3 ∈ range M, (∫ (x : Space), (starRingEnd ℂ) (φ i x) * φ i_1 x * ∫ (y : Space), (starRingEnd ℂ) (φ i_2 y) * φ i_3 y * ↑(w x y)) * ↑(↑n.factorial * ((CI.dot M) ((CI.ann i_2) ((CI.ann i) v))) ((CI.ann i_3) ((CI.ann i_1) v))))
  refine ⟨this.1.re, (integral_re this.1).trans ?_⟩
  --> ⊢ RCLike.re (∫ (x : Config (n + 2)), ↑(w (x 0) (x 1) * ‖wave M φ (n + 2) v x‖ ^ 2)) = ↑n.factorial * …
  rw [this.2]; /-> ⊢ RCLike.re (∑ i ∈ range M, ∑ i_1 ∈ range M, ∑ i_2 ∈ range M, ∑ i_3 ∈ range M, (∫ (x : Space), (starRingEnd ℂ) (φ i x) * φ i_1 x * ∫ (y : Space), (starRingEnd ℂ) (φ i_2 y) * φ i_3 y * ↑(w x y)) * ↑(↑n.factorial * ((CI.dot M) ((CI.ann i_2) ((CI.ann i) v))) ((CI.ann i_3) ((CI.ann i_1) v)))) = … -/ simp only [RCLike.re_to_complex, Complex.re_sum, Complex.re_mul_ofReal, mul_sum, eri, mul_left_comm (n.factorial : ℝ)]

lemma eri_swap {w : Space → Space → ℝ} (hw : Continuous (Function.uncurry w)) {C : ℝ} (hC : ∀ x y, |w x y| ≤ C) (sy : ∀ x y, w x y = w y x)
    {p q r s} (hp : p ∈ range M) (hq : q ∈ range M) (hr : r ∈ range M) (hs : s ∈ range M) : eri φ w p q r s = eri φ w r s p q := by
  simp only [eri, ← integral_const_mul]
  --> ⊢ ∫ (x : Space) (a : Space), (starRingEnd ℂ) (φ p x) * φ q x * ((starRingEnd ℂ) (φ r a) * φ s a * ↑(w x a)) = ∫ (x : Space) (a : Space), (starRingEnd ℂ) (φ r x) * φ s x * ((starRingEnd ℂ) (φ p a) * φ q a * ↑(w x a))
  rw [integral_integral_swap]; /-> ⊢ ∫ (y : Space) (x : Space), (starRingEnd ℂ) (φ p x) * φ q x * ((starRingEnd ℂ) (φ r y) * φ s y * ↑(w x y)) = … -/ · congr 1; ext y; congr 1; ext x; rw [sy]; /-> y x : Space  ⊢ (starRingEnd ℂ) (φ p x) * φ q x * ((starRingEnd ℂ) (φ r y) * φ s y * ↑(w y x)) = (starRingEnd ℂ) (φ r y) * φ s y * ((starRingEnd ℂ) (φ p x) * φ q x * ↑(w y x)) -/ ring
  --> ⊢ Integrable (Function.uncurry fun x a => …) (volume.prod volume)
  refine (((on p hp q hq).1.mul_prod (on r hr s hs).1).mul_bdd (g := fun x => (w x.1 x.2 : ℂ)) (c := C) (Continuous.aestronglyMeasurable (by fun_prop)) (.of_forall fun x => by simpa using hC _ _)).congr (.of_forall fun x => mul_assoc ..)
end

lemma eri_conj (w : Space → Space → ℝ) (p q r s : ℕ) : (eri φ w p q r s).re = (eri φ w q p s r).re := by
  rw [← Complex.conj_re]; /-> ⊢ ((starRingEnd ℂ) (eri φ w p q r s)).re = (eri φ w q p s r).re -/ simp only [eri, ← integral_conj, map_mul, Complex.conj_conj, Complex.conj_ofReal, mul_comm (φ _ _) (conj _)]

/-- The kinetic energy density, from the real and imaginary parts. -/
def kinR (f g : Config 40 → ℝ) (i : Fin 40) (x : Config 40) : ℝ :=
  ∑ k, ((pd (unitOf i k) f x + -vecA (x i) k * g x) ^ 2 + (pd (unitOf i k) g x + vecA (x i) k * f x) ^ 2) / 2

lemma slow_A (i : Fin 40) (k : Fin 3) : Slow fun x : Config 40 => vecA (x i) k := by fin_cases k <;> simp [vecA] <;> fun_prop

lemma integ_kinR {f g : Config 40 → ℝ} (hf : Trial f) (hg : Trial g) (i : Fin 40) : Integrable (kinR f g i) := integrable_finsetSum _ fun k _ => by
  --> ⊢ Integrable (fun a => ((pd (unitOf i k) f a + -(vecA (a i)).ofLp k * g a) ^ 2 + (pd (unitOf i k) g a + (vecA (a i)).ofLp k * f a) ^ 2) / 2) volume
  have := slow_A i k
  --> this : Slow fun x => (vecA (x i)).ofLp k
  exact (((((Rapid.pd hf _).add (hg.rapid.slow_mul this.neg)).pow 2).add (((Rapid.pd hg _).add (hf.rapid.slow_mul this)).pow 2)).div_const 2).integrable

lemma exists_below {f g V : Config 40 → ℝ} (hf : Trial f) (hg : Trial g) (pf : Pauli 0 f) (pg : Pauli 0 g) (hV : Weight V) {r E : ℝ} (hr : 0 ≤ r)
    (le : ∀ᵐ x, (molecule 40 0 nuclei).potential x + ∑ i, 240000 * r * normSq (co 1 (x i)).1 ≤ V x + r * ∑ i, ∑ j ∈ Iio i, 1 / ‖x i - x j‖ ^ 2)
    (h : (1 + 640 * r) * (∑ i, ∫ x, kinR f g i x) + ∫ x, V x * (f x ^ 2 + g x ^ 2) < E * ∫ x, f x ^ 2 + g x ^ 2) (pos : 0 < ∫ x, f x ^ 2 + g x ^ 2) : ∃ e ∈ Es, e < E := by
  obtain ⟨F, aF, pF⟩ := (smoothable_pauli 0).admits hf pf
  --> F : ℕ → Config 40 → ℝ;  aF : Approximates F f;  pF : ∀ (n : ℕ), Pauli 0 (F n)
  obtain ⟨G, aG, pG⟩ := (smoothable_pauli 0).admits hg pg
  --> G : ℕ → Config 40 → ℝ;  aG : Approximates G g;  pG : ∀ (n : ℕ), Pauli 0 (G n)
  have cN := aF.value.sq.add aG.value.sq
  --> cN : Converges (fun n x => F n x ^ 2 + G n x ^ 2) fun x => f x ^ 2 + g x ^ 2
  have sl : ∀ {a : Config 40 → ℝ} {F : ℕ → Config 40 → ℝ} {f}, Slow a → Converges F f → Converges (fun n x => a x * F n x) fun x => a x * f x := fun {a F f} ⟨m, C, k, hC⟩ c =>
    ⟨fun n => m.mul (c.1 n), fun l => (c.2 (l + k)).elim fun D hD => ⟨|C| * D, fun n x => by grw [abs_mul, hC, le_abs_self C, ← hD n x]; exact le_of_eq (by ring)⟩, c.3.mono fun x h => h.const_mul _⟩
  have cK : ∀ i, Converges (fun n => kinR (F n) (G n) i) (kinR f g i) := fun i => Converges.sum _ fun k _ =>
    ((((aF.slope _).add (sl (slow_A i k).neg aG.value)).sq).add ((aG.slope _).add (sl (slow_A i k) aF.value)).sq).div_const 2
  obtain ⟨n, h, pos⟩ := (((((tendsto_finsetSum univ fun i _ => (cK i).integral).const_mul (1 + 640 * r)).add (cN.integral_mul hV)).eventually_lt (cN.integral.const_mul E) h).and
    (cN.integral.eventually_const_lt pos)).exists
  --> n : ℕ
  --> h : ((1 + 640 * r) * ∑ c, ∫ (x : Config 40), kinR (F n) (G n) c x) + ∫ (x : Config 40), V x * (F n x ^ 2 + G n x ^ 2) < E * ∫ (x : Config 40), F n x ^ 2 + G n x ^ 2
  --> pos : 0 < ∫ (x : Config 40), F n x ^ 2 + G n x ^ 2
  have tf := aF.test n; have tg := aG.test n; have pf := pF n; have pg := pG n
  --> tf : Test (F n);  tg : Test (G n);  pf : Pauli 0 (F n);  pg : Pauli 0 (G n)
  generalize F n = u at *; generalize G n = v at *
  --> u : Config 40 → ℝ;  tf : Test u;  pf : Pauli 0 u;  v : Config 40 → ℝ;  tg : Test v;  pg : Pauli 0 v
  --> h : ((1 + 640 * r) * ∑ c, ∫ (x : Config 40), kinR u v c x) + ∫ (x : Config 40), V x * (u x ^ 2 + v x ^ 2) < E * ∫ (x : Config 40), u x ^ 2 + v x ^ 2
  --> pos : 0 < ∫ (x : Config 40), u x ^ 2 + v x ^ 2
  generalize eN : ∫ x, u x ^ 2 + v x ^ 2 = N at *
  --> N : ℝ;  eN : ∫ (x : Config 40), u x ^ 2 + v x ^ 2 = N
  --> h : ((1 + 640 * r) * ∑ c, ∫ (x : Config 40), kinR u v c x) + ∫ (x : Config 40), V x * (u x ^ 2 + v x ^ 2) < E * N
  --> pos : 0 < N
  let ψ (x : Config 40) : ℂ := (√N)⁻¹ • (u x • 1 + v x • Complex.I)
  have sN := sq_sqrt pos.le
  --> sN : √N ^ 2 = N
  have nψ : ∀ x, ‖ψ x‖ ^ 2 = N⁻¹ * (u x ^ 2 + v x ^ 2) := fun x => by
    --> x : Config 40  ⊢ ‖ψ x‖ ^ 2 = N⁻¹ * (u x ^ 2 + v x ^ 2)
    rw [Complex.sq_norm, Complex.normSq_apply]; conv_rhs => rw [← sN]
    --> ⊢ (ψ x).re * (ψ x).re + (ψ x).im * (ψ x).im = (√N ^ 2)⁻¹ * (u x ^ 2 + v x ^ 2)
    simp only [ψ, Complex.smul_re, Complex.smul_im]; simp [-sq_sqrt]; /-> ⊢ (√N)⁻¹ * u x * ((√N)⁻¹ * u x) + (√N)⁻¹ * v x * ((√N)⁻¹ * v x) = (√N ^ 2)⁻¹ * (u x ^ 2 + v x ^ 2) -/ ring
  have su := tf.smooth; have sv := tg.smooth
  --> su : ContDiff ℝ (↑⊤) u;  sv : ContDiff ℝ (↑⊤) v
  refine ⟨_, ⟨ψ, by simp only [ψ]; fun_prop, .intro (tf.compact.union tg.compact) fun x hx => by
      --> x : Config 40;  hx : x ∉ tsupport u ∪ tsupport v  ⊢ ψ x = 0
      simp [ψ, image_eq_zero_of_notMem_tsupport (not_or.1 hx).1, image_eq_zero_of_notMem_tsupport (not_or.1 hx).2],
    fun i j a b x => by simp only [ψ, Complex.smul_re]; simp [pf i j a b x], fun i j a b x => by simp only [ψ, Complex.smul_im]; /-> i j : Fin 40;  a : i ≠ j;  b : ↑i < 0 ↔ ↑j < 0;  x : Fin 40 → Space  ⊢ (√N)⁻¹ • (u (x ∘ ⇑(Equiv.swap i j)) • 1 + v (x ∘ ⇑(Equiv.swap i j)) • Complex.I).im = -((√N)⁻¹ • (u x • 1 + v x • Complex.I).im) -/ simp [pg i j a b x],
    by simp only [nψ, integral_const_mul, eN, inv_mul_cancel₀ pos.ne'], rfl⟩, ?_⟩
  --> ⊢ energy ψ < E
  have IV : ∀ {W : Config 40 → ℝ}, Weight W → HasI volume (fun x => W x * (u x ^ 2 + v x ^ 2)) (∫ x, W x * (u x ^ 2 + v x ^ 2)) := fun h => .of (h.mul_rapid ((tf.rapid.pow 2).add (tg.rapid.pow 2))).integrable
  have IK := HasI.sum univ fun i _ => HasI.of (integ_kinR tf.trial tg.trial i)
  --> IK : HasI volume (fun x => ∑ i, kinR u v i x) (∑ i, ∫ (x : Config 40), kinR u v i x)
  have IP := IV (regular_molecule 40 0 nuclei).weight
  --> IP : HasI volume (fun x => (molecule 40 0 nuclei).potential x * (u x ^ 2 + v x ^ 2)) (∫ (x : Config 40), (molecule 40 0 nuclei).potential x * (u x ^ 2 + v x ^ 2))
  rw [energy, (((IK.add IP).mul N⁻¹).congr (fun x => ?_) rfl).2, inv_mul_lt_iff₀ pos]; swap
  --> x : Config 40
  --> ⊢ N⁻¹ * (∑ i, kinR u v i x + (molecule 40 0 nuclei).potential x * (u x ^ 2 + v x ^ 2)) = ∑ i, ∑ k, ‖(fderiv ℝ ψ x) (Pi.single i (EuclideanSpace.single k 1)) + Complex.I * ↑((vecA (x i)).ofLp k) * ψ x‖ ^ 2 / 2 + (molecule 40 0 nuclei).potential x * ‖ψ x‖ ^ 2
  · rw [mul_add, mul_sum, nψ, mul_left_comm]; congr 1; refine sum_congr rfl fun i _ => ?_
    --> i : Fin 40;  x✝ : i ∈ univ  ⊢ N⁻¹ * kinR u v i x = …
    rw [kinR, mul_sum]; refine sum_congr rfl fun k _ => ?_
    --> k : Fin 3;  x✝ : k ∈ univ
    --> ⊢ N⁻¹ * (((pd (unitOf i k) u x + -(vecA (x i)).ofLp k * v x) ^ 2 + (pd (unitOf i k) v x + (vecA (x i)).ofLp k * u x) ^ 2) / 2) = …
    rw [HasFDerivAt.fderiv (f := ψ) ((((su.differentiable (by simp) x).hasFDerivAt.smul_const (1:ℂ)).add ((sv.differentiable (by simp) x).hasFDerivAt.smul_const Complex.I)).const_smul (√N)⁻¹),
      Complex.sq_norm, Complex.normSq_apply]
    conv_lhs => rw [← sN, ← inv_pow]
    simp only [ψ]; generalize (√N)⁻¹ = c; simp [pd, unitOf, unit]; /-> c : ℝ  ⊢ (long) -/ ring
  --> ⊢ (∑ i, ∫ (x : Config 40), kinR u v i x) + ∫ (x : Config 40), (molecule 40 0 nuclei).potential x * (u x ^ 2 + v x ^ 2) < N * E
  have IH : ∀ {u : Config 40 → ℝ}, Test u → ∀ i, ∃ A, 0 ≤ A ∧ HasI volume (fun x => 160 * gradSqOf i u x - ∑ j ∈ Iio i, 1 / ‖x i - x j‖ ^ 2 * u x ^ 2) A := fun {u} t i => by
    --> tf : Test u✝;  pf : Pauli 0 u✝;  eN : ∫ (x : Config 40), u✝ x ^ 2 + v x ^ 2 = N
    --> h : ((1 + 640 * r) * ∑ c, ∫ (x : Config 40), kinR u✝ v c x) + ∫ (x : Config 40), V x * (u✝ x ^ 2 + v x ^ 2) < E * N
    --> nψ : ∀ (x : Config 40), ‖ψ x‖ ^ 2 = N⁻¹ * (u✝ x ^ 2 + v x ^ 2);  su : ContDiff ℝ (↑⊤) u✝
    --> IV : ∀ {W : Config 40 → ℝ}, Weight W → HasI volume (fun x => W x * (u✝ x ^ 2 + v x ^ 2)) (∫ (x : Config 40), W x * (u✝ x ^ 2 + v x ^ 2))
    --> IK : HasI volume (fun x => ∑ i, kinR u✝ v i x) (∑ i, ∫ (x : Config 40), kinR u✝ v i x)
    --> IP : HasI volume (fun x => (molecule 40 0 nuclei).potential x * (u✝ x ^ 2 + v x ^ 2)) (∫ (x : Config 40), (molecule 40 0 nuclei).potential x * (u✝ x ^ 2 + v x ^ 2))
    --> t : Test u;  i : Fin 40
    --> ⊢ ∃ A, 0 ≤ A ∧ HasI volume (fun x => 160 * gradSqOf i u x - ∑ j < i, 1 / ‖x i - x j‖ ^ 2 * u x ^ 2) A
    refine ⟨_, ?_, ((HasI.of (by fun_prop)).mul 160).sub (.sum _ fun j _ => .of (by fun_prop))⟩
    --> ⊢ 0 ≤ (160 * ∫ (x : Config 40), gradSqOf i u x) - ∑ i_1 < i, ∫ (x : Config 40), 1 / ‖x i - x i_1‖ ^ 2 * u x ^ 2
    have p : 0 ≤ ∫ x, gradSqOf i u x := by unfold gradSqOf; /-> ⊢ 0 ≤ ∫ (x : Config 40), ∑ k, pd (unitOf i k) u x ^ 2 -/ positivity
    have := (sum_le_sum fun j hj => hardy_pair t (mem_Iio.1 hj).ne').trans (sum_le_sum_of_subset_of_nonneg (subset_univ (Iio i)) fun _ _ _ => by positivity)
    --> this : ∑ i_1 < i, ∫ (x : Config 40), 1 / ‖x i - x i_1‖ ^ 2 * u x ^ 2 ≤ ∑ i_1, 4 * ∫ (x : Config 40), gradSqOf i u x
    simp only [sum_const (s := univ), card_univ, Fintype.card_fin, nsmul_eq_mul] at this; push_cast at this; /-> this : ∑ i_1 < i, ∫ (x : Config 40), 1 / ‖x i - x i_1‖ ^ 2 * u x ^ 2 ≤ 40 * (4 * ∫ (x : Config 40), gradSqOf i u x) -/ linarith
  choose A A0 hA using IH tf
  --> A : Fin 40 → ℝ;  A0 : ∀ (i : Fin 40), 0 ≤ A i
  --> hA : ∀ (i : Fin 40), HasI volume (fun x => 160 * gradSqOf i u x - ∑ j < i, 1 / ‖x i - x j‖ ^ 2 * u x ^ 2) (A i)
  choose B B0 hB using IH tg
  --> B : Fin 40 → ℝ;  B0 : ∀ (i : Fin 40), 0 ≤ B i
  --> hB : ∀ (i : Fin 40), HasI volume (fun x => 160 * gradSqOf i v x - ∑ j < i, 1 / ‖x i - x j‖ ^ 2 * v x ^ 2) (B i)
  have := (IP.add ((HasI.sum univ fun i _ => (hA i).add (hB i)).mul r)).le ((IK.mul (640 * r)).add (IV hV)) (le.mono fun x hx => by
    --> x : Fin 40 → Space
    --> hx : (molecule 40 0 nuclei).potential x + ∑ i, 240000 * r * normSq (co 1 (x i)).1 ≤ V x + r * ∑ i, ∑ j < i, 1 / ‖x i - x j‖ ^ 2
    --> ⊢ … + r * ∑ i, (160 * gradSqOf i u x - ∑ j < i, 1 / ‖x i - x j‖ ^ 2 * u x ^ 2 + (160 * gradSqOf i v x - ∑ j < i, 1 / ‖x i - x j‖ ^ 2 * v x ^ 2)) ≤ 640 * r * ∑ i, kinR u v i x + V x * (u x ^ 2 + v x ^ 2)
    have : ∑ i, (160 * gradSqOf i u x - ∑ j ∈ Iio i, 1 / ‖x i - x j‖ ^ 2 * u x ^ 2 + (160 * gradSqOf i v x - ∑ j ∈ Iio i, 1 / ‖x i - x j‖ ^ 2 * v x ^ 2)) ≤
        ∑ i, (640 * kinR u v i x + (240000 * normSq (co 1 (x i)).1 - ∑ j ∈ Iio i, 1 / ‖x i - x j‖ ^ 2) * (u x ^ 2 + v x ^ 2)) := sum_le_sum fun i _ => by
      --> i : Fin 40;  x✝ : i ∈ univ
      --> ⊢ … + … ≤ 640 * kinR u v i x + (240000 * normSq (co 1 (x i)).1 - ∑ j < i, 1 / ‖x i - x j‖ ^ 2) * (u x ^ 2 + v x ^ 2)
      have e : normSq (co 1 (x i)).1 = (∑ k, vecA (x i) k ^ 2) / 750 := by rw [co, Complex.normSq_mul, Complex.normSq_ofReal, ← sq, σ_sq]; simp [Complex.normSq_apply, vecA, Fin.sum_univ_three]; /-> ⊢ 750 * ((x i).ofLp 0 * (x i).ofLp 0 + (x i).ofLp 1 * (x i).ofLp 1) = ((-(1500 * (x i).ofLp 1) / 2) ^ 2 + (1500 * (x i).ofLp 0 / 2) ^ 2) / 750 -/ ring
      have : 0 ≤ ∑ k, ((pd (unitOf i k) u x - 2 * vecA (x i) k * v x) ^ 2 + (pd (unitOf i k) v x + 2 * vecA (x i) k * u x) ^ 2) := by positivity
      simp only [← sum_mul, e, kinR, gradSqOf, Fin.sum_univ_three] at this ⊢; /-> this : 0 ≤ (pd (unitOf i 0) u x - 2 * (vecA (x i)).ofLp 0 * v x) ^ 2 + (pd (unitOf i 0) v x + 2 * (vecA (x i)).ofLp 0 * u x) ^ 2 + ((pd (unitOf i 1) u x - 2 * (vecA (x i)).ofLp 1 * v x) ^ 2 + (pd (unitOf i 1) v x + 2 * (vecA (x i)).ofLp 1 * u x) ^ 2) + ((pd (unitOf i 2) u x - 2 * (vecA (x i)).ofLp 2 * v x) ^ 2 + (pd (unitOf i 2) v x + 2 * (vecA (x i)).ofLp 2 * u x) ^ 2)  ⊢ (long) -/ linarith
    grw [this]; simp only [sum_add_distrib, ← mul_sum, ← sum_mul, sum_sub_distrib] at hx ⊢
    --> hx : (molecule 40 0 nuclei).potential x + 240000 * r * ∑ i, normSq (co 1 (x i)).1 ≤ …
    --> ⊢ … + r * (640 * ∑ i, kinR u v i x + (240000 * ∑ i, normSq (co 1 (x i)).1 - ∑ x_1, ∑ j < x_1, 1 / ‖x x_1 - x j‖ ^ 2) * (u x ^ 2 + v x ^ 2)) ≤ …
    linarith [mul_le_mul_of_nonneg_right hx (by positivity : 0 ≤ u x ^ 2 + v x ^ 2)])
  --> this : (∫ (x : Config 40), (molecule 40 0 nuclei).potential x * (u x ^ 2 + v x ^ 2)) + r * ∑ i, (A i + B i) ≤ (640 * r * ∑ i, ∫ (x : Config 40), kinR u v i x) + ∫ (x : Config 40), V x * (u x ^ 2 + v x ^ 2)
  linarith [mul_nonneg hr (sum_nonneg (s := univ) fun i _ => add_nonneg (A0 i) (B0 i))]

end
end Be
end

-- Module Cid
section
namespace Be
open Finset Sum
noncomputable section

structure Car (O W V : Type) [DecidableEq O] [DecidableEq W] [AddCommGroup V] [Module ℝ V] where
  B : V →ₗ[ℝ] V →ₗ[ℝ] ℝ
  (a c : O ⊕ W → Module.End ℝ V)
  F : V
  t : O → O → W → W → ℝ
  symm : ∀ u v, B u v = B v u
  adj : ∀ p u v, B (c p u) v = B u (a p v)
  aa : ∀ p q v, a p (a q v) = -a q (a p v)
  cc : ∀ p q v, c p (c q v) = -c q (c p v)
  ac : ∀ p q v, a p (c q v) = (if p = q then v else 0) - c q (a p v)
  one : B F F = 1
  aF : ∀ x, a (inr x) F = 0
  cF : ∀ i, c (inl i) F = 0
  t1 : ∀ i j x y, t j i x y = -t i j x y
  t2 : ∀ i j x y, t i j y x = -t i j x y

def dl {α : Type} [DecidableEq α] (i j : α) : ℝ := if i = j then 1 else 0

namespace Car
variable {O W V : Type} [DecidableEq O] [DecidableEq W] [AddCommGroup V] [Module ℝ V] (S : Car O W V)

lemma adj' (p u v) : S.B (S.a p u) v = S.B u (S.c p v) := by rw [S.symm, ← S.adj, S.symm]
lemma r1 (x y v) : S.a (inr x) (S.c (inr y) v) = dl x y • v - S.c (inr y) (S.a (inr x) v) := by simp [S.ac, dl]
lemma r2 (i j v) : S.c (inl i) (S.a (inl j) v) = dl i j • v - S.a (inl j) (S.c (inl i) v) := by simp [S.ac, dl, eq_comm]
lemma r3 (x i v) : S.a (inr x) (S.a (inl i) v) = -S.a (inl i) (S.a (inr x) v) := S.aa ..
lemma r4 (i x v) : S.c (inl i) (S.c (inr x) v) = -S.c (inr x) (S.c (inl i) v) := S.cc ..

variable [Fintype O] [Fintype W]
def X : V := ∑ i, ∑ j, ∑ x, ∑ y, (S.t i j x y / 4) • S.c (inr x) (S.c (inr y) (S.a (inl j) (S.a (inl i) S.F)))
def Ψ : V := S.F + S.X

lemma aΨ (x) : S.a (inr x) S.Ψ = ∑ i, ∑ j, ∑ y, (S.t i j x y / 2) • S.c (inr y) (S.a (inl j) (S.a (inl i) S.F)) := by
  simp only [Ψ, X, map_add, map_sum, map_smul, r1, r3, S.aF, map_zero, neg_zero, sub_zero, zero_add]
  --> ⊢ ∑ x_1, ∑ x_2, ∑ x_3, ∑ x_4, (S.t x_1 x_2 x_3 x_4 / 4) • (dl x x_3 • (S.c (inr x_4)) ((S.a (inl x_2)) ((S.a (inl x_1)) S.F)) - dl x x_4 • (S.c (inr x_3)) ((S.a (inl x_2)) ((S.a (inl x_1)) S.F))) = …
  refine sum_congr rfl fun i _ => sum_congr rfl fun j _ => ?_
  --> i : O;  x✝¹ : i ∈ univ;  j : O;  x✝ : j ∈ univ
  --> ⊢ ∑ x_1, ∑ x_2, (S.t i j x_1 x_2 / 4) • (dl x x_1 • (S.c (inr x_2)) ((S.a (inl j)) ((S.a (inl i)) S.F)) - dl x x_2 • (S.c (inr x_1)) ((S.a (inl j)) ((S.a (inl i)) S.F))) = …
  simp [smul_sub, dl]; rw [← sum_sub_distrib]; /-> ⊢ ∑ x_1, ((S.t i j x x_1 / 4) • … - (S.t i j x_1 x / 4) • (S.c (inr x_1)) ((S.a (inl j)) ((S.a (inl i)) S.F))) = … -/ exact sum_congr rfl fun y _ => by rw [S.t2 i j x y]; /-> y : W;  x✝ : y ∈ univ  ⊢ (S.t i j x y / 4) • … - (-S.t i j x y / 4) • (S.c (inr y)) ((S.a (inl j)) ((S.a (inl i)) S.F)) = (S.t i j x y / 2) • (S.c (inr y)) ((S.a (inl j)) ((S.a (inl i)) S.F)) -/ module

lemma cΨ (i) : S.c (inl i) S.Ψ = ∑ j, ∑ x, ∑ y, (-S.t i j x y / 2) • S.c (inr x) (S.c (inr y) (S.a (inl j) S.F)) := by
  simp only [Ψ, X, map_add, map_sum, map_smul, r2, r4, S.cF, map_zero, map_neg, neg_neg, map_sub, sub_zero, zero_add]
  --> ⊢ ∑ x, ∑ x_1, ∑ x_2, ∑ x_3, (S.t x x_1 x_2 x_3 / 4) • (dl i x_1 • (S.c (inr x_2)) ((S.c (inr x_3)) ((S.a (inl x)) S.F)) - dl i x • (S.c (inr x_2)) ((S.c (inr x_3)) ((S.a (inl x_1)) S.F))) = …
  simp [smul_sub, dl]; simp only [← sum_sub_distrib]
  --> ⊢ ∑ x, ∑ x_1, ∑ x_2, ((S.t x i x_1 x_2 / 4) • (S.c (inr x_1)) ((S.c (inr x_2)) ((S.a (inl x)) S.F)) - (S.t i x x_1 x_2 / 4) • (S.c (inr x_1)) ((S.c (inr x_2)) ((S.a (inl x)) S.F))) = …
  exact sum_congr rfl fun j _ => sum_congr rfl fun _ _ => sum_congr rfl fun _ _ => by rw [S.t1 i j]; /-> j : O;  x✝⁴ : j ∈ univ;  x✝³ : W;  x✝² : x✝³ ∈ univ;  x✝¹ : W;  x✝ : x✝¹ ∈ univ  ⊢ (-S.t i j x✝³ x✝¹ / 4) • (S.c (inr x✝³)) ((S.c (inr x✝¹)) ((S.a (inl j)) S.F)) - (S.t i j x✝³ x✝¹ / 4) • (S.c (inr x✝³)) ((S.c (inr x✝¹)) ((S.a (inl j)) S.F)) = (-S.t i j x✝³ x✝¹ / 2) • (S.c (inr x✝³)) ((S.c (inr x✝¹)) ((S.a (inl j)) S.F)) -/ module

lemma aaΨ (x y) : S.a (inr y) (S.a (inr x) S.Ψ) = ∑ i, ∑ j, (S.t i j x y / 2) • S.a (inl j) (S.a (inl i) S.F) := by
  simp only [aΨ, map_sum, map_smul, r1, r3, S.aF, map_zero, neg_zero, sub_zero]; /-> ⊢ ∑ x_1, ∑ x_2, ∑ x_3, (S.t x_1 x_2 x x_3 / 2) • dl y x_3 • (S.a (inl x_2)) ((S.a (inl x_1)) S.F) = … -/ simp [dl]

lemma caΨ (i x) : S.c (inl i) (S.a (inr x) S.Ψ) = ∑ j, ∑ y, S.t i j x y • S.c (inr y) (S.a (inl j) S.F) := by
  simp only [aΨ, map_sum, map_smul, r2, r4, S.cF, map_zero, map_sub, sub_zero]
  --> ⊢ ∑ x_1, ∑ x_2, ∑ x_3, (S.t x_1 x_2 x x_3 / 2) • -(dl i x_2 • (S.c (inr x_3)) ((S.a (inl x_1)) S.F) - dl i x_1 • (S.c (inr x_3)) ((S.a (inl x_2)) S.F)) = …
  simp [smul_sub, dl]; simp only [← sum_sub_distrib]
  --> ⊢ ∑ x_1, ∑ x_2, ((S.t i x_1 x x_2 / 2) • (S.c (inr x_2)) ((S.a (inl x_1)) S.F) - (S.t x_1 i x x_2 / 2) • (S.c (inr x_2)) ((S.a (inl x_1)) S.F)) = …
  exact sum_congr rfl fun j _ => sum_congr rfl fun _ _ => by rw [S.t1 i j]; /-> j : O;  x✝² : j ∈ univ;  x✝ : x✝¹ ∈ univ  ⊢ (S.t i j x x✝¹ / 2) • (S.c (inr x✝¹)) ((S.a (inl j)) S.F) - (-S.t i j x x✝¹ / 2) • (S.c (inr x✝¹)) ((S.a (inl j)) S.F) = S.t i j x x✝¹ • (S.c (inr x✝¹)) ((S.a (inl j)) S.F) -/ module

lemma ccΨ (i j) : S.c (inl i) (S.c (inl j) S.Ψ) = ∑ x, ∑ y, (S.t i j x y / 2) • S.c (inr x) (S.c (inr y) S.F) := by
  simp only [cΨ, map_sum, map_smul, r2, r4, S.cF, map_zero, map_neg, neg_neg, sub_zero]; /-> ⊢ ∑ x, ∑ x_1, ∑ x_2, (-S.t j x x_1 x_2 / 2) • dl i x • (S.c (inr x_1)) ((S.c (inr x_2)) S.F) = … -/ simp [dl, S.t1 i j]

lemma ampl (i j x y) : S.B S.F (S.c (inl i) (S.c (inl j) (S.a (inr y) (S.a (inr x) S.Ψ)))) = S.t i j x y := by
  simp only [aaΨ, map_sum, map_smul, r2, S.cF, map_zero, map_sub, sub_zero, S.one]; simp [dl, mul_sub, S.t1 i j]; /-> ⊢ S.t i j x y / 2 - -S.t i j x y / 2 = S.t i j x y -/ ring

lemma r5 (x i v) : S.a (inr x) (S.c (inl i) v) = -S.c (inl i) (S.a (inr x) v) := by simp [S.ac]

lemma nrm : S.B S.Ψ S.Ψ = 1 + ∑ i, ∑ j, ∑ x, ∑ y, S.t i j x y / 4 * S.t i j x y := by
  have : S.B S.F S.Ψ = 1 := by rw [S.symm]; /-> ⊢ (S.B S.Ψ) S.F = 1 -/ simp [Ψ, X, S.one, S.adj, S.aF]
  nth_rw 1 [Ψ]; /-> ⊢ (S.B (S.F + S.X)) S.Ψ = 1 + ∑ i, ∑ j, ∑ x, ∑ y, S.t i j x y / 4 * S.t i j x y -/ simp [X, this, S.adj, adj', ampl]
lemma gam (x z) : S.B (S.a (inr x) S.Ψ) (S.a (inr z) S.Ψ) = ∑ i, ∑ j, ∑ y, S.t i j x y / 2 * S.t i j z y := by
  nth_rw 1 [aΨ]; /-> ⊢ (S.B (∑ i, ∑ j, ∑ y, (S.t i j x y / 2) • (S.c (inr y)) ((S.a (inl j)) ((S.a (inl i)) S.F)))) ((S.a (inr z)) S.Ψ) = … -/ simp [S.adj, adj', ampl]
lemma eta (i k) : S.B (S.c (inl i) S.Ψ) (S.c (inl k) S.Ψ) = ∑ j, ∑ x, ∑ y, S.t i j x y / 2 * S.t k j x y := by
  nth_rw 1 [cΨ]; simp [S.adj, adj', r5, ampl]
  --> ⊢ ∑ x, ∑ x_1, ∑ x_2, -S.t i x x_1 x_2 / 2 * S.t x k x_1 x_2 = ∑ j, ∑ x, ∑ y, S.t i j x y / 2 * S.t k j x y
  exact sum_congr rfl fun j _ => sum_congr rfl fun _ _ => sum_congr rfl fun _ _ => by rw [S.t1 k j]; /-> j : O;  x✝⁴ : j ∈ univ;  x✝³ : W;  x✝² : x✝³ ∈ univ;  x✝¹ : W;  x✝ : x✝¹ ∈ univ  ⊢ -S.t i j x✝³ x✝¹ / 2 * -S.t k j x✝³ x✝¹ = S.t i j x✝³ x✝¹ / 2 * S.t k j x✝³ x✝¹ -/ ring
lemma PP (x y z w) : S.B (S.a (inr y) (S.a (inr x) S.Ψ)) (S.a (inr w) (S.a (inr z) S.Ψ)) = ∑ i, ∑ j, S.t i j x y / 2 * S.t i j z w := by
  nth_rw 1 [aaΨ]; /-> ⊢ (S.B (∑ i, ∑ j, (S.t i j x y / 2) • (S.a (inl j)) ((S.a (inl i)) S.F))) ((S.a (inr w)) ((S.a (inr z)) S.Ψ)) = … -/ simp [adj', ampl]
lemma QQ (i j k l) : S.B (S.c (inl i) (S.c (inl j) S.Ψ)) (S.c (inl k) (S.c (inl l) S.Ψ)) = ∑ x, ∑ y, S.t i j x y / 2 * S.t k l x y := by
  nth_rw 1 [ccΨ]; /-> ⊢ (S.B (∑ x, ∑ y, (S.t i j x y / 2) • (S.c (inr x)) ((S.c (inr y)) S.F))) ((S.c (inl k)) ((S.c (inl l)) S.Ψ)) = … -/ simp [S.adj, r5, ampl]
lemma GG (i x k z) : S.B (S.c (inl i) (S.a (inr x) S.Ψ)) (S.c (inl k) (S.a (inr z) S.Ψ)) = ∑ j, ∑ y, S.t i j x y * S.t k j z y := by
  nth_rw 1 [caΨ]; simp only [map_sum, map_smul, LinearMap.sum_apply, LinearMap.smul_apply, S.adj, adj', r5, map_neg, ampl, smul_eq_mul]
  --> ⊢ ∑ x_1, ∑ x_2, S.t i x_1 x x_2 * -S.t x_1 k z x_2 = ∑ j, ∑ y, S.t i j x y * S.t k j z y
  exact sum_congr rfl fun j _ => sum_congr rfl fun _ _ => by rw [S.t1 k j]; /-> j : O;  x✝² : j ∈ univ;  x✝ : x✝¹ ∈ univ  ⊢ S.t i j x x✝¹ * - -S.t k j z x✝¹ = S.t i j x x✝¹ * S.t k j z x✝¹ -/ ring

def Γ (p r q s : O ⊕ W) : ℝ := S.B (S.a r (S.a p S.Ψ)) (S.a s (S.a q S.Ψ))
lemma Γ_symm (p r q s) : S.Γ p r q s = S.Γ q s p r := S.symm ..
lemma Γ_l (p r q s) : S.Γ p r q s = -S.Γ r p q s := by rw [Γ, S.aa r]; /-> ⊢ (S.B (-(S.a p) ((S.a r) S.Ψ))) ((S.a s) ((S.a q) S.Ψ)) = -S.Γ r p q s -/ simp [Γ]
lemma Γ_r (p r q s) : S.Γ p r q s = -S.Γ p r s q := by rw [Γ, S.aa s]; /-> ⊢ (S.B ((S.a r) ((S.a p) S.Ψ))) (-(S.a q) ((S.a s) S.Ψ)) = -S.Γ p r s q -/ simp [Γ]

omit [Fintype O] [Fintype W] in
lemma hole (i j u v) : S.B (S.a (inl i) u) (S.a (inl j) v) = dl i j * S.B u v - S.B (S.c (inl j) u) (S.c (inl i) v) := by
  simp [adj', r2, S.adj]

lemma Γ_oovv (i j x y) : S.Γ (inl i) (inl j) (inr x) (inr y) = S.t i j x y := by
  rw [Γ, adj', adj']; nth_rw 1 [Ψ]; rw [map_add, LinearMap.add_apply, ampl, add_eq_left]
  --> ⊢ (S.B S.X) ((S.c (inl i)) ((S.c (inl j)) ((S.a (inr y)) ((S.a (inr x)) S.Ψ)))) = 0
  simp only [aaΨ, map_sum, map_smul, r2, S.cF, map_zero, map_sub, sub_zero]; /-> ⊢ ∑ x_1, ∑ x_2, (S.t x_1 x_2 x y / 2) • (dl j x_2 • dl i x_1 • (S.B S.X) S.F - dl j x_1 • dl i x_2 • (S.B S.X) S.F) = 0 -/ simp [X, S.adj, S.aF]

lemma Γ_mix (x i z k) : S.Γ (inr x) (inl i) (inr z) (inl k) = dl i k * S.B (S.a (inr x) S.Ψ) (S.a (inr z) S.Ψ) - ∑ j, ∑ y, S.t k j x y * S.t i j z y := by
  rw [Γ, hole, GG]

lemma Γ_oooo (i j k l) : S.Γ (inl i) (inl j) (inl k) (inl l) = (dl i k * dl j l - dl i l * dl j k) * S.B S.Ψ S.Ψ
    - dl j l * S.B (S.c (inl k) S.Ψ) (S.c (inl i) S.Ψ) - dl i k * S.B (S.c (inl l) S.Ψ) (S.c (inl j) S.Ψ)
    + dl i l * S.B (S.c (inl k) S.Ψ) (S.c (inl j) S.Ψ) + dl j k * S.B (S.c (inl l) S.Ψ) (S.c (inl i) S.Ψ) + ∑ x, ∑ y, S.t k l x y / 2 * S.t i j x y := by
  rw [← QQ]; simp [Γ, adj', S.adj, r2]; ring

def Gd (n : ℝ) (v : V) : Prop := ∑ x, S.c (inr x) (S.a (inr x) v) = n • v
variable {S}
omit [Fintype O] in
lemma Gd.a {n v} (h : S.Gd n v) (i) : S.Gd n (S.a (inl i) v) := by
  have := congrArg (S.a (inl i)) h; /-> this : (S.a (inl i)) (∑ x, (S.c (inr x)) ((S.a (inr x)) v)) = (S.a (inl i)) (n • v) -/ simpa [Gd, r3, S.ac] using this
omit [Fintype O] in
lemma Gd.c {n v} (h : S.Gd n v) (y) : S.Gd (n + 1) (S.c (inr y) v) := by
  have := congrArg (S.c (inr y)) h
  --> this : (S.c (inr y)) (∑ x, (S.c (inr x)) ((S.a (inr x)) v)) = (S.c (inr y)) (n • v)
  rw [map_smul, map_sum, sum_congr rfl fun _ _ => S.cc ..] at this
  --> this : ∑ x, -(S.c (inr x)) ((S.c (inr y)) ((S.a (inr x)) v)) = n • (S.c (inr y)) v
  rw [Gd, add_smul, ← this]; simp only [r1, map_sub, map_smul]; simp [dl]; /-> ⊢ (S.c (inr y)) v - ∑ x, (S.c (inr x)) ((S.c (inr y)) ((S.a (inr x)) v)) = -∑ x, (S.c (inr x)) ((S.c (inr y)) ((S.a (inr x)) v)) + (S.c (inr y)) v -/ abel
omit [Fintype O] in
lemma Gd.sum {n} {ι : Type} [Fintype ι] {v : ι → V} (h : ∀ i, S.Gd n (v i)) : S.Gd n (∑ i, v i) := by
  simp only [Gd, map_sum, smul_sum]; rw [sum_comm]; /-> ⊢ ∑ y, ∑ x, (S.c (inr x)) ((S.a (inr x)) (v y)) = ∑ x, n • v x -/ exact sum_congr rfl fun i _ => h i
omit [Fintype O] in
lemma Gd.smul {n v} (h : S.Gd n v) (t : ℝ) : S.Gd n (t • v) := by
  simp only [Gd, map_smul, ← smul_sum]; /-> ⊢ t • ∑ x, (S.c (inr x)) ((S.a (inr x)) v) = n • t • v -/ rw [h, smul_comm]
omit [Fintype O] in
lemma Gd.orth {n m u v} (h : S.Gd n u) (k : S.Gd m v) (e : n ≠ m) : S.B u v = 0 := by
  have a := congrArg (S.B · v) h
  --> a : (S.B (∑ x, (S.c (inr x)) ((S.a (inr x)) u))) v = (S.B (n • u)) v
  have b := congrArg (S.B u) k
  --> b : (S.B u) (∑ x, (S.c (inr x)) ((S.a (inr x)) v)) = (S.B u) (m • v)
  simp [S.adj, adj'] at a b; /-> a : ∑ x, (S.B u) ((S.c (inr x)) ((S.a (inr x)) v)) = n * (S.B u) v;  b : ∑ x, (S.B u) ((S.c (inr x)) ((S.a (inr x)) v)) = m * (S.B u) v -/ simpa [e] using a.symm.trans b
variable (S)
omit [Fintype O] in
lemma gF : S.Gd 0 S.F := by simp [Gd, S.aF]
lemma gX : S.Gd (0 + 1 + 1) S.X := .sum fun _ => .sum fun _ => .sum fun _ => .sum fun _ => ((((S.gF.a _).a _).c _).c _).smul _
lemma g1 (x) : S.Gd (0 + 1) (S.a (inr x) S.Ψ) := by rw [aΨ]; /-> ⊢ S.Gd (0 + 1) (∑ i, ∑ j, ∑ y, (S.t i j x y / 2) • (S.c (inr y)) ((S.a (inl j)) ((S.a (inl i)) S.F))) -/ exact .sum fun _ => .sum fun _ => .sum fun _ => (((S.gF.a _).a _).c _).smul _

lemma γ_vo (x i) : S.B (S.a (inr x) S.Ψ) (S.a (inl i) S.Ψ) = 0 := by
  nth_rw 2 [Ψ]; /-> ⊢ (S.B ((S.a (inr x)) S.Ψ)) ((S.a (inl i)) (S.F + S.X)) = 0 -/ rw [map_add, map_add, (S.g1 x).orth (S.gF.a _) (by norm_num), (S.g1 x).orth (S.gX.a _) (by norm_num), add_zero]
lemma Γ_vooo (x i j k) : S.Γ (inr x) (inl i) (inl j) (inl k) = 0 := by
  rw [Γ]; nth_rw 2 [Ψ]; simp only [map_add]
  --> ⊢ (S.B ((S.a (inl i)) ((S.a (inr x)) S.Ψ))) ((S.a (inl k)) ((S.a (inl j)) S.F)) + (S.B ((S.a (inl i)) ((S.a (inr x)) S.Ψ))) ((S.a (inl k)) ((S.a (inl j)) S.X)) = 0
  rw [((S.g1 x).a _).orth ((S.gF.a _).a _) (by norm_num), ((S.g1 x).a _).orth ((S.gX.a _).a _) (by norm_num), add_zero]
lemma Γ_vovv (x i y z) : S.Γ (inr x) (inl i) (inr y) (inr z) = 0 := by
  rw [Γ, aaΨ]; /-> ⊢ (S.B ((S.a (inl i)) ((S.a (inr x)) S.Ψ))) (∑ i, ∑ j, (S.t i j y z / 2) • (S.a (inl j)) ((S.a (inl i)) S.F)) = 0 -/ exact ((S.g1 x).a _).orth (.sum fun _ => .sum fun _ => ((S.gF.a _).a _).smul _) (by norm_num)

end Car
end
end Be
end

-- Module Up
def Up.Facts : Prop :=
  (∀ «x» : ℕ, «x» < (32 : ℕ) → (∀ «n» : ℕ, «n» < (Numerics.«sN» «x») → ((0 : ℝ) < (Numerics.«uCh» «x» «n» «n»)))) ∧
  (∀ «p» : ℕ, «p» < Numerics.«uM» → (((Numerics.«sec» «p») < (32 : ℕ)) ∧ (((Numerics.«unum» «p») < (Numerics.«sN» (Numerics.«sec» «p»))) ∧ (((Numerics.«pL» «p») … (the rest restates the numerics in Lean)
section
namespace Be
open Finset Numerics Real QM Filter
open Complex (normSq)
open scoped ComplexConjugate
noncomputable section

lemma sum_cu {ι M : Type*} {_ : AddCommMonoid M} {s : Finset ι} {f g : ι → M} (h : ∀ i ∈ s, f i = g i) : ∑ i ∈ s, f i = ∑ i ∈ s, g i := sum_congr rfl h
macro "sumu" : tactic => `(tactic| repeat' ((with_reducible_and_instances apply sum_cu); intro _ _))

def mon (a b : ℕ) (z : ℂ) : ℂ := conj z ^ a * z ^ b * (exp (-normSq z) : ℝ)

lemma Mom.mon {g : ℝ → ℝ} {μ : ℕ → ℝ} (h : Mom g μ) (hg : Continuous g) (a b : ℕ) : HasC μζ (fun z => g (normSq z) * mon a b z) (if a = b then μ a else 0 : ℝ) := by
  constructor
  --> ⊢ Integrable (fun z => ↑(g (normSq z)) * Be.mon a b z) μζ
  · refine (mp_normSq.integrable_comp_of_integrable ((h a).1.abs.add (h b).1.abs)).mono' (by unfold Be.mon; fun_prop) (.of_forall fun z => ?_)
    --> z : ℂ
    --> ⊢ ‖↑(g (normSq z)) * Be.mon a b z‖ ≤ (((fun a_1 => |g a_1 * (a_1 ^ a * rexp (-a_1))|) + fun a => |g a * (a ^ b * rexp (-a))|) ∘ ⇑normSq) z
    simp only [Be.mon, norm_mul, Complex.norm_real, Function.comp, Pi.add_apply, norm_pow, Complex.norm_conj, norm_eq_abs, abs_mul, abs_pow, Complex.normSq_eq_norm_sq, abs_norm, ← mul_add, ← add_mul]
    --> ⊢ |g (‖z‖ ^ 2)| * (‖z‖ ^ a * ‖z‖ ^ b * |rexp (-‖z‖ ^ 2)|) ≤ |g (‖z‖ ^ 2)| * (((‖z‖ ^ 2) ^ a + (‖z‖ ^ 2) ^ b) * |rexp (-‖z‖ ^ 2)|)
    gcongr _ * (?_ * _); rw [pow_right_comm _ 2 a, pow_right_comm _ 2 b]; /-> ⊢ ‖z‖ ^ a * ‖z‖ ^ b ≤ (‖z‖ ^ a) ^ 2 + (‖z‖ ^ b) ^ 2 -/ nlinarith [sq_nonneg (‖z‖ ^ a - ‖z‖ ^ b), sq_nonneg (‖z‖ ^ a), sq_nonneg (‖z‖ ^ b)]
  --> ⊢ ∫ (x : ℂ), (fun z => ↑(g (normSq z)) * Be.mon a b z) x ∂μζ = ↑(if a = b then μ a else 0)
  refine (integral_congr_ae (ae_ζ.mono fun z hz => ?_)).trans ((int_ph (-a + b) (H := fun u => g u * (√u ^ (a + b) * exp (-u))) (by fun_prop)).trans (congrArg _ ?_))
  --> z : ℂ;  hz : z ≠ 0
  --> ⊢ ↑(g (normSq z)) * Be.mon a b z = ph (-↑a + ↑b) z * ↑(g (normSq z) * (√(normSq z) ^ (a + b) * rexp (-normSq z)))
  · simp only [Be.mon]; rw [← map_pow, pow_ph hz, pow_ph hz, map_mul, ph_conj, Complex.conj_ofReal, ph_add hz]; push_cast; /-> ⊢ ↑(g (normSq z)) * (ph (-↑a) z * ↑√(normSq z) ^ a * (ph (↑b) z * ↑√(normSq z) ^ b) * Complex.exp (-↑(normSq z))) = ph (-↑a) z * ph (↑b) z * (↑(g (normSq z)) * (↑√(normSq z) ^ (a + b) * Complex.exp (-↑(normSq z)))) -/ ring
  --> ⊢ (if -↑a + ↑b = 0 then ∫ (u : ℝ), g u * (√u ^ (a + b) * rexp (-u)) ∂μu else 0) = if a = b then μ a else 0
  refine ite_congr (propext (by omega)) (fun e => ?_) fun _ => rfl
  --> e : a = b  ⊢ ∫ (u : ℝ), g u * (√u ^ (a + b) * rexp (-u)) ∂μu = μ a
  exact ((h a).ae (ae_u.mono fun u hu => by rw [← e, ← two_mul, pow_mul, sq_sqrt hu.le])).2

def inn (b : ℝ) (c e : ℕ) (z : ℂ) : ℂ := ∑ i ∈ range (c + 1), (c.choose i * e.choose i * (i.factorial / (1 + b) ^ (i + 1)) * (b / (1 + b)) ^ ((c - i) + (e - i)) : ℝ) *
  ((exp (-(b / (1 + b) * normSq z)) : ℝ) * (conj z ^ (c - i) * z ^ (e - i)))

lemma inn_I {b : ℝ} (hb : 0 ≤ b) (c e : ℕ) (z : ℂ) : HasC μζ (fun y => mon c e y * (exp (-(b * normSq (z - y))) : ℝ)) (inn b c e z) := by
  obtain ⟨l, hl⟩ : ∃ l, l = b / (1 + b) := ⟨_, rfl⟩
  have h := HasC.sum (range (c + 1)) fun i _ => HasC.sum (range (e + 1)) fun j _ => ((mom_exp hb).mon (by fun_prop) i j).mul
    (conj (l * z) ^ (c - i) * c.choose i * ((l * z) ^ (e - j) * e.choose j) * (exp (-(l * normSq z)) : ℝ))
  refine HasC.congr ⟨h.1.comp_sub_right (l * z), (integral_sub_right_eq_self _ _).trans h.2⟩ (fun y => ?_) ?_
  --> y : ℂ
  --> ⊢ ∑ i ∈ range (c + 1), ∑ i_1 ∈ range (e + 1), (starRingEnd ℂ) (↑l * z) ^ (c - i) * ↑(c.choose i) * ((↑l * z) ^ (e - i_1) * ↑(e.choose i_1)) * ↑(rexp (-(l * normSq z))) * (↑(rexp (-(b * normSq (y - ↑l * z)))) * mon i i_1 (y - ↑l * z)) = …
  · obtain ⟨w, rfl⟩ : ∃ w, y = w + l * z := ⟨y - l * z, by ring⟩
    --> ⊢ ∑ i ∈ range (c + 1), ∑ i_1 ∈ range (e + 1), … * (↑(rexp (-(b * normSq (w + ↑l * z - ↑l * z)))) * mon i i_1 (w + ↑l * z - ↑l * z)) = mon c e (w + ↑l * z) * ↑(rexp (-(b * normSq (z - (w + ↑l * z)))))
    have : exp (-normSq (w + l * z)) * exp (-(b * normSq (z - (w + l * z)))) = exp (-(l * normSq z)) * exp (-(b * normSq w)) * exp (-normSq w) := by
      simp only [← exp_add]; congr 1; simp [Complex.normSq_apply]; rw [hl]; field_simp; /-> ⊢ -(w.im * (1 + b) + b * z.im) ^ 2 + -((1 + b) * w.re + b * z.re) ^ 2 + -(b * (((1 + b) * z.re - ((1 + b) * w.re + b * z.re)) ^ 2 + ((1 + b) * z.im - (w.im * (1 + b) + b * z.im)) ^ 2)) = (1 + b) * (b * (-(z.re ^ 2 + z.im ^ 2) + -((1 + b) * (w.re ^ 2 + w.im ^ 2))) + (1 + b) * (-w.im ^ 2 + -w.re ^ 2)) -/ ring
    conv_rhs => rw [mon, mul_assoc, ← Complex.ofReal_mul, this, map_add, add_pow, add_pow, sum_mul_sum]
    --> ⊢ … = (∑ i ∈ range (c + 1), ∑ j ∈ range (e + 1), (starRingEnd ℂ) w ^ i * (starRingEnd ℂ) (↑l * z) ^ (c - i) * ↑(c.choose i) * (w ^ j * (↑l * z) ^ (e - j) * ↑(e.choose j))) * ↑(rexp (-(l * normSq z)) * rexp (-(b * normSq w)) * rexp (-normSq w))
    simp only [sum_mul, add_sub_cancel_right, mon, Complex.ofReal_mul]; sumu; /-> a✝¹ : i✝¹ ∈ range (c + 1);  a✝ : i✝ ∈ range (e + 1)  ⊢ (long) -/ ring
  --> ⊢ ∑ i ∈ range (c + 1), ∑ i_1 ∈ range (e + 1), (starRingEnd ℂ) (↑l * z) ^ (c - i) * ↑(c.choose i) * ((↑l * z) ^ (e - i_1) * ↑(e.choose i_1)) * ↑(rexp (-(l * normSq z))) * ↑(if i = i_1 then ↑i.factorial / (1 + b) ^ (i + 1) else 0) = inn b c e z
  · rw [inn, ← hl]; refine sum_congr rfl fun i _ => ?_
    --> i : ℕ;  x✝ : i ∈ range (c + 1)
    --> ⊢ … = ↑(↑(c.choose i) * ↑(e.choose i) * (↑i.factorial / (1 + b) ^ (i + 1)) * l ^ (c - i + (e - i))) * (↑(rexp (-(l * normSq z))) * ((starRingEnd ℂ) z ^ (c - i) * z ^ (e - i)))
    rw [sum_eq_single i (fun j _ h => by simp [h.symm]) fun h => by simp [Nat.choose_eq_zero_of_lt (show e < i by simpa using h)], if_pos rfl, map_mul, Complex.conj_ofReal]
    --> ⊢ (↑l * (starRingEnd ℂ) z) ^ (c - i) * ↑(c.choose i) * ((↑l * z) ^ (e - i) * ↑(e.choose i)) * ↑(rexp (-(l * normSq z))) * ↑(↑i.factorial / (1 + b) ^ (i + 1)) = …
    push_cast; /-> ⊢ … * Complex.exp (-(↑l * ↑(normSq z))) * (↑i.factorial / (1 + ↑b) ^ (i + 1)) = ↑(c.choose i) * ↑(e.choose i) * (↑i.factorial / (1 + ↑b) ^ (i + 1)) * ↑l ^ (c - i + (e - i)) * (Complex.exp (-(↑l * ↑(normSq z))) * …) -/ ring

lemma out_I {b : ℝ} (hb : 0 ≤ b) {a a' c e : ℕ} (h : a + c = a' + e) : HasC μζ (fun z => mon a a' z * inn b c e z) (uT2 b a c e) := by
  refine (HasC.sum (range (c + 1)) fun i _ => ((mom_exp (β := b / (1 + b)) (by positivity)).mon (by fun_prop) (a + (c - i)) (a' + (e - i))).mul
    (c.choose i * e.choose i * (i.factorial / (1 + b) ^ (i + 1)) * (b / (1 + b)) ^ ((c - i) + (e - i)) : ℝ)).congr (fun z => ?_) ?_
  --> z : ℂ
  --> ⊢ ∑ i ∈ range (c + 1), ↑(↑(c.choose i) * ↑(e.choose i) * (↑i.factorial / (1 + b) ^ (i + 1)) * (b / (1 + b)) ^ (c - i + (e - i))) * (↑(rexp (-(b / (1 + b) * normSq z))) * mon (a + (c - i)) (a' + (e - i)) z) = mon a a' z * inn b c e z
  · simp only [inn, mul_sum, mon]; sumu; /-> a✝ : i✝ ∈ range (c + 1)  ⊢ (long) -/ ring
  --> ⊢ ∑ i ∈ range (c + 1), ↑(↑(c.choose i) * ↑(e.choose i) * (↑i.factorial / (1 + b) ^ (i + 1)) * (b / (1 + b)) ^ (c - i + (e - i))) * ↑(if a + (c - i) = a' + (e - i) then ↑(a + (c - i)).factorial / (1 + b / (1 + b)) ^ (a + (c - i) + 1) else 0) = ↑(uT2 b a c e)
  · rw [uT2, Complex.ofReal_sum]; refine sum_congr rfl fun i hi => ?_
    --> i : ℕ;  hi : i ∈ range (c + 1)
    --> ⊢ … = ↑(↑(c.choose i) * ↑(e.choose i) * (↑i.factorial / (1 + b) ^ (i + 1)) * (b / (1 + b)) ^ (c - i + (e - i)) * (↑(a + (c - i)).factorial / (1 + b / (1 + b)) ^ (a + (c - i) + 1)))
    rcases lt_or_ge e i with k | k
    --> k : e < i
    · simp [Nat.choose_eq_zero_of_lt k]
    --> k : i ≤ e
    · rw [if_pos (by have := mem_range.1 hi; omega), ← Complex.ofReal_mul]

lemma kU_pos : 0 < kapU := by unfold kapU; /-> ⊢ 0 < π / 8.4 -/ positivity
def sw (l : ℕ) (θ : ℝ) : ℝ := √2 * sin (l * θ)
def cw (l : ℕ) (θ : ℝ) : ℝ := √2 * (cos (l * θ) * l)
@[fun_prop] lemma cont_sw (l : ℕ) : Continuous (sw l) := by unfold sw; /-> ⊢ Continuous fun θ => √2 * sin (↑l * θ) -/ fun_prop
@[fun_prop] lemma cont_cw (l : ℕ) : Continuous (cw l) := by unfold cw; /-> ⊢ Continuous fun θ => √2 * (cos (↑l * θ) * ↑l) -/ fun_prop
lemma sw_mul (k l : ℕ) (θ : ℝ) : sw k θ * sw l θ = 2 * (sin (k * θ) * sin (l * θ)) := by rw [sw, sw, mul_mul_mul_comm]; /-> ⊢ √2 * √2 * (sin (↑k * θ) * sin (↑l * θ)) = 2 * (sin (↑k * θ) * sin (↑l * θ)) -/ simp
lemma sw_on {k : ℕ} (h : k ≠ 0) (l : ℕ) : HasI μθ (fun θ => sw k θ * sw l θ) (if k = l then 1 else 0) := ⟨integ_θ (by fun_prop), by
  --> ⊢ ∫ (x : ℝ), (fun θ => sw k θ * sw l θ) x ∂μθ = if k = l then 1 else 0
  have := av_tr 1 k l; simp only [tr, one_ne_zero, if_false] at this
  --> this : ∫ (θ : ℝ), sin (↑k * θ) * sin (↑l * θ) ∂μθ = if k = l then b_sq 1 l else 0
  simp only [sw_mul, integral_const_mul, this, b_sq]; /-> ⊢ (2 * if k = l then if l = 0 then if 1 = 0 then 1 else 0 else 1 / 2 else 0) = if k = l then 1 else 0 -/ split_ifs <;> first | omega | norm_num⟩
lemma cw_on {k : ℕ} (h : k ≠ 0) (l : ℕ) : HasI μθ (fun θ => cw k θ * cw l θ) (if k = l then (k:ℝ) ^ 2 else 0) :=
  (HasI.mul ⟨integ_θ (by fun_prop), av_tr 0 k l⟩ (√2 * √2 * k * l)).congr (fun θ => by simp only [tr, cw, if_true]; ring) (by
    --> ⊢ (√2 * √2 * ↑k * ↑l * if k = l then b_sq 0 l else 0) = if k = l then ↑k ^ 2 else 0
    split_ifs with e; subst e; simp [b_sq, h]; ring; /-> e : ¬k = l  ⊢ √2 * √2 * ↑k * ↑l * 0 = 0 -/ simp)

def SS (x : ℕ) := range (sL x) ×ˢ range (sK x)
def YY (e : ℤ → ℕ → ℂ → ℂ) (w : ℕ → ℝ → ℝ) (p : ℕ) (z : ℂ × ℝ) : ℂ :=
  ∑ x ∈ SS (sec p), uU (sec p) (unum p) x.1 x.2 * (e (sec p / 2 : ℕ) x.1 z.1 * w (2 * x.2 + (1 + sec p % 2)) z.2)
def orbU (g : ℂ × ℝ → ℂ) (x : Space) : ℂ := box kapU g x / (√(om kapU) : ℝ)
def φU (p : ℕ) := orbU (YY En sw p)

lemma orbU_mul (f g : ℂ × ℝ → ℂ) (W : ℂ × ℝ → ℂ) (x : Space) : conj (orbU f x) * orbU g x * W (co kapU x) = box kapU (fun p => conj (f p) * g p * W p) x / (om kapU : ℂ) := by
  simp only [orbU, box]; split_ifs
  --> h✝ : (co kapU x).2 ∈ Set.Ioc 0 π
  --> ⊢ (starRingEnd ℂ) (f (co kapU x) / ↑√(om kapU)) * (g (co kapU x) / ↑√(om kapU)) * W (co kapU x) = (starRingEnd ℂ) (f (co kapU x)) * g (co kapU x) * W (co kapU x) / ↑(om kapU)
  · rw [map_div₀, Complex.conj_ofReal, div_mul_div_comm, ← Complex.ofReal_mul, mul_self_sqrt om_pos.le]; /-> ⊢ … / ↑(om kapU) * W (co kapU x) = (starRingEnd ℂ) (f (co kapU x)) * g (co kapU x) * W (co kapU x) / ↑(om kapU) -/ ring
  --> h✝ : (co kapU x).2 ∉ Set.Ioc 0 π
  --> ⊢ (starRingEnd ℂ) (0 / ↑√(om kapU)) * (0 / ↑√(om kapU)) * W (co kapU x) = 0 / ↑(om kapU)
  · simp
lemma orbU_int (f g W : ℂ × ℝ → ℂ) : ∫ x, conj (orbU f x) * orbU g x * W (co kapU x) = ∫ p, conj (f p) * g p * W p ∂ν := by
  simp only [orbU_mul]; /-> ⊢ ∫ (x : Space), box kapU (fun p => (starRingEnd ℂ) (f p) * g p * W p) x / ↑(om kapU) = … -/ rw [integral_div, int_box kU_pos, Complex.real_smul, mul_div_cancel_left₀ _ (by exact_mod_cast om_pos.ne')]
lemma HasC.orb {f g W : ℂ × ℝ → ℂ} {a : ℂ} (h : HasC ν (fun p => conj (f p) * g p * W p) a) : HasC volume (fun x => conj (orbU f x) * orbU g x * W (co kapU x)) a := by
  refine ⟨?_, (orbU_int ..).trans h.2⟩
  --> ⊢ Integrable (fun x => (starRingEnd ℂ) (orbU f x) * orbU g x * W (co kapU x)) volume
  simp only [orbU_mul]; refine Integrable.div_const ?_ _
  --> ⊢ Integrable (box kapU fun p => (starRingEnd ℂ) (f p) * g p * W p) volume
  have := h.1
  --> this : Integrable (fun p => (starRingEnd ℂ) (f p) * g p * W p) ν
  rw [ν, μθ, Measure.prod_smul_right, integrable_smul_measure (by simp [pi_pos]) (by simp), ← Measure.restrict_univ (μ := μζ), Measure.prod_restrict] at this
  --> this : Integrable (fun p => (starRingEnd ℂ) (f p) * g p * W p) ((μζ.prod volume).restrict (Set.univ ×ˢ Set.Ioc 0 π))
  refine (((exists_om kapU).choose_spec.2 kU_pos).integrable_comp_of_integrable ((integrable_indicator_iff (MeasurableSet.univ.prod measurableSet_Ioc)).2 this).smul_measure_nnreal).congr (.of_forall fun x => ?_)
  --> x : Space
  --> ⊢ (((Set.univ ×ˢ Set.Ioc 0 π).indicator …) ∘ co kapU) x = box kapU (fun p => (starRingEnd ℂ) (f p) * g p * W p) x
  simp [box, Set.indicator]

lemma YY_I {e : ℤ → ℕ → ℂ → ℂ} {w : ℕ → ℝ → ℝ} {A B : ℕ → ℝ} (he : ∀ m m' s s' : ℕ, HasC μζ (fun z => conj (e m s z) * e m' s' z) (if m = m' ∧ s = s' then A s else 0))
    (hw : ∀ {k}, k ≠ 0 → ∀ l, HasI μθ (fun θ => w k θ * w l θ) (if k = l then B k else 0)) (p q : ℕ) :
    HasC volume (fun x => conj (orbU (YY e w p) x) * orbU (YY e w q) x)
      (if sec p = sec q then ∑ x ∈ SS (sec p), A x.1 * B (2 * x.2 + (1 + sec p % 2)) * (uU (sec p) (unum p) x.1 x.2 * uU (sec p) (unum q) x.1 x.2) else 0 : ℝ) := by
  refine (HasC.orb (W := fun _ => 1) ?_).congr (fun _ => mul_one _) rfl
  --> ⊢ HasC ν (fun p_1 => (starRingEnd ℂ) (YY e w p p_1) * YY e w q p_1 * 1) …
  refine (HasC.sum (SS (sec p)) fun x _ => HasC.sum (SS (sec q)) fun y _ => ((he (sec p / 2) (sec q / 2) x.1 y.1).prod
    (hw (k := 2 * x.2 + (1 + sec p % 2)) (by omega) (2 * y.2 + (1 + sec q % 2))).cx).mul (uU (sec p) (unum p) x.1 x.2 * uU (sec q) (unum q) y.1 y.2)).congr (fun z => ?_) ?_
  --> z : ℂ × ℝ
  --> ⊢ ∑ i ∈ SS (sec p), ∑ i_1 ∈ SS (sec q), ↑(uU (sec p) (unum p) i.1 i.2) * ↑(uU (sec q) (unum q) i_1.1 i_1.2) * ((starRingEnd ℂ) (e (↑(sec p / 2)) i.1 z.1) * e (↑(sec q / 2)) i_1.1 z.1 * ↑(w (2 * i.2 + (1 + sec p % 2)) z.2 * w (2 * i_1.2 + (1 + sec q % 2)) z.2)) = (starRingEnd ℂ) (YY e w p z) * YY e w q z * 1
  · rw [mul_one, YY, YY, map_sum, sum_mul_sum]; sumu; simp only [map_mul, Complex.conj_ofReal, Complex.ofReal_mul]; /-> i✝¹ : ℕ × ℕ;  a✝¹ : i✝¹ ∈ SS (sec p);  i✝ : ℕ × ℕ;  a✝ : i✝ ∈ SS (sec q)  ⊢ (long) -/ ring
  --> ⊢ ∑ i ∈ SS (sec p), ∑ i_1 ∈ SS (sec q), ↑(uU (sec p) (unum p) i.1 i.2) * ↑(uU (sec q) (unum q) i_1.1 i_1.2) * ((if sec p / 2 = sec q / 2 ∧ i.1 = i_1.1 then ↑(A i.1) else 0) * ↑(if 2 * i.2 + (1 + sec p % 2) = 2 * i_1.2 + (1 + sec q % 2) then B (2 * i.2 + (1 + sec p % 2)) else 0)) = …
  by_cases h : sec p = sec q
  --> h : sec p = sec q
  · rw [if_pos h, ← h, Complex.ofReal_sum]; refine sum_congr rfl fun x hx => ?_
    --> x : ℕ × ℕ;  hx : x ∈ SS (sec p)
    --> ⊢ ∑ i ∈ SS (sec p), ↑(uU (sec p) (unum p) x.1 x.2) * ↑(uU (sec p) (unum q) i.1 i.2) * ((if sec p / 2 = sec p / 2 ∧ x.1 = i.1 then ↑(A x.1) else 0) * ↑(if 2 * x.2 + (1 + sec p % 2) = 2 * i.2 + (1 + sec p % 2) then B (2 * x.2 + (1 + sec p % 2)) else 0)) = ↑(… * …)
    rw [sum_eq_single_of_mem x hx fun y _ n => by split_ifs <;> first | exact (n (Prod.ext (by omega) (by omega))).elim | simp]; simp; /-> ⊢ ↑(uU (sec p) (unum p) x.1 x.2) * ↑(uU (sec p) (unum q) x.1 x.2) * (↑(A x.1) * ↑(B (2 * x.2 + (1 + sec p % 2)))) = ↑(A x.1) * ↑(B (2 * x.2 + (1 + sec p % 2))) * (↑(uU (sec p) (unum p) x.1 x.2) * ↑(uU (sec p) (unum q) x.1 x.2)) -/ ring
  --> h : ¬sec p = sec q
  · rw [if_neg h]; /-> ⊢ ∑ i ∈ SS (sec p), ∑ i_1 ∈ SS (sec q), ↑(uU (sec p) (unum p) i.1 i.2) * ↑(uU (sec q) (unum q) i_1.1 i_1.2) * ((if sec p / 2 = sec q / 2 ∧ i.1 = i_1.1 then ↑(A i.1) else 0) * ↑(if 2 * i.2 + (1 + sec p % 2) = 2 * i_1.2 + (1 + sec q % 2) then B (2 * i.2 + (1 + sec p % 2)) else 0)) = ↑0 -/ exact sum_eq_zero fun _ _ => sum_eq_zero fun _ _ => by split_ifs <;> first | omega | simp

lemma En_I (m m' s s' : ℕ) : HasC μζ (fun z => conj (En m s z) * En m' s' z) (if m = m' ∧ s = s' then ((1:ℝ):ℂ) else 0) ∧
    HasC μζ (fun z => conj (En1 m s z) * En1 m' s' z) (if m = m' ∧ s = s' then ((s:ℝ):ℂ) else 0) ∧
    HasC μζ (fun z => conj (En2 m s z) * En2 m' s' z) (if m = m' ∧ s = s' then ((s + 1:ℝ):ℂ) else 0) := by
  have P := En_parts (g := En m' s') (g1 := En1 m' s') (g2 := En2 m' s') (wirt_Φ _ _ _) (gc_Φ ..).bd (gc_Φ1 ..).bd (gc_Φ2 ..).bd m s
  --> P : ∫ (z : ℂ), (starRingEnd ℂ) (En1 (↑m) s z) * En1 (↑m') s' z ∂μζ = ↑(s + (-↑m).toNat) * ∫ (z : ℂ), (starRingEnd ℂ) (En (↑m) s z) * En (↑m') s' z ∂μζ ∧ ∫ (z : ℂ), (starRingEnd ℂ) (En2 (↑m) s z) * En2 (↑m') s' z ∂μζ = ↑(s + (-↑m).toNat + 1) * ∫ (z : ℂ), (starRingEnd ℂ) (En (↑m) s z) * En (↑m') s' z ∂μζ
  exact ⟨⟨(gc_Φ ..).integ (gc_Φ ..).bd, by simp [En_on]⟩, ⟨(gc_Φ1 ..).integ (gc_Φ1 ..).bd, by simp [P.1, En_on]⟩, (gc_Φ2 ..).integ (gc_Φ2 ..).bd, by simp [P.2, En_on]⟩

def chi (p d : ℕ) (θ : ℝ) : ℝ := ∑ n ∈ range (pK p), uX p d (2 * n + (1 + sec p % 2)) * sw (2 * n + (1 + sec p % 2)) θ
@[fun_prop] lemma cont_chi (p d : ℕ) : Continuous (chi p d) := by unfold chi; /-> ⊢ Continuous fun θ => ∑ n ∈ range (pK p), uX p d (2 * n + (1 + sec p % 2)) * sw (2 * n + (1 + sec p % 2)) θ -/ fun_prop

lemma chi_I (p d l : ℕ) : HasI μθ (fun θ => chi p d θ * sw l θ) (uX p d l) := by
  refine (HasI.sum (range (pK p)) fun n _ => (sw_on (k := 2 * n + (1 + sec p % 2)) (by omega) l).mul (uX p d (2 * n + (1 + sec p % 2)))).congr (by simp [chi, sum_mul, mul_assoc]) ?_
  --> ⊢ (∑ i ∈ range (pK p), uX p d (2 * i + (1 + sec p % 2)) * if 2 * i + (1 + sec p % 2) = l then 1 else 0) = uX p d l
  rw [sum_eq_single ((l - 1) / 2) (fun n _ h => by rw [if_neg (by omega), mul_zero]) fun h => by rw [uX, if_neg (by simp at h; omega), zero_mul]]
  --> ⊢ (uX p d (2 * ((l - 1) / 2) + (1 + sec p % 2)) * if 2 * ((l - 1) / 2) + (1 + sec p % 2) = l then 1 else 0) = uX p d l
  split_ifs with h
  --> h : 2 * ((l - 1) / 2) + (1 + sec p % 2) = l
  --> ⊢ uX p d (2 * ((l - 1) / 2) + (1 + sec p % 2)) * 1 = uX p d l
  · rw [h, mul_one]
  --> h : ¬2 * ((l - 1) / 2) + (1 + sec p % 2) = l
  --> ⊢ uX p d (2 * ((l - 1) / 2) + (1 + sec p % 2)) * 0 = uX p d l
  · rw [mul_zero, uX, if_neg (by omega)]

lemma conv_I (p q d e k : ℕ) : HasI μθ (fun θ => chi p d θ * chi q e θ * cos (k * θ)) (uConv p q d e k) := by
  have : ∀ l, HasI μθ (fun θ => chi p d θ * sw l θ * cos (k * θ)) ((if k ≤ l then uX p d (l + k) + uX p d (l - k) else uX p d (l + k) - uX p d (k - l)) / 2) := fun l => by
    --> l : ℕ
    --> ⊢ HasI μθ (fun θ => chi p d θ * sw l θ * cos (↑k * θ)) ((if k ≤ l then uX p d (l + k) + uX p d (l - k) else uX p d (l + k) - uX p d (k - l)) / 2)
    split_ifs with h
    --> h : k ≤ l
    --> ⊢ HasI μθ (fun θ => chi p d θ * sw l θ * cos (↑k * θ)) ((uX p d (l + k) + uX p d (l - k)) / 2)
    · exact (((chi_I p d (l + k)).add (chi_I p d (l - k))).mul (1 / 2)).congr (fun θ => by simp only [sw, Nat.cast_sub h, Nat.cast_add, add_mul, sub_mul, sin_add, sin_sub]; ring) (by ring)
    --> h : ¬k ≤ l
    --> ⊢ HasI μθ (fun θ => chi p d θ * sw l θ * cos (↑k * θ)) ((uX p d (l + k) - uX p d (k - l)) / 2)
    · exact (((chi_I p d (l + k)).sub (chi_I p d (k - l))).mul (1 / 2)).congr (fun θ => by simp only [sw, Nat.cast_sub (not_le.1 h).le, Nat.cast_add, add_mul, sub_mul, sin_add, sin_sub]; ring) (by ring)
  refine (HasI.sum (range (pK q)) fun n _ => (this (2 * n + (1 + sec q % 2))).mul (uX q e (2 * n + (1 + sec q % 2)))).congr (fun θ => ?_) (by simp only [uConv, sum_div, mul_div_assoc])
  --> θ : ℝ
  --> ⊢ ∑ i ∈ range (pK q), uX q e (2 * i + (1 + sec q % 2)) * (chi p d θ * sw (2 * i + (1 + sec q % 2)) θ * cos (↑k * θ)) = …
  rw [chi.eq_def q, mul_sum, sum_mul]; sumu; /-> a✝ : i✝ ∈ range (pK q)  ⊢ uX q e (2 * i✝ + (1 + sec q % 2)) * (chi p d θ * sw (2 * i✝ + (1 + sec q % 2)) θ * cos (↑k * θ)) = chi p d θ * (uX q e (2 * i✝ + (1 + sec q % 2)) * sw (2 * i✝ + (1 + sec q % 2)) θ) * cos (↑k * θ) -/ ring

def den (p q D : ℕ) (θ : ℝ) : ℝ := ∑ d ∈ range (pL p), ∑ e ∈ range (pL q), if d + e = D then chi p d θ * chi q e θ else 0
def RT (p q D k : ℕ) : ℝ := ∑ d ∈ range (pL p), ∑ e ∈ range (pL q), if d + e = D then uConv p q d e k else 0
lemma den_I (p q D k : ℕ) : HasI μθ (fun θ => den p q D θ * cos (k * θ)) (RT p q D k) := by
  simp only [den, sum_mul]; refine .sum _ fun d _ => .sum _ fun e _ => ?_
  --> d : ℕ;  x✝¹ : d ∈ range (pL p);  e : ℕ;  x✝ : e ∈ range (pL q)
  --> ⊢ HasI μθ (fun θ => (if d + e = D then chi p d θ * chi q e θ else 0) * cos (↑k * θ)) (if d + e = D then uConv p q d e k else 0)
  split_ifs; /-> h✝ : d + e = D  ⊢ HasI μθ (fun θ => chi p d θ * chi q e θ * cos (↑k * θ)) (uConv p q d e k) -/ exacts [conv_I .., by simp [HasI]]
lemma RT_symm (p q D k : ℕ) : RT p q D k = RT q p D k := by
  rw [← (den_I ..).2, ← (den_I ..).2]; refine integral_congr_ae (.of_forall fun θ => congrArg (· * cos (k * θ)) ?_); rw [den, den, sum_comm]; sumu; /-> θ : ℝ;  a✝¹ : i✝¹ ∈ range (pL q);  a✝ : i✝ ∈ range (pL p)  ⊢ (if i✝ + i✝¹ = D then chi p i✝ θ * chi q i✝¹ θ else 0) = if i✝¹ + i✝ = D then chi q i✝¹ θ * chi p i✝ θ else 0 -/ rw [add_comm, mul_comm]
lemma RT_zero {p q D k : ℕ} (h : RT p q D k ≠ 0) : k % 2 = (sec p + sec q) % 2 ∧ k / 2 < pK p + pK q + 1 := by
  by_contra n; refine h (sum_eq_zero fun d _ => sum_eq_zero fun e _ => ite_eq_right_iff.2 fun _ => div_eq_zero_iff.2 (.inl (sum_eq_zero fun l hl => mul_eq_zero_of_right _ ?_)))
  --> n : ¬(k % 2 = (sec p + sec q) % 2 ∧ k / 2 < pK p + pK q + 1);  d : ℕ;  x✝² : d ∈ range (pL p);  e : ℕ
  --> x✝¹ : e ∈ range (pL q);  x✝ : d + e = D;  l : ℕ;  hl : l ∈ range (pK q)
  --> ⊢ (if k ≤ 2 * l + (1 + sec q % 2) then uX p d (2 * l + (1 + sec q % 2) + k) + uX p d (2 * l + (1 + sec q % 2) - k) else uX p d (2 * l + (1 + sec q % 2) + k) - uX p d (k - (2 * l + (1 + sec q % 2)))) = 0
  have := mem_range.1 hl
  --> this : l < pK q
  split_ifs <;> rw [uX, if_neg (by omega), uX, if_neg (by omega)] <;> simp

def wX (x y : ℂ × ℝ) : ℝ := ∑ t ∈ range (uv 2), ∑ k ∈ range (uJ2 t), uc2 t * uLam k t * (exp (-(ut2 t ^ 2 / 750 * normSq (x.1 - y.1))) * (cos (k * y.2) * cos (k * x.2)))
def wU (x y : Space) : ℝ := wX (co kapU x) (co kapU y)

def vN (t : ℕ) (θ : ℝ) : ℝ := ∑ a ∈ range 10, (tau (ube t) (uJ1 t) ((θ - (kapU * b_z a + π / 2)) / us1 t) - (b_err (ube t) (uJ1 t) + b_img (ube t)))
def vX (z : ℂ × ℝ) : ℝ := ∑ t ∈ range (uv 3), -4 * uc1 t * exp (-(ut1 t ^ 2 / 750 * normSq z.1)) * vN t z.2 + 240000 * ur 0 * normSq z.1

lemma cos2_I (l : ℕ) : HasI μθ (fun θ => cos ((2 * l : ℕ) * θ)) (if l = 0 then 1 else 0) := ⟨integ_θ (by fun_prop), by simpa using av_cos (2 * l)⟩

lemma vN_I (t l : ℕ) : HasI μθ (fun θ => vN t θ * cos ((2 * l : ℕ) * θ)) (uNc l t) := by
  have A : ∀ (ω φ : ℝ) (n : ℤ), HasI μθ (fun θ => cos ((ω + 2 * n) * θ - φ)) (uAv (ω + 2 * n) (cos φ) ((sin (ω * π - φ) + sin φ) / π)) := fun ω φ n => ⟨integ_θ (by fun_prop), by
    --> ω φ : ℝ;  n : ℤ
    --> ⊢ ∫ (x : ℝ), (fun θ => cos ((ω + 2 * ↑n) * θ - φ)) x ∂μθ = uAv (ω + 2 * ↑n) (cos φ) ((sin (ω * π - φ) + sin φ) / π)
    rw [int_θ, uAv]; split_ifs with h
    --> h : ω + 2 * ↑n = 0  ⊢ π⁻¹ • ∫ (θ : ℝ) in 0..π, cos ((ω + 2 * ↑n) * θ - φ) = cos φ
    · simp [h]
    --> h : ¬ω + 2 * ↑n = 0
    --> ⊢ π⁻¹ • ∫ (θ : ℝ) in 0..π, cos ((ω + 2 * ↑n) * θ - φ) = (sin (ω * π - φ) + sin φ) / π / (ω + 2 * ↑n)
    · rw [intervalIntegral.integral_comp_mul_sub cos h, integral_cos, show (ω + 2 * n) * π - φ = ω * π - φ + n * (2 * π) by ring, sin_add_int_mul_two_pi]; simp; /-> ⊢ π⁻¹ * ((ω + 2 * ↑n)⁻¹ * (sin (ω * π - φ) + sin φ)) = (sin (ω * π - φ) + sin φ) / π / (ω + 2 * ↑n) -/ ring⟩
  have B : ∀ k ∈ range (uJ1 t), ∀ n : ℤ, HasI μθ (fun θ => ∑ a ∈ range 10, b_wt k * b_lam (ube t) k * cos ((k / us1 t + 2 * n) * θ - k / us1 t * (kapU * b_z a + π / 2)))
      (uAv (uNk t k 0 + 2 * n) (uNk t k 1) (uNk t k 2)) := fun k hk n => (HasI.sum _ fun a _ => (A _ _ n).mul _).congr (fun _ => rfl) (by
    --> k : ℕ;  hk : k ∈ range (uJ1 t);  n : ℤ
    --> ⊢ ∑ i ∈ range 10, b_wt k * b_lam (ube t) k * uAv (↑k / us1 t + 2 * ↑n) (cos (↑k / us1 t * (kapU * b_z i + π / 2))) ((sin (↑k / us1 t * π - ↑k / us1 t * (kapU * b_z i + π / 2)) + sin (↑k / us1 t * (kapU * b_z i + π / 2))) / π) = uAv (uNk t k 0 + 2 * ↑n) (uNk t k 1) (uNk t k 2)
    simp only [uNk, mem_range.1 hk, if_true, uAv]; by_cases h : k / us1 t + 2 * n = 0 <;> simp [h, sum_div, mul_div_assoc])
  refine (((HasI.sum _ fun k hk => (B k hk l).add (B k hk (-l))).mul (1 / 2)).sub ((cos2_I l).mul (10 * (b_err (ube t) (uJ1 t) + b_img (ube t))))).congr (fun θ => ?_) ?_
  --> θ : ℝ
  --> ⊢ 1 / 2 * ∑ i ∈ range (uJ1 t), (∑ a ∈ range 10, b_wt i * b_lam (ube t) i * cos ((↑i / us1 t + 2 * ↑↑l) * θ - ↑i / us1 t * (kapU * b_z a + π / 2)) + ∑ a ∈ range 10, b_wt i * b_lam (ube t) i * cos ((↑i / us1 t + 2 * ↑(-↑l)) * θ - ↑i / us1 t * (kapU * b_z a + π / 2))) - 10 * (b_err (ube t) (uJ1 t) + b_img (ube t)) * cos (↑(2 * l) * θ) = vN t θ * cos (↑(2 * l) * θ)
  · rw [vN, sum_sub_distrib, sub_mul]; congr 1; swap; simp; left; /-> ⊢ 10 * (b_err (ube t) (uJ1 t) + b_img (ube t)) = 10 * b_err (ube t) (uJ1 t) + 10 * b_img (ube t) -/ ring
    --> ⊢ … = (∑ x ∈ range 10, tau (ube t) (uJ1 t) ((θ - (kapU * b_z x + π / 2)) / us1 t)) * cos (↑(2 * l) * θ)
    simp only [tau, ← sum_add_distrib, mul_sum, sum_mul]; rw [sum_comm]; refine sum_congr rfl fun a _ => sum_congr rfl fun k _ => ?_
    --> a : ℕ;  x✝¹ : a ∈ range 10;  k : ℕ;  x✝ : k ∈ range (uJ1 t)
    --> ⊢ 1 / 2 * (b_wt k * b_lam (ube t) k * cos ((↑k / us1 t + 2 * ↑↑l) * θ - ↑k / us1 t * (kapU * b_z a + π / 2)) + b_wt k * b_lam (ube t) k * cos ((↑k / us1 t + 2 * ↑(-↑l)) * θ - ↑k / us1 t * (kapU * b_z a + π / 2))) = b_wt k * b_lam (ube t) k * cos (↑k * ((θ - (kapU * b_z a + π / 2)) / us1 t)) * cos (↑(2 * l) * θ)
    rw [← mul_add, cos_add_cos]; push_cast; /-> ⊢ 1 / 2 * (b_wt k * b_lam (ube t) k * (2 * cos (((↑k / us1 t + 2 * ↑l) * θ - ↑k / us1 t * (kapU * b_z a + π / 2) + ((↑k / us1 t + 2 * -↑l) * θ - ↑k / us1 t * (kapU * b_z a + π / 2))) / 2) * cos (((↑k / us1 t + 2 * ↑l) * θ - ↑k / us1 t * (kapU * b_z a + π / 2) - ((↑k / us1 t + 2 * -↑l) * θ - ↑k / us1 t * (kapU * b_z a + π / 2))) / 2))) = … * cos (2 * ↑l * θ) -/ ring_nf
  --> ⊢ (1 / 2 * ∑ i ∈ range (uJ1 t), (uAv (uNk t i 0 + 2 * ↑↑l) (uNk t i 1) (uNk t i 2) + uAv (uNk t i 0 + 2 * ↑(-↑l)) (uNk t i 1) (uNk t i 2)) - 10 * (b_err (ube t) (uJ1 t) + b_img (ube t)) * if l = 0 then 1 else 0) = uNc l t
  · simp [uNc, sub_eq_add_neg]; /-> ⊢ 2⁻¹ * ∑ x ∈ range (uJ1 t), (uAv (uNk t x 0 + 2 * ↑l) (uNk t x 1) (uNk t x 2) + uAv (uNk t x 0 + -(2 * ↑l)) (uNk t x 1) (uNk t x 2)) = (∑ x ∈ range (uJ1 t), (uAv (uNk t x 0 + 2 * ↑l) (uNk t x 1) (uNk t x 2) + uAv (uNk t x 0 + -(2 * ↑l)) (uNk t x 1) (uNk t x 2))) / 2 -/ ring

variable (U : Up.Facts)
include U

lemma uU_on {x n m : ℕ} (hx : x < 32) (hn : n < sN x) (hm : m < sN x) : ∑ y ∈ SS x, uU x n y.1 y.2 * uU x m y.1 y.2 = if n = m then 1 else 0 := by
  have R : ∀ n < sN x, ∀ f : ℕ × ℕ → ℝ, ∑ y ∈ SS x, f y * uU x n y.1 y.2 =
      (∑ y ∈ SS x, f y * uC x n y.1 y.2 - ∑ k ∈ range n, uCh x n k * ∑ y ∈ SS x, f y * uU x k y.1 y.2) / uCh x n n := fun n hn f => by
    --> hn✝ : n✝ < sN x;  f : ℕ × ℕ → ℝ
    --> ⊢ ∑ y ∈ SS x, f y * uU x n y.1 y.2 = (∑ y ∈ SS x, f y * uC x n y.1 y.2 - ∑ k ∈ range n, uCh x n k * ∑ y ∈ SS x, f y * uU x k y.1 y.2) / uCh x n n
    simp only [mul_sum]; rw [sum_comm, ← sum_sub_distrib, sum_div]; refine sum_congr rfl fun y hy => ?_
    --> y : ℕ × ℕ;  hy : y ∈ SS x
    --> ⊢ f y * uU x n y.1 y.2 = (f y * uC x n y.1 y.2 - ∑ x_1 ∈ range n, uCh x n x_1 * (f y * uU x x_1 y.1 y.2)) / uCh x n n
    rw [uU, if_pos ⟨hn, by simpa [SS] using hy⟩, ← mul_div_assoc, mul_sub, mul_sum]; /-> ⊢ (f y * uC x n y.1 y.2 - ∑ i ∈ range n, f y * (uCh x n i * uU x i y.1 y.2)) / uCh x n n = … -/ simp only [mul_left_comm]
  have sy : ∀ f g : ℕ × ℕ → ℝ, ∑ y ∈ SS x, f y * g y = ∑ y ∈ SS x, g y * f y := fun _ _ => by simp only [mul_comm]
  have key : ∀ m < sN x, (∀ n < sN x, m ≤ n → ∑ y ∈ SS x, uC x n y.1 y.2 * uU x m y.1 y.2 = uCh x n m) ∧ ∀ k ≤ m, ∑ y ∈ SS x, uU x k y.1 y.2 * uU x m y.1 y.2 = if k = m then 1 else 0 := fun m => by
    --> hm : m✝ < sN x
    --> ⊢ m < sN x → (∀ n < sN x, m ≤ n → ∑ y ∈ SS x, uC x n y.1 y.2 * uU x m y.1 y.2 = uCh x n m) ∧ ∀ k ≤ m, ∑ y ∈ SS x, uU x k y.1 y.2 * uU x m y.1 y.2 = if k = m then 1 else 0
    induction m using Nat.strong_induction_on with
    | _ m ih =>
    --> ih : ∀ m_1 < m, m_1 < sN x → (∀ n < sN x, m_1 ≤ n → ∑ y ∈ SS x, uC x n y.1 y.2 * uU x m_1 y.1 y.2 = uCh x n m_1) ∧ ∀ k ≤ m_1, ∑ y ∈ SS x, uU x k y.1 y.2 * uU x m_1 y.1 y.2 = if k = m_1 then 1 else 0
    intro hm
    --> hm : m < sN x
    have p := U.1 x hx m hm
    --> p : 0 < uCh x m m
    have a : ∀ n < sN x, m ≤ n → ∑ y ∈ SS x, uC x n y.1 y.2 * uU x m y.1 y.2 = uCh x n m := fun n hn h => by
      --> hn✝ : n✝ < sN x;  h : m ≤ n  ⊢ ∑ y ∈ SS x, uC x n y.1 y.2 * uU x m y.1 y.2 = uCh x n m
      rw [R m hm, sum_congr (s₁ := range m) rfl fun k hk => by have := mem_range.1 hk; rw [(ih k this (by omega)).1 n hn (by omega)], SS, sum_product, ← uG]
      --> ⊢ (uG x n m - ∑ k ∈ range m, uCh x m k * uCh x n k) / uCh x m m = uCh x n m
      rcases h.lt_or_eq with h | rfl
      --> h : m < n
      · conv_rhs => rw [uCh, if_neg (by omega), if_pos h]
      --> hn : m < sN x;  h : m ≤ m
      --> ⊢ (uG x m m - ∑ k ∈ range m, uCh x m k * uCh x m k) / uCh x m m = uCh x m m
      · have e : uCh x m m = √(uG x m m - ∑ k ∈ range m, uCh x m k * uCh x m k) := by rw [uCh, if_neg (by omega), if_neg (by omega), if_pos rfl]; /-> ⊢ √(uG x m m - ∑ k ∈ range m, uCh x m k ^ 2) = √(uG x m m - ∑ k ∈ range m, uCh x m k * uCh x m k) -/ simp only [sq]
        rw [e, div_sqrt]
    have b : ∀ k < m, ∑ y ∈ SS x, uU x k y.1 y.2 * uU x m y.1 y.2 = 0 := fun k hk => by
      --> k : ℕ;  hk : k < m  ⊢ ∑ y ∈ SS x, uU x k y.1 y.2 * uU x m y.1 y.2 = 0
      have : ∀ l ∈ range m, ∑ y ∈ SS x, uU x k y.1 y.2 * uU x l y.1 y.2 = if k = l then 1 else 0 := fun l hl => by
        --> l : ℕ;  hl : l ∈ range m  ⊢ ∑ y ∈ SS x, uU x k y.1 y.2 * uU x l y.1 y.2 = if k = l then 1 else 0
        have := mem_range.1 hl
        --> this : l < m
        rcases le_total k l with h | h
        --> h : k ≤ l
        · exact (ih l this (by omega)).2 k h
        --> h : l ≤ k
        · rw [sy, (ih k hk (by omega)).2 l h]; /-> ⊢ (if l = k then 1 else 0) = if k = l then 1 else 0 -/ simp only [eq_comm]
      rw [R m hm, sy, (ih k hk (by omega)).1 m hm hk.le, sum_congr (s₁ := range m) rfl fun l hl => by rw [this l hl]]; /-> ⊢ (uCh x m k - ∑ l ∈ range m, uCh x m l * if k = l then 1 else 0) / uCh x m m = 0 -/ simp [hk]
    refine ⟨a, fun k hk => ?_⟩
    --> k : ℕ;  hk : k ≤ m
    split_ifs with h; swap; /-> h : ¬k = m  ⊢ ∑ y ∈ SS x, uU x k y.1 y.2 * uU x m y.1 y.2 = 0 -/ exact b k (by omega)
    --> h : k = m  ⊢ ∑ y ∈ SS x, uU x k y.1 y.2 * uU x m y.1 y.2 = 1
    rw [h, R m hm, sy, a m hm le_rfl, sum_eq_zero (s := range m) fun l hl => by rw [sy, b l (mem_range.1 hl), mul_zero], sub_zero, div_self p.ne']
  rcases le_total n m with h | h
  --> h : n ≤ m
  · exact (key m hm).2 n h
  --> h : m ≤ n
  · rw [sy, (key n hn).2 m h]; /-> ⊢ (if m = n then 1 else 0) = if n = m then 1 else 0 -/ simp only [eq_comm]

lemma φU_on : ∀ p ∈ range uM, ∀ q ∈ range uM, HasC volume (fun x => conj (φU p x) * φU q x) (if p = q then 1 else 0) := fun p hp q hq => by
  --> ⊢ HasC volume (fun x => (starRingEnd ℂ) (φU p x) * φU q x) (if p = q then 1 else 0)
  refine (YY_I (A := fun _ => 1) (B := fun _ => 1) (fun _ _ _ _ => (En_I ..).1) sw_on p q).congr (fun _ => rfl) ?_
  --> ⊢ ↑(if sec p = sec q then ∑ x ∈ SS (sec p), 1 * 1 * (uU (sec p) (unum p) x.1 x.2 * uU (sec p) (unum q) x.1 x.2) else 0) = if p = q then 1 else 0
  have a := U.2.1 p (mem_range.1 hp); have b := U.2.1 q (mem_range.1 hq); have c := a.2.2.2.2.2.1 q (mem_range.1 hq)
  --> a : sec p < 32 ∧ unum p < sN (sec p) ∧ pL p ≤ sL (sec p) ∧ pK p ≤ sK (sec p) ∧ pK p ≤ uv 5 ∧ (∀ q < uM, p = q ∨ sec p ≠ sec q ∨ unum p ≠ unum q) ∧ ∀ s < sL (sec p), ∀ k < sK (sec p), s < pL p ∧ k < pK p ∨ uU (sec p) (unum p) s k = 0
  --> b : sec q < 32 ∧ unum q < sN (sec q) ∧ pL q ≤ sL (sec q) ∧ pK q ≤ sK (sec q) ∧ pK q ≤ uv 5 ∧ (∀ q_1 < uM, q = q_1 ∨ sec q ≠ sec q_1 ∨ unum q ≠ unum q_1) ∧ ∀ s < sL (sec q), ∀ k < sK (sec q), s < pL q ∧ k < pK q ∨ uU (sec q) (unum q) s k = 0
  --> c : p = q ∨ sec p ≠ sec q ∨ unum p ≠ unum q
  by_cases h : sec p = sec q
  --> h : sec p = sec q
  · simp only [if_pos h, one_mul]; rw [uU_on U a.1 a.2.1 (h ▸ b.2.1)]; by_cases e : p = q; simp [e]; /-> e : ¬p = q  ⊢ ↑(if unum p = unum q then 1 else 0) = if p = q then 1 else 0 -/ simp [e, show unum p ≠ unum q by omega]
  --> h : ¬sec p = sec q
  · simp [h, show p ≠ q from fun e => h (e ▸ rfl)]

lemma YY_mon {p : ℕ} (hp : p < uM) (z : ℂ × ℝ) : YY En sw p z = ∑ d ∈ range (pL p), z.1 ^ (sec p / 2) * (normSq z.1 ^ d * exp (-normSq z.1 / 2) * chi p d z.2 : ℝ) := by
  obtain ⟨-, -, a, b, -, -, c⟩ := U.2.1 p hp
  --> a : pL p ≤ sL (sec p);  b : pK p ≤ sK (sec p)
  --> c : ∀ s < sL (sec p), ∀ k < sK (sec p), s < pL p ∧ k < pK p ∨ uU (sec p) (unum p) s k = 0
  rw [YY, SS, ← sum_subset (product_subset_product (range_mono a) (range_mono b)) fun x h k => by
    --> x : ℕ × ℕ;  h : x ∈ range (sL (sec p)) ×ˢ range (sK (sec p));  k : x ∉ range (pL p) ×ˢ range (pK p)
    --> ⊢ ↑(uU (sec p) (unum p) x.1 x.2) * (En (↑(sec p / 2)) x.1 z.1 * ↑(sw (2 * x.2 + (1 + sec p % 2)) z.2)) = 0
    simp only [mem_product, mem_range] at h k; simp [(c _ h.1 _ h.2).resolve_left k], sum_product_right]
  --> ⊢ ∑ y ∈ range (pK p), ∑ x ∈ range (pL p), ↑(uU (sec p) (unum p) (x, y).1 (x, y).2) * (En ↑(sec p / 2) (x, y).1 z.1 * ↑(sw (2 * (x, y).2 + (1 + sec p % 2)) z.2)) = …
  simp only [chi, mul_sum, Complex.ofReal_sum]; rw [sum_comm (s := range (pL p))]; refine sum_congr rfl fun n hn => ?_
  --> n : ℕ;  hn : n ∈ range (pK p)
  --> ⊢ ∑ x ∈ range (pL p), ↑(uU (sec p) (unum p) x n) * (En (↑(sec p / 2)) x z.1 * ↑(sw (2 * n + (1 + sec p % 2)) z.2)) = ∑ x ∈ range (pL p), z.1 ^ (sec p / 2) * ↑(normSq z.1 ^ x * rexp (-normSq z.1 / 2) * (uX p x (2 * n + (1 + sec p % 2)) * sw (2 * n + (1 + sec p % 2)) z.2))
  have hn := mem_range.1 hn
  --> hn : n < pK p
  conv_rhs => enter [2, d]; rw [uX, if_pos (by omega), show (2 * n + (1 + sec p % 2) - 1) / 2 = n by omega]
  --> ⊢ … = ∑ d ∈ range (pL p), z.1 ^ (sec p / 2) * ↑(normSq z.1 ^ d * rexp (-normSq z.1 / 2) * ((∑ s ∈ range (pL p), b_lc (sec p / 2) s d * uU (sec p) (unum p) s n) * sw (2 * n + (1 + sec p % 2)) z.2))
  simp only [mul_sum, sum_mul, Complex.ofReal_sum]; rw [sum_comm]; refine sum_congr rfl fun s hs => ?_
  --> s : ℕ;  hs : s ∈ range (pL p)
  --> ⊢ ↑(uU (sec p) (unum p) s n) * (En (↑(sec p / 2)) s z.1 * ↑(sw (2 * n + (1 + sec p % 2)) z.2)) = ∑ x ∈ range (pL p), z.1 ^ (sec p / 2) * ↑(normSq z.1 ^ x * rexp (-normSq z.1 / 2) * (b_lc (sec p / 2) s x * uU (sec p) (unum p) s n * sw (2 * n + (1 + sec p % 2)) z.2))
  rw [En, Φ, lag_eval, sum_subset (range_mono (show s + 1 ≤ pL p from mem_range.1 hs)) fun d _ h => by simp [b_lc, Nat.choose_eq_zero_of_lt (show s < d by simpa using h)]]
  --> ⊢ ↑(uU (sec p) (unum p) s n) * (z.1 ^ (↑(sec p / 2)).toNat * (starRingEnd ℂ) z.1 ^ (-↑(sec p / 2)).toNat * ↑((∑ x ∈ range (pL p), b_lc (↑(sec p / 2)).natAbs s x * normSq z.1 ^ x) * rexp (-normSq z.1 / 2)) * ↑(sw (2 * n + (1 + sec p % 2)) z.2)) = …
  simp only [mul_sum, sum_mul, Complex.ofReal_sum, Int.toNat_natCast, Int.toNat_neg_natCast, Int.natAbs_natCast, Complex.ofReal_mul]; sumu; /-> a✝ : i✝ ∈ range (pL p)  ⊢ ↑(uU (sec p) (unum p) s n) * (z.1 ^ (sec p / 2) * (starRingEnd ℂ) z.1 ^ 0 * (↑(b_lc (sec p / 2) s i✝) * ↑(normSq z.1 ^ i✝) * ↑(rexp (-normSq z.1 / 2))) * ↑(sw (2 * n + (1 + sec p % 2)) z.2)) = z.1 ^ (sec p / 2) * (↑(normSq z.1 ^ i✝) * ↑(rexp (-normSq z.1 / 2)) * (↑(b_lc (sec p / 2) s i✝) * ↑(uU (sec p) (unum p) s n) * ↑(sw (2 * n + (1 + sec p % 2)) z.2))) -/ ring

lemma YY_pair {p q : ℕ} (hp : p < uM) (hq : q < uM) (z : ℂ × ℝ) : conj (YY En sw p z) * YY En sw q z =
    ∑ d ∈ range (pL p), ∑ e ∈ range (pL q), mon (sec p / 2 + (d + e)) (sec q / 2 + (d + e)) z.1 * (chi p d z.2 * chi q e z.2 : ℝ) := by
  rw [YY_mon U hp, YY_mon U hq, map_sum, sum_mul_sum]; sumu
  --> a✝¹ : i✝¹ ∈ range (pL p);  a✝ : i✝ ∈ range (pL q)
  --> ⊢ (starRingEnd ℂ) (z.1 ^ (sec p / 2) * ↑(normSq z.1 ^ i✝¹ * rexp (-normSq z.1 / 2) * chi p i✝¹ z.2)) * (z.1 ^ (sec q / 2) * ↑(normSq z.1 ^ i✝ * rexp (-normSq z.1 / 2) * chi q i✝ z.2)) = mon (sec p / 2 + (i✝¹ + i✝)) (sec q / 2 + (i✝¹ + i✝)) z.1 * ↑(chi p i✝¹ z.2 * chi q i✝ z.2)
  rw [mon, show exp (-normSq z.1) = exp (-normSq z.1 / 2) * exp (-normSq z.1 / 2) by rw [← exp_add]; simp, map_mul, Complex.conj_ofReal]
  --> ⊢ (starRingEnd ℂ) (z.1 ^ (sec p / 2)) * … * … = (starRingEnd ℂ) z.1 ^ (sec p / 2 + (i✝¹ + i✝)) * z.1 ^ (sec q / 2 + (i✝¹ + i✝)) * ↑(rexp (-normSq z.1 / 2) * rexp (-normSq z.1 / 2)) * ↑(chi p i✝¹ z.2 * chi q i✝ z.2)
  simp only [map_pow, Complex.ofReal_mul, Complex.ofReal_pow, ← Complex.mul_conj]; /-> ⊢ (starRingEnd ℂ) z.1 ^ (sec p / 2) * ((z.1 * (starRingEnd ℂ) z.1) ^ i✝¹ * ↑(rexp (-normSq z.1 / 2)) * ↑(chi p i✝¹ z.2)) * (z.1 ^ (sec q / 2) * ((z.1 * (starRingEnd ℂ) z.1) ^ i✝ * ↑(rexp (-normSq z.1 / 2)) * ↑(chi q i✝ z.2))) = … * (↑(rexp (-normSq z.1 / 2)) * ↑(rexp (-normSq z.1 / 2))) * (↑(chi p i✝¹ z.2) * ↑(chi q i✝ z.2)) -/ ring

lemma YY_den {p q : ℕ} (hp : p < uM) (hq : q < uM) (z : ℂ × ℝ) : conj (YY En sw p z) * YY En sw q z = ∑ D ∈ range (pL p + pL q - 1), mon (sec p / 2 + D) (sec q / 2 + D) z.1 * den p q D z.2 := by
  rw [YY_pair U hp hq]; simp only [den, Complex.ofReal_sum, mul_sum, sum_comm (s := range (pL p + pL q - 1))]; refine sum_congr rfl fun d hd => sum_congr rfl fun e he => ?_
  --> d : ℕ;  hd : d ∈ range (pL p);  e : ℕ;  he : e ∈ range (pL q)
  --> ⊢ mon (sec p / 2 + (d + e)) (sec q / 2 + (d + e)) z.1 * ↑(chi p d z.2 * chi q e z.2) = ∑ x ∈ range (pL p + pL q - 1), mon (sec p / 2 + x) (sec q / 2 + x) z.1 * ↑(if d + e = x then chi p d z.2 * chi q e z.2 else 0)
  rw [sum_eq_single_of_mem (d + e) (by simp at *; omega) fun _ _ h => by simp [h.symm], if_pos rfl]

lemma eri_eq {p q r s : ℕ} (hp : p < uM) (hq : q < uM) (hr : r < uM) (hs : s < uM) (le : p ≤ q) (sel : uSel p r q s = 1) :
    (eri φU wU p q r s).re = uEri p q (sec r / 2) (min r s) (max r s) := by
  obtain ⟨s1, s2⟩ := (ite_ne_right_iff.1 (sel.trans_ne one_ne_zero)).1
  --> s1 : sec p / 2 + sec r / 2 = sec q / 2 + sec s / 2;  s2 : (sec p + sec r + sec q + sec s) % 2 = 0
  let K := (range (uv 2)).sigma fun t => range (uJ2 t)
  have I1 : ∀ x : ℂ × ℝ, ∫ y, conj (YY En sw r y) * YY En sw s y * wX x y ∂ν = ∑ E ∈ range (pL r + pL s - 1), ∑ k ∈ K, (uc2 k.1 * uLam k.2 k.1 * cos (k.2 * x.2) : ℝ) *
      (inn (ut2 k.1 ^ 2 / 750) (sec r / 2 + E) (sec s / 2 + E) x.1 * RT r s E k.2) := fun x => by
    --> x : ℂ × ℝ
    --> ⊢ ∫ (y : ℂ × ℝ), (starRingEnd ℂ) (YY En sw r y) * YY En sw s y * ↑(wX x y) ∂ν = ∑ E ∈ range (pL r + pL s - 1), ∑ k ∈ K, ↑(uc2 k.fst * uLam k.snd k.fst * cos (↑k.snd * x.2)) * (inn (ut2 k.fst ^ 2 / 750) (sec r / 2 + E) (sec s / 2 + E) x.1 * ↑(RT r s E k.snd))
    refine ((HasC.sum _ fun E _ => HasC.sum K fun k _ => ((inn_I (by positivity) _ _ x.1).prod (den_I r s E k.2).cx).mul _).congr (fun y => ?_) rfl).2
    --> y : ℂ × ℝ
    --> ⊢ ∑ i ∈ range (pL r + pL s - 1), ∑ i_1 ∈ K, ↑(uc2 i_1.fst * uLam i_1.snd i_1.fst * cos (↑i_1.snd * x.2)) * (mon (sec r / 2 + i) (sec s / 2 + i) y.1 * ↑(rexp (-(ut2 i_1.fst ^ 2 / 750 * normSq (x.1 - y.1)))) * ↑(den r s i y.2 * cos (↑i_1.snd * y.2))) = …
    rw [YY_den U hr hs, sum_mul]; simp only [wX, K, sum_sigma, Complex.ofReal_sum, mul_sum, Complex.ofReal_mul]; sumu; ring
  have I2 : eri φU wU p q r s = ∑ D ∈ range (pL p + pL q - 1), ∑ E ∈ range (pL r + pL s - 1), ∑ k ∈ K, (uc2 k.1 * uLam k.2 k.1 * RT r s E k.2 : ℝ) *
      ((uT2 (ut2 k.1 ^ 2 / 750) (sec p / 2 + D) (sec r / 2 + E) (sec s / 2 + E) : ℂ) * RT p q D k.2) := by
    have := fun x => orbU_int (YY En sw r) (YY En sw s) fun y => wX x y
    --> this : ∀ (x : ℂ × ℝ), ∫ (x_1 : Space), (starRingEnd ℂ) (orbU (YY En sw r) x_1) * orbU (YY En sw s) x_1 * ↑(wX x (co kapU x_1)) = ∫ (p : ℂ × ℝ), (starRingEnd ℂ) (YY En sw r p) * YY En sw s p * ↑(wX x p) ∂ν
    simp only [eri, φU, wU, this]; rw [orbU_int _ _ fun x => ∫ y, conj (YY En sw r y) * YY En sw s y * wX x y ∂ν]
    --> ⊢ ∫ (p_1 : ℂ × ℝ), (starRingEnd ℂ) (YY En sw p p_1) * YY En sw q p_1 * ∫ (y : ℂ × ℝ), (starRingEnd ℂ) (YY En sw r y) * YY En sw s y * ↑(wX p_1 y) ∂ν ∂ν = …
    refine ((HasC.sum _ fun D _ => HasC.sum _ fun E _ => HasC.sum K fun k _ => ((out_I (a' := sec q / 2 + D) (by positivity) (by omega)).prod (den_I p q D k.2).cx).mul _).congr (fun y => ?_) rfl).2
    --> y : ℂ × ℝ  ⊢ (long)
    rw [I1, YY_den U hp hq, sum_mul]; simp only [mul_sum, Complex.ofReal_mul]; sumu; /-> a✝² : i✝² ∈ range (pL p + pL q - 1);  a✝¹ : i✝¹ ∈ range (pL r + pL s - 1);  i✝ : (_ : ℕ) × ℕ;  a✝ : i✝ ∈ K  ⊢ (long) -/ ring
  rw [I2]; simp only [← Complex.ofReal_mul, ← Complex.ofReal_sum, Complex.ofReal_re]
  --> ⊢ ∑ i ∈ range (pL p + pL q - 1), ∑ i_1 ∈ range (pL r + pL s - 1), ∑ i_2 ∈ K, uc2 i_2.fst * uLam i_2.snd i_2.fst * RT r s i_1 i_2.snd * (uT2 (ut2 i_2.fst ^ 2 / 750) (sec p / 2 + i) (sec r / 2 + i_1) (sec s / 2 + i_1) * RT p q i i_2.snd) = …
  have mm : ∀ f : ℕ → ℕ, f (min r s) + f (max r s) = f r + f s := fun f => by rcases le_total r s with h | h <;> simp [h, add_comm]
  have look : ∀ {p q : ℕ} (D k : ℕ), p ≤ q → k < pK p + pK q + 1 → (if q < 40 then uROO p q D k else if p < 40 then uROV p (q - 40) D k else uRVV (p - 40) (q - 40) D k) = RT p q D (2 * k + (sec p + sec q) % 2) := fun {p q} D k h hk => by
    --> hp : p✝ < uM;  hq : q✝ < uM;  le : p✝ ≤ q✝;  sel : uSel p✝ r q✝ s = 1
    --> s1 : sec p✝ / 2 + sec r / 2 = sec q✝ / 2 + sec s / 2;  s2 : (sec p✝ + sec r + sec q✝ + sec s) % 2 = 0
    --> I2 : eri φU wU p✝ q✝ r s = ∑ D ∈ range (pL p✝ + pL q✝ - 1), ∑ E ∈ range (pL r + pL s - 1), ∑ k ∈ K, … * (↑(uT2 (ut2 k.fst ^ 2 / 750) (sec p✝ / 2 + D) (sec r / 2 + E) (sec s / 2 + E)) * ↑(RT p✝ q✝ D k.snd))
    --> D k : ℕ;  h : p ≤ q;  hk : k < pK p + pK q + 1
    --> ⊢ (if q < 40 then uROO p q D k else if p < 40 then uROV p (q - 40) D k else uRVV (p - 40) (q - 40) D k) = RT p q D (2 * k + (sec p + sec q) % 2)
    rw [show RT p q D (2 * k + (sec p + sec q) % 2) = uRho0 p q D k from (if_pos ⟨h, hk⟩).symm]
    --> ⊢ … = uRho0 p q D k
    unfold uROO uROV uRVV; /-> ⊢ (if q < 40 then uRho0 p q D k else if p < 40 then uRho0 p (40 + (q - 40)) D k else uRho0 (40 + (p - 40)) (40 + (q - 40)) D k) = uRho0 p q D k -/ split_ifs <;> exact congrArg₂ (uRho0 · · D k) (by omega) (by omega)
  rw [sum_comm, uEri, mm, mm]; refine sum_congr rfl fun E hE => ?_
  --> E : ℕ;  hE : E ∈ range (pL r + pL s - 1)  ⊢ (long)
  have n := U.2.2.2.2.1 r hr s hs; have hE := mem_range.1 hE
  --> n : sec s / 2 + pL r + pL s ≤ uv 1 + 1;  hE : E < pL r + pL s - 1  ⊢ (long)
  trans ∑ k ∈ range (min (pK p + pK q) (pK r + pK s) + 1), ∑ D ∈ range (pL p + pL q - 1), RT p q D (2 * k + (sec p + sec q) % 2) *
    uV0 (sec p / 2 + D) (sec r / 2 + E) (sec s / 2 + E) (2 * k + (sec p + sec q) % 2) * RT r s E (2 * k + (sec p + sec q) % 2)
  · rw [sum_comm (s := range (min _ _ + 1))]; refine sum_congr rfl fun D _ => ?_
    --> D : ℕ;  x✝ : D ∈ range (pL p + pL q - 1)
    --> ⊢ ∑ i ∈ K, uc2 i.fst * uLam i.snd i.fst * RT r s E i.snd * (uT2 (ut2 i.fst ^ 2 / 750) (sec p / 2 + D) (sec r / 2 + E) (sec s / 2 + E) * RT p q D i.snd) = ∑ x ∈ range (min (pK p + pK q) (pK r + pK s) + 1), RT p q D (2 * x + (sec p + sec q) % 2) * uV0 (sec p / 2 + D) (sec r / 2 + E) (sec s / 2 + E) (2 * x + (sec p + sec q) % 2) * RT r s E (2 * x + (sec p + sec q) % 2)
    simp only [K, sum_sigma, uV0, mul_sum, sum_mul]; rw [sum_comm (s := range (min _ _ + 1))]; refine sum_congr rfl fun t ht => ?_
    --> t : ℕ;  ht : t ∈ range (uv 2)
    --> ⊢ ∑ x ∈ range (uJ2 t), uc2 t * uLam x t * RT r s E x * (uT2 (ut2 t ^ 2 / 750) (sec p / 2 + D) (sec r / 2 + E) (sec s / 2 + E) * RT p q D x) = ∑ x ∈ …, … * (uTT (sec p / 2 + D) (sec r / 2 + E) (sec s / 2 + E) t * uLam (2 * x + (sec p + sec q) % 2) t) * …
    have := (U.2.2.1.1 t (mem_range.1 ht)).2.2; have := (U.2.1 p hp).2.2.2.2.1; have := (U.2.1 q hq).2.2.2.2.1
    --> this✝¹ : 4 * uv 5 + 2 ≤ uJ2 t;  this✝ : pK p ≤ uv 5;  this : pK q ≤ uv 5
    rw [← sum_subset (s₁ := (range (min (pK p + pK q) (pK r + pK s) + 1)).image fun k => 2 * k + (sec p + sec q) % 2) (image_subset_iff.2 fun k hk => by simp only [mem_range] at hk ⊢; /-> k : ℕ;  hk : k < min (pK p + pK q) (pK r + pK s) + 1  ⊢ 2 * k + (sec p + sec q) % 2 < uJ2 t -/ omega)
      fun k _ h => by
        --> k : ℕ;  x✝ : k ∈ range (uJ2 t)
        --> h : k ∉ image (fun k => 2 * k + (sec p + sec q) % 2) (range (min (pK p + pK q) (pK r + pK s) + 1))
        --> ⊢ uc2 t * uLam k t * RT r s E k * (… * RT p q D k) = 0
        by_contra z; simp only [mul_eq_zero, not_or] at z
        --> z : ((¬uc2 t = 0 ∧ ¬uLam k t = 0) ∧ ¬RT r s E k = 0) ∧ ¬uT2 (ut2 t ^ 2 / 750) (sec p / 2 + D) (sec r / 2 + E) (sec s / 2 + E) = 0 ∧ ¬RT p q D k = 0
        --> ⊢ False
        have := RT_zero z.1.2; have := RT_zero z.2.2
        --> this✝ : k % 2 = (sec r + sec s) % 2 ∧ k / 2 < pK r + pK s + 1
        --> this : k % 2 = (sec p + sec q) % 2 ∧ k / 2 < pK p + pK q + 1
        exact h (mem_image.2 ⟨k / 2, mem_range.2 (by omega), by omega⟩), sum_image fun _ _ _ _ h => by simpa using h]
    --> ⊢ ∑ x ∈ …, uc2 t * … * … * (uT2 (ut2 t ^ 2 / 750) (sec p / 2 + D) (sec r / 2 + E) (sec s / 2 + E) * RT p q D (2 * x + (sec p + sec q) % 2)) = ∑ x ∈ range (min (pK p + pK q) (pK r + pK s) + 1), RT p q D (2 * x + (sec p + sec q) % 2) * (uTT (sec p / 2 + D) (sec r / 2 + E) (sec s / 2 + E) t * uLam (2 * x + (sec p + sec q) % 2) t) * RT r s E (2 * x + (sec p + sec q) % 2)
    sumu; rw [uTT]; /-> a✝ : i✝ ∈ range (min (pK p + pK q) (pK r + pK s) + 1)  ⊢ uc2 t * uLam (2 * i✝ + (sec p + sec q) % 2) t * RT r s E (2 * i✝ + (sec p + sec q) % 2) * (… * RT p q D (2 * i✝ + (sec p + sec q) % 2)) = RT p q D (2 * i✝ + (sec p + sec q) % 2) * (uc2 t * uT2 (ut2 t ^ 2 / 750) (sec p / 2 + D) (sec r / 2 + E) (sec s / 2 + E) * uLam (2 * i✝ + (sec p + sec q) % 2) t) * RT r s E (2 * i✝ + (sec p + sec q) % 2) -/ ring
  refine sum_congr rfl fun k hk => ?_
  --> k : ℕ;  hk : k ∈ range (min (pK p + pK q) (pK r + pK s) + 1)  ⊢ (long)
  have hk := mem_range.1 hk
  --> hk : k < min (pK p + pK q) (pK r + pK s) + 1  ⊢ (long)
  rw [← mul_ite, ← mul_ite, look E k min_le_max (by rw [mm]; omega), mm, uS, if_pos (by omega), sum_mul]; refine sum_congr rfl fun D _ => ?_
  --> D : ℕ;  x✝ : D ∈ range (pL p + pL q - 1)  ⊢ (long)
  rw [look D k le (by omega), show sec r / 2 + E + sec p / 2 - sec q / 2 = sec s / 2 + E by omega, show (sec r + sec s) % 2 = (sec p + sec q) % 2 by omega]; refine congrArg₂ _ (congrArg _ ?_) ?_
  --> ⊢ uV0 (sec p / 2 + D) (sec r / 2 + E) (sec s / 2 + E) (2 * k + (sec p + sec q) % 2) = uV (sec p / 2 + D) (sec r / 2 + E) (sec s / 2 + E) (2 * k + (sec p + sec q) % 2)
  · unfold uV uV1; /-> ⊢ … = if 2 * k + (sec p + sec q) % 2 < uvk (sec p / 2 + D) (sec r / 2 + E) (sec s / 2 + E) then if 2 * k + (sec p + sec q) % 2 < uvk (sec p / 2 + D) (sec r / 2 + E) (sec s / 2 + E) then uV0 (sec p / 2 + D) (sec r / 2 + E) (sec s / 2 + E) (2 * k + (sec p + sec q) % 2) else 0 else uV0 (sec p / 2 + D) (sec r / 2 + E) (sec s / 2 + E) (2 * k + (sec p + sec q) % 2) -/ split_ifs <;> rfl
  --> ⊢ RT r s E (2 * k + (sec p + sec q) % 2) = RT (min r s) (max r s) E (2 * k + (sec p + sec q) % 2)
  · rcases le_total r s with h | h; simp [h]; /-> h : s ≤ r -/ simpa [h] using RT_symm ..

lemma pot_I {p q : ℕ} (hp : p < uM) (hq : q < uM) (e : sec p = sec q) : HasC volume (fun x => conj (φU p x) * φU q x * vX (co kapU x)) (uPot p q) := by
  refine HasC.orb (W := fun z => vX z) ?_
  --> ⊢ HasC ν (fun p_1 => (starRingEnd ℂ) (YY En sw p p_1) * YY En sw q p_1 * ↑(vX p_1)) ↑(uPot p q)
  have m1 : Mom (fun u => u) fun n => (n + 1).factorial := fun n => (mom_one (n + 1)).congr fun u => by ring
  have V : ∀ n l : ℕ, HasC ν (fun z => mon n n z.1 * (cos ((2 * l : ℕ) * z.2) : ℝ) * vX z) (uVN n l) := fun n l => by
    --> n l : ℕ  ⊢ HasC ν (fun z => mon n n z.1 * ↑(cos (↑(2 * l) * z.2)) * ↑(vX z)) ↑(uVN n l)
    refine ((HasC.sum (range (uv 3)) fun t _ => (((mom_exp (β := ut1 t ^ 2 / 750) (by positivity)).mon (by fun_prop) n n).prod (vN_I t l).cx).mul (-4 * uc1 t : ℝ)).add
      (((m1.mon (by fun_prop) n n).prod (cos2_I l).cx).mul (240000 * ur 0 : ℝ))).congr (fun z => ?_) ?_
    --> z : ℂ × ℝ
    --> ⊢ ∑ i ∈ range (uv 3), ↑(-4 * uc1 i) * (↑(rexp (-(ut1 i ^ 2 / 750 * normSq z.1))) * mon n n z.1 * ↑(vN i z.2 * cos (↑(2 * l) * z.2))) + ↑(240000 * ur 0) * (↑(normSq z.1) * mon n n z.1 * ↑(cos (↑(2 * l) * z.2))) = …
    · simp only [vX, Complex.ofReal_add, Complex.ofReal_sum, Complex.ofReal_mul, mul_add, mul_sum]; congr 1; sumu; ring; /-> ⊢ ↑240000 * ↑(ur 0) * … = … * (↑240000 * ↑(ur 0) * ↑(normSq z.1)) -/ ring
    --> ⊢ ∑ i ∈ range (uv 3), ↑(-4 * uc1 i) * (↑(if n = n then ↑n.factorial / (1 + ut1 i ^ 2 / 750) ^ (n + 1) else 0) * ↑(uNc l i)) + ↑(240000 * ur 0) * (↑(if n = n then ↑(n + 1).factorial else 0) * ↑(if l = 0 then 1 else 0)) = ↑(uVN n l)
    · simp only [if_true, ← Complex.ofReal_mul, ← Complex.ofReal_sum, ← Complex.ofReal_add]; congr 1; /-> ⊢ ∑ i ∈ range (uv 3), -4 * uc1 i * (… * uNc l i) + 240000 * ur 0 * (↑(n + 1).factorial * if l = 0 then 1 else 0) = uVN n l -/ simp [uVN, mul_assoc]
  refine (HasC.sum (range (pL p)) fun d _ => HasC.sum (range (pL q)) fun e _ => HasC.sum (range (pK p)) fun n _ => (HasC.sum (range (pK q)) fun k _ =>
    ((V (sec p / 2 + (d + e)) (b_dist n k)).add ((V (sec p / 2 + (d + e)) (n + k + (1 + sec p % 2))).mul (-1))).mul (uX q e (2 * k + (1 + sec p % 2)))).mul (uX p d (2 * n + (1 + sec p % 2)))).congr (fun z => ?_) ?_
  --> z : ℂ × ℝ  ⊢ (long)
  · rw [YY_pair U hp hq]; simp only [chi, sum_mul_sum, ← e]; simp only [Complex.ofReal_sum, mul_sum, sum_mul]
    refine sum_congr rfl fun _ _ => sum_congr rfl fun _ _ => sum_congr rfl fun n _ => sum_congr rfl fun k _ => ?_
    --> x✝⁴ : x✝⁵ ∈ range (pL p);  x✝² : x✝³ ∈ range (pL q);  n : ℕ;  x✝¹ : n ∈ range (pK p);  k : ℕ
    --> x✝ : k ∈ range (pK q)  ⊢ (long)
    generalize 1 + sec p % 2 = o
    --> o : ℕ  ⊢ (long)
    have : sw (2 * n + o) z.2 * sw (2 * k + o) z.2 = cos ((2 * b_dist n k : ℕ) * z.2) - cos ((2 * (n + k + o) : ℕ) * z.2) := by
      rw [show 2 * b_dist n k = b_dist (2 * n + o) (2 * k + o) by unfold b_dist; omega, show 2 * (n + k + o) = (2 * n + o) + (2 * k + o) by omega, cos_dist, sw_mul,
        Nat.cast_add (2 * n + o), add_mul, cos_add, cos_sub]; /-> ⊢ 2 * (sin (↑(2 * n + o) * z.2) * sin (↑(2 * k + o) * z.2)) = cos (↑(2 * n + o) * z.2) * cos (↑(2 * k + o) * z.2) + sin (↑(2 * n + o) * z.2) * sin (↑(2 * k + o) * z.2) - (cos (↑(2 * n + o) * z.2) * cos (↑(2 * k + o) * z.2) - sin (↑(2 * n + o) * z.2) * sin (↑(2 * k + o) * z.2)) -/ ring
    rw [mul_mul_mul_comm (uX ..) (sw ..), this]; simp only [Complex.ofReal_mul, Complex.ofReal_sub]; ring
  --> ⊢ ∑ i ∈ range (pL p), ∑ i_1 ∈ range (pL q), ∑ i_2 ∈ range (pK p), ↑(uX p i (2 * i_2 + (1 + sec p % 2))) * ∑ i_3 ∈ range (pK q), ↑(uX q i_1 (2 * i_3 + (1 + sec p % 2))) * (↑(uVN (sec p / 2 + (i + i_1)) (b_dist i_2 i_3)) + -1 * ↑(uVN (sec p / 2 + (i + i_1)) (i_2 + i_3 + (1 + sec p % 2)))) = ↑(uPot p q)
  · simp [uPot, sub_eq_add_neg]

end
end Be
end

-- Module Upper
section
namespace Be
open Finset Numerics Real QM Filter Sum
open Complex (normSq)
open scoped ComplexConjugate
noncomputable section

def io : Fin 40 ⊕ Fin uNV → ℕ := Sum.elim (↑) fun x => 40 + x
lemma io_lt (p) : io p < uM := by rcases p with p | p <;> simp [io, uM] <;> omega
lemma io_surj {p : ℕ} (h : p < uM) : ∃ q, io q = p := if k : p < 40 then ⟨inl ⟨p, k⟩, rfl⟩ else ⟨inr ⟨p - 40, by unfold uM at h; omega⟩, by simp [io]; /-> ⊢ 40 + (p - 40) = p -/ omega⟩

def SU : Car (Fin 40) (Fin uNV) CI.Vec where
  B := CI.dot uM
  a p := CI.ann (io p)
  c p := CI.cre (io p)
  F := CI.basis (range 40)
  t i j x y := uAmp i j x y
  symm := CI.dot_comm
  adj p := CI.dot_cre (io_lt p)
  aa _ _ := CI.ann_ann _ _
  cc _ _ := CI.cre_cre _ _
  ac p q v := by
    --> ⊢ (CI.ann (io p)) ((CI.cre (io q)) v) = (if p = q then v else 0) - (CI.cre (io q)) ((CI.ann (io p)) v)
    rw [CI.ann_cre]; congr 1; refine if_congr ?_ rfl rfl
    --> ⊢ io p = io q ↔ p = q
    rcases p with p | p <;> rcases q with q | q <;> simp [io, Fin.ext_iff] <;> omega
  one := by rw [CI.dot_basis (M := uM) (range_mono (Nat.le_add_right _ _))]; /-> ⊢ CI.basis (range 40) (range 40) = 1 -/ simp [CI.basis]
  aF x := by simp [CI.ann_basis, io]
  cF i := by simp [CI.cre_basis, io]
  t1 i j x y := by rw [uAmp, uAmp, show uSel j i (40 + x) (40 + y) = uSel i j (40 + x) (40 + y) from if_congr (by omega) rfl rfl]; /-> ⊢ (if uSel (↑i) (↑j) (40 + ↑x) (40 + ↑y) = 1 then uAr ↑j ↑i ↑x ↑y - uAr ↑i ↑j ↑x ↑y - uAr ↑j ↑i ↑y ↑x + uAr ↑i ↑j ↑y ↑x else 0) = -if uSel (↑i) (↑j) (40 + ↑x) (40 + ↑y) = 1 then uAr ↑i ↑j ↑x ↑y - uAr ↑j ↑i ↑x ↑y - uAr ↑i ↑j ↑y ↑x + uAr ↑j ↑i ↑y ↑x else 0 -/ split_ifs <;> ring
  t2 i j x y := by rw [uAmp, uAmp, show uSel i j (40 + y) (40 + x) = uSel i j (40 + x) (40 + y) from if_congr (by omega) rfl rfl]; /-> ⊢ (if uSel (↑i) (↑j) (40 + ↑x) (40 + ↑y) = 1 then uAr ↑i ↑j ↑y ↑x - uAr ↑j ↑i ↑y ↑x - uAr ↑i ↑j ↑x ↑y + uAr ↑j ↑i ↑x ↑y else 0) = -if uSel (↑i) (↑j) (40 + ↑x) (40 + ↑y) = 1 then uAr ↑i ↑j ↑x ↑y - uAr ↑j ↑i ↑x ↑y - uAr ↑i ↑j ↑y ↑x + uAr ↑j ↑i ↑y ↑x else 0 -/ split_ifs <;> ring

lemma sel_iff {p r q s : ℕ} : uSel p r q s = 1 ↔ sec p / 2 + sec r / 2 = sec q / 2 + sec s / 2 ∧ (sec p + sec r + sec q + sec s) % 2 = 0 := by simp [uSel]
lemma amp_sel {i j x y : ℕ} (h : uAmp i j x y ≠ 0) : sec i / 2 + sec j / 2 = sec (40 + x) / 2 + sec (40 + y) / 2 ∧ (sec i + sec j + sec (40 + x) + sec (40 + y)) % 2 = 0 :=
  sel_iff.1 (ite_ne_right_iff.1 h).1

def Ch (n a b : ℤ) : Submodule ℝ CI.Vec where
  carrier := {v | ∀ A, v A ≠ 0 → A.card = n ∧ ((∑ p ∈ A, sec p / 2 : ℕ) : ℤ) = a ∧ (((∑ p ∈ A, sec p : ℕ) : ℤ) - b) % 2 = 0}
  zero_mem' := by simp
  add_mem' {u v} h k A n := if z : u A = 0 then k A (by simpa [z] using n) else h A z
  smul_mem' c v h A n := h A (right_ne_zero_of_mul n)

lemma ch_ann {n a b v} (h : v ∈ Ch n a b) (p : ℕ) : CI.ann p v ∈ Ch (n - 1) (a - sec p / 2) (b - sec p) := fun A k => by
  --> ⊢ ↑(#A) = n - 1 ∧ ↑(∑ p ∈ A, sec p / 2) = a - ↑(sec p) / 2 ∧ (↑(∑ p ∈ A, sec p) - (b - ↑(sec p))) % 2 = 0
  rw [CI.ann_apply] at k; split_ifs at k with m; /-> m : p ∈ A;  k : 0 ≠ 0 -/ exact absurd rfl k
  --> m : p ∉ A;  k : CI.phase p A * v (insert p A) ≠ 0
  have := h _ (right_ne_zero_of_mul k); rw [card_insert_of_notMem m, sum_insert m, sum_insert m] at this; /-> this : ↑(#A + 1) = n ∧ ↑(sec p / 2 + ∑ x ∈ A, sec x / 2) = a ∧ (↑(sec p + ∑ x ∈ A, sec x) - b) % 2 = 0 -/ omega
lemma ch_cre {n a b v} (h : v ∈ Ch n a b) (p : ℕ) : CI.cre p v ∈ Ch (n + 1) (a + sec p / 2) (b + sec p) := fun A k => by
  --> ⊢ ↑(#A) = n + 1 ∧ ↑(∑ p ∈ A, sec p / 2) = a + ↑(sec p) / 2 ∧ (↑(∑ p ∈ A, sec p) - (b + ↑(sec p))) % 2 = 0
  rw [CI.cre_apply] at k; split_ifs at k with m; swap; /-> m : p ∉ A;  k : 0 ≠ 0 -/ exact absurd rfl k
  --> m : p ∈ A;  k : CI.phase p A * v (A.erase p) ≠ 0
  have := h _ (right_ne_zero_of_mul k); rw [← card_erase_add_one m, ← add_sum_erase _ _ m, ← add_sum_erase _ _ m]; /-> this : ↑(#(A.erase p)) = n ∧ ↑(∑ p ∈ A.erase p, sec p / 2) = a ∧ (↑(∑ p ∈ A.erase p, sec p) - b) % 2 = 0  ⊢ ↑(#(A.erase p) + 1) = n + 1 ∧ ↑(sec p / 2 + ∑ x ∈ A.erase p, sec x / 2) = a + ↑(sec p) / 2 ∧ (↑(sec p + ∑ x ∈ A.erase p, sec x) - (b + ↑(sec p))) % 2 = 0 -/ omega
lemma ch_dot {n a b m c d u v} (h : u ∈ Ch n a b) (k : v ∈ Ch m c d) (z : CI.dot uM u v ≠ 0) : a = c ∧ (b - d) % 2 = 0 := by
  rw [CI.dot_apply] at z; obtain ⟨A, -, z⟩ := exists_ne_zero_of_sum_ne_zero z
  --> z✝ : ∑ A ∈ (range uM).powerset, u A * v A ≠ 0;  A : Finset ℕ;  z : u A * v A ≠ 0
  have := h A (left_ne_zero_of_mul z); have := k A (right_ne_zero_of_mul z); /-> this✝ : ↑(#A) = n ∧ ↑(∑ p ∈ A, sec p / 2) = a ∧ (↑(∑ p ∈ A, sec p) - b) % 2 = 0;  this : ↑(#A) = m ∧ ↑(∑ p ∈ A, sec p / 2) = c ∧ (↑(∑ p ∈ A, sec p) - d) % 2 = 0 -/ omega

lemma ch_Ψ : ∃ a b, SU.Ψ ∈ Ch 40 a b := by
  obtain ⟨a, b, h⟩ : ∃ a b, SU.F ∈ Ch 40 a b := ⟨(∑ p ∈ range 40, sec p / 2 : ℕ), (∑ p ∈ range 40, sec p : ℕ), fun A k => by
    --> A : Finset ℕ;  k : SU.F A ≠ 0
    --> ⊢ ↑(#A) = 40 ∧ ↑(∑ p ∈ A, sec p / 2) = ↑(∑ p ∈ range 40, sec p / 2) ∧ (↑(∑ p ∈ A, sec p) - ↑(∑ p ∈ range 40, sec p)) % 2 = 0
    obtain rfl : A = range 40 := by by_contra n; /-> n : ¬A = range 40  ⊢ False -/ exact k (Pi.single_eq_of_ne n _)
    --> ⊢ ↑(#(range 40)) = 40 ∧ ↑(∑ p ∈ range 40, sec p / 2) = ↑(∑ p ∈ range 40, sec p / 2) ∧ (↑(∑ p ∈ range 40, sec p) - ↑(∑ p ∈ range 40, sec p)) % 2 = 0
    simp⟩
  refine ⟨a, b, add_mem h (sum_mem fun i _ => sum_mem fun j _ => sum_mem fun x _ => sum_mem fun y _ A k => ?_)⟩
  --> i : Fin 40;  x✝³ : i ∈ univ;  j : Fin 40;  x✝² : j ∈ univ;  x : Fin uNV;  x✝¹ : x ∈ univ;  y : Fin uNV
  --> x✝ : y ∈ univ;  A : Finset ℕ
  --> k : ((SU.t i j x y / 4) • (SU.c (inr x)) ((SU.c (inr y)) ((SU.a (inl j)) ((SU.a (inl i)) SU.F)))) A ≠ 0
  --> ⊢ ↑(#A) = 40 ∧ ↑(∑ p ∈ A, sec p / 2) = a ∧ (↑(∑ p ∈ A, sec p) - b) % 2 = 0
  have := ch_cre (ch_cre (ch_ann (ch_ann h i) j) (40 + y)) (40 + x) A (right_ne_zero_of_mul k)
  --> this : ↑(#A) = 40 - 1 - 1 + 1 + 1 ∧ ↑(∑ p ∈ A, sec p / 2) = a - ↑(sec ↑i) / 2 - ↑(sec ↑j) / 2 + ↑(sec (40 + ↑y)) / 2 + ↑(sec (40 + ↑x)) / 2 ∧ (↑(∑ p ∈ A, sec p) - (b - ↑(sec ↑i) - ↑(sec ↑j) + ↑(sec (40 + ↑y)) + ↑(sec (40 + ↑x)))) % 2 = 0
  have := amp_sel (div_ne_zero_iff.1 (left_ne_zero_of_mul k)).1
  --> this : sec ↑i / 2 + sec ↑j / 2 = sec (40 + ↑x) / 2 + sec (40 + ↑y) / 2 ∧ (sec ↑i + sec ↑j + sec (40 + ↑x) + sec (40 + ↑y)) % 2 = 0
  omega

def γU (p q : ℕ) : ℝ := CI.dot uM (CI.ann p SU.Ψ) (CI.ann q SU.Ψ)
def ΓU (p r q s : ℕ) : ℝ := CI.dot uM (CI.ann r (CI.ann p SU.Ψ)) (CI.ann s (CI.ann q SU.Ψ))

lemma sum_wt {ι : Type*} (s : Finset ι) (k : ι → ℕ) (F : ι → ι → ℝ) (h : ∀ p ∈ s, ∀ q ∈ s, F p q = F q p) :
    ∑ p ∈ s, ∑ q ∈ s, F p q = ∑ p ∈ s, ∑ q ∈ s, if k p ≤ k q then uWt (k p) (k q) * F p q else 0 := by
  refine mul_left_cancel₀ (two_ne_zero (α := ℝ)) ?_
  --> ⊢ 2 * ∑ p ∈ s, ∑ q ∈ s, F p q = 2 * ∑ p ∈ s, ∑ q ∈ s, if k p ≤ k q then uWt (k p) (k q) * F p q else 0
  rw [two_mul, two_mul]; conv_rhs => enter [2]; rw [sum_comm]
  --> ⊢ ∑ p ∈ s, ∑ q ∈ s, F p q + ∑ p ∈ s, ∑ q ∈ s, F p q = (∑ p ∈ s, …) + ∑ y ∈ s, ∑ x ∈ s, if k x ≤ k y then uWt (k x) (k y) * F x y else 0
  simp only [← sum_add_distrib]; refine sum_congr rfl fun p hp => sum_congr rfl fun q hq => ?_
  --> p : ι;  hp : p ∈ s;  q : ι;  hq : q ∈ s
  --> ⊢ F p q + F p q = (if k p ≤ k q then uWt (k p) (k q) * F p q else 0) + if k q ≤ k p then uWt (k q) (k p) * F q p else 0
  rw [h q hq p hp]; unfold uWt; /-> ⊢ F p q + F p q = (if k p ≤ k q then (if k p = k q then 1 else 2) * F p q else 0) + if k q ≤ k p then (if k q = k p then 1 else 2) * F p q else 0 -/ split_ifs <;> first | omega | ring

lemma uSum_eq (p q : ℕ) : uSum p q = ∑ r ∈ range uM, ∑ s ∈ range uM, if uSel p r q s = 1 ∧ (uVir p + uVir r + uVir q + uVir s) % 2 = 0 ∧ uKey p q ≤ uKey r s then
    uWt (uKey p q) (uKey r s) * (uEri p q (sec r / 2) (min r s) (max r s) * uD2 p r q s) else 0 := rfl

def DU (k : Fin 3) (p : ℕ) (x : Space) : ℂ :=
  ![σ * (orbU (YY En1 sw p) x + orbU (YY En2 sw p) x), σ * Complex.I * (orbU (YY En1 sw p) x - orbU (YY En2 sw p) x), kapU * orbU (YY En cw p) x] k

lemma deriv_φU {x : Space} (h0 : (co kapU x).2 ≠ 0) (h1 : (co kapU x).2 ≠ π) (k : Fin 3) (p : ℕ) :
    HasDerivAt (fun t : ℝ => φU p (x + t • unit k)) (DU k p x - Complex.I * (vecA x k : ℝ) * φU p x) 0 := by
  have ct : Tendsto (fun t : ℝ => (co kapU (x + t • unit k)).2) (nhds 0) (nhds (co kapU x).2) := Continuous.tendsto' (by fun_prop) _ _ (by simp)
  by_cases b : (co kapU x).2 ∈ Set.Ioc 0 π; swap
  --> b : (co kapU x).2 ∉ Set.Ioc 0 π
  · refine ((hasDerivAt_const (0:ℝ) (0:ℂ)).congr_of_eventuallyEq ((ct.eventually (isClosed_Icc.isOpen_compl.mem_nhds (show _ ∉ Set.Icc 0 π from fun h => b ⟨h.1.lt_of_ne' h0, h.2⟩))).mono fun t h => ?_)).congr_deriv ?_
    --> t : ℝ;  h : (co kapU (x + t • unit k)).2 ∉ Set.Icc 0 π  ⊢ φU p (x + t • unit k) = (fun x => 0) t
    · simp only [φU, orbU, box]; /-> ⊢ (if (co kapU (x + t • unit k)).2 ∈ Set.Ioc 0 π then YY En sw p (co kapU (x + t • unit k)) else 0) / ↑√(om kapU) = 0 -/ rw [if_neg fun k => h ⟨k.1.le, k.2⟩, zero_div]
    --> ⊢ 0 = DU k p x - Complex.I * ↑((vecA x).ofLp k) * φU p x
    · simp only [DU, φU, orbU, box, b, if_false]; /-> ⊢ 0 = ![↑σ * (0 / ↑√(om kapU) + 0 / ↑√(om kapU)), ↑σ * Complex.I * (0 / ↑√(om kapU) - 0 / ↑√(om kapU)), ↑kapU * (0 / ↑√(om kapU))] k - Complex.I * ↑((vecA x).ofLp k) * (0 / ↑√(om kapU)) -/ fin_cases k <;> simp
  --> b : (co kapU x).2 ∈ Set.Ioc 0 π
  refine HasDerivAt.congr_of_eventuallyEq (f := fun t : ℝ => YY En sw p (co kapU (x + t • unit k)) / (√(om kapU) : ℝ)) ?_
    ((ct.eventually (Ioc_mem_nhds b.1 (b.2.lt_of_ne h1))).mono fun t h => by simp only [φU, orbU, box]; /-> t : ℝ;  h : 0 < (co kapU (x + t • unit k)).2 ∧ (co kapU (x + t • unit k)).2 ≤ π  ⊢ (if (co kapU (x + t • unit k)).2 ∈ Set.Ioc 0 π then YY En sw p (co kapU (x + t • unit k)) else 0) / ↑√(om kapU) = YY En sw p (co kapU (x + t • unit k)) / ↑√(om kapU) -/ rw [if_pos (by exact h)])
  --> ⊢ HasDerivAt (fun t => YY En sw p (co kapU (x + t • unit k)) / ↑√(om kapU)) … 0
  simp only [DU, φU, orbU, box, b, if_true]
  --> ⊢ HasDerivAt … (![↑σ * (YY En1 sw p (co kapU x) / ↑√(om kapU) + YY En2 sw p (co kapU x) / ↑√(om kapU)), ↑σ * Complex.I * (YY En1 sw p (co kapU x) / ↑√(om kapU) - YY En2 sw p (co kapU x) / ↑√(om kapU)), ↑kapU * (YY En cw p (co kapU x) / ↑√(om kapU))] k - Complex.I * ↑((vecA x).ofLp k) * (YY En sw p (co kapU x) / ↑√(om kapU))) 0
  have W : ∀ (z : ℂ × ℝ) (v : ℂ), HasDerivAt (fun t : ℝ => YY En sw p (z.1 + t • v, z.2)) (conj v * (YY En1 sw p z - z.1 / 2 * YY En sw p z) + v * (YY En2 sw p z + conj z.1 / 2 * YY En sw p z)) 0 := fun z v => by
    --> z : ℂ × ℝ;  v : ℂ
    --> ⊢ HasDerivAt (fun t => YY En sw p (z.1 + t • v, z.2)) ((starRingEnd ℂ) v * (YY En1 sw p z - z.1 / 2 * YY En sw p z) + v * (YY En2 sw p z + (starRingEnd ℂ) z.1 / 2 * YY En sw p z)) 0
    have w : ∀ m d, Wirt (En m d) (En1 m d) (En2 m d) := fun m d => wirt_Φ _ _ _
    have := HasDerivAt.fun_sum (u := SS (sec p)) fun y _ => ((w (sec p / 2 : ℕ) y.1 z.1 v).mul_const (sw (2 * y.2 + (1 + sec p % 2)) z.2 : ℂ)).const_mul (uU (sec p) (unum p) y.1 y.2 : ℂ)
    simp only [YY]; refine this.congr_deriv ?_
    simp only [mul_sum, ← sum_add_distrib, ← sum_sub_distrib]; sumu; /-> i✝ : ℕ × ℕ;  a✝ : i✝ ∈ SS (sec p)  ⊢ (long) -/ ring
  have s2 : (σ : ℂ) ^ 2 = 750 := by exact_mod_cast σ_sq
  match k with
  | 0 =>
    --> ct : Tendsto (fun t => (co kapU (x + t • unit 0)).2) (nhds 0) (nhds (co kapU x).2)
    --> ⊢ HasDerivAt (fun t => YY En sw p (co kapU (x + t • unit 0)) / ↑√(om kapU)) (… 0 - Complex.I * ↑((vecA x).ofLp 0) * …) 0
    convert! (W (co kapU x) σ).div_const (√(om kapU) : ℝ) using 1
    --> ⊢ … = fun x_1 => YY En sw p ((co kapU x).1 + x_1 • ↑σ, (co kapU x).2) / ↑√(om kapU)
    · ext t; congr 2; simp [co, unit]; /-> t : ℝ  ⊢ ↑σ * (↑(x.ofLp 0) + ↑t - ↑(x.ofLp 1) * Complex.I) = ↑σ * (↑(x.ofLp 0) - ↑(x.ofLp 1) * Complex.I) + ↑t * ↑σ -/ ring
    --> ⊢ … - … = ((starRingEnd ℂ) ↑σ * (YY En1 sw p (co kapU x) - (co kapU x).1 / 2 * YY En sw p (co kapU x)) + ↑σ * (YY En2 sw p (co kapU x) + (starRingEnd ℂ) (co kapU x).1 / 2 * YY En sw p (co kapU x))) / ↑√(om kapU)
    · rw [show (co kapU x).1 = σ * (x 0 - x 1 * Complex.I) from rfl]; simp [vecA]; ring_nf; simp only [s2]; /-> ⊢ ↑σ * YY En1 sw p (co kapU x) * (↑√(om kapU))⁻¹ + ↑σ * (↑√(om kapU))⁻¹ * YY En2 sw p (co kapU x) + (↑√(om kapU))⁻¹ * Complex.I * ↑(x.ofLp 1) * YY En sw p (co kapU x) * 750 = ↑σ * YY En1 sw p (co kapU x) * (↑√(om kapU))⁻¹ + ↑σ * (↑√(om kapU))⁻¹ * YY En2 sw p (co kapU x) + 750 * (↑√(om kapU))⁻¹ * Complex.I * ↑(x.ofLp 1) * YY En sw p (co kapU x) -/ ring
  | 1 =>
    --> ct : Tendsto (fun t => (co kapU (x + t • unit 1)).2) (nhds 0) (nhds (co kapU x).2)
    --> ⊢ HasDerivAt (fun t => YY En sw p (co kapU (x + t • unit 1)) / ↑√(om kapU)) (… 1 - Complex.I * ↑((vecA x).ofLp 1) * …) 0
    convert! (W (co kapU x) (-σ * Complex.I)).div_const (√(om kapU) : ℝ) using 1
    --> ⊢ … = fun x_1 => YY En sw p ((co kapU x).1 + x_1 • (-↑σ * Complex.I), (co kapU x).2) / ↑√(om kapU)
    · ext t; congr 2; simp [co, unit]; /-> t : ℝ  ⊢ ↑σ * (↑(x.ofLp 0) - (↑(x.ofLp 1) + ↑t) * Complex.I) = ↑σ * (↑(x.ofLp 0) - ↑(x.ofLp 1) * Complex.I) + -(↑t * (↑σ * Complex.I)) -/ ring
    --> ⊢ … - … = ((starRingEnd ℂ) (-↑σ * Complex.I) * (YY En1 sw p (co kapU x) - (co kapU x).1 / 2 * YY En sw p (co kapU x)) + -↑σ * Complex.I * (YY En2 sw p (co kapU x) + (starRingEnd ℂ) (co kapU x).1 / 2 * YY En sw p (co kapU x))) / ↑√(om kapU)
    · rw [show (co kapU x).1 = σ * (x 0 - x 1 * Complex.I) from rfl]; simp [vecA]; ring_nf; simp only [s2]; /-> ⊢ ↑σ * Complex.I * YY En1 sw p (co kapU x) * (↑√(om kapU))⁻¹ - ↑σ * Complex.I * (↑√(om kapU))⁻¹ * YY En2 sw p (co kapU x) - Complex.I * (↑√(om kapU))⁻¹ * ↑(x.ofLp 0) * YY En sw p (co kapU x) * 750 = ↑σ * Complex.I * YY En1 sw p (co kapU x) * (↑√(om kapU))⁻¹ - ↑σ * Complex.I * (↑√(om kapU))⁻¹ * YY En2 sw p (co kapU x) - 750 * Complex.I * (↑√(om kapU))⁻¹ * ↑(x.ofLp 0) * YY En sw p (co kapU x) -/ ring
  | 2 =>
    --> ct : Tendsto (fun t => (co kapU (x + t • unit 2)).2) (nhds 0) (nhds (co kapU x).2)
    --> ⊢ HasDerivAt (fun t => YY En sw p (co kapU (x + t • unit 2)) / ↑√(om kapU)) (… 2 - Complex.I * ↑((vecA x).ofLp 2) * …) 0
    have e : ∀ t : ℝ, co kapU (x + t • unit 2) = ((co kapU x).1, (co kapU x).2 + t * kapU) := fun t => by simp [co, unit]; /-> t : ℝ  ⊢ kapU * (x.ofLp 2 + t) + π / 2 = kapU * x.ofLp 2 + π / 2 + t * kapU -/ ring
    simp only [e]; generalize co kapU x = z
    --> z : ℂ × ℝ
    --> ⊢ HasDerivAt (fun t => YY En sw p (z.1, z.2 + t * kapU) / ↑√(om kapU)) (![↑σ * (YY En1 sw p z / ↑√(om kapU) + YY En2 sw p z / ↑√(om kapU)), ↑σ * Complex.I * (YY En1 sw p z / ↑√(om kapU) - YY En2 sw p z / ↑√(om kapU)), ↑kapU * (YY En cw p z / ↑√(om kapU))] 2 - Complex.I * ↑((vecA x).ofLp 2) * (YY En sw p z / ↑√(om kapU))) 0
    have := (HasDerivAt.fun_sum (u := SS (sec p)) fun y _ => ((((((hasDerivAt_id' (0:ℝ)).mul_const kapU).const_add z.2).const_mul ((2 * y.2 + (1 + sec p % 2) : ℕ) : ℝ)).sin.const_mul √2).ofReal_comp.const_mul
      (En (sec p / 2 : ℕ) y.1 z.1)).const_mul (uU (sec p) (unum p) y.1 y.2 : ℂ)).div_const ((√(om kapU) : ℝ) : ℂ)
    --> this : HasDerivAt (fun x => (∑ i ∈ SS (sec p), ↑(uU (sec p) (unum p) i.1 i.2) * (En (↑(sec p / 2)) i.1 z.1 * ↑(√2 * sin (↑(2 * i.2 + (1 + sec p % 2)) * (z.2 + x * kapU))))) / ↑√(om kapU)) ((∑ i ∈ SS (sec p), ↑(uU (sec p) (unum p) i.1 i.2) * (En (↑(sec p / 2)) i.1 z.1 * ↑(√2 * (cos (↑(2 * i.2 + (1 + sec p % 2)) * (z.2 + 0 * kapU)) * (↑(2 * i.2 + (1 + sec p % 2)) * (1 * kapU)))))) / ↑√(om kapU)) 0
    simp only [YY, sw]; refine this.congr_deriv ?_
    simp only [show vecA x 2 = 0 from rfl, Complex.ofReal_zero, mul_zero, zero_mul, sub_zero]; simp only [Matrix.cons_val, add_zero, YY, cw, sum_div, mul_sum, Complex.ofReal_mul, one_mul]; sumu; /-> i✝ : ℕ × ℕ;  a✝ : i✝ ∈ SS (sec p)  ⊢ ↑(uU (sec p) (unum p) i✝.1 i✝.2) * (En (↑(sec p / 2)) i✝.1 z.1 * (↑√2 * (↑(cos (↑(2 * i✝.2 + (1 + sec p % 2)) * z.2)) * (↑↑(2 * i✝.2 + (1 + sec p % 2)) * ↑kapU)))) / ↑√(om kapU) = ↑kapU * (↑(uU (sec p) (unum p) i✝.1 i✝.2) * (En (↑(sec p / 2)) i✝.1 z.1 * (↑√2 * (↑(cos (↑(2 * i✝.2 + (1 + sec p % 2)) * z.2)) * ↑↑(2 * i✝.2 + (1 + sec p % 2))))) / ↑√(om kapU)) -/ ring

lemma trial_φU (p : ℕ) : CTr (φU p) := by
  have k := kU_pos
  --> k : 0 < kapU
  have Z : ∀ n : ℕ, Tempered (fun x => ((co kapU x).1 ^ n).re) ∧ Tempered fun x => ((co kapU x).1 ^ n).im := fun n => by
    --> n : ℕ  ⊢ (Tempered fun x => ((co kapU x).1 ^ n).re) ∧ Tempered fun x => ((co kapU x).1 ^ n).im
    have a : Tempered fun x => (co kapU x).1.re := by simp [co]; /-> ⊢ Tempered fun x => σ * x.ofLp 0 -/ fun_prop
    have b : Tempered fun x => (co kapU x).1.im := by simp [co]; /-> ⊢ Tempered fun x => -(σ * x.ofLp 1) -/ fun_prop
    induction n with
    --> ⊢ (Tempered fun x => ((co kapU x).1 ^ 0).re) ∧ Tempered fun x => ((co kapU x).1 ^ 0).im
    | zero => simp only [pow_zero]; /-> ⊢ (Tempered fun x => Complex.re 1) ∧ Tempered fun x => Complex.im 1 -/ constructor <;> fun_prop
    --> ih : (Tempered fun x => ((co kapU x).1 ^ n).re) ∧ Tempered fun x => ((co kapU x).1 ^ n).im
    --> ⊢ (Tempered fun x => ((co kapU x).1 ^ (n + 1)).re) ∧ Tempered fun x => ((co kapU x).1 ^ (n + 1)).im
    | succ n ih => simp only [pow_succ, Complex.mul_re, Complex.mul_im]; /-> ⊢ (Tempered fun x => ((co kapU x).1 ^ n).re * (co kapU x).1.re - ((co kapU x).1 ^ n).im * (co kapU x).1.im) ∧ Tempered fun x => ((co kapU x).1 ^ n).re * (co kapU x).1.im + ((co kapU x).1 ^ n).im * (co kapU x).1.re -/ exact ⟨(ih.1.mul a).sub (ih.2.mul b), (ih.1.mul b).add (ih.2.mul a)⟩
  let θ (x : Space) := max 0 (min (kapU * x 2 + π / 2) π)
  have Tθ : Tempered θ := by simp only [θ]; /-> ⊢ Tempered fun x => max 0 (min (kapU * x.ofLp 2 + π / 2) π) -/ fun_prop
  let R (x : Space) := exp (-375 * ‖x - 0‖ ^ 2) * (exp (375 * ((θ x - π / 2) ^ 2 / kapU ^ 2)) * ∑ y ∈ SS (sec p), uU (sec p) (unum p) y.1 y.2 *
    (∑ d ∈ range (y.1 + 1), b_lc (sec p / 2) y.1 d * normSq (co kapU x).1 ^ d) * sw (2 * y.2 + (1 + sec p % 2)) (θ x) / √(om kapU))
  have TR : Trial R := by
    have a : Trial fun x : Space => exp (-375 * ‖x - 0‖ ^ 2) := by fun_prop (disch := positivity)
    have b : Tempered fun x => exp (375 * ((θ x - π / 2) ^ 2 / kapU ^ 2)) := Tempered.exp (by clear_value θ; fun_prop) (375 * (π ^ 2 / kapU ^ 2)) fun x => by
      --> x : Space  ⊢ 375 * ((θ x - π / 2) ^ 2 / kapU ^ 2) ≤ 375 * (π ^ 2 / kapU ^ 2)
      have : 0 ≤ θ x := le_max_left _ _
      have : θ x ≤ π := max_le pi_pos.le (min_le_right _ _)
      gcongr _ * (?_ / _); /-> ⊢ (θ x - π / 2) ^ 2 ≤ π ^ 2 -/ nlinarith
    have c : Tempered fun x => normSq (co kapU x).1 := by simpa [Complex.normSq_apply] using ((Z 1).1.mul (Z 1).1).add ((Z 1).2.mul (Z 1).2)
    exact a.mul_tempered (b.mul (.sum _ fun y _ => (((Tempered.const _).mul (.sum _ fun d _ => (Tempered.const _).mul (c.pow d))).mul ((Tempered.const _).mul ((Tempered.const _).mul Tθ).sin)).div_const _))
  have e : ∀ x, φU p x = R x * (co kapU x).1 ^ (sec p / 2) := fun x => by
    --> x : Space  ⊢ φU p x = ↑(R x) * (co kapU x).1 ^ (sec p / 2)
    simp only [φU, orbU, box, R]; split_ifs with b
    --> b : (co kapU x).2 ∈ Set.Ioc 0 π
    --> ⊢ YY En sw p (co kapU x) / ↑√(om kapU) = ↑(rexp (-375 * ‖x - 0‖ ^ 2) * (rexp (375 * ((θ x - π / 2) ^ 2 / kapU ^ 2)) * ∑ y ∈ SS (sec p), (uU (sec p) (unum p) y.1 y.2 * ∑ d ∈ range (y.1 + 1), b_lc (sec p / 2) y.1 d * normSq (co kapU x).1 ^ d) * sw (2 * y.2 + (1 + sec p % 2)) (θ x) / √(om kapU))) * (co kapU x).1 ^ (sec p / 2)
    · rw [show θ x = (co kapU x).2 from (congrArg _ (min_eq_left b.2)).trans (max_eq_right b.1.le), ← mul_assoc, ← exp_add, dist_co k, show co kapU 0 = (0, π / 2) by simp [co], sub_zero,
        show ∀ a b : ℝ, -375 * (a / 750 + b) + 375 * b = -a / 2 by intros; /-> a✝ b✝ : ℝ  ⊢ -375 * (a✝ / 750 + b✝) + 375 * b✝ = -a✝ / 2 -/ ring]
      --> ⊢ … = ↑(rexp (-normSq (co kapU x).1 / 2) * ∑ y ∈ SS (sec p), … * sw (2 * y.2 + (1 + sec p % 2)) (co kapU x).2 / √(om kapU)) * (co kapU x).1 ^ (sec p / 2)
      simp only [YY, En, Φ, Int.toNat_natCast, Int.toNat_neg_natCast, Int.natAbs_natCast, ← lag_eval, mul_sum, sum_mul, sum_div, Complex.ofReal_sum, Complex.ofReal_mul, Complex.ofReal_div]; sumu; ring
    --> b : (co kapU x).2 ∉ Set.Ioc 0 π
    --> ⊢ 0 / ↑√(om kapU) = ↑(rexp (-375 * ‖x - 0‖ ^ 2) * (rexp (375 * ((θ x - π / 2) ^ 2 / kapU ^ 2)) * ∑ y ∈ SS (sec p), (uU (sec p) (unum p) y.1 y.2 * ∑ d ∈ range (y.1 + 1), b_lc (sec p / 2) y.1 d * normSq (co kapU x).1 ^ d) * sw (2 * y.2 + (1 + sec p % 2)) (θ x) / √(om kapU))) * (co kapU x).1 ^ (sec p / 2)
    · have : ∀ l, sw l (θ x) = 0 := fun l => by
        --> l : ℕ  ⊢ sw l (θ x) = 0
        rcases not_and_or.1 b with b | b
        --> b : ¬0 < (co kapU x).2
        · rw [show θ x = 0 from max_eq_left ((min_le_left _ _).trans (not_lt.1 b))]; /-> ⊢ sw l 0 = 0 -/ simp [sw]
        --> b : ¬(co kapU x).2 ≤ π
        · rw [show θ x = π from (congrArg _ (min_eq_right (not_le.1 b).le)).trans (max_eq_right pi_pos.le)]; /-> ⊢ sw l π = 0 -/ simp [sw]
      simp [this]
  simp only [CTr, e, Complex.re_ofReal_mul, Complex.im_ofReal_mul]; /-> ⊢ (Trial fun x => R x * ((co kapU x).1 ^ (sec p / 2)).re) ∧ Trial fun x => R x * ((co kapU x).1 ^ (sec p / 2)).im -/ exact ⟨TR.mul_tempered (Z _).1, TR.mul_tempered (Z _).2⟩

def ψU := wave uM φU 40 SU.Ψ

lemma kin_ae (i : Fin 40) : ∀ᵐ x : Config 40, ∑ k, 1 / 2 * ‖∑ p ∈ range uM, DU k p ((x ∘ Equiv.swap 0 i) 0) * wave uM φU 39 (CI.ann p SU.Ψ) (Fin.tail (x ∘ Equiv.swap 0 i))‖ ^ 2 =
    kinR (fun x => (ψU x).re) (fun x => (ψU x).im) i x := by
  have T : CTr ψU := trial_wave trial_φU _ _
  have off : ∀ c : ℝ, ∀ᵐ y : Space, (co kapU y).2 ≠ c := fun c => ((exists_om kapU).choose_spec.2 kU_pos).quasiMeasurePreserving.ae (p := fun z => z.2 ≠ c)
    (Measure.ae_smul_measure (Measure.quasiMeasurePreserving_snd.ae (volume.ae_ne c)) _)
  filter_upwards [T.1.ae_differentiableAt, T.2.ae_differentiableAt, ae_particle (off 0) i, ae_particle (off π) i] with x d1 d2 h0 h1
  --> x : Config 40;  d1 : DifferentiableAt ℝ (fun x => (ψU x).re) x
  --> d2 : DifferentiableAt ℝ (fun x => (ψU x).im) x;  h0 : (co kapU (x i)).2 ≠ 0
  --> h1 : (co kapU (x i)).2 ≠ π
  refine sum_congr rfl fun k _ => ?_
  --> k : Fin 3;  x✝ : k ∈ univ
  --> ⊢ … = ((pd (unitOf i k) (fun x => (ψU x).re) x + -(vecA (x i)).ofLp k * (fun x => (ψU x).im) x) ^ 2 + (pd (unitOf i k) (fun x => (ψU x).im) x + (vecA (x i)).ofLp k * (fun x => (ψU x).re) x) ^ 2) / 2
  obtain ⟨s, hs, e⟩ : ∃ s : ℂ, ‖s‖ = 1 ∧ ∀ x, ψU x = s * ψU (x ∘ Equiv.swap 0 i) := ⟨((Equiv.Perm.sign (Equiv.swap 0 i) : ℤ) : ℂ), by
    --> ⊢ ‖↑↑(Equiv.Perm.sign (Equiv.swap 0 i))‖ = 1 ∧ ∀ (x : Config 40), ψU x = ↑↑(Equiv.Perm.sign (Equiv.swap 0 i)) * ψU (x ∘ ⇑(Equiv.swap 0 i))
    simp only [ψU, wave_perm uM φU 39]; /-> ⊢ … ∧ ∀ (x : Config 40), wave uM φU 40 SU.Ψ x = … * (↑↑(Equiv.Perm.sign (Equiv.swap 0 i)) * wave uM φU (39 + 1) SU.Ψ x) -/ rcases Int.units_eq_one_or (Equiv.Perm.sign (Equiv.swap (0 : Fin 40) i)) with h | h <;> rw [h] <;> simp⟩
  have line : ∀ t : ℝ, ψU (x + t • unitOf i k) = s * ∑ p ∈ range uM, φU p (x i + t • unit k) * wave uM φU 39 (CI.ann p SU.Ψ) (Fin.tail (x ∘ Equiv.swap 0 i)) := fun t => by
    --> t : ℝ  ⊢ ψU (x + t • unitOf i k) = s * ∑ p ∈ range uM, φU p (x i + t • unit k) * …
    rw [e, ψU, wave, show Fin.tail ((x + t • unitOf i k) ∘ Equiv.swap 0 i) = Fin.tail (x ∘ Equiv.swap 0 i) from funext fun j => by
      --> j : Fin 39
      --> ⊢ Fin.tail ((x + t • unitOf i k) ∘ ⇑(Equiv.swap 0 i)) j = Fin.tail (x ∘ ⇑(Equiv.swap 0 i)) j
      simp [Fin.tail, unitOf, show Equiv.swap 0 i j.succ ≠ i by simp [Equiv.swap_apply_eq_iff]]]
    --> ⊢ s * ∑ p ∈ range uM, φU p (((x + t • unitOf i k) ∘ ⇑(Equiv.swap 0 i)) 0) * … = s * ∑ p ∈ range uM, φU p (x i + t • unit k) * wave uM φU 39 ((CI.ann p) SU.Ψ) (Fin.tail (x ∘ ⇑(Equiv.swap 0 i)))
    simp [unitOf]
  have D := (HasDerivAt.fun_sum (u := range uM) fun p _ => (deriv_φU h0 h1 k p).mul_const (wave uM φU 39 (CI.ann p SU.Ψ) (Fin.tail (x ∘ Equiv.swap 0 i)))).const_mul s
  --> D : HasDerivAt (fun y => s * ∑ i_1 ∈ range uM, φU i_1 (x i + y • unit k) * wave uM φU 39 ((CI.ann i_1) SU.Ψ) (Fin.tail (x ∘ ⇑(Equiv.swap 0 i)))) (s * ∑ i_1 ∈ range uM, (DU k i_1 (x i) - Complex.I * ↑((vecA (x i)).ofLp k) * φU i_1 (x i)) * wave uM φU 39 ((CI.ann i_1) SU.Ψ) (Fin.tail (x ∘ ⇑(Equiv.swap 0 i)))) 0
  have l0 := line 0; simp only [zero_smul, add_zero] at l0
  --> l0 : ψU x = s * ∑ x_1 ∈ range uM, φU x_1 (x i) * wave uM φU 39 ((CI.ann x_1) SU.Ψ) (Fin.tail (x ∘ ⇑(Equiv.swap 0 i)))
  simp only [← line, sub_mul, sum_sub_distrib, mul_assoc (Complex.I * _), ← mul_sum, mul_sub] at D
  --> D : HasDerivAt (fun y => ψU (x + y • unitOf i k)) (s * ∑ x_1 ∈ range uM, DU k x_1 (x i) * wave uM φU 39 ((CI.ann x_1) SU.Ψ) (Fin.tail (x ∘ ⇑(Equiv.swap 0 i))) - s * (Complex.I * ↑((vecA (x i)).ofLp k) * ∑ i_1 ∈ range uM, φU i_1 (x i) * …)) 0
  rw [mul_left_comm s (Complex.I * _), ← l0] at D
  --> D : HasDerivAt (fun y => ψU (x + y • unitOf i k)) (… - Complex.I * ↑((vecA (x i)).ofLp k) * ψU x) 0
  rw [pd_of_line d1 (Complex.reCLM.hasFDerivAt.comp_hasDerivAt _ D), pd_of_line d2 (Complex.imCLM.hasFDerivAt.comp_hasDerivAt _ D), ← one_mul ‖_‖]
  --> ⊢ 1 / 2 * (1 * …) ^ 2 = ((Complex.reCLM (s * ∑ x_1 ∈ range uM, DU k x_1 (x i) * wave uM φU 39 ((CI.ann x_1) SU.Ψ) (Fin.tail (x ∘ ⇑(Equiv.swap 0 i))) - Complex.I * ↑((vecA (x i)).ofLp k) * ψU x) + …) ^ 2 + (Complex.imCLM (s * ∑ x_1 ∈ range uM, DU k x_1 (x i) * wave uM φU 39 ((CI.ann x_1) SU.Ψ) (Fin.tail (x ∘ ⇑(Equiv.swap 0 i))) - Complex.I * ↑((vecA (x i)).ofLp k) * ψU x) + …) ^ 2) / 2
  nth_rw 2 [← hs]; rw [← norm_mul, Function.comp_apply, Equiv.swap_apply_left]; generalize s * _ = z
  --> z : ℂ  ⊢ 1 / 2 * ‖z‖ ^ 2 = ((Complex.reCLM (z - …) + …) ^ 2 + (Complex.imCLM (z - …) + …) ^ 2) / 2
  simp [Complex.sq_norm, Complex.normSq_apply]; /-> ⊢ 2⁻¹ * (z.re * z.re + z.im * z.im) = (z.re ^ 2 + z.im ^ 2) / 2 -/ ring

lemma tsec_cg {i j x k l z : ℕ} (h : sec i / 2 + sec j / 2 + sec z / 2 = sec k / 2 + sec l / 2 + sec x / 2) (e : (sec i + sec j + sec z + sec k + sec l + sec x) % 2 = 0) : tsec k l z = tsec i j x := by
  have a : ∀ i j x k l z : ℕ, i + j + z = k + l + x → k + l - z = i + j - x := by clear h e; omega
  have b : ∀ i j : ℕ, (i + j) % 2 = 0 → j % 2 = i % 2 := by clear h e; omega
  rw [tsec, tsec, a _ _ _ _ _ _ h, b (sec i + sec j + sec x) (sec k + sec l + sec z) (Eq.trans (congrArg (· % 2) (by ring)) e)]
lemma tsec_lt {i j : ℕ} (x : ℕ) (a : sec i < 32) (b : sec j < 32) : tsec i j x < 64 := by unfold tsec; /-> ⊢ 2 * (sec i / 2 + sec j / 2 - sec x / 2) + (sec i + sec j + sec x) % 2 < 64 -/ omega
lemma tsec_eq {i j x y : ℕ} (h : sec i / 2 + sec j / 2 = sec x / 2 + sec y / 2) (e : (sec i + sec j + sec x + sec y) % 2 = 0) : sec y = tsec i j x := by
  rw [tsec, h, Nat.add_sub_cancel_left]; clear h; generalize sec i + sec j + sec x = n at *; /-> n : ℕ;  e : (n + sec y) % 2 = 0  ⊢ sec y = 2 * (sec y / 2) + n % 2 -/ omega
lemma amp_same {i j x y k z : ℕ} (h : uAmp i j x y * uAmp k j z y ≠ 0) : sec i = sec k ↔ sec (40 + x) = sec (40 + z) := by
  obtain ⟨a, b⟩ := amp_sel (left_ne_zero_of_mul h); obtain ⟨c, d⟩ := amp_sel (right_ne_zero_of_mul h)
  --> a : sec i / 2 + sec j / 2 = sec (40 + x) / 2 + sec (40 + y) / 2
  --> b : (sec i + sec j + sec (40 + x) + sec (40 + y)) % 2 = 0
  --> c : sec k / 2 + sec j / 2 = sec (40 + z) / 2 + sec (40 + y) / 2
  --> d : (sec k + sec j + sec (40 + z) + sec (40 + y)) % 2 = 0
  have e : ∀ m n : ℕ, m / 2 = n / 2 → m % 2 = n % 2 → m = n := by clear a b c d; omega
  constructor <;> intro k <;> rw [k] at a b <;> refine e _ _ (by linarith) ?_ <;> clear a c <;> omega
lemma SU_t (i j x y) : SU.t i j x y = uAmp i j x y := rfl

variable (U : Up.Facts)
include U

lemma sum_sec {c s : ℕ} (hc : c < 2) (hs : s < 64) {f : ℕ → ℝ} (h : ∀ p, f p ≠ 0 → sec (40 * c + p) = s) :
    ∑ p ∈ range (if c = 0 then 40 else uNV), f p = ∑ n ∈ range (usn c s), f (uso c s + n) := by
  obtain ⟨a, b⟩ := U.2.2.2.1 c hc s hs
  --> a : uso c s + usn c s ≤ if c = 0 then 40 else uNV
  --> b : ∀ p < if c = 0 then 40 else uNV, sec (40 * c + p) ≠ s ∨ uso c s ≤ p ∧ p < uso c s + usn c s
  rw [← sum_subset (s₁ := Ico (uso c s) (uso c s + usn c s)) (fun p hp => mem_range.2 ((mem_Ico.1 hp).2.trans_le a)) fun p hp n => by
    --> p : ℕ;  hp : p ∈ range (if c = 0 then 40 else uNV);  n : p ∉ Ico (uso c s) (uso c s + usn c s)
    --> ⊢ f p = 0
    by_contra z; exact n (mem_Ico.2 ((b p (mem_range.1 hp)).resolve_left (not_not.2 (h p z)))), sum_Ico_eq_sum_range, Nat.add_sub_cancel_left]

lemma dot_eq (i j k l : Fin 40) (x z : Fin uNV) (h : sec i / 2 + sec j / 2 + sec (40 + z) / 2 = sec k / 2 + sec l / 2 + sec (40 + x) / 2 ∧ (sec i + sec j + sec (40 + z) + sec k + sec l + sec (40 + x)) % 2 = 0) :
    ∑ y, SU.t i j x y * SU.t k l z y = uDot i j x k l z := by
  have a : sec i < 32 := (U.2.1 _ (io_lt (inl i))).1
  have b : sec j < 32 := (U.2.1 _ (io_lt (inl j))).1
  have := sum_sec U (c := 1) (f := fun y => uAmp i j x y * uAmp k l z y) one_lt_two (tsec_lt (40 + x) a b) fun p n => tsec_eq (amp_sel (left_ne_zero_of_mul n)).1 (amp_sel (left_ne_zero_of_mul n)).2
  --> this : ∑ p ∈ range (if 1 = 0 then 40 else uNV), uAmp (↑i) (↑j) (↑x) p * uAmp (↑k) (↑l) (↑z) p = ∑ n ∈ range (usn 1 (tsec (↑i) (↑j) (40 + ↑x))), uAmp (↑i) (↑j) (↑x) (uso 1 (tsec (↑i) (↑j) (40 + ↑x)) + n) * uAmp (↑k) (↑l) (↑z) (uso 1 (tsec (↑i) (↑j) (40 + ↑x)) + n)
  rw [if_neg one_ne_zero, sum_range] at this
  --> this : ∑ i_1, uAmp ↑i ↑j ↑x ↑i_1 * uAmp ↑k ↑l ↑z ↑i_1 = …
  simp only [SU_t]; rw [this, uDot]; refine sum_congr rfl fun n hn => ?_
  --> n : ℕ;  hn : n ∈ range (usn 1 (tsec (↑i) (↑j) (40 + ↑x)))
  --> ⊢ uAmp (↑i) (↑j) (↑x) (uso 1 (tsec (↑i) (↑j) (40 + ↑x)) + n) * uAmp (↑k) (↑l) (↑z) (uso 1 (tsec (↑i) (↑j) (40 + ↑x)) + n) = uAV (↑i) (↑x) (↑j) n * uAV (↑k) (↑z) (↑l) n
  simp only [uAV, tsec_cg h.1 h.2, mem_range.1 hn, if_true]

lemma gam_eq (x z : Fin uNV) : SU.B (SU.a (inr x) SU.Ψ) (SU.a (inr z) SU.Ψ) = uGam x z := by
  rw [Car.gam, uGam]; simp only [div_mul_eq_mul_div, ← sum_div]; split_ifs with h
  --> h : sec (40 + ↑x) = sec (40 + ↑z)
  --> ⊢ (∑ i, ∑ i_1, ∑ i_2, SU.t i i_1 x i_2 * SU.t i i_1 z i_2) / 2 = (∑ i ∈ range 40, ∑ j ∈ range 40, uDot i j (↑x) i j ↑z) / 2
  · simp only [sum_range (n := 40)]; (with_reducible congr 1); /-> ⊢ ∑ i, ∑ i_1, ∑ i_2, SU.t i i_1 x i_2 * SU.t i i_1 z i_2 = ∑ i, ∑ i_1, uDot ↑i ↑i_1 ↑x ↑i ↑i_1 ↑z -/ exact sum_congr rfl fun i _ => sum_congr rfl fun j _ => dot_eq U _ _ _ _ _ _ ⟨by rw [h], by rw [h]; /-> i : Fin 40;  x✝¹ : i ∈ univ;  j : Fin 40;  x✝ : j ∈ univ  ⊢ (sec ↑i + sec ↑j + sec (40 + ↑z) + sec ↑i + sec ↑j + sec (40 + ↑z)) % 2 = 0 -/ omega⟩
  --> h : ¬sec (40 + ↑x) = sec (40 + ↑z)
  --> ⊢ (∑ i, ∑ i_1, ∑ i_2, SU.t i i_1 x i_2 * SU.t i i_1 z i_2) / 2 = 0
  · rw [sum_eq_zero fun i _ => sum_eq_zero fun j _ => sum_eq_zero fun y _ => by
      --> i : Fin 40;  x✝² : i ∈ univ;  j : Fin 40;  x✝¹ : j ∈ univ;  y : Fin uNV;  x✝ : y ∈ univ
      --> ⊢ SU.t i j x y * SU.t i j z y = 0
      simp only [SU_t]; by_contra n; simpa [h] using amp_same n, zero_div]
lemma eta_eq (i k : Fin 40) : SU.B (SU.c (inl i) SU.Ψ) (SU.c (inl k) SU.Ψ) = uEta i k := by
  rw [Car.eta, uEta]; simp only [div_mul_eq_mul_div, ← sum_div]; split_ifs with h
  --> h : sec ↑i = sec ↑k
  --> ⊢ (∑ i_1, ∑ i_2, ∑ i_3, SU.t i i_1 i_2 i_3 * SU.t k i_1 i_2 i_3) / 2 = (∑ j ∈ range 40, ∑ x ∈ range uNV, uDot (↑i) j x (↑k) j x) / 2
  · simp only [sum_range (n := 40), sum_range (n := uNV)]; (with_reducible congr 1); /-> ⊢ ∑ i_1, ∑ i_2, ∑ i_3, SU.t i i_1 i_2 i_3 * SU.t k i_1 i_2 i_3 = ∑ i_1, ∑ i_2, uDot ↑i ↑i_1 ↑i_2 ↑k ↑i_1 ↑i_2 -/ exact sum_congr rfl fun i _ => sum_congr rfl fun j _ => dot_eq U _ _ _ _ _ _ ⟨by rw [h], by rw [h]; /-> h : sec ↑i✝ = sec ↑k;  x✝¹ : i ∈ univ;  j : Fin uNV;  x✝ : j ∈ univ  ⊢ (sec ↑k + sec ↑i + sec (40 + ↑j) + sec ↑k + sec ↑i + sec (40 + ↑j)) % 2 = 0 -/ omega⟩
  --> h : ¬sec ↑i = sec ↑k  ⊢ (∑ i_1, ∑ i_2, ∑ i_3, SU.t i i_1 i_2 i_3 * SU.t k i_1 i_2 i_3) / 2 = 0
  · rw [sum_eq_zero fun i _ => sum_eq_zero fun j _ => sum_eq_zero fun y _ => by
      --> h : ¬sec ↑i✝ = sec ↑k;  x✝² : i ∈ univ;  j : Fin uNV;  x✝¹ : j ∈ univ;  y : Fin uNV;  x✝ : y ∈ univ
      --> ⊢ SU.t i✝ i j y * SU.t k i j y = 0
      simp only [SU_t]; by_contra n; simpa [h] using amp_same n, zero_div]
lemma nrm_eq : SU.B SU.Ψ SU.Ψ = uNrm := by
  rw [Car.nrm, uNrm, sum_range]; simp only [← eta_eq U, Car.eta, sum_div]; (with_reducible congr 1); sumu; /-> i✝³ : Fin 40;  a✝³ : i✝³ ∈ univ;  i✝² : Fin 40;  a✝² : i✝² ∈ univ;  i✝¹ : Fin uNV;  a✝¹ : i✝¹ ∈ univ;  i✝ : Fin uNV;  a✝ : i✝ ∈ univ  ⊢ SU.t i✝³ i✝² i✝¹ i✝ / 4 * SU.t i✝³ i✝² i✝¹ i✝ = SU.t i✝³ i✝² i✝¹ i✝ / 2 * SU.t i✝³ i✝² i✝¹ i✝ / 2 -/ ring

lemma γ_eq {p q : ℕ} (hp : p < uM) (hq : q < uM) : γU p q = if sec p = sec q ∧ uVir p = uVir q then uD1 p q else 0 := by
  by_cases s : sec p = sec q; swap
  --> s : ¬sec p = sec q
  · obtain ⟨a, b, h⟩ := ch_Ψ
    --> a b : ℤ;  h : SU.Ψ ∈ Ch 40 a b
    rw [if_neg (by omega)]; by_contra n; have := ch_dot (ch_ann h p) (ch_ann h q) n; /-> n : ¬γU p q = 0;  this : a - ↑(sec p) / 2 = a - ↑(sec q) / 2 ∧ (b - ↑(sec p) - (b - ↑(sec q))) % 2 = 0  ⊢ False -/ omega
  --> s : sec p = sec q
  obtain ⟨p, rfl⟩ := io_surj hp; obtain ⟨q, rfl⟩ := io_surj hq
  --> p : Fin 40 ⊕ Fin uNV;  hp : io p < uM;  q : Fin 40 ⊕ Fin uNV;  hq : io q < uM
  --> s : sec (io p) = sec (io q)
  --> ⊢ γU (io p) (io q) = if sec (io p) = sec (io q) ∧ uVir (io p) = uVir (io q) then uD1 (io p) (io q) else 0
  change SU.B (SU.a p SU.Ψ) (SU.a q SU.Ψ) = _
  --> ⊢ (SU.B ((SU.a p) SU.Ψ)) ((SU.a q) SU.Ψ) = …
  simp only [s, true_and]
  --> ⊢ (SU.B ((SU.a p) SU.Ψ)) ((SU.a q) SU.Ψ) = if uVir (io p) = uVir (io q) then uD1 (io p) (io q) else 0
  rcases p with p | p <;> rcases q with q | q
  --> p : Fin 40;  hp : io (inl p) < uM;  q : Fin 40;  hq : io (inl q) < uM
  --> s : sec (io (inl p)) = sec (io (inl q))
  --> ⊢ (SU.B ((SU.a (inl p)) SU.Ψ)) ((SU.a (inl q)) SU.Ψ) = if uVir (io (inl p)) = uVir (io (inl q)) then uD1 (io (inl p)) (io (inl q)) else 0
  · rw [Car.hole, nrm_eq U, eta_eq U]; rw [show dl p q = udl p q by simp [dl, udl, Fin.ext_iff]]; /-> ⊢ udl ↑p ↑q * uNrm - uEta ↑q ↑p = … -/ simp [io, uVir, uD1]
  --> p : Fin 40;  hp : io (inl p) < uM;  q : Fin uNV;  hq : io (inr q) < uM
  --> s : sec (io (inl p)) = sec (io (inr q))
  --> ⊢ (SU.B ((SU.a (inl p)) SU.Ψ)) ((SU.a (inr q)) SU.Ψ) = if uVir (io (inl p)) = uVir (io (inr q)) then uD1 (io (inl p)) (io (inr q)) else 0
  · rw [SU.symm, Car.γ_vo]; /-> ⊢ 0 = if uVir (io (inl p)) = uVir (io (inr q)) then uD1 (io (inl p)) (io (inr q)) else 0 -/ simp [io, uVir]
  --> p : Fin uNV;  hp : io (inr p) < uM;  q : Fin 40;  hq : io (inl q) < uM
  --> s : sec (io (inr p)) = sec (io (inl q))
  --> ⊢ (SU.B ((SU.a (inr p)) SU.Ψ)) ((SU.a (inl q)) SU.Ψ) = if uVir (io (inr p)) = uVir (io (inl q)) then uD1 (io (inr p)) (io (inl q)) else 0
  · rw [Car.γ_vo]; /-> ⊢ 0 = if uVir (io (inr p)) = uVir (io (inl q)) then uD1 (io (inr p)) (io (inl q)) else 0 -/ simp [io, uVir]
  --> p : Fin uNV;  hp : io (inr p) < uM;  q : Fin uNV;  hq : io (inr q) < uM
  --> s : sec (io (inr p)) = sec (io (inr q))
  --> ⊢ (SU.B ((SU.a (inr p)) SU.Ψ)) ((SU.a (inr q)) SU.Ψ) = if uVir (io (inr p)) = uVir (io (inr q)) then uD1 (io (inr p)) (io (inr q)) else 0
  · rw [gam_eq U]; /-> ⊢ uGam ↑p ↑q = if uVir (io (inr p)) = uVir (io (inr q)) then uD1 (io (inr p)) (io (inr q)) else 0 -/ simp [io, uVir, uD1]

lemma Γ_eq {p r q s : ℕ} (hp : p < uM) (hr : r < uM) (hq : q < uM) (hs : s < uM) :
    ΓU p r q s = if uSel p r q s = 1 ∧ (uVir p + uVir r + uVir q + uVir s) % 2 = 0 then uD2 p r q s else 0 := by
  by_cases e : uSel p r q s = 1; swap
  --> e : ¬uSel p r q s = 1
  · obtain ⟨a, b, h⟩ := ch_Ψ
    --> a b : ℤ;  h : SU.Ψ ∈ Ch 40 a b
    rw [if_neg (by omega)]; by_contra n; have := ch_dot (ch_ann (ch_ann h p) r) (ch_ann (ch_ann h q) s) n; rw [sel_iff] at e; /-> e : ¬(sec p / 2 + sec r / 2 = sec q / 2 + sec s / 2 ∧ (sec p + sec r + sec q + sec s) % 2 = 0);  n : ¬ΓU p r q s = 0;  this : a - ↑(sec p) / 2 - ↑(sec r) / 2 = a - ↑(sec q) / 2 - ↑(sec s) / 2 ∧ (b - ↑(sec p) - ↑(sec r) - (b - ↑(sec q) - ↑(sec s))) % 2 = 0  ⊢ False -/ omega
  --> e : uSel p r q s = 1
  simp only [e, true_and]; rw [sel_iff] at e
  --> e : sec p / 2 + sec r / 2 = sec q / 2 + sec s / 2 ∧ (sec p + sec r + sec q + sec s) % 2 = 0
  --> ⊢ ΓU p r q s = if (uVir p + uVir r + uVir q + uVir s) % 2 = 0 then uD2 p r q s else 0
  obtain ⟨p, rfl⟩ := io_surj hp; obtain ⟨q, rfl⟩ := io_surj hq; obtain ⟨r, rfl⟩ := io_surj hr; obtain ⟨s, rfl⟩ := io_surj hs
  --> p : Fin 40 ⊕ Fin uNV;  hp : io p < uM;  q : Fin 40 ⊕ Fin uNV;  hq : io q < uM;  r : Fin 40 ⊕ Fin uNV
  --> hr : io r < uM;  s : Fin 40 ⊕ Fin uNV;  hs : io s < uM
  --> e : sec (io p) / 2 + sec (io r) / 2 = sec (io q) / 2 + sec (io s) / 2 ∧ (sec (io p) + sec (io r) + sec (io q) + sec (io s)) % 2 = 0
  --> ⊢ ΓU (io p) (io r) (io q) (io s) = if (uVir (io p) + uVir (io r) + uVir (io q) + uVir (io s)) % 2 = 0 then uD2 (io p) (io r) (io q) (io s) else 0
  have a := (U.2.1 _ hp).1; have b := (U.2.1 _ hr).1
  --> a : sec (io p) < 32;  b : sec (io r) < 32
  change SU.Γ p r q s = _
  --> ⊢ SU.Γ p r q s = …
  have d : ∀ i j : Fin 40, dl i j = udl i j := by simp [dl, udl, Fin.ext_iff]
  have mx : ∀ (x z : Fin uNV) (i k : Fin 40), sec (40 + x) / 2 + sec i / 2 = sec (40 + z) / 2 + sec k / 2 ∧ (sec (40 + x) + sec i + sec (40 + z) + sec k) % 2 = 0 →
      SU.Γ (inr x) (inl i) (inr z) (inl k) = uMix x i z k := fun x z i k h => by
    --> x z : Fin uNV;  i k : Fin 40
    --> h : sec (40 + ↑x) / 2 + sec ↑i / 2 = sec (40 + ↑z) / 2 + sec ↑k / 2 ∧ (sec (40 + ↑x) + sec ↑i + sec (40 + ↑z) + sec ↑k) % 2 = 0
    --> ⊢ SU.Γ (inr x) (inl i) (inr z) (inl k) = uMix ↑x ↑i ↑z ↑k
    rw [Car.Γ_mix, gam_eq U, d, uMix, sum_range]; (with_reducible congr 1); /-> ⊢ ∑ j, ∑ y, SU.t k j x y * SU.t i j z y = ∑ i_1, uDot ↑k ↑i_1 ↑x ↑i ↑i_1 ↑z -/ exact sum_congr rfl fun j _ => dot_eq U _ _ _ _ _ _ ⟨by linarith [h.1], by have := h.2; clear * - this; /-> j : Fin 40;  this : (sec (40 + ↑x) + sec ↑i + sec (40 + ↑z) + sec ↑k) % 2 = 0  ⊢ (sec ↑k + sec ↑j + sec (40 + ↑z) + sec ↑i + sec ↑j + sec (40 + ↑x)) % 2 = 0 -/ omega⟩
  rcases p with p | p <;> rcases r with r | r <;> rcases q with q | q <;> rcases s with s | s <;> simp only [io, Sum.elim_inl, Sum.elim_inr] at e a b <;> simp [io, uVir, uD2]
  --> p : Fin 40;  hp : io (inl p) < uM;  a : sec ↑p < 32;  r : Fin 40;  hr : io (inl r) < uM
  --> b : sec ↑r < 32;  q : Fin 40;  hq : io (inl q) < uM;  s : Fin 40;  hs : io (inl s) < uM
  --> e : sec ↑p / 2 + sec ↑r / 2 = sec ↑q / 2 + sec ↑s / 2 ∧ (sec ↑p + sec ↑r + sec ↑q + sec ↑s) % 2 = 0
  --> ⊢ SU.Γ (inl p) (inl r) (inl q) (inl s) = uOO ↑p ↑r ↑q ↑s
  · rw [Car.Γ_oooo, uOO, sum_range]; simp only [d, nrm_eq U, eta_eq U, div_mul_eq_mul_div, ← sum_div]; (with_reducible congr 2); /-> ⊢ ∑ i, ∑ i_1, SU.t q s i i_1 * SU.t p r i i_1 = ∑ i, uDot ↑q ↑s ↑i ↑p ↑r ↑i -/ exact sum_congr rfl fun j _ => dot_eq U _ _ _ _ _ _ ⟨by linarith [e.1], by have := e.2; clear * - this; /-> j : Fin uNV;  this : (sec ↑p + sec ↑r + sec ↑q + sec ↑s) % 2 = 0  ⊢ (sec ↑q + sec ↑s + sec (40 + ↑j) + sec ↑p + sec ↑r + sec (40 + ↑j)) % 2 = 0 -/ omega⟩
  --> p : Fin 40;  hp : io (inl p) < uM;  a : sec ↑p < 32;  r : Fin 40;  hr : io (inl r) < uM
  --> b : sec ↑r < 32;  q : Fin 40;  hq : io (inl q) < uM;  s : Fin uNV;  hs : io (inr s) < uM
  --> e : sec ↑p / 2 + sec ↑r / 2 = sec ↑q / 2 + sec (40 + ↑s) / 2 ∧ (sec ↑p + sec ↑r + sec ↑q + sec (40 + ↑s)) % 2 = 0
  --> ⊢ SU.Γ (inl p) (inl r) (inl q) (inr s) = 0
  · rw [Car.Γ_symm, Car.Γ_l, Car.Γ_vooo, neg_zero]
  --> p : Fin 40;  hp : io (inl p) < uM;  a : sec ↑p < 32;  r : Fin 40;  hr : io (inl r) < uM
  --> b : sec ↑r < 32;  q : Fin uNV;  hq : io (inr q) < uM;  s : Fin 40;  hs : io (inl s) < uM
  --> e : sec ↑p / 2 + sec ↑r / 2 = sec (40 + ↑q) / 2 + sec ↑s / 2 ∧ (sec ↑p + sec ↑r + sec (40 + ↑q) + sec ↑s) % 2 = 0
  --> ⊢ SU.Γ (inl p) (inl r) (inr q) (inl s) = 0
  · rw [Car.Γ_symm, Car.Γ_vooo]
  --> p : Fin 40;  hp : io (inl p) < uM;  a : sec ↑p < 32;  r : Fin 40;  hr : io (inl r) < uM
  --> b : sec ↑r < 32;  q : Fin uNV;  hq : io (inr q) < uM;  s : Fin uNV;  hs : io (inr s) < uM
  --> e : sec ↑p / 2 + sec ↑r / 2 = sec (40 + ↑q) / 2 + sec (40 + ↑s) / 2 ∧ (sec ↑p + sec ↑r + sec (40 + ↑q) + sec (40 + ↑s)) % 2 = 0
  --> ⊢ SU.Γ (inl p) (inl r) (inr q) (inr s) = uAmp ↑p ↑r ↑q ↑s
  · exact Car.Γ_oovv ..
  --> p : Fin 40;  hp : io (inl p) < uM;  a : sec ↑p < 32;  r : Fin uNV;  hr : io (inr r) < uM
  --> b : sec (40 + ↑r) < 32;  q : Fin 40;  hq : io (inl q) < uM;  s : Fin 40;  hs : io (inl s) < uM
  --> e : sec ↑p / 2 + sec (40 + ↑r) / 2 = sec ↑q / 2 + sec ↑s / 2 ∧ (sec ↑p + sec (40 + ↑r) + sec ↑q + sec ↑s) % 2 = 0
  --> ⊢ SU.Γ (inl p) (inr r) (inl q) (inl s) = 0
  · rw [Car.Γ_l, Car.Γ_vooo, neg_zero]
  --> p : Fin 40;  hp : io (inl p) < uM;  a : sec ↑p < 32;  r : Fin uNV;  hr : io (inr r) < uM
  --> b : sec (40 + ↑r) < 32;  q : Fin 40;  hq : io (inl q) < uM;  s : Fin uNV;  hs : io (inr s) < uM
  --> e : sec ↑p / 2 + sec (40 + ↑r) / 2 = sec ↑q / 2 + sec (40 + ↑s) / 2 ∧ (sec ↑p + sec (40 + ↑r) + sec ↑q + sec (40 + ↑s)) % 2 = 0
  --> ⊢ SU.Γ (inl p) (inr r) (inl q) (inr s) = uMix ↑r ↑p ↑s ↑q
  · rw [Car.Γ_l, Car.Γ_r, neg_neg, mx _ _ _ _ ⟨by linarith [e.1], by have := e.2; clear * - this; /-> this : (sec ↑p + sec (40 + ↑r) + sec ↑q + sec (40 + ↑s)) % 2 = 0  ⊢ (sec (40 + ↑r) + sec ↑p + sec (40 + ↑s) + sec ↑q) % 2 = 0 -/ omega⟩]
  --> p : Fin 40;  hp : io (inl p) < uM;  a : sec ↑p < 32;  r : Fin uNV;  hr : io (inr r) < uM
  --> b : sec (40 + ↑r) < 32;  q : Fin uNV;  hq : io (inr q) < uM;  s : Fin 40;  hs : io (inl s) < uM
  --> e : sec ↑p / 2 + sec (40 + ↑r) / 2 = sec (40 + ↑q) / 2 + sec ↑s / 2 ∧ (sec ↑p + sec (40 + ↑r) + sec (40 + ↑q) + sec ↑s) % 2 = 0
  --> ⊢ SU.Γ (inl p) (inr r) (inr q) (inl s) = -uMix ↑r ↑p ↑q ↑s
  · rw [Car.Γ_l, mx _ _ _ _ ⟨by linarith [e.1], by have := e.2; clear * - this; /-> this : (sec ↑p + sec (40 + ↑r) + sec (40 + ↑q) + sec ↑s) % 2 = 0  ⊢ (sec (40 + ↑r) + sec ↑p + sec (40 + ↑q) + sec ↑s) % 2 = 0 -/ omega⟩]
  --> p : Fin 40;  hp : io (inl p) < uM;  a : sec ↑p < 32;  r : Fin uNV;  hr : io (inr r) < uM
  --> b : sec (40 + ↑r) < 32;  q : Fin uNV;  hq : io (inr q) < uM;  s : Fin uNV;  hs : io (inr s) < uM
  --> e : sec ↑p / 2 + sec (40 + ↑r) / 2 = sec (40 + ↑q) / 2 + sec (40 + ↑s) / 2 ∧ (sec ↑p + sec (40 + ↑r) + sec (40 + ↑q) + sec (40 + ↑s)) % 2 = 0
  --> ⊢ SU.Γ (inl p) (inr r) (inr q) (inr s) = 0
  · rw [Car.Γ_l, Car.Γ_vovv, neg_zero]
  --> p : Fin uNV;  hp : io (inr p) < uM;  a : sec (40 + ↑p) < 32;  r : Fin 40;  hr : io (inl r) < uM
  --> b : sec ↑r < 32;  q : Fin 40;  hq : io (inl q) < uM;  s : Fin 40;  hs : io (inl s) < uM
  --> e : sec (40 + ↑p) / 2 + sec ↑r / 2 = sec ↑q / 2 + sec ↑s / 2 ∧ (sec (40 + ↑p) + sec ↑r + sec ↑q + sec ↑s) % 2 = 0
  --> ⊢ SU.Γ (inr p) (inl r) (inl q) (inl s) = 0
  · rw [Car.Γ_vooo]
  --> p : Fin uNV;  hp : io (inr p) < uM;  a : sec (40 + ↑p) < 32;  r : Fin 40;  hr : io (inl r) < uM
  --> b : sec ↑r < 32;  q : Fin 40;  hq : io (inl q) < uM;  s : Fin uNV;  hs : io (inr s) < uM
  --> e : sec (40 + ↑p) / 2 + sec ↑r / 2 = sec ↑q / 2 + sec (40 + ↑s) / 2 ∧ (sec (40 + ↑p) + sec ↑r + sec ↑q + sec (40 + ↑s)) % 2 = 0
  --> ⊢ SU.Γ (inr p) (inl r) (inl q) (inr s) = -uMix ↑p ↑r ↑s ↑q
  · rw [Car.Γ_r, mx _ _ _ _ ⟨by linarith [e.1], by have := e.2; clear * - this; /-> this : (sec (40 + ↑p) + sec ↑r + sec ↑q + sec (40 + ↑s)) % 2 = 0  ⊢ (sec (40 + ↑p) + sec ↑r + sec (40 + ↑s) + sec ↑q) % 2 = 0 -/ omega⟩]
  --> p : Fin uNV;  hp : io (inr p) < uM;  a : sec (40 + ↑p) < 32;  r : Fin 40;  hr : io (inl r) < uM
  --> b : sec ↑r < 32;  q : Fin uNV;  hq : io (inr q) < uM;  s : Fin 40;  hs : io (inl s) < uM
  --> e : sec (40 + ↑p) / 2 + sec ↑r / 2 = sec (40 + ↑q) / 2 + sec ↑s / 2 ∧ (sec (40 + ↑p) + sec ↑r + sec (40 + ↑q) + sec ↑s) % 2 = 0
  --> ⊢ SU.Γ (inr p) (inl r) (inr q) (inl s) = uMix ↑p ↑r ↑q ↑s
  · rw [mx _ _ _ _ ⟨by linarith [e.1], by have := e.2; clear * - this; /-> this : (sec (40 + ↑p) + sec ↑r + sec (40 + ↑q) + sec ↑s) % 2 = 0  ⊢ (sec (40 + ↑p) + sec ↑r + sec (40 + ↑q) + sec ↑s) % 2 = 0 -/ omega⟩]
  --> p : Fin uNV;  hp : io (inr p) < uM;  a : sec (40 + ↑p) < 32;  r : Fin 40;  hr : io (inl r) < uM
  --> b : sec ↑r < 32;  q : Fin uNV;  hq : io (inr q) < uM;  s : Fin uNV;  hs : io (inr s) < uM
  --> e : sec (40 + ↑p) / 2 + sec ↑r / 2 = sec (40 + ↑q) / 2 + sec (40 + ↑s) / 2 ∧ (sec (40 + ↑p) + sec ↑r + sec (40 + ↑q) + sec (40 + ↑s)) % 2 = 0
  --> ⊢ SU.Γ (inr p) (inl r) (inr q) (inr s) = 0
  · rw [Car.Γ_vovv]
  --> p : Fin uNV;  hp : io (inr p) < uM;  a : sec (40 + ↑p) < 32;  r : Fin uNV;  hr : io (inr r) < uM
  --> b : sec (40 + ↑r) < 32;  q : Fin 40;  hq : io (inl q) < uM;  s : Fin 40;  hs : io (inl s) < uM
  --> e : sec (40 + ↑p) / 2 + sec (40 + ↑r) / 2 = sec ↑q / 2 + sec ↑s / 2 ∧ (sec (40 + ↑p) + sec (40 + ↑r) + sec ↑q + sec ↑s) % 2 = 0
  --> ⊢ SU.Γ (inr p) (inr r) (inl q) (inl s) = uAmp ↑q ↑s ↑p ↑r
  · rw [Car.Γ_symm]; /-> ⊢ SU.Γ (inl q) (inl s) (inr p) (inr r) = uAmp ↑q ↑s ↑p ↑r -/ exact Car.Γ_oovv ..
  --> p : Fin uNV;  hp : io (inr p) < uM;  a : sec (40 + ↑p) < 32;  r : Fin uNV;  hr : io (inr r) < uM
  --> b : sec (40 + ↑r) < 32;  q : Fin 40;  hq : io (inl q) < uM;  s : Fin uNV;  hs : io (inr s) < uM
  --> e : sec (40 + ↑p) / 2 + sec (40 + ↑r) / 2 = sec ↑q / 2 + sec (40 + ↑s) / 2 ∧ (sec (40 + ↑p) + sec (40 + ↑r) + sec ↑q + sec (40 + ↑s)) % 2 = 0
  --> ⊢ SU.Γ (inr p) (inr r) (inl q) (inr s) = 0
  · rw [Car.Γ_symm, Car.Γ_l, Car.Γ_vovv, neg_zero]
  --> p : Fin uNV;  hp : io (inr p) < uM;  a : sec (40 + ↑p) < 32;  r : Fin uNV;  hr : io (inr r) < uM
  --> b : sec (40 + ↑r) < 32;  q : Fin uNV;  hq : io (inr q) < uM;  s : Fin 40;  hs : io (inl s) < uM
  --> e : sec (40 + ↑p) / 2 + sec (40 + ↑r) / 2 = sec (40 + ↑q) / 2 + sec ↑s / 2 ∧ (sec (40 + ↑p) + sec (40 + ↑r) + sec (40 + ↑q) + sec ↑s) % 2 = 0
  --> ⊢ SU.Γ (inr p) (inr r) (inr q) (inl s) = 0
  · rw [Car.Γ_symm, Car.Γ_vovv]
  --> p : Fin uNV;  hp : io (inr p) < uM;  a : sec (40 + ↑p) < 32;  r : Fin uNV;  hr : io (inr r) < uM
  --> b : sec (40 + ↑r) < 32;  q : Fin uNV;  hq : io (inr q) < uM;  s : Fin uNV;  hs : io (inr s) < uM
  --> e : sec (40 + ↑p) / 2 + sec (40 + ↑r) / 2 = sec (40 + ↑q) / 2 + sec (40 + ↑s) / 2 ∧ (sec (40 + ↑p) + sec (40 + ↑r) + sec (40 + ↑q) + sec (40 + ↑s)) % 2 = 0
  --> ⊢ SU.Γ (inr p) (inr r) (inr q) (inr s) = uPP ↑p ↑r ↑q ↑s
  · rw [Car.Γ, Car.PP, uPP, sum_range]; simp only [div_mul_eq_mul_div, ← sum_div]; (with_reducible congr 1); refine sum_congr rfl fun i _ => ?_
    --> i : Fin 40;  x✝ : i ∈ univ
    --> ⊢ ∑ i_1, SU.t i i_1 p r * SU.t i i_1 q s = ∑ n ∈ range (usn 0 (tsec (40 + ↑p) (40 + ↑r) ↑i)), uAO (↑p) (↑r) (↑i) n * uAO (↑q) (↑s) (↑i) n
    have := sum_sec U (c := 0) (f := fun j => uAmp i j p r * uAmp i j q s) two_pos (tsec_lt i a b) fun j n => by
      --> j : ℕ;  n : uAmp (↑i) j ↑p ↑r * uAmp (↑i) j ↑q ↑s ≠ 0
      --> ⊢ sec (40 * 0 + j) = tsec (40 + ↑p) (40 + ↑r) ↑i
      rw [mul_zero, zero_add]; /-> ⊢ sec j = tsec (40 + ↑p) (40 + ↑r) ↑i -/ exact tsec_eq (amp_sel (left_ne_zero_of_mul n)).1.symm (Eq.trans (congrArg (· % 2) (by ring)) (amp_sel (left_ne_zero_of_mul n)).2)
    --> this : ∑ p_1 ∈ range (if 0 = 0 then 40 else uNV), uAmp (↑i) p_1 ↑p ↑r * uAmp (↑i) p_1 ↑q ↑s = ∑ n ∈ range (usn 0 (tsec (40 + ↑p) (40 + ↑r) ↑i)), uAmp (↑i) (uso 0 (tsec (40 + ↑p) (40 + ↑r) ↑i) + n) ↑p ↑r * uAmp (↑i) (uso 0 (tsec (40 + ↑p) (40 + ↑r) ↑i) + n) ↑q ↑s
    rw [if_pos rfl, sum_range] at this
    --> this : ∑ i_1, uAmp ↑i ↑i_1 ↑p ↑r * uAmp ↑i ↑i_1 ↑q ↑s = …
    simp only [SU_t]; rw [this]; refine sum_congr rfl fun n hn => ?_
    --> n : ℕ;  hn : n ∈ range (usn 0 (tsec (40 + ↑p) (40 + ↑r) ↑i))
    --> ⊢ uAmp (↑i) (uso 0 (tsec (40 + ↑p) (40 + ↑r) ↑i) + n) ↑p ↑r * uAmp (↑i) (uso 0 (tsec (40 + ↑p) (40 + ↑r) ↑i) + n) ↑q ↑s = …
    simp only [uAO, show tsec (40 + q) (40 + s) i = tsec (40 + p) (40 + r) i from tsec_cg (by linarith [e.1]) (by have := e.2; clear * - this; omega), mem_range.1 hn, if_true]

lemma w_ge {x y : Space} (hx : (co kapU x).2 ∈ Set.Ioc 0 π) (hy : (co kapU y).2 ∈ Set.Ioc 0 π) : 1 / ‖x - y‖ ≤ wU x y + ur 2 + ur 0 * (1 / ‖x - y‖ ^ 2) := by
  obtain ⟨m0, e, c0, m1, ck⟩ := U.2.2.2.2.2.2.1
  --> m0 : 0 < umesh 1 0;  e : umesh 1 0 = ur 0;  c0 : 0 ≤ ur 2;  m1 : umesh 1 3000 = 0
  --> ck : ∀ i < 3000, -ur 2 ≤ ucell2 (umesh 1 i) (umesh 1 (i + 1)) 0 + ∑ k ∈ range 5, min 0 (ucell2 (umesh 1 i) (umesh 1 (i + 1)) (k + 1))
  have k := kU_pos
  --> k : 0 < kapU
  have a : ∑ t ∈ range (uv 2), uc2 t * exp (-ut2 t ^ 2 * ‖x - y‖ ^ 2) ≤ wU x y := sum_le_sum fun t ht => by
    --> t : ℕ;  ht : t ∈ range (uv 2)
    --> ⊢ uc2 t * rexp (-ut2 t ^ 2 * ‖x - y‖ ^ 2) ≤ ∑ k ∈ range (uJ2 t), uc2 t * uLam k t * (rexp (-(ut2 t ^ 2 / 750 * normSq ((co kapU x).1 - (co kapU y).1))) * (cos (↑k * (co kapU y).2) * cos (↑k * (co kapU x).2)))
    obtain ⟨a, b, c⟩ := U.2.2.1.1 t (mem_range.1 ht)
    --> a : 0 < ut2 t;  b : 0 ≤ uc2 t;  c : 4 * uv 5 + 2 ≤ uJ2 t
    refine le_trans (le_of_eq ?_) ((mul_le_mul_of_nonneg_left (neumann (β := ut2 t ^ 2 / kapU ^ 2) (by positivity) (J := uJ2 t) (by omega) hx hy)
      (by positivity : 0 ≤ uc2 t * exp (-(ut2 t ^ 2 / 750 * normSq ((co kapU x).1 - (co kapU y).1))))).trans_eq ?_)
    --> ⊢ … = uc2 t * … * rexp (-(ut2 t ^ 2 / kapU ^ 2 * ((co kapU x).2 - (co kapU y).2) ^ 2))
    · rw [mul_assoc, ← exp_add, dist_co k]; /-> ⊢ uc2 t * rexp (-ut2 t ^ 2 * (… / 750 + ((co kapU x).2 - (co kapU y).2) ^ 2 / kapU ^ 2)) = uc2 t * rexp (-(ut2 t ^ 2 / 750 * normSq ((co kapU x).1 - (co kapU y).1)) + -…) -/ ring_nf
    --> ⊢ uc2 t * … * ∑ k ∈ range (uJ2 t), 2 * (b_wt k * b_lam (ut2 t ^ 2 / kapU ^ 2) k + if k = 0 then b_err (ut2 t ^ 2 / kapU ^ 2) (uJ2 t) else 0) * cos (↑k * (co kapU y).2) * cos (↑k * (co kapU x).2) = ∑ k ∈ range (uJ2 t), uc2 t * uLam k t * (rexp (-(ut2 t ^ 2 / 750 * normSq ((co kapU x).1 - (co kapU y).1))) * …)
    · rw [mul_sum]; sumu; rw [uLam]; /-> a✝ : i✝ ∈ range (uJ2 t)  ⊢ … * (2 * (b_wt i✝ * b_lam (ut2 t ^ 2 / kapU ^ 2) i✝ + if i✝ = 0 then … else 0) * cos (↑i✝ * (co kapU y).2) * cos (↑i✝ * (co kapU x).2)) = uc2 t * (2 * (b_wt i✝ * b_lam (ut2 t ^ 2 / kapU ^ 2) i✝ + if i✝ = 0 then b_err (ut2 t ^ 2 / kapU ^ 2) (uJ2 t) else 0)) * (… * (cos (↑i✝ * (co kapU y).2) * cos (↑i✝ * (co kapU x).2))) -/ ring
  rw [← e]
  --> ⊢ 1 / ‖x - y‖ ≤ wU x y + ur 2 + umesh 1 0 * (1 / ‖x - y‖ ^ 2)
  rcases le_total (umesh 1 0) ‖x - y‖ with h | h
  --> h : umesh 1 0 ≤ ‖x - y‖
  · have b := Minorant.le (g := umesh 1) (n := 5) ((minorant_power (-1) 1 m0).add (.sum fun t (_ : t < uv 2) => minorant_gaussian (uc2 t) (sq_nonneg (ut2 t)))) ck
      (by norm_num) m0.le (m0.trans_le h) h (.inl m1)
    --> b : -ur 2 ≤ -1 / ‖x - y‖ ^ 1 + ∑ j ∈ range (uv 2), uc2 j * rexp (-ut2 j ^ 2 * ‖x - y‖ ^ 2)
    simp only [pow_one, neg_div] at b; /-> b : -ur 2 ≤ -(1 / ‖x - y‖) + ∑ j ∈ range (uv 2), uc2 j * rexp (-ut2 j ^ 2 * ‖x - y‖ ^ 2) -/ linarith [(by positivity : 0 ≤ umesh 1 0 * (1 / ‖x - y‖ ^ 2))]
  --> h : ‖x - y‖ ≤ umesh 1 0
  · have : 1 / ‖x - y‖ ≤ umesh 1 0 * (1 / ‖x - y‖ ^ 2) := le_trans (by rw [mul_one_div, sq, div_self_mul_self', one_div]) (mul_le_mul_of_nonneg_right h (by positivity))
    linarith [sum_nonneg fun t ht => mul_nonneg (U.2.2.1.1 t (mem_range.1 ht)).2.1 (exp_pos (-ut2 t ^ 2 * ‖x - y‖ ^ 2)).le]

lemma v_ge {x : Space} (hx : (co kapU x).2 ∈ Set.Ioc 0 π) (n : ∀ a, x ≠ Rn a) : 240000 * ur 0 * normSq (co 1 x).1 - ∑ a ∈ range 10, 4 / ‖x - Rn a‖ ≤ vX (co kapU x) + 40 * ur 1 := by
  obtain ⟨m0, m1, ck⟩ := U.2.2.2.2.2.1
  --> m0 : umesh 0 0 = 0;  m1 : umesh 0 3000 = 0
  --> ck : ∀ i < 3000, -ur 1 ≤ ucell1 (umesh 0 i) (umesh 0 (i + 1)) 0 + ∑ k ∈ range 5, min 0 (ucell1 (umesh 0 i) (umesh 0 (i + 1)) (k + 1))
  have k := kU_pos
  --> k : 0 < kapU
  have : ∑ a ∈ range 10, (-(4 / ‖x - Rn a‖) - 4 * ur 1) ≤ ∑ t ∈ range (uv 3), -4 * uc1 t * exp (-(ut1 t ^ 2 / 750 * normSq (co kapU x).1)) * vN t (co kapU x).2 := by
    simp only [vN, mul_sum]; rw [sum_comm]; refine sum_le_sum fun a ha => ?_
    --> a : ℕ;  ha : a ∈ range 10
    --> ⊢ -(4 / ‖x - Rn a‖) - 4 * ur 1 ≤ ∑ x_1 ∈ range (uv 3), -4 * uc1 x_1 * rexp (-(ut1 x_1 ^ 2 / 750 * normSq (co kapU x).1)) * (tau (ube x_1) (uJ1 x_1) (((co kapU x).2 - (kapU * b_z a + π / 2)) / us1 x_1) - (b_err (ube x_1) (uJ1 x_1) + b_img (ube x_1)))
    have b := Minorant.le (g := umesh 0) (n := 5) ((minorant_poles 0 1 (by simp)).add (.sum fun t (_ : t < uv 3) => minorant_gaussian (-uc1 t) (sq_nonneg (ut1 t)))) ck
      (by norm_num) m0.ge (norm_sub_pos_iff.2 (n a)) (m0.trans_le (norm_nonneg _)) (.inl m1)
    --> b : -ur 1 ≤ 0 / ‖x - Rn a‖ ^ 2 + 1 / ‖x - Rn a‖ + ∑ j ∈ range (uv 3), -uc1 j * rexp (-ut1 j ^ 2 * ‖x - Rn a‖ ^ 2)
    refine le_trans (b := 4 * ∑ t ∈ range (uv 3), -uc1 t * exp (-ut1 t ^ 2 * ‖x - Rn a‖ ^ 2)) (by simp only [div_eq_mul_inv] at b ⊢; linarith) ?_
    --> ⊢ 4 * ∑ t ∈ range (uv 3), -uc1 t * rexp (-ut1 t ^ 2 * ‖x - Rn a‖ ^ 2) ≤ …
    rw [mul_sum]; refine sum_le_sum fun t ht => ?_
    --> t : ℕ;  ht : t ∈ range (uv 3)
    --> ⊢ 4 * (-uc1 t * rexp (-ut1 t ^ 2 * ‖x - Rn a‖ ^ 2)) ≤ -4 * uc1 t * rexp (-(ut1 t ^ 2 / 750 * normSq (co kapU x).1)) * (tau (ube t) (uJ1 t) (… / us1 t) - (b_err (ube t) (uJ1 t) + b_img (ube t)))
    obtain ⟨t0, c0, j0, s0⟩ := U.2.2.1.2 t (mem_range.1 ht)
    --> t0 : 0 < ut1 t;  c0 : 0 ≤ uc1 t;  j0 : 0 < uJ1 t;  s0 : 0.65 ≤ us1 t
    norm_num1 at s0
    --> s0 : 13 / 20 ≤ us1 t
    have s1 : 0 < us1 t := by linarith
    have a0 : (0:ℝ) ≤ a := a.cast_nonneg
    have a1 : (a:ℝ) ≤ 9 := by exact_mod_cast Nat.le_of_lt_succ (mem_range.1 ha)
    have := (tau_bounds (β := ube t) (x := ((co kapU x).2 - (kapU * b_z a + π / 2)) / us1 t) (by unfold ube; positivity) j0 (by
      --> ⊢ |((co kapU x).2 - (kapU * b_z a + π / 2)) / us1 t| ≤ π
      rw [abs_div, abs_of_pos s1, div_le_iff₀ s1, abs_le, show kapU * b_z a + π / 2 = π * (a / 30 + 7 / 20) by unfold kapU b_z; norm_num; /-> ⊢ π / (42 / 5) * (7 / 25 * ↑a - 63 / 50) + π / 2 = π * (↑a / 30 + 7 / 20) -/ ring]
      --> ⊢ -(π * us1 t) ≤ (co kapU x).2 - π * (↑a / 30 + 7 / 20) ∧ (co kapU x).2 - π * (↑a / 30 + 7 / 20) ≤ π * us1 t
      constructor <;> nlinarith [hx.1, hx.2, pi_pos])).2
    --> this : tau (ube t) (uJ1 t) (((co kapU x).2 - (kapU * b_z a + π / 2)) / us1 t) ≤ rexp (-(ube t * (((co kapU x).2 - (kapU * b_z a + π / 2)) / us1 t) ^ 2)) + b_err (ube t) (uJ1 t) + b_img (ube t)
    rw [show -ut1 t ^ 2 * ‖x - Rn a‖ ^ 2 = -(ut1 t ^ 2 / 750 * normSq (co kapU x).1) + -(ube t * (((co kapU x).2 - (kapU * b_z a + π / 2)) / us1 t) ^ 2) by
      rw [dist_co k, co_Rn, sub_zero, ube]; field_simp; ring, exp_add]
    --> ⊢ 4 * (-uc1 t * (… * rexp (-(ube t * … ^ 2)))) ≤ -4 * uc1 t * rexp (-(ut1 t ^ 2 / 750 * normSq (co kapU x).1)) * (tau (ube t) (uJ1 t) (((co kapU x).2 - (kapU * b_z a + π / 2)) / us1 t) - …)
    linarith [mul_le_mul_of_nonneg_left this (mul_nonneg c0 (exp_pos (-(ut1 t ^ 2 / 750 * normSq (co kapU x).1))).le)]
  rw [sum_sub_distrib, sum_neg_distrib, sum_const, card_range, nsmul_eq_mul] at this; push_cast at this
  --> this : -∑ x_1 ∈ range 10, 4 / ‖x - Rn x_1‖ - 10 * (4 * ur 1) ≤ …
  rw [vX, show (co 1 x).1 = (co kapU x).1 from rfl]; /-> ⊢ 240000 * ur 0 * normSq (co kapU x).1 - ∑ a ∈ range 10, 4 / ‖x - Rn a‖ ≤ ∑ t ∈ range (uv 3), -4 * uc1 t * rexp (-(ut1 t ^ 2 / 750 * normSq (co kapU x).1)) * vN t (co kapU x).2 + 240000 * ur 0 * normSq (co kapU x).1 + 40 * ur 1 -/ linarith

lemma upper {E : ℝ} (hE : eUp + 486100 / 441 < E) : ∃ e ∈ Es, e < E := by
  have T : CTr ψU := trial_wave trial_φU _ _
  have on := φU_on U
  --> on : ∀ p ∈ range uM, ∀ q ∈ range uM, HasC volume (fun x => (starRingEnd ℂ) (φU p x) * φU q x) (if p = q then 1 else 0)
  have N : Num 40 SU.Ψ := fun A k => by obtain ⟨a, b, h⟩ := ch_Ψ; by_contra n; have := h A n; /-> A : Finset ℕ;  k : #A ≠ 40;  a b : ℤ;  h : SU.Ψ ∈ Ch 40 a b;  n : ¬SU.Ψ A = 0;  this : ↑(#A) = 40 ∧ ↑(∑ p ∈ A, sec p / 2) = a ∧ (↑(∑ p ∈ A, sec p) - b) % 2 = 0  ⊢ False -/ omega
  have r0 : 0 ≤ ur 0 := U.2.2.2.2.2.2.1.2.1 ▸ U.2.2.2.2.2.2.1.1.le
  have n0 : 0 < uNrm := U.2.2.2.2.2.2.2.1
  have ns : ∀ x, (ψU x).re ^ 2 + (ψU x).im ^ 2 = ‖ψU x‖ ^ 2 := fun x => by rw [Complex.sq_norm, Complex.normSq_apply]; /-> x : Config 40  ⊢ (ψU x).re ^ 2 + (ψU x).im ^ 2 = (ψU x).re * (ψU x).re + (ψU x).im * (ψU x).im -/ ring
  have I0 : HasI volume (fun x => ‖ψU x‖ ^ 2) (Nat.factorial 40 * uNrm) := nrm_eq U ▸ HasC.re ((wave_on on N N).congr (fun x => by push_cast; exact Complex.conj_mul' _) rfl)
  have IK := wave_one on N univ (fun _ => 1 / 2) DU (h := fun p q => if sec p = sec q then uKin p q else 0) fun p _ q _ =>
    ((((YY_I (B := fun _ => 1) (fun _ _ _ _ => (En_I ..).2.1) sw_on p q).add (YY_I (B := fun _ => 1) (fun _ _ _ _ => (En_I ..).2.2) sw_on p q)).mul (σ ^ 2 : ℝ)).add
      ((YY_I (A := fun _ => 1) (fun _ _ _ _ => (En_I ..).1) cw_on p q).mul (kapU ^ 2 / 2 : ℝ))).congr (fun x => by simp [DU, Fin.sum_univ_three]; ring_nf; simp only [Complex.I_sq]; ring) (by
        --> p : ℕ;  x✝¹ : p ∈ range uM;  q : ℕ;  x✝ : q ∈ range uM  ⊢ (long)
        simp only [← Complex.ofReal_add, ← Complex.ofReal_mul]; (with_reducible congr 1); split_ifs; swap; /-> h✝ : ¬sec p = sec q  ⊢ σ ^ 2 * (0 + 0) + kapU ^ 2 / 2 * 0 = 0 -/ simp
        --> h✝ : sec p = sec q
        --> ⊢ σ ^ 2 * (∑ x ∈ SS (sec p), ↑x.1 * 1 * (uU (sec p) (unum p) x.1 x.2 * uU (sec p) (unum q) x.1 x.2) + ∑ x ∈ SS (sec p), (↑x.1 + 1) * 1 * (uU (sec p) (unum p) x.1 x.2 * uU (sec p) (unum q) x.1 x.2)) + kapU ^ 2 / 2 * ∑ x ∈ SS (sec p), 1 * ↑(2 * x.2 + (1 + sec p % 2)) ^ 2 * (uU (sec p) (unum p) x.1 x.2 * uU (sec p) (unum q) x.1 x.2) = uKin p q
        simp only [σ_sq, SS, sum_product, uKin, ← sum_add_distrib, mul_sum]; sumu; ring)
  --> IK : HasI volume (fun x => ∑ k, 1 / 2 * ‖∑ p ∈ range uM, DU k p (x 0) * wave uM φU 39 ((CI.ann p) SU.Ψ) (Fin.tail x)‖ ^ 2) (↑(Nat.factorial 39) * ∑ p ∈ range uM, ∑ q ∈ range uM, (if sec p = sec q then uKin p q else 0) * ((CI.dot uM) ((CI.ann p) SU.Ψ)) ((CI.ann q) SU.Ψ))
  have cv : ∀ t, Continuous (vN t) := fun t => by unfold vN tau; /-> t : ℕ  ⊢ Continuous fun θ => ∑ a ∈ range 10, (∑ k ∈ range (uJ1 t), b_wt k * b_lam (ube t) k * cos (↑k * ((θ - (kapU * b_z a + π / 2)) / us1 t)) - (b_err (ube t) (uJ1 t) + b_img (ube t))) -/ fun_prop
  have ex : ∀ p ∈ range uM, ∀ q ∈ range uM, ∃ h : ℝ, HasC volume (fun x => conj (φU p x) * φU q x * vX (co kapU x)) h := fun p hp q hq => by
    --> p : ℕ;  hp : p ∈ range uM;  q : ℕ;  hq : q ∈ range uM
    --> ⊢ ∃ h, HasC volume (fun x => (starRingEnd ℂ) (φU p x) * φU q x * ↑(vX (co kapU x))) ↑h
    have m1 : Mom (fun u => u) fun n => (n + 1).factorial := fun n => (mom_one (n + 1)).congr fun u => by ring
    have := HasC.sum (range (pL p)) fun d _ => HasC.sum (range (pL q)) fun e _ => (HasC.sum (range (uv 3)) fun t _ =>
      (((mom_exp (β := ut1 t ^ 2 / 750) (by positivity)).mon (by fun_prop) (sec p / 2 + (d + e)) (sec q / 2 + (d + e))).prod (HasI.of (integ_θ (f := fun θ => vN t θ * (chi p d θ * chi q e θ)) (by fun_prop))).cx).mul (-4 * uc1 t : ℝ)).add
      (((m1.mon (by fun_prop) (sec p / 2 + (d + e)) (sec q / 2 + (d + e))).prod (HasI.of (integ_θ (f := fun θ => chi p d θ * chi q e θ) (by fun_prop))).cx).mul (240000 * ur 0 : ℝ))
    conv at this => enter [3]; simp only [← Complex.ofReal_add, ← Complex.ofReal_mul, ← Complex.ofReal_sum]
    refine ⟨_, HasC.orb (W := fun z => vX z) (this.congr (fun z => ?_) rfl)⟩
    --> z : ℂ × ℝ  ⊢ (long)
    rw [YY_pair U (mem_range.1 hp) (mem_range.1 hq)]; simp only [sum_mul]; sumu
    --> a✝¹ : i✝¹ ∈ range (pL p);  a✝ : i✝ ∈ range (pL q)  ⊢ (long)
    simp only [vX, Complex.ofReal_add, Complex.ofReal_sum, Complex.ofReal_mul, mul_add, mul_sum]; (with_reducible congr 1); sumu; ring; /-> ⊢ ↑240000 * ↑(ur 0) * (↑(normSq z.1) * mon (sec p / 2 + (i✝¹ + i✝)) (sec q / 2 + (i✝¹ + i✝)) z.1 * (↑(chi p i✝¹ z.2) * ↑(chi q i✝ z.2))) = mon (sec p / 2 + (i✝¹ + i✝)) (sec q / 2 + (i✝¹ + i✝)) z.1 * (↑(chi p i✝¹ z.2) * ↑(chi q i✝ z.2)) * (↑240000 * ↑(ur 0) * ↑(normSq z.1)) -/ ring
  choose! h hh using ex
  --> h : ℕ → ℕ → ℝ
  --> hh : ∀ p ∈ range uM, ∀ q ∈ range uM, HasC volume (fun x => (starRingEnd ℂ) (φU p x) * φU q x * ↑(vX (co kapU x))) ↑(h p q)
  have I1 := wave_one on N {0} (fun x => vX (co kapU x)) (fun _ : ℕ => φU) (h := h) fun p hp q hq => (hh p hp q hq).congr fun x => by simp; /-> p : ℕ;  hp : p ∈ range uM;  q : ℕ;  hq : q ∈ range uM;  x : Space  ⊢ (starRingEnd ℂ) (φU p x) * φU q x * ↑(vX (co kapU x)) = ↑(vX (co kapU x)) * ((starRingEnd ℂ) (φU p x) * φU q x) -/ ring
  --> I1 : HasI volume (fun x => ∑ k ∈ {0}, vX (co kapU (x 0)) * ‖∑ p ∈ range uM, φU p (x 0) * wave uM φU 39 ((CI.ann p) SU.Ψ) (Fin.tail x)‖ ^ 2) (↑(Nat.factorial 39) * ∑ p ∈ range uM, ∑ q ∈ range uM, h p q * ((CI.dot uM) ((CI.ann p) SU.Ψ)) ((CI.ann q) SU.Ψ))
  replace I1 : HasI volume (fun x : Config 40 => vX (co kapU (x 0)) * ‖ψU x‖ ^ 2) _ := I1.congr (fun x => sum_singleton _ _) rfl
  --> I1 : HasI volume (fun x => vX (co kapU (x 0)) * ‖ψU x‖ ^ 2) …
  have cw : Continuous (Function.uncurry wU) := by unfold wU wX; /-> ⊢ Continuous (Function.uncurry fun x y => ∑ t ∈ range (uv 2), ∑ k ∈ range (uJ2 t), uc2 t * uLam k t * (rexp (-(ut2 t ^ 2 / 750 * normSq ((co kapU x).1 - (co kapU y).1))) * (cos (↑k * (co kapU y).2) * cos (↑k * (co kapU x).2)))) -/ fun_prop
  have bw : ∀ x y, |wU x y| ≤ ∑ t ∈ range (uv 2), ∑ k ∈ range (uJ2 t), |uc2 t * uLam k t| := fun x y => by
    --> x y : Space  ⊢ |wU x y| ≤ ∑ t ∈ range (uv 2), ∑ k ∈ range (uJ2 t), |uc2 t * uLam k t|
    unfold wU wX; refine (abs_sum_le_sum_abs _ _).trans (sum_le_sum fun t _ => (abs_sum_le_sum_abs _ _).trans (sum_le_sum fun k _ => ?_))
    --> t : ℕ;  x✝¹ : t ∈ range (uv 2);  k : ℕ;  x✝ : k ∈ range (uJ2 t)
    --> ⊢ |uc2 t * uLam k t * (rexp (-(ut2 t ^ 2 / 750 * normSq ((co kapU x).1 - (co kapU y).1))) * (cos (↑k * (co kapU y).2) * cos (↑k * (co kapU x).2)))| ≤ |uc2 t * uLam k t|
    rw [abs_mul]; refine mul_le_of_le_one_right (abs_nonneg _) ?_
    --> ⊢ |rexp (-(ut2 t ^ 2 / 750 * normSq ((co kapU x).1 - (co kapU y).1))) * (cos (↑k * (co kapU y).2) * cos (↑k * (co kapU x).2))| ≤ 1
    simp only [abs_mul, abs_exp]
    --> ⊢ … * (|cos (↑k * (co kapU y).2)| * |cos (↑k * (co kapU x).2)|) ≤ 1
    exact mul_le_one₀ (exp_le_one_iff.2 (neg_nonpos.2 (mul_nonneg (by positivity) (Complex.normSq_nonneg _)))) (by positivity) (mul_le_one₀ (abs_cos_le_one _) (abs_nonneg _) (abs_cos_le_one _))
  have I2 := wave_two on (n := 38) N cw bw
  --> I2 : HasI volume (fun x => wU (x 0) (x 1) * ‖wave uM φU (38 + 2) SU.Ψ x‖ ^ 2) (↑(Nat.factorial 38) * ∑ p ∈ range uM, ∑ q ∈ range uM, ∑ r ∈ range uM, ∑ s ∈ range uM, (eri φU wU p q r s).re * ((CI.dot uM) ((CI.ann r) ((CI.ann p) SU.Ψ))) ((CI.ann s) ((CI.ann q) SU.Ψ)))
  have e2 : ∑ p ∈ range uM, ∑ q ∈ range uM, ∑ r ∈ range uM, ∑ s ∈ range uM, (eri φU wU p q r s).re * ΓU p r q s = ∑ p ∈ range uM, ∑ q ∈ range uM, uE2 p q := by
    have := sum_wt (range uM ×ˢ range uM) (fun p => uKey p.1 p.2) (fun p r => (eri φU wU p.1 p.2 r.1 r.2).re * ΓU p.1 r.1 p.2 r.2) fun p hp r hr => by
      --> p : ℕ × ℕ;  hp : p ∈ range uM ×ˢ range uM;  r : ℕ × ℕ;  hr : r ∈ range uM ×ˢ range uM
      --> ⊢ (eri φU wU p.1 p.2 r.1 r.2).re * ΓU p.1 r.1 p.2 r.2 = (eri φU wU r.1 r.2 p.1 p.2).re * ΓU r.1 p.1 r.2 p.2
      rw [mem_product] at hp hr
      --> hp : p.1 ∈ range uM ∧ p.2 ∈ range uM;  hr : r.1 ∈ range uM ∧ r.2 ∈ range uM
      rw [eri_swap on cw bw (fun x y => by unfold wU wX; sumu; rw [← Complex.normSq_neg, neg_sub]; ring) hp.1 hp.2 hr.1 hr.2, ΓU, CI.ann_ann r.1, CI.ann_ann r.2]; /-> ⊢ (eri φU wU r.1 r.2 p.1 p.2).re * ((CI.dot uM) (-(CI.ann p.1) ((CI.ann r.1) SU.Ψ))) (-(CI.ann p.2) ((CI.ann r.2) SU.Ψ)) = … -/ simp [ΓU]
    --> this : ∑ p ∈ range uM ×ˢ range uM, ∑ q ∈ range uM ×ˢ range uM, (eri φU wU p.1 p.2 q.1 q.2).re * ΓU p.1 q.1 p.2 q.2 = ∑ p ∈ range uM ×ˢ range uM, ∑ q ∈ range uM ×ˢ range uM, if uKey p.1 p.2 ≤ uKey q.1 q.2 then uWt (uKey p.1 p.2) (uKey q.1 q.2) * ((eri φU wU p.1 p.2 q.1 q.2).re * ΓU p.1 q.1 p.2 q.2) else 0
    simp only [sum_product] at this
    --> this : ∑ x ∈ range uM, ∑ x_1 ∈ range uM, ∑ x_2 ∈ range uM, ∑ x_3 ∈ range uM, (eri φU wU x x_1 x_2 x_3).re * ΓU x x_2 x_1 x_3 = ∑ x ∈ range uM, ∑ x_1 ∈ range uM, ∑ x_2 ∈ range uM, ∑ x_3 ∈ range uM, if uKey x x_1 ≤ uKey x_2 x_3 then uWt (uKey x x_1) (uKey x_2 x_3) * ((eri φU wU x x_1 x_2 x_3).re * ΓU x x_2 x_1 x_3) else 0
    have ks : ∀ p q, uKey p q = uKey q p := fun p q => by unfold uKey; /-> p q : ℕ  ⊢ 1000000 * (uVir p + uVir q) + 1000 * min p q + max p q = 1000000 * (uVir q + uVir p) + 1000 * min q p + max q p -/ omega
    rw [this, sum_wt _ id _ fun p _ q _ => by rw [sum_comm]; /-> p : ℕ;  x✝¹ : p ∈ range uM;  q : ℕ;  x✝ : q ∈ range uM  ⊢ (∑ y ∈ range uM, ∑ x ∈ range uM, if uKey p q ≤ uKey x y then uWt (uKey p q) (uKey x y) * ((eri φU wU p q x y).re * ΓU p x q y) else 0) = ∑ x ∈ range uM, ∑ x_1 ∈ range uM, if uKey q p ≤ uKey x x_1 then uWt (uKey q p) (uKey x x_1) * ((eri φU wU q p x x_1).re * ΓU q x p x_1) else 0 -/ exact sum_congr rfl fun r _ => sum_congr rfl fun s _ => by rw [ks p, ks s, eri_conj, ΓU, CI.dot_comm]; /-> r : ℕ;  x✝¹ : r ∈ range uM;  s : ℕ;  x✝ : s ∈ range uM  ⊢ (if uKey q p ≤ uKey r s then uWt (uKey q p) (uKey r s) * ((eri φU wU q p r s).re * ((CI.dot uM) ((CI.ann r) ((CI.ann q) SU.Ψ))) ((CI.ann s) ((CI.ann p) SU.Ψ))) else 0) = if uKey q p ≤ uKey r s then uWt (uKey q p) (uKey r s) * ((eri φU wU q p r s).re * ΓU q r p s) else 0 -/ rfl]
    --> ⊢ (∑ p ∈ range uM, ∑ q ∈ range uM, if id p ≤ id q then uWt (id p) (id q) * ∑ x ∈ range uM, ∑ x_1 ∈ range uM, if uKey p q ≤ uKey x x_1 then uWt (uKey p q) (uKey x x_1) * ((eri φU wU p q x x_1).re * ΓU p x q x_1) else 0 else 0) = …
    refine sum_congr rfl fun p hp => sum_congr rfl fun q hq => ite_congr rfl (fun le => congrArg _ ?_) fun _ => rfl
    --> p : ℕ;  hp : p ∈ range uM;  q : ℕ;  hq : q ∈ range uM;  le : p ≤ q  ⊢ (∑ x ∈ range uM, …) = uSum p q
    rw [uSum_eq]; refine sum_congr rfl fun r hr => sum_congr rfl fun s hs => ?_
    --> r : ℕ;  hr : r ∈ range uM;  s : ℕ;  hs : s ∈ range uM
    --> ⊢ (if uKey p q ≤ uKey r s then uWt (uKey p q) (uKey r s) * ((eri φU wU p q r s).re * ΓU p r q s) else 0) = if uSel p r q s = 1 ∧ (uVir p + uVir r + uVir q + uVir s) % 2 = 0 ∧ uKey p q ≤ uKey r s then uWt (uKey p q) (uKey r s) * (uEri p q (sec r / 2) (min r s) (max r s) * uD2 p r q s) else 0
    simp only [mem_range] at hp hq hr hs
    --> hp : p < uM;  hq : q < uM;  hr : r < uM;  hs : s < uM
    simp only [Γ_eq U hp hr hq hs, ← and_assoc]
    --> ⊢ (if uKey p q ≤ uKey r s then uWt (uKey p q) (uKey r s) * ((eri φU wU p q r s).re * if uSel p r q s = 1 ∧ … then uD2 p r q s else 0) else 0) = if (uSel p r q s = 1 ∧ (uVir p + uVir r + uVir q + uVir s) % 2 = 0) ∧ uKey p q ≤ uKey r s then … else 0
    by_cases k : uSel p r q s = 1 ∧ (uVir p + uVir r + uVir q + uVir s) % 2 = 0
    --> k : uSel p r q s = 1 ∧ (uVir p + uVir r + uVir q + uVir s) % 2 = 0
    · simp only [k, true_and, if_true, eri_eq U hp hq hr hs le k.1]
    --> k : ¬(uSel p r q s = 1 ∧ (uVir p + uVir r + uVir q + uVir s) % 2 = 0)
    · simp only [k, false_and, if_false, mul_zero, ite_self]
  have e1 : (1 + 640 * ur 0) * ∑ p ∈ range uM, ∑ q ∈ range uM, (if sec p = sec q then uKin p q else 0) * γU p q + ∑ p ∈ range uM, ∑ q ∈ range uM, h p q * γU p q = ∑ p ∈ range uM, ∑ q ∈ range uM, uE1 p q := by
    simp only [mul_sum, ← sum_add_distrib]
    --> ⊢ ∑ x ∈ range uM, ∑ x_1 ∈ range uM, ((1 + 640 * ur 0) * ((if sec x = sec x_1 then uKin x x_1 else 0) * γU x x_1) + h x x_1 * γU x x_1) = …
    rw [sum_wt _ id _ fun p hp q hq => ?_]
    --> ⊢ (∑ p ∈ range uM, ∑ q ∈ range uM, if id p ≤ id q then uWt (id p) (id q) * ((1 + 640 * ur 0) * ((if sec p = sec q then uKin p q else 0) * γU p q) + h p q * γU p q) else 0) = …
    · refine sum_congr rfl fun p hp => sum_congr rfl fun q hq => ?_
      --> p : ℕ;  hp : p ∈ range uM;  q : ℕ;  hq : q ∈ range uM  ⊢ (if id p ≤ id q then … else 0) = uE1 p q
      rw [γ_eq U (mem_range.1 hp) (mem_range.1 hq), uE1]
      --> ⊢ (if id p ≤ id q then uWt (id p) (id q) * ((1 + 640 * ur 0) * (… * if sec p = sec q ∧ uVir p = uVir q then uD1 p q else 0) + h p q * if sec p = sec q ∧ uVir p = uVir q then uD1 p q else 0) else 0) = if p ≤ q ∧ sec p = sec q ∧ uVir p = uVir q then uWt p q * (((1 + 640 * ur 0) * uKin p q + uPot p q) * uD1 p q) else 0
      by_cases k : sec p = sec q ∧ uVir p = uVir q
      --> k : sec p = sec q ∧ uVir p = uVir q
      · rw [Complex.ofReal_injective ((hh p hp q hq).2.symm.trans (pot_I U (mem_range.1 hp) (mem_range.1 hq) k.1).2)]; simp only [k, and_true, if_true, id]; /-> ⊢ (if p ≤ q then uWt p q * ((1 + 640 * ur 0) * (uKin p q * uD1 p q) + uPot p q * uD1 p q) else 0) = if p ≤ q then … else 0 -/ split_ifs <;> ring
      --> k : ¬(sec p = sec q ∧ uVir p = uVir q)
      · simp only [k, and_false, if_false, mul_zero, add_zero, ite_self]
    --> p : ℕ;  hp : p ∈ range uM;  q : ℕ;  hq : q ∈ range uM
    --> ⊢ (1 + 640 * ur 0) * ((if sec p = sec q then uKin p q else 0) * γU p q) + h p q * γU p q = (1 + 640 * ur 0) * ((if sec q = sec p then uKin q p else 0) * γU q p) + h q p * γU q p
    · rw [show h p q = h q p from Complex.ofReal_injective (by
        --> ⊢ ↑(h p q) = ↑(h q p)
        rw [← Complex.conj_ofReal, ← (hh p hp q hq).2, ← (hh q hq p hp).2, ← integral_conj]; simp [mul_comm]), show γU p q = γU q p from CI.dot_comm ..]
      --> ⊢ (1 + 640 * ur 0) * (… * γU q p) + h q p * γU q p = …
      (with_reducible congr 3); /-> ⊢ (if sec p = sec q then uKin p q else 0) = if sec q = sec p then uKin q p else 0 -/ exact ite_congr (propext eq_comm) (fun k => by unfold uKin; rw [k]; sumu; ring) fun _ => rfl
  have W : Weight fun x : Config 40 => (molecule 40 0 nuclei).potential x + ∑ i, 240000 * ur 0 * normSq (co 1 (x i)).1 - ur 0 * ∑ i, ∑ j ∈ Iio i, 1 / ‖x i - x j‖ ^ 2 :=
    ((regular_molecule 40 0 nuclei).weight.add (by simp [co, Complex.normSq_apply]; fun_prop)).sub (by fun_prop)
  have P : ∀ i j : Fin 40, i ≠ j → ∀ x, ψU (x ∘ Equiv.swap i j) = -ψU x := fun i j h x => by simp only [ψU, wave_perm uM φU 39, Equiv.Perm.sign_swap h]; /-> hh : ∀ p ∈ range uM, ∀ q ∈ range uM, HasC volume … ↑(h✝ p q);  I1 : HasI volume … (↑(Nat.factorial 39) * ∑ p ∈ range uM, ∑ q ∈ range uM, h✝ p q * …);  e1 : … + ∑ p ∈ range uM, ∑ q ∈ range uM, h✝ p q * γU p q = …;  i j : Fin 40;  h : i ≠ j;  x : Fin 40 → Space  ⊢ ↑↑(-1) * wave uM φU (39 + 1) SU.Ψ x = -wave uM φU 40 SU.Ψ x -/ simp
  refine exists_below T.1 T.2 (fun i j h _ x => by simp [P i j h]) (fun i j h _ x => by simp [P i j h]) W r0 (.of_forall fun x => by linarith) ?_ (by simp only [ns, I0.2]; /-> ⊢ 0 < ↑(Nat.factorial 40) * uNrm -/ positivity)
  --> ⊢ ((1 + 640 * ur 0) * ∑ i, ∫ (x : Config 40), kinR (fun x => (ψU x).re) (fun x => (ψU x).im) i x) + ∫ (x : Config 40), ((molecule 40 0 nuclei).potential x + ∑ i, 240000 * ur 0 * normSq (co 1 (x i)).1 - ur 0 * ∑ i, ∑ j < i, 1 / ‖x i - x j‖ ^ 2) * ((ψU x).re ^ 2 + (ψU x).im ^ 2) < E * ∫ (x : Config 40), (ψU x).re ^ 2 + (ψU x).im ^ 2
  have nw : ∀ (s : Equiv.Perm (Fin 40)) x, ‖ψU (x ∘ s)‖ = ‖ψU x‖ := fun s x => norm_wave uM φU 39 s _ x
  have pr : ∀ i j : Fin 40, j ∈ Iio i → ∃ s : Equiv.Perm (Fin 40), s 0 = i ∧ s 1 = j := fun i j h => ⟨Equiv.swap 0 i * Equiv.swap 1 (Equiv.swap 0 i j), by
    --> hh : ∀ p ∈ range uM, ∀ q ∈ range uM, HasC volume … ↑(h✝ p q)
    --> I1 : HasI volume … (↑(Nat.factorial 39) * ∑ p ∈ range uM, ∑ q ∈ range uM, h✝ p q * …)
    --> e1 : … + ∑ p ∈ range uM, ∑ q ∈ range uM, h✝ p q * γU p q = …;  i j : Fin 40;  h : j ∈ Iio i
    --> ⊢ (Equiv.swap 0 i * Equiv.swap 1 ((Equiv.swap 0 i) j)) 0 = i
    rw [Equiv.Perm.mul_apply, Equiv.swap_apply_of_ne_of_ne (x := 0) (by decide) (by rw [ne_comm, Ne, Equiv.swap_apply_eq_iff, Equiv.swap_apply_left]; exact (mem_Iio.1 h).ne)]; simp, by simp⟩
  choose! s hs using pr
  --> s : Fin 40 → Fin 40 → Equiv.Perm (Fin 40)
  --> hs : ∀ (i j : Fin 40), j ∈ Iio i → (s i j) 0 = i ∧ (s i j) 1 = j
  have := (HasI.of (W.mul_rapid ((T.1.rapid.pow 2).add (T.2.rapid.pow 2))).integrable).le (((HasI.sum univ fun i _ => I1.perm (Equiv.swap 0 i)).add
    (HasI.sum univ fun i _ => HasI.sum (Iio i) fun j hj => (I2.perm (s i j)).congr (g := fun x => wU (x i) (x j) * ‖ψU x‖ ^ 2) (fun x => by rw [← nw (s i j) x]; simp only [Function.comp_apply, hs i j hj]; rfl) rfl)).add
    (I0.mul (1600 * ur 1 + 780 * ur 2 + 486100 / 441))) ((ae_all_iff.2 fun i => ae_particle (ae_all_iff.2 fun a => volume.ae_ne (Rn a)) i).mono fun x hx => by
      --> x : Config 40;  hx : ∀ (i : Fin 40) (i_1 : ℕ), x i ≠ Rn i_1
      --> ⊢ … ≤ ∑ i, vX (co kapU ((x ∘ ⇑(Equiv.swap 0 i)) 0)) * ‖ψU (x ∘ ⇑(Equiv.swap 0 i))‖ ^ 2 + ∑ i, ∑ i_1 < i, wU (x i) (x i_1) * ‖ψU x‖ ^ 2 + (1600 * ur 1 + 780 * ur 2 + 486100 / 441) * ‖ψU x‖ ^ 2
      simp only [ns, nw, Function.comp_apply, Equiv.swap_apply_left, ← sum_mul, ← add_mul]
      --> ⊢ … * ‖ψU x‖ ^ 2 ≤ (∑ i, vX (co kapU (x i)) + ∑ i, ∑ i_1 < i, wU (x i) (x i_1) + …) * ‖ψU x‖ ^ 2
      by_cases z : ψU x = 0; /-> z : ψU x = 0 -/ · simp [z]
      --> z : ¬ψU x = 0
      have b : ∀ i, (co kapU (x i)).2 ∈ Set.Ioc 0 π := fun i => by
        --> i : Fin 40  ⊢ (co kapU (x i)).2 ∈ Set.Ioc 0 π
        by_contra n; apply z; rw [← norm_eq_zero, ← nw (Equiv.swap 0 i), norm_eq_zero, ψU, wave]
        --> n : (co kapU (x i)).2 ∉ Set.Ioc 0 π
        --> ⊢ ∑ p ∈ range uM, φU p ((x ∘ ⇑(Equiv.swap 0 i)) 0) * wave uM φU 39 ((CI.ann p) SU.Ψ) (Fin.tail (x ∘ ⇑(Equiv.swap 0 i))) = 0
        exact sum_eq_zero fun p _ => by simp only [φU, orbU, box, Function.comp_apply, Equiv.swap_apply_left, n, if_false, zero_div, zero_mul]
      have a1 := sum_le_sum fun i (_ : i ∈ univ) => v_ge U (b i) (hx i)
      --> a1 : ∑ i, (240000 * ur 0 * normSq (co 1 (x i)).1 - ∑ a ∈ range 10, 4 / ‖x i - Rn a‖) ≤ ∑ i, (vX (co kapU (x i)) + 40 * ur 1)
      have a2 := sum_le_sum fun i (_ : i ∈ univ) => sum_le_sum fun j (_ : j ∈ Iio i) => w_ge U (b i) (b j)
      --> a2 : ∑ i, ∑ i_1 < i, 1 / ‖x i - x i_1‖ ≤ ∑ i, ∑ i_1 < i, (wU (x i) (x i_1) + ur 2 + ur 0 * (1 / ‖x i - x i_1‖ ^ 2))
      simp only [sum_add_distrib, count_pairs, ← mul_sum _ _ (ur 0)] at a2
      --> a2 : ∑ i, ∑ i_1 < i, 1 / ‖x i - x i_1‖ ≤ ∑ x_1, ∑ x_2 < x_1, wU (x x_1) (x x_2) + 780 * ur 2 + ur 0 * ∑ i, ∑ i_1 < i, 1 / ‖x i - x i_1‖ ^ 2
      simp only [sum_add_distrib, sum_sub_distrib, sum_const, card_univ, Fintype.card_fin, nsmul_eq_mul, Nat.cast_ofNat] at a1
      --> a1 : ∑ x_1, 240000 * ur 0 * normSq (co 1 (x x_1)).1 - ∑ x_1, ∑ a ∈ range 10, 4 / ‖x x_1 - Rn a‖ ≤ ∑ x_1, vX (co kapU (x x_1)) + 40 * (40 * ur 1)
      gcongr ?_ * _; rw [pot_eq]; /-> ⊢ ∑ i, ∑ j < i, 1 / ‖x i - x j‖ - ∑ i, ∑ a ∈ range 10, 4 / ‖x i - Rn a‖ + 486100 / 441 + … - … ≤ … + … -/ linarith)
  grw [this]
  --> ⊢ … + (∑ i, ↑(Nat.factorial 39) * ∑ p ∈ range uM, ∑ q ∈ range uM, h p q * ((CI.dot uM) ((CI.ann p) SU.Ψ)) ((CI.ann q) SU.Ψ) + ∑ i, ∑ i < i, ↑(Nat.factorial 38) * ∑ p ∈ range uM, ∑ q ∈ range uM, ∑ r ∈ range uM, ∑ s ∈ range uM, (eri φU wU p q r s).re * ((CI.dot uM) ((CI.ann r) ((CI.ann p) SU.Ψ))) ((CI.ann s) ((CI.ann q) SU.Ψ)) + (1600 * ur 1 + 780 * ur 2 + 486100 / 441) * (↑(Nat.factorial 40) * uNrm)) < …
  simp only [fun i => ((IK.perm (Equiv.swap 0 i)).ae (kin_ae i) rfl).2, ns, I0.2, count_pairs]
  --> ⊢ (1 + 640 * ur 0) * ∑ x, ↑(Nat.factorial 39) * ∑ p ∈ range uM, ∑ q ∈ range uM, (if sec p = sec q then uKin p q else 0) * … + (∑ i, ↑(Nat.factorial 39) * ∑ p ∈ range uM, ∑ q ∈ range uM, h p q * ((CI.dot uM) ((CI.ann p) SU.Ψ)) ((CI.ann q) SU.Ψ) + 780 * (↑(Nat.factorial 38) * …) + …) < E * (↑(Nat.factorial 40) * uNrm)
  simp only [γU, ΓU] at e1 e2
  --> e2 : ∑ p ∈ range uM, ∑ q ∈ range uM, ∑ r ∈ range uM, ∑ s ∈ range uM, (eri φU wU p q r s).re * ((CI.dot uM) ((CI.ann r) ((CI.ann p) SU.Ψ))) ((CI.ann s) ((CI.ann q) SU.Ψ)) = …
  --> e1 : (1 + 640 * ur 0) * ∑ p ∈ range uM, ∑ q ∈ range uM, … * ((CI.dot uM) ((CI.ann p) SU.Ψ)) ((CI.ann q) SU.Ψ) + ∑ p ∈ range uM, ∑ q ∈ range uM, h p q * ((CI.dot uM) ((CI.ann p) SU.Ψ)) ((CI.ann q) SU.Ψ) = …
  simp only [sum_const (s := univ), card_univ, Fintype.card_fin, nsmul_eq_mul, e2, show Nat.factorial 40 = 40 * Nat.factorial 39 from rfl, show Nat.factorial 39 = 39 * Nat.factorial 38 from rfl, Nat.cast_mul, Nat.cast_ofNat]
  --> ⊢ (1 + 640 * ur 0) * (40 * (39 * ↑(Nat.factorial 38) * …)) + (40 * (39 * ↑(Nat.factorial 38) * …) + 780 * (↑(Nat.factorial 38) * ∑ p ∈ range uM, ∑ q ∈ range uM, uE2 p q) + … * (40 * (39 * ↑(Nat.factorial 38)) * uNrm)) < E * (40 * (39 * ↑(Nat.factorial 38)) * uNrm)
  have f0 : (0:ℝ) < Nat.factorial 38 := by positivity
  generalize (Nat.factorial 38 : ℝ) = f at f0 ⊢
  --> f : ℝ;  f0 : 0 < f
  --> ⊢ (1 + 640 * ur 0) * (40 * (39 * f * …)) + (40 * (39 * f * …) + 780 * (f * …) + … * (40 * (39 * f) * uNrm)) < E * (40 * (39 * f) * uNrm)
  have := mul_lt_mul_of_pos_right hE n0
  --> this : (eUp + 486100 / 441) * uNrm < E * uNrm
  simp only [eUp, add_mul _ _ uNrm, div_mul_cancel₀ _ n0.ne', ← e1] at this
  --> this : (1 + 640 * ur 0) * ∑ p ∈ range uM, ∑ q ∈ range uM, (if sec p = sec q then uKin p q else 0) * ((CI.dot uM) ((CI.ann p) SU.Ψ)) ((CI.ann q) SU.Ψ) + ∑ p ∈ range uM, ∑ q ∈ range uM, h p q * ((CI.dot uM) ((CI.ann p) SU.Ψ)) ((CI.ann q) SU.Ψ) + (∑ p ∈ range uM, ∑ q ∈ range uM, uE2 p q) / 2 + 1600 * ur 1 * uNrm + 780 * ur 2 * uNrm + 486100 / 441 * uNrm < E * uNrm
  linarith [mul_lt_mul_of_pos_right this f0]

end
end Be
end

-- Module Main
def Main.Facts : Prop :=
  ((-(1210.87968 : ℝ)) ≤ ((Numerics.«eLow» + ((486100 : ℝ) / (441 : ℝ))))) ∧
  (((Numerics.«eUp» + ((486100 : ℝ) / (441 : ℝ)))) < ((-(1181.17961 : ℝ)) + (30000 : ℝ))) ∧
  True
theorem Facts.Fr (h : _root_.Facts) : Fr.Facts := …  -- left out, as it's much like another proof
theorem Facts.Ob (h : _root_.Facts) : Ob.Facts :=
  ⟨h.2.2.2.2.2.2.2.2.2.2.2.2.2.1, h.2.2.2.2.2.2.2.2.2.2.2.2.2.2.1, h.2.2.2.2.2.2.2.2.2.2.2.2.2.2.2.1, h.2.2.2.2.2.2.2.2.2.2.2.2.2.2.2.2.1, h.2.2.2.2.2.2.2.2.2.2.2.2.2.2.2.2.2.1, h.2.2.2.2.2.2.2.2.2.2.2.2.2.2.2.2.2.2.1, h.2.2.2.2.2.2.2.2.2.2.2.2.2.2.2.2.2.2.2.1, h.2.2.2.2.2.2.2.2.2.2.2.2.2.2.2.2.2.2.2.2.1, h.2.2.2.2.2.2.2.2.2.2.2.2.2.2.2.2.2.2.2.2.2.1, h.2.2.2.2.2.2.2.2.2.2.2.2.2.2.2.2.2.2.2.2.2.2.1, h.2.2.2.2.2.2.2.2.2.2.2.2.2.2.2.2.2.2.2.2.2.2.2.1, h.2.2.2.2.2.2.2.2.2.2.2.2.2.2.2.2.2.2.2.2.2.2.2.2.1, trivial⟩
theorem Facts.Up (h : _root_.Facts) : Up.Facts := …  -- left out, as it's much like another proof
theorem Facts.Main (h : _root_.Facts) : Main.Facts := …  -- left out, as it's much like another proof
section
lemma Be.both (H : Fr.Facts) (O : Ob.Facts) (U : Up.Facts) {a b : ℝ} (ha : a ≤ Numerics.eLow + 486100 / 441) (hb : Numerics.eUp + 486100 / 441 < b + 30000) : Claim a ∧ ¬Claim b := by
  obtain ⟨e, he, lt⟩ := Be.upper U hb
  --> e : ℝ;  he : e ∈ Es;  lt : e < b + 30000
  have lo := Be.lower H O
  --> lo : ∀ E ∈ Es, 30000 + 486100 / 441 + Numerics.eLow ≤ E
  have h1 := le_csInf ⟨e, he⟩ lo
  --> h1 : 30000 + 486100 / 441 + Numerics.eLow ≤ sInf Es
  have h2 := csInf_le ⟨_, lo⟩ he
  --> h2 : sInf Es ≤ e
  simp only [Claim, Be.quantity_eq, not_le]
  --> ⊢ a ≤ sInf Es - 30000 ∧ sInf Es - 30000 < b
  constructor <;> linarith

theorem main : Facts → Claim (-1210.87968) ∧ ¬Claim (-1181.17961) :=
  fun h => Be.both h.Fr h.Ob h.Up h.Main.1 h.Main.2.1
end
```
